# Charge fluctuations in the electron gas: a lower bound proved in Lean

## Problem

I want a rigorous lower bound on the variance of the number of electrons in a ball, in the ground state of the electron gas at a Wigner–Seitz radius of 1 bohr. The ball's radius is 2 bohr, so it holds 8 electrons on average, and the variance is the mean square of its number of electrons less 8, averaged over all positions of its centre in the gas. The electrons are nonrelativistic, have spin 1/2 and repel as 1/r, and a rigid, uniform positive background makes the system neutral. The energy includes the background's own. The background fills a cube with hard walls that holds n³ electrons, in the limit of large n. The bound must hold in every state whose energy per electron is close enough to the lowest. The known value, from my own calculation of the structure factor, with a local-field correction to the random-phase approximation, is 3.31. Uncorrelated particles would have 8, and free electrons have 4.17.

## Result

The exact value is at least 2.87846. That is below the reference value by 13% of that value's size.

## The claim in Lean 4

```lean
import Mathlib

open MeasureTheory

abbrev Space := EuclideanSpace ℝ (Fin 3)

/-- The Wigner–Seitz radius: a ball of this radius holds one electron on average. -/
noncomputable def rs : ℝ := 1

/-- The radius of a ball in which electrons are counted, as a multiple of `rs`. -/
noncomputable def radius : ℝ := 2

/-- `ψ` is a normalised state of `N` electrons, of which the first `up` have spin up. -/
def IsState (N up : ℕ) (ψ : (Fin N → Space) → ℝ) : Prop :=
  ContDiff ℝ (⊤ : ℕ∞) ψ ∧ HasCompactSupport ψ ∧
    (∀ i j : Fin N, i ≠ j → (i.val < up ↔ j.val < up) → ∀ x, ψ (x ∘ Equiv.swap i j) = -ψ x) ∧
    ∫ x, ψ x ^ 2 = 1

noncomputable def kinetic {N : ℕ} (ψ : (Fin N → Space) → ℝ) : ℝ :=
  1 / 2 * ∫ x, ∑ i, ∑ k, fderiv ℝ ψ x (Pi.single i (EuclideanSpace.single k 1)) ^ 2

/-- The mean energy of `ψ`, if particles at `x` have the potential energy `V x`. -/
noncomputable def energy {N : ℕ} (V ψ : (Fin N → Space) → ℝ) : ℝ :=
  kinetic ψ + ∫ x, V x * ψ x ^ 2

/-- The side of a cube that holds one electron on average. -/
noncomputable def side : ℝ := (4 * Real.pi / 3) ^ (1 / 3 : ℝ) * rs

/-- The edges of a cell, which has one electron and a unit of uniform positive charge. -/
noncomputable def edge : Fin 3 → Space :=
  ![!₂[side, 0, 0], !₂[0, side, 0], !₂[0, 0, side]]

/-- The electric potential at `r` of the positive charge in `n` cells along each edge. -/
noncomputable def background (n : ℕ) (r : Space) : ℝ :=
  ∫ t in Set.Icc (0 : Fin 3 → ℝ) (fun _ => n), 1 / ‖r - ∑ k, t k • edge k‖

/-- The Coulomb energy of electrons at `x` and of that positive charge. -/
noncomputable def coulomb {N : ℕ} (n : ℕ) (x : Fin N → Space) : ℝ :=
  (∑ i, ∑ j ∈ Finset.Iio i, 1 / ‖x i - x j‖) - (∑ i, background n (x i)) +
    (∫ t in Set.Icc (0 : Fin 3 → ℝ) (fun _ => n), background n (∑ k, t k • edge k)) / 2

/-- `ψ` is a state of `n ^ 3` electrons that stay within the cube of positive charge. -/
def IsGas (n up : ℕ) (ψ : (Fin (n ^ 3) → Space) → ℝ) : Prop :=
  IsState (n ^ 3) up ψ ∧ ∀ x, ψ x ≠ 0 → ∀ i k, x i k ∈ Set.Icc 0 (side * n)

/-- The number of electrons in the ball around `c`, less its mean in the bulk of the gas. -/
noncomputable def excess {N : ℕ} (x : Fin N → Space) (c : Space) : ℝ :=
  (∑ i, if ‖x i - c‖ < radius * rs then (1 : ℝ) else 0) - radius ^ 3

/-- The square of that excess, averaged over all centres in the cube. -/
noncomputable def fluctuation {N : ℕ} (n : ℕ) (x : Fin N → Space) : ℝ :=
  (∫ t in Set.Icc (0 : Fin 3 → ℝ) (fun _ => n), excess x (∑ k, t k • edge k) ^ 2) / n ^ 3

/-- At every large enough size, the variance is at least `bound`
in every state whose energy per particle is close enough to the lowest. -/
def Claim (bound : ℝ) : Prop :=
  ∃ ε : ℝ, 0 < ε ∧ ∀ᶠ n : ℕ in Filter.atTop, ∀ ψ, IsGas n (n ^ 3 / 2) ψ →
    (∀ φ, IsGas n (n ^ 3 / 2) φ →
      energy (coulomb n) ψ ≤ energy (coulomb n) φ + ε * n ^ 3) →
    bound ≤ ∫ x, fluctuation n x * ψ x ^ 2
```

## Numerical facts

These assertions were checked in ball arithmetic. The proof assumes them, as the proposition `Facts` about exact real numbers, with their definitions in the namespace `Numerics`. A body of `...` stands for an array in the certificate.

```python
# The numerical facts behind the bound. solver/README.md gives the argument.
# Wave vectors are in cycles per bohr. Every function is a sum of exponentials in t, the square of
# a wave vector, a distance or a momentum, and is enclosed by Taylor series on a mesh in t.
bits = 896
r_s = 1 / 1
ball = 2 / 1
bound = 2.87846

def dim(i: Nat) -> Nat: ...
def scalar(i: Nat) -> Real: ...
def kap(j: Nat) -> Real: ...
def place(j: Nat) -> Nat: ...
def kdata(f: Nat, m: Nat) -> Real: ...
def klow(f: Nat, m: Nat) -> Real: ...
def odata(s: Nat, a: Nat, m: Nat) -> Real: ...
def kmesh(i: Nat) -> Real: ...
def rmesh(i: Nat) -> Real: ...
def pmesh(i: Nat) -> Real: ...

J = dim(0)    # Gaussians in each multiplier of the wave vector,
JP = dim(1)   # of which these form a Chebyshev polynomial,
JZ = dim(2)   # and these appear in the commutators' multipliers.
R = dim(3)    # Pairs of particle-hole operators.
ND = dim(4)   # Gaussians in each orbital.
NT = dim(5)   # Terms of the Taylor series,
NS = dim(6)   # of which these are evaluated in each cell.
NK = dim(7)   # Intervals, and cells in each, of the three meshes.
MK = dim(8) + 1
NR = dim(9)
MR = dim(10) + 1
NP = dim(11)
MP = dim(12) + 1
NU = dim(13)  # Terms of the Taylor series in the momentum.
mu = scalar(0)
alpha = scalar(1)
delta = scalar(3)
dens = 1 / (4 * pi / 3 * r_s ** 3)
assert 0 <= mu and 0 < alpha and 0 < delta and 0 < JZ and JZ <= J and 0 < ND
assert all(0 < kap(j) and kap(0) <= kap(j) and kap(j) <= kap(J - 1) for j in range(J))
assert kmesh(0) == 0 and all(kmesh(i) < kmesh(i + 1) for i in range(NK))
assert rmesh(0) == 0 and all(0 <= rmesh(i) for i in range(NR))
assert pmesh(0) == 0 and all(pmesh(i) < pmesh(i + 1) for i in range(NP))

# The coefficient of z^j in T_m(2 z - 1).
@table(JP + ND, JP + ND)
def cheb(m: Nat, j: Nat) -> Real:
    return (1 if j == 0 else 0) if m == 0 else (-1 if j == 0 else 2 if j == 1 else 0) if m == 1 else (0 if j == 0 else 4 * cheb(m - 1, j - 1)) - 2 * cheb(m - 1, j) - cheb(m - 2, j)

def gnorm(a: Real) -> Real:
    return sqrt(pi / a) ** 3

def term(a: Real, t: Real, u: Real, n: Nat) -> Real:
    return exp(-a * t) * (-a * (u - t)) ** n / factorial(n)

# ---- The conditions at each wave vector. Function 0 is zero, 1 to 4 are W, l, B and A, and the rest are Z.
def klen(f: Nat) -> Nat:
    return J if f < 6 else JZ

NF = 5 + (R + 1) * (R + 1)

@table(NF, J)
def kc(f: Nat, j: Nat) -> Real:
    return 0 if f == 0 else sum((kdata(f, m) + klow(f, m)) * cheb(m, place(j) if f < 6 else j) for m in range(JP)) if j < JP else kdata(f, j)

@table(NK, J)
def kexp(i: Nat, j: Nat) -> Real:
    return exp(-kap(j) * kmesh(i))

@table(J, NS + NT)
def krise(j: Nat, n: Nat) -> Real:
    return (-kap(j)) ** n / factorial(n)

@table(NK, J)
def klast(i: Nat, j: Nat) -> Real:
    return abs(term(kap(j), kmesh(i), kmesh(i + 1), NS + NT))

@table(NF, NK, NS + NT)
def kd(f: Nat, i: Nat, n: Nat) -> Real:
    return sum(kc(f, j) * kexp(i, j) * krise(j, n) for j in range(klen(f))) * (kmesh(i + 1) - kmesh(i)) ** n

@table(NF, NK)
def kerr(f: Nat, i: Nat) -> Real:
    return (sum(abs(kc(f, j)) * klast(i, j) for j in range(klen(f))) + sum(abs(kd(f, i, NS + n)) for n in range(NT))
            + sum(abs(kd(f, i, n)) * (n / MK) ** 2 / 4 for n in range(NS)))

@table(NF)
def ktail(f: Nat) -> Real:
    return sum(0 if j == 0 else abs(kc(f, j)) * exp((kap(0) - kap(j)) * kmesh(NK)) for j in range(klen(f)))

# Block 0 is the uncertainty relation, and block 1 is the third moment.
def half(q: Nat) -> Nat:
    return R + 1 if q == 0 else 1

def fid(q: Nat, a: Nat, b: Nat) -> Nat:
    return ((1 + 2 * q if a == 0 else 2 + 2 * q if a == half(q) else 0) if a == b else
            (5 + (a * (R + 1) + (b - half(q))) if q == 0 else 2) if a < half(q) and half(q) <= b else 0)

def mult(a: Nat, b: Nat) -> Real:
    return real(1) if a == b else 2

def unit(q: Nat, a: Nat) -> Real:
    return real(0) if a == 0 or a == half(q) else 1

@table(2, NK + 1, 2 * R + 2)
def scale(q: Nat, i: Nat, a: Nat) -> Real:
    return exp(log(abs(kd(fid(q, a, a), i, 0)) + unit(q, a) if i < NK else abs(kc(fid(q, a, a), 0)) + unit(q, a) * exp(kap(0) * kmesh(NK))) / 2)

@table(2, NK, 2 * R + 2)
def kmargin(q: Nat, i: Nat, a: Nat) -> Real:
    return sum((mult(a, b) * kerr(fid(q, a, b), i) + mult(b, a) * kerr(fid(q, b, a), i)) / 2 * (scale(q, i, a) / scale(q, i, b)) for b in range(half(q) + half(q)))

@table(MK + 1, NS)
def kpow(m: Nat, n: Nat) -> Real:
    return (m / MK) ** n

assert all(psd(half(q) + half(q), lambda a, b: mult(a, b) * sum(kd(fid(q, a, b), i, n) * kpow(m, n) for n in range(NS))
               + (unit(q, a) - kmargin(q, i, a) if a == b else 0)) for i in range(NK) for m in range(MK + 1) for q in range(2))
assert all(psd(half(q) + half(q), lambda a, b: mult(a, b) * kc(fid(q, a, b), 0) + (unit(q, a) * exp(kap(0) * kmesh(NK))
               - sum((mult(a, c) * ktail(fid(q, a, c)) + mult(c, a) * ktail(fid(q, c, a))) / 2 * (scale(q, NK, a) / scale(q, NK, c))
                     for c in range(half(q) + half(q))) if a == b else 0)) for q in range(2))

# ---- The condition at each distance. Function 0 comes from the structure factor, and 1 from the third moment.
@table(2, J)
def rc(f: Nat, j: Nat) -> Real:
    return kc(1, j) * gnorm(kap(j)) if f == 0 else kc(4, j) * (2 * pi ** 4 * gnorm(kap(j)) / kap(j) ** 2)

@table(NR, J)
def rexp(i: Nat, j: Nat) -> Real:
    return exp(-(pi ** 2 / kap(j)) * rmesh(i))

@table(J, NS + NT + 1)
def rpow(j: Nat, n: Nat) -> Real:
    return (-(pi ** 2 / kap(j))) ** n / factorial(n)

@table(2, NR, NS + NT)
def rd(f: Nat, i: Nat, n: Nat) -> Real:
    return sum(rc(f, j) * rexp(i, j) * rpow(j, n) for j in range(J)) * (rmesh(i + 1) - rmesh(i)) ** n

@table(2, NR)
def rerr(f: Nat, i: Nat) -> Real:
    return (sum(abs(rc(f, j)) * abs(term(pi ** 2 / kap(j), rmesh(i), rmesh(i + 1), NS + NT)) for j in range(J))
            + sum(abs(rd(f, i, NS + n)) for n in range(NT)) + sum(abs(rd(f, i, n)) * (n / MR) ** 2 / 4 for n in range(NS)))

@table(MR + 1, NS)
def upow(m: Nat, n: Nat) -> Real:
    return (m / MR) ** n

def rtop(f: Nat, i: Nat, m: Nat) -> Real:
    return sum(rd(f, i, n) * upow(m, n) for n in range(NS)) + rerr(f, i)

# The overlap of two balls and erfc are convex, so their tangents at the end b of a cell lie below them.
def slack(a: Real, b: Real, fa: Real, fb: Real, ga: Real, gb: Real) -> Real:
    lens = dens * (pi / 12 * max(2 * (ball * r_s) - b, 0) ** 2 * (4 * (ball * r_s) + b))
    steep = dens * (pi / 8 * max(2 * (ball * r_s) - b, 0) * (2 * (ball * r_s) + b) / b)
    fall = 2 / sqrt(pi) * exp(-(alpha * b) ** 2) * alpha
    u = fa - lens - steep * (b ** 2 - a ** 2) + mu / 2 * fall
    v = fb - lens + mu / 2 * fall
    return mu / 2 * (1 - erf(alpha * b) + fall * b) - (max(a * u + ga, b * v + gb) + (abs(v) * ((b - a) ** 2 / b) + abs(u - v) * (b - a)))

assert all(0 <= slack(sqrt(rmesh(i) + (rmesh(i + 1) - rmesh(i)) * (m / MR)), sqrt(rmesh(i) + (rmesh(i + 1) - rmesh(i)) * ((m + 1) / MR)),
                      rtop(0, i, m), rtop(0, i, m + 1), rtop(1, i, m), rtop(1, i, m + 1)) for i in range(NR) for m in range(MR))

def rtail(f: Nat) -> Real:
    return sum(0 if j == J - 1 else abs(rc(f, j)) * exp((pi ** 2 / kap(J - 1) - pi ** 2 / kap(j)) * rmesh(NR)) for j in range(J))

assert 0 < rmesh(NR) and rc(0, J - 1) + rtail(0) + abs(rc(1, J - 1) + rtail(1)) / sqrt(rmesh(NR)) <= 0

# ---- The condition at each momentum. Orbitals are polynomials in exp(-delta t), and place 0 is the density.
@table(4, R + 1, ND)
def oc(s: Nat, a: Nat, j: Nat) -> Real:
    return ((1 / 2 if s == 1 else 1) if j == 0 else 0) if a == 0 else 0 if j == 0 else sum(odata(s, a - 1, m) * cheb(m, j - 1) for m in range(ND - 1))

@table(4, R + 1, 4, R + 1, ND + ND)
def oo(s: Nat, a: Nat, t: Nat, b: Nat, m: Nat) -> Real:
    return sum(oc(s, a, i) * oc(t, b, j) if i + j == m else 0 for i in range(ND) for j in range(ND))

def kk(s: Nat, a: Nat, x: Real, t: Nat, b: Nat, y: Real, i: Nat, j: Nat) -> Real:
    return (oo(s, a, t, b, i) * oo(s + 1, a, t + 1, b, j) + y * (oo(s, a, t + 1, b, i) * oo(s + 1, a, t, b, j))
            + x * (oo(s + 1, a, t, b, i) * oo(s, a, t + 1, b, j) + y * (oo(s + 1, a, t + 1, b, i) * oo(s, a, t, b, j))))

@table(R + 1, R, ND + ND, ND + ND)
def xy(a: Nat, b: Nat, i: Nat, j: Nat) -> Real:
    return kk(0, a, 1, 2, b + 1, -1, i, j)

def kz(c: Nat) -> Real:
    return 0 if c == 0 else kap(c - 1)

# The commutator of the density with the current is a constant, so it is counted apart.
def zc(a: Nat, b: Nat, c: Nat) -> Real:
    return 0 if a == 0 and b == 0 else kc(5 + (a * (R + 1) + b), c)

recoil = sum(kc(5, j) * (3 * pi ** 2 * gnorm(kap(j)) / kap(j)) for j in range(J))
muF = scalar(2) + 2 * recoil

def ca(i: Nat, j: Nat, c: Nat) -> Real:
    return (sum(kk(0, a + 1, 1, 0, a + 1, 1, i, j) + kk(2, a + 1, -1, 2, a + 1, -1, i, j) + xy(a + 1, a, i, j) for a in range(R)) if c == 0 else
            sum(zc(a, b + 1, c - 1) * xy(a, b, i, j) for a in range(R + 1) for b in range(R)))

def cb(i: Nat, j: Nat, c: Nat) -> Real:
    return 0 if c == 0 else 2 * pi ** 2 * sum(zc(a, 0, c - 1) * (oc(0, a, i) * oc(1, a, j) + oc(1, a, i) * oc(0, a, j)) for a in range(R + 1))

assert all(ca(0, j, 0) == 0 for j in range(ND + ND))

def plen(g: Nat) -> Nat:
    return ND + ND if g == 0 else ND

def reduced(i: Nat, c: Nat) -> Real:
    return 0 if c == 0 else delta * i * kz(c) / (delta * i + kz(c))

@table(3, ND + ND, ND + ND, JZ + 1)
def pc(g: Nat, i: Nat, j: Nat, c: Nat) -> Real:
    return gnorm(delta * i + kz(c)) * (ca(i, j, c) if g == 0 else cb(i, j, c) * (3 / (2 * (delta * i + kz(c))) if g == 1 else (kz(c) / (delta * i + kz(c))) ** 2 - 1)) if i < plen(g) and j < plen(g) and 0 < i + c else 0

@table(3, NU // 8 + 1, ND + ND, ND + ND, JZ + 1)
def phigh(g: Nat, n: Nat, j: Nat, i: Nat, c: Nat) -> Real:
    return pc(g, i, j, c) * (delta * j + reduced(i, c)) ** (8 * n)

@table(8, ND + ND, ND + ND, JZ + 1)
def plow(n: Nat, j: Nat, i: Nat, c: Nat) -> Real:
    return (delta * j + reduced(i, c)) ** n

@table(NP + 1, ND + ND, JZ + 1)
def pexp(m: Nat, i: Nat, c: Nat) -> Real:
    return exp(-reduced(i, c) * pmesh(m))

@table(3, NP, NU)
def pd(g: Nat, m: Nat, n: Nat) -> Real:
    return sum(exp(-(delta * j) * pmesh(m)) * (pmesh(m) - pmesh(m + 1)) ** n / factorial(n)
               * sum(phigh(g, n // 8, j, i, c) * plow(n % 8, j, i, c) * pexp(m, i, c) for i in range(plen(g)) for c in range(JZ + 1)) for j in range(plen(g)))

def pabs(g: Nat, t: Real, u: Real, n: Nat) -> Real:
    return sum(abs(pc(g, i, j, c)) * abs(term(delta * j + reduced(i, c), t, u, n)) for j in range(plen(g)) for i in range(plen(g)) for c in range(JZ + 1))

slope = (sum(kc(4, j) * (30 * pi ** 4 * gnorm(kap(j)) / kap(j) ** 2) for j in range(J)) - mu) * (2 * pi ** 2)

def linear(m: Nat, n: Nat) -> Real:
    return 2 * pd(2, m, n) + slope * term(0, pmesh(m), pmesh(m + 1), n)

@table(NP, NU)
def ed(m: Nat, n: Nat) -> Real:
    return (muF * term(0, pmesh(m), pmesh(m + 1), n) + 2 * (pd(0, m, n) + pd(1, m, n))
            + (pmesh(m) * linear(m, n) + (pmesh(m + 1) - pmesh(m)) * (0 if n == 0 else linear(m, n - 1))))

@table(NP)
def eerr(m: Nat) -> Real:
    t = pmesh(m)
    u = pmesh(m + 1)
    return (abs(muF) * abs(term(0, t, u, NU)) + abs(2) * (pabs(0, t, u, NU) + pabs(1, t, u, NU))
            + ((abs(t) + abs(u - t)) * (abs(2) * pabs(2, t, u, NU) + abs(slope) * abs(term(0, t, u, NU))) + abs(u - t) * abs(linear(m, NU - 1)))
            + sum(abs(ed(m, n)) * (n / MP) ** 2 / 4 for n in range(NU)))

@table(MP + 1, NU)
def vpow(m: Nat, n: Nat) -> Real:
    return (m / MP) ** n

@table(NP, MP + 1)
def ev(i: Nat, m: Nat) -> Real:
    return sum(ed(i, n) * vpow(m, n) for n in range(NU))

def sphere(i: Nat, m: Nat) -> Real:
    return 4 * pi / 3 * sqrt(pmesh(i) + (pmesh(i + 1) - pmesh(i)) * (m / MP)) ** 3

bath = sum(max(max(ev(i, m), ev(i, m + 1)) + eerr(i), 0) * (sphere(i, m + 1) - sphere(i, m)) for i in range(NP) for m in range(MP))
far = 2 * pabs(2, pmesh(NP), 0, 0) + slope
assert far <= 0 and muF + 2 * (pabs(0, pmesh(NP), 0, 0) + pabs(1, pmesh(NP), 0, 0)) + pmesh(NP) * far <= 0

# ---- The bound.
kF = exp(log(3 * pi ** 2 * dens) / 3)
assert bound < show(ball ** 3 - ball ** 6 - mu * (3 / 10 * kF ** 2 - 3 * kF / (4 * pi)) - mu / 2 * (2 * alpha / sqrt(pi) + dens * (pi / alpha ** 2))
                    - abs(sum(kc(1, j) * gnorm(kap(j)) for j in range(J))) + dens * sum(kc(1, j) for j in range(J))
                    - sum(kc(3, j) * (3 * pi ** 2 * gnorm(kap(j)) / (2 * kap(j))) for j in range(J))
                    - sum(kc(4, j) * (105 * pi ** 6 * gnorm(kap(j)) / (2 * kap(j) ** 3)) for j in range(J))
                    - pi * dens * sum(kc(4, j) * (2 * pi ** 2 * gnorm(kap(j)) / kap(j)) for j in range(J)) + (muF - 2 * recoil) - 2 * bath / dens)
```

The certificate's arrays, by value or by size: dim = [309, 280, 70, 6, 31, 113, 24, 768, 1499, 2000, 2999, 59, 7999, 144]; scalar = [0.7057431747667234, 0.04184100418410042, 5.91449510657016, 0.7895683520871487]; kap: 309; place: 280; kdata: 54 × 309; klow: 54 × 309; odata: 4 × 6 × 30; kmesh: 769; rmesh: 2001; pmesh: 60.

The calls to `show` printed:

```text
[2.878469082723436384396340 +/- 3.58e-25]
```

## Proof

Comments that start with `-->` or `/->` are Lean's own output: what is new in the first goal and its hypotheses before the next tactic, apart from very long entries. In them, … is a subterm that hasn't changed since that goal or hypothesis was last shown.

```lean
/-! Smooth functions as a ring with derivations, and a little calculus of integrals. -/
noncomputable section
namespace Gas
open MeasureTheory Filter Topology Real Finset
open scoped ContDiff RealInnerProductSpace

section HasInt
variable {α β : Type*} [MeasurableSpace α] [MeasurableSpace β] {μ : Measure α} {f g : α → ℝ} {a b : ℝ}

/-- `f` is integrable, with integral `a`. -/
def HasInt (μ : Measure α) (f : α → ℝ) (a : ℝ) : Prop := Integrable f μ ∧ ∫ x, f x ∂μ = a

lemma hasInt (h : Integrable f μ) : HasInt μ f (∫ x, f x ∂μ) := ⟨h, rfl⟩
lemma HasInt.add (h : HasInt μ f a) (k : HasInt μ g b) : HasInt μ (fun x => f x + g x) (a + b) :=
  ⟨h.1.add k.1, by rw [integral_add h.1 k.1, h.2, k.2]⟩
lemma HasInt.sub (h : HasInt μ f a) (k : HasInt μ g b) : HasInt μ (fun x => f x - g x) (a - b) :=
  ⟨h.1.sub k.1, by rw [integral_sub h.1 k.1, h.2, k.2]⟩
lemma HasInt.mul (h : HasInt μ f a) (c : ℝ) : HasInt μ (fun x => c * f x) (c * a) :=
  ⟨h.1.const_mul c, by rw [integral_const_mul, h.2]⟩
lemma HasInt.sum {ι : Type*} (s : Finset ι) {f : ι → α → ℝ} {a : ι → ℝ}
    (h : ∀ i ∈ s, HasInt μ (f i) (a i)) : HasInt μ (fun x => ∑ i ∈ s, f i x) (∑ i ∈ s, a i) := …  -- left out, as it's much like another proof
lemma HasInt.congr (h : HasInt μ f a) (e : ∀ x, g x = f x) (e' : b = a) : HasInt μ g b := by
  rwa [funext e, e']
lemma HasInt.le_ae (h : HasInt μ f a) (k : HasInt μ g b) (e : ∀ᵐ x ∂μ, f x ≤ g x) : a ≤ b := by
  rw [← h.2, ← k.2]; exact integral_mono_ae h.1 k.1 e
lemma HasInt.le (h : HasInt μ f a) (k : HasInt μ g b) (e : ∀ x, f x ≤ g x) : a ≤ b :=
  h.le_ae k (.of_forall e)
lemma HasInt.zero : HasInt μ (fun _ => 0) 0 := by simp [HasInt]
lemma HasInt.const (μ : Measure α) [IsProbabilityMeasure μ] (c : ℝ) : HasInt μ (fun _ => c) c := by
  simp [HasInt]
lemma HasInt.nonneg (h : HasInt μ f a) (e : ∀ x, 0 ≤ f x) : 0 ≤ a := HasInt.zero.le h e
lemma HasInt.swap [SFinite μ] {ν : Measure β} [SFinite ν] {f : α → β → ℝ} {v : β → ℝ}
    (hi : Integrable (Function.uncurry f) (μ.prod ν)) (h : ∀ y, HasInt μ (f · y) (v y)) :
    HasInt μ (fun x => ∫ y, f x y ∂ν) (∫ y, v y ∂ν) ∧ Integrable v ν := by
  have e : v = fun y => ∫ x, f x y ∂μ := funext fun y => (h y).2.symm
  subst e
  --> h : ∀ (y : β), HasInt μ (fun x => f x y) ((fun y => ∫ (x : α), f x y ∂μ) y)
  --> ⊢ HasInt μ (fun x => ∫ (y : β), f x y ∂ν) (∫ (y : β), (fun y => ∫ (x : α), f x y ∂μ) y ∂ν) ∧ Integrable (fun y => ∫ (x : α), f x y ∂μ) ν
  exact ⟨⟨hi.integral_prod_left, integral_integral_swap hi⟩, hi.integral_prod_right⟩
lemma HasInt.fubini [SFinite μ] {ν : Measure β} [SFinite ν] {f : α → β → ℝ} {v w : β → ℝ}
    (hm : Measurable fun p : α × β => f p.1 p.2) (hg : Integrable g μ) (hw : Integrable w ν)
    (hb : ∀ x y, |f x y| ≤ g x * w y) (h : ∀ y, HasInt μ (f · y) (v y)) :
    HasInt μ (fun x => ∫ y, f x y ∂ν) (∫ y, v y ∂ν) ∧ Integrable v ν :=
  HasInt.swap ((hg.mul_prod hw).mono' hm.aestronglyMeasurable (.of_forall fun p => hb p.1 p.2)) h
end HasInt

lemma le_of_deriv {f g f' g' : ℝ → ℝ} {b : ℝ} (hf : ∀ t, HasDerivAt f (f' t) t)
    (hg : ∀ t, HasDerivAt g (g' t) t) (h0 : f 0 ≤ g 0) (h : ∀ t ∈ Set.Icc 0 b, f' t ≤ g' t) :
    ∀ t ∈ Set.Icc 0 b, f t ≤ g t :=
  image_le_of_deriv_right_le_deriv_boundary (fun t _ => (hf t).continuousAt.continuousWithinAt)
    (fun t _ => (hf t).hasDerivWithinAt) h0 (fun t _ => (hg t).continuousAt.continuousWithinAt)
    (fun t _ => (hg t).hasDerivWithinAt) fun t ht => h t (Set.Ico_subset_Icc_self ht)

section Sm
variable {E F : Type} [NormedAddCommGroup E] [NormedSpace ℝ E] [NormedAddCommGroup F] [NormedSpace ℝ F]

def smAlg (E : Type) [NormedAddCommGroup E] [NormedSpace ℝ E] : Subalgebra ℝ (E → ℝ) where
  carrier := {f | ContDiff ℝ ∞ f}
  mul_mem' {f g} (a : ContDiff ℝ ∞ f) (b : ContDiff ℝ ∞ g) := show ContDiff ℝ ∞ _ from a.mul b
  add_mem' {f g} (a : ContDiff ℝ ∞ f) (b : ContDiff ℝ ∞ g) := show ContDiff ℝ ∞ _ from a.add b
  algebraMap_mem' c := show ContDiff ℝ ∞ (fun _ : E => c) from contDiff_const
def Sm (E : Type) [NormedAddCommGroup E] [NormedSpace ℝ E] : Type := smAlg E
instance : CommRing (Sm E) := inferInstanceAs (CommRing (smAlg E))
instance : Algebra ℝ (Sm E) := inferInstanceAs (Algebra ℝ (smAlg E))
instance : FunLike (Sm E) E ℝ := ⟨fun f => f.1, Subtype.val_injective⟩
def sm (f : E → ℝ) (h : ContDiff ℝ ∞ f) : Sm E := ⟨f, h⟩
@[simp] lemma coe_sm (f : E → ℝ) (h) : ⇑(sm f h) = f := rfl
@[fun_prop] lemma Sm.cd (f : Sm E) : ContDiff ℝ ∞ f := f.2
@[fun_prop] lemma Sm.cont (f : Sm E) : Continuous f := f.cd.continuous
@[fun_prop] lemma Sm.diff (f : Sm E) : Differentiable ℝ f := f.cd.differentiable (by simp)
lemma Sm.has (f : Sm E) (x : E) : HasFDerivAt f (fderiv ℝ f x) x := (f.diff x).hasFDerivAt
@[ext] lemma Sm.ext {f g : Sm E} (h : ∀ x, f x = g x) : f = g := DFunLike.ext _ _ h
@[simp] lemma Sm.add_apply (f g : Sm E) (x : E) : (f + g) x = f x + g x := rfl
@[simp] lemma Sm.sub_apply (f g : Sm E) (x : E) : (f - g) x = f x - g x := rfl
@[simp] lemma Sm.mul_apply (f g : Sm E) (x : E) : (f * g) x = f x * g x := rfl
@[simp] lemma Sm.neg_apply (f : Sm E) (x : E) : (-f) x = -f x := rfl
@[simp] lemma Sm.smul_apply (c : ℝ) (f : Sm E) (x : E) : (c • f) x = c * f x := rfl
@[simp] lemma Sm.zero_apply (x : E) : (0 : Sm E) x = 0 := rfl
@[simp] lemma Sm.one_apply (x : E) : (1 : Sm E) x = 1 := rfl
@[simp] lemma Sm.sum_apply {ι : Type*} (s : Finset ι) (f : ι → Sm E) (x : E) :
    (∑ i ∈ s, f i) x = ∑ i ∈ s, f i x := by
  classical
  induction s using Finset.induction <;> simp [*]

def D (v : E) : Sm E →ₗ[ℝ] Sm E where
  toFun f := sm (fun x => fderiv ℝ f x v) ((f.cd.fderiv_right (by simp)).clm_apply contDiff_const)
  map_add' f g := by
    --> ⊢ sm (fun x => (fderiv ℝ (⇑(f + g)) x) v) ⋯ = sm (fun x => (fderiv ℝ (⇑f) x) v) ⋯ + sm (fun x => (fderiv ℝ (⇑g) x) v) ⋯
    ext x; /-> x : E  ⊢ (sm … ⋯) x = (sm (fun x => (fderiv ℝ (⇑f) x) v) ⋯ + sm (fun x => (fderiv ℝ (⇑g) x) v) ⋯) x -/ exact congrArg (· v) ((f.has x).add (g.has x)).fderiv
  map_smul' c f := by
    --> ⊢ sm (fun x => (fderiv ℝ (⇑(c • f)) x) v) ⋯ = (RingHom.id ℝ) c • sm (fun x => (fderiv ℝ (⇑f) x) v) ⋯
    ext x; /-> x : E  ⊢ (sm (fun x => (fderiv ℝ (⇑(c • f)) x) v) ⋯) x = ((RingHom.id ℝ) c • sm (fun x => (fderiv ℝ (⇑f) x) v) ⋯) x -/ exact congrArg (· v) ((f.has x).const_smul c).fderiv
lemma D_apply (v : E) (f : Sm E) (x : E) : D v f x = fderiv ℝ f x v := rfl
lemma D_mul (v : E) (f g : Sm E) : D v (f * g) = f * D v g + g * D v f := by
  ext x; /-> x : E  ⊢ ((D v) (f * g)) x = (f * (D v) g + g * (D v) f) x -/ exact congrArg (· v) ((f.has x).mul (g.has x)).fderiv
lemma Sm.curve (f : Sm E) {c : ℝ → E} {v : E} {t : ℝ} (h : HasDerivAt c v t) :
    HasDerivAt (fun t => f (c t)) (D v f (c t)) t := (f.has _).comp_hasDerivAt t h
lemma line_deriv (x v : E) (t : ℝ) : HasDerivAt (fun t : ℝ => x + t • v) v t := by
  simpa using ((hasDerivAt_id t).smul_const v).const_add x
lemma D_eq (f : Sm E) {x v : E} {d : ℝ} (h : HasDerivAt (fun t : ℝ => f (x + t • v)) d 0) :
    D v f x = d := by simpa using (f.curve (line_deriv x v 0)).unique h
lemma DD_apply (v w : E) (f : Sm E) (x : E) : D v (D w f) x = fderiv ℝ (fderiv ℝ f) x v w := by
  have h : ContDiff ℝ ∞ (fderiv ℝ f) := f.cd.fderiv_right (by simp)
  change fderiv ℝ (fun x => fderiv ℝ f x w) x v = _
  --> ⊢ (fderiv ℝ (fun x => (fderiv ℝ (⇑f) x) w) x) v = ((fderiv ℝ (fderiv ℝ ⇑f) x) v) w
  rw [fderiv_clm_apply (h.differentiable (by simp) x) (differentiableAt_const _)]; /-> ⊢ (fderiv ℝ (⇑f) x ∘SL fderiv ℝ (fun x => w) x + (fderiv ℝ (fderiv ℝ ⇑f) x).flip w) v = ((fderiv ℝ (fderiv ℝ ⇑f) x) v) w -/ simp
lemma D_comm (v w : E) (f : Sm E) : D v (D w f) = D w (D v f) := by
  ext x; rw [DD_apply, DD_apply]
  --> x : E  ⊢ ((fderiv ℝ (fderiv ℝ ⇑f) x) v) w = ((fderiv ℝ (fderiv ℝ ⇑f) x) w) v
  exact f.cd.contDiffAt.isSymmSndFDerivAt (by simp; exact WithTop.coe_le_coe.2 le_top) v w
lemma D_sum_dir {ι : Type*} [Fintype ι] (c : ι → ℝ) (e : ι → E) (f : Sm E) :
    D (∑ a, c a • e a) f = ∑ a, c a • D (e a) f := by ext x; /-> x : E  ⊢ ((D (∑ a, c a • e a)) f) x = (∑ a, c a • (D (e a)) f) x -/ simp [D_apply]
def Sm.comp (f : Sm E) {g : F → E} (h : ContDiff ℝ ∞ g) : Sm F := sm (fun x => f (g x)) (f.cd.comp h)
@[simp] lemma Sm.comp_apply (f : Sm E) {g : F → E} (h : ContDiff ℝ ∞ g) (x : F) :
    f.comp h x = f (g x) := rfl
lemma D_comp (f : Sm E) {g : F → E} (h : ContDiff ℝ ∞ g) (v x : F) :
    D v (f.comp h) x = D (fderiv ℝ g x v) f (g x) :=
  congrArg (· v) ((f.has _).comp x (h.differentiable (by simp) x).hasFDerivAt).fderiv

/-- `f` vanishes outside `K`. -/
def Van (K : Set E) (f : Sm E) : Prop := ∀ x ∉ K, f x = 0
lemma Van.D {K : Set E} {f : Sm E} (h : Van K f) (hK : IsCompact K) (v : E) : Van K (D v f) := by
  intro x hx
  --> x : E;  hx : x ∉ K  ⊢ ((Gas.D v) f) x = 0
  have : ⇑f =ᶠ[𝓝 x] fun _ => 0 := eventually_of_mem (hK.isClosed.compl_mem_nhds hx) h
  --> this : ⇑f =ᶠ[𝓝 x] fun x => 0
  simp [D_apply, this.fderiv_eq]
lemma Van.mul {K : Set E} {f : Sm E} (h : Van K f) (g : Sm E) : Van K (g * f) :=
  fun x hx => by simp [h x hx]
lemma Van.cs {K : Set E} {f : Sm E} (h : Van K f) (hK : IsCompact K) : HasCompactSupport f :=
  HasCompactSupport.intro hK h

def slice (t : F) (f : Sm (F × E)) : Sm E := f.comp (g := fun x => (t, x)) (by fun_prop)
@[simp] lemma slice_apply (t : F) (f : Sm (F × E)) (x : E) : slice t f x = f (t, x) := rfl
lemma D_slice (t : F) (f : Sm (F × E)) (v : E) : D v (slice t f) = slice t (D (0, v) f) := by
  ext x; rw [slice, D_comp, (hasFDerivAt_prodMk_right t x).fderiv]; /-> x : E  ⊢ ((D ((ContinuousLinearMap.inr ℝ F E) v)) f) (t, x) = (slice t ((D (0, v)) f)) x -/ rfl

/-- The second derivative of `f` at 0 is `h`. -/
def Has2 (f : ℝ → ℝ) (h : ℝ) : Prop := ∃ g : ℝ → ℝ, (∀ t, HasDerivAt f (g t) t) ∧ HasDerivAt g h 0
lemma Has2.unique {f : ℝ → ℝ} {a b : ℝ} (h : Has2 f a) (k : Has2 f b) : a = b := by
  obtain ⟨g, h, h'⟩ := h; obtain ⟨g', k, k'⟩ := k
  --> g : ℝ → ℝ;  h : ∀ (t : ℝ), HasDerivAt f (g t) t;  h' : HasDerivAt g a 0;  g' : ℝ → ℝ
  --> k : ∀ (t : ℝ), HasDerivAt f (g' t) t;  k' : HasDerivAt g' b 0
  obtain rfl : g = g' := funext fun t => (h t).unique (k t)
  exact h'.unique k'
lemma Has2.add {f g : ℝ → ℝ} {a b : ℝ} (h : Has2 f a) (k : Has2 g b) : Has2 (fun t => f t + g t) (a + b) := by
  obtain ⟨_, h, h'⟩ := h; obtain ⟨_, k, k'⟩ := k
  --> h : ∀ (t : ℝ), HasDerivAt f (w✝¹ t) t;  h' : HasDerivAt w✝¹ a 0;  k : ∀ (t : ℝ), HasDerivAt g (w✝ t) t
  --> k' : HasDerivAt w✝ b 0
  exact ⟨_, fun t => (h t).add (k t), h'.add k'⟩
lemma Has2.mul {f : ℝ → ℝ} {a : ℝ} (h : Has2 f a) (c : ℝ) : Has2 (fun t => c * f t) (c * a) := by
  obtain ⟨_, h, h'⟩ := h
  --> h : ∀ (t : ℝ), HasDerivAt f (w✝ t) t;  h' : HasDerivAt w✝ a 0
  exact ⟨_, fun t => (h t).const_mul c, h'.const_mul c⟩
lemma Has2.add_const {f : ℝ → ℝ} {a : ℝ} (h : Has2 f a) (c : ℝ) : Has2 (fun t => f t + c) a := by
  obtain ⟨_, h, h'⟩ := h
  --> h : ∀ (t : ℝ), HasDerivAt f (w✝ t) t;  h' : HasDerivAt w✝ a 0
  exact ⟨_, fun t => (h t).add_const c, h'⟩
lemma Has2.sum {ι : Type*} (s : Finset ι) {f : ι → ℝ → ℝ} {a : ι → ℝ} (h : ∀ i, Has2 (f i) (a i)) :
    Has2 (fun t => ∑ i ∈ s, f i t) (∑ i ∈ s, a i) := by
  choose g h h' using h
  --> g : ι → ℝ → ℝ;  h : ∀ (i : ι) (t : ℝ), HasDerivAt (f i) (g i t) t
  --> h' : ∀ (i : ι), HasDerivAt (g i) (a i) 0
  exact ⟨_, fun t => HasDerivAt.fun_sum fun i _ => h i t, HasDerivAt.fun_sum fun i _ => h' i⟩
lemma Sm.has2 (f : Sm E) (x v : E) : Has2 (fun t => f (x + t • v)) (D v (D v f) x) :=
  ⟨_, fun t => f.curve (line_deriv x v t), by simpa using (D v f).curve (line_deriv x v 0)⟩

variable [FiniteDimensional ℝ E] [FiniteDimensional ℝ F] [MeasureSpace E] [BorelSpace E]
  [(volume : Measure E).IsAddHaarMeasure] {K : Set E} (hK : IsCompact K)

def II : Sm E →ₗ[ℝ] ℝ where
  toFun f := ∫ x in K, f x
  map_add' f g := integral_add (f.cont.continuousOn.integrableOn_compact hK)
    (g.cont.continuousOn.integrableOn_compact hK)
  map_smul' c f := integral_const_mul c _
lemma II_has (f : Sm E) : HasInt (volume.restrict K) f (II hK f) :=
  ⟨f.cont.continuousOn.integrableOn_compact hK, rfl⟩
lemma II_mono {f g : Sm E} (h : ∀ x ∈ K, f x ≤ g x) : II hK f ≤ II hK g :=
  (II_has hK f).le_ae (II_has hK g) (ae_restrict_of_forall_mem hK.measurableSet h)
lemma II_congr {f g : Sm E} (h : ∀ x ∈ K, f x = g x) : II hK f = II hK g :=
  setIntegral_congr_fun hK.measurableSet h
lemma Van.has {f : Sm E} (h : Van K f) : HasInt volume f (II hK f) :=
  ⟨f.cont.integrable_of_hasCompactSupport (h.cs hK),
    (setIntegral_eq_integral_of_forall_compl_eq_zero h).symm⟩
lemma Van.ibp {f : Sm E} (h : Van K f) (v : E) : II hK (Gas.D v f) = 0 := by
  have k := (h.D hK v).has hK
  --> k : HasInt volume (⇑((Gas.D v) f)) ((II hK) ((Gas.D v) f))
  have := integral_mul_fderiv_eq_neg_fderiv_mul_of_integrable (μ := volume) (f := fun _ : E => (1 : ℝ))
    (g := f) (v := v) (by simp) (by simp only [one_mul]; exact k.1) (by simpa using (h.has hK).1)
    (fun _ _ => differentiableAt_const _) (fun x _ => f.diff x)
  --> this : ∫ (x : E), 1 * (fderiv ℝ (⇑f) x) v = -∫ (x : E), (fderiv ℝ (fun x => 1) x) v * f x
  rw [← k.2]; /-> ⊢ ∫ (x : E), ((Gas.D v) f) x = 0 -/ simpa [D_apply] using this

lemma param_fderiv (f : Sm (F × E)) (t : F) : ∃ A : F →L[ℝ] ℝ,
    HasFDerivAt (fun t => II hK (slice t f)) A t ∧ ∀ v, A v = II hK (slice t (D (v, 0) f)) := by
  let G (p : F × E) : F →L[ℝ] ℝ := (fderiv ℝ f p).comp (ContinuousLinearMap.inl ℝ F E)
  have hG : Continuous G := (f.cd.continuous_fderiv (by simp)).clm_comp continuous_const
  have hG' : Continuous fun x => G (t, x) := hG.comp (by fun_prop)
  obtain ⟨C, hC⟩ := ((isCompact_closedBall t 1).prod hK).exists_bound_of_continuousOn hG.continuousOn
  --> C : ℝ;  hC : ∀ x ∈ Metric.closedBall t 1 ×ˢ K, ‖G x‖ ≤ C
  refine ⟨∫ x in K, G (t, x), ?_, fun v => ?_⟩
  --> ⊢ HasFDerivAt (fun t => (II hK) (slice t f)) (∫ (x : E) in K, G (t, x)) t
  · exact hasFDerivAt_integral_of_dominated_of_fderiv_le (F := fun t x => f (t, x))
      (F' := fun t x => G (t, x)) (bound := fun _ => C) (Metric.closedBall_mem_nhds t one_pos)
      (.of_forall fun t => (slice t f).cont.aestronglyMeasurable) (II_has hK (slice t f)).1
      hG'.aestronglyMeasurable
      (ae_restrict_of_forall_mem hK.measurableSet fun x hx s hs => hC _ ⟨hs, hx⟩)
      (continuousOn_const.integrableOn_compact hK)
      (.of_forall fun x s _ => (f.has (s, x)).comp s (hasFDerivAt_prodMk_left s x))
  --> v : F  ⊢ (∫ (x : E) in K, G (t, x)) v = (II hK) (slice t ((D (v, 0)) f))
  · exact ContinuousLinearMap.integral_apply (hG'.continuousOn.integrableOn_compact hK) v

lemma param_smooth (f : Sm (F × E)) : ContDiff ℝ ∞ fun t => II hK (slice t f) := by
  rw [contDiff_infty]; intro n
  --> n : ℕ  ⊢ ContDiff ℝ ↑n fun t => (II hK) (slice t f)
  have hd (f : Sm (F × E)) : Differentiable ℝ fun t => II hK (slice t f) := fun t =>
    (param_fderiv hK f t).choose_spec.1.differentiableAt
  induction n generalizing f with
  --> ⊢ ContDiff ℝ ↑0 fun t => (II hK) (slice t f)
  | zero => exact contDiff_zero.2 (hd f).continuous
  | succ n ih =>
    --> ih : ∀ (f : Sm (F × E)), ContDiff ℝ ↑n fun t => (II hK) (slice t f)
    --> ⊢ ContDiff ℝ ↑(n + 1) fun t => (II hK) (slice t f)
    rw [Nat.cast_succ, contDiff_succ_iff_fderiv_apply]
    --> ⊢ (Differentiable ℝ fun t => (II hK) (slice t f)) ∧ (↑n = ω → AnalyticOnNhd ℝ (fun t => (II hK) (slice t f)) Set.univ) ∧ ∀ (y : F), ContDiff ℝ ↑n fun x => (fderiv ℝ (fun t => (II hK) (slice t f)) x) y
    refine ⟨hd f, by simp, fun v => ?_⟩
    --> v : F  ⊢ ContDiff ℝ ↑n fun x => (fderiv ℝ (fun t => (II hK) (slice t f)) x) v
    convert ih (D (v, 0) f) using 2 with t
    --> t : F  ⊢ (fderiv ℝ (fun t => (II hK) (slice t f)) t) v = (II hK) (slice t ((D (v, 0)) f))
    obtain ⟨A, h, h'⟩ := param_fderiv hK f t
    --> A : F →L[ℝ] ℝ;  h : HasFDerivAt (fun t => (II hK) (slice t f)) A t
    --> h' : ∀ (v : F), A v = (II hK) (slice t ((D (v, 0)) f))
    rw [h.fderiv, h']

lemma param_curve (f : Sm (F × E)) {c : ℝ → F} {v : F} {t : ℝ} (h : HasDerivAt c v t) :
    HasDerivAt (fun t => II hK (slice (c t) f)) (II hK (slice (c t) (D (v, 0) f))) t := by
  obtain ⟨A, k, k'⟩ := param_fderiv hK f (c t)
  --> A : F →L[ℝ] ℝ;  k : HasFDerivAt (fun t => (II hK) (slice t f)) A (c t)
  --> k' : ∀ (v : F), A v = (II hK) (slice (c t) ((D (v, 0)) f))
  rw [← k']; /-> ⊢ HasDerivAt (fun t => (II hK) (slice (c t) f)) (A v) t -/ exact k.comp_hasDerivAt t h
lemma param_deriv (f : Sm (ℝ × E)) (t : ℝ) :
    HasDerivAt (fun t => II hK (slice t f)) (II hK (slice t (D (1, 0) f))) t :=
  param_curve hK f (hasDerivAt_id t)
end Sm

abbrev Cfg (N : ℕ) := Fin N → Space
instance (N : ℕ) : (volume : Measure (Cfg N)).IsAddHaarMeasure := Measure.pi.isAddHaarMeasure _
def ee (a : Fin 3) : Space := EuclideanSpace.single a 1
def EE {N : ℕ} (i : Fin N) (a : Fin 3) : Cfg N := Pi.single i (ee a)
@[simp] lemma inner_ee (x : Space) (a : Fin 3) : ⟪x, ee a⟫ = x a := by
  simp [ee, EuclideanSpace.inner_single_right]
@[simp] lemma norm_ee (a : Fin 3) : ‖ee a‖ = 1 := by simp [ee]
lemma inner3 (x y : Space) : ⟪x, y⟫ = ∑ a, x a * y a := by simp [PiLp.inner_apply, mul_comm]
lemma norm3 (x : Space) : ‖x‖ ^ 2 = ∑ a, x a ^ 2 := by simp [EuclideanSpace.norm_sq_eq]
lemma sum_ee (c : Fin 3 → ℝ) (b : Fin 3) : (∑ a, c a • ee a) b = c b := by
  fin_cases b <;> simp [ee, Fin.sum_univ_three]
def cube (a b : ℝ) : Set Space := {x | ∀ k, x k ∈ Set.Icc a b}
def Box (N : ℕ) (L : ℝ) : Set (Cfg N) := {X | ∀ i, X i ∈ cube 0 L}
lemma cube_eq (a b : ℝ) : cube a b = WithLp.ofLp ⁻¹' Set.Icc (fun _ => a) (fun _ => b) := by
  ext x; simp [cube, Pi.le_def, forall_and]
lemma cube_compact (a b : ℝ) : IsCompact (cube a b) := by
  rw [cube_eq]; exact (EuclideanSpace.equiv (Fin 3) ℝ).toHomeomorph.isCompact_preimage.2 isCompact_Icc
lemma cube_meas (a b : ℝ) : MeasurableSet (cube a b) := (cube_compact a b).measurableSet
instance (a b : ℝ) : IsFiniteMeasure (volume.restrict (cube a b)) :=
  isFiniteMeasure_restrict.2 (cube_compact a b).measure_lt_top.ne
lemma cube_vol {a b : ℝ} (h : a ≤ b) : volume.real (cube a b) = (b - a) ^ 3 := by
  rw [cube_eq, Measure.real, (PiLp.volume_preserving_ofLp (Fin 3)).measure_preimage
    measurableSet_Icc.nullMeasurableSet, Real.volume_Icc_pi]
  simp [h]
lemma Box_compact (N : ℕ) (L : ℝ) : IsCompact (Box N L) := isCompact_pi_infinite fun _ => cube_compact 0 L
def Anti {N : ℕ} {F : Type} [Neg F] (up : ℕ) (ψ : Cfg N → F) : Prop :=
  ∀ i j : Fin N, i ≠ j → (i.val < up ↔ j.val < up) → ∀ x, ψ (x ∘ Equiv.swap i j) = -ψ x
end Gas
end

noncomputable section
namespace Gas
open MeasureTheory Filter Topology Real Finset
open scoped ContDiff RealInnerProductSpace
/-! The second variation of the energy is almost nonnegative at any almost minimal state. -/
section Var
variable {E ι : Type} [NormedAddCommGroup E] [NormedSpace ℝ E] [Fintype ι] (b : Module.Basis ι ℝ E)
  [FiniteDimensional ℝ E] [MeasureSpace E] [BorelSpace E]
  [(volume : Measure E).IsAddHaarMeasure] {K : Set E} (hK : IsCompact K)

def QF (V f g : Sm E) : ℝ := 1 / 2 * ∑ a, II hK (D (b a) f * D (b a) g) + II hK (V * (f * g))
def jet (a : Option ι) (f : Sm E) : Sm E := a.elim f fun a => D (b a) f
def H1 (f : Sm E) : Sm E := ∑ a, jet b a f * jet b a f
def coord {F : Type} [NormedAddCommGroup F] [NormedSpace ℝ F] {Y : F → E} (h : ContDiff ℝ ∞ Y) (a : ι) : Sm F :=
  sm (fun p => b.repr (Y p) a) ((b.coord a).toContinuousLinearMap.contDiff.comp h)
@[simp] lemma coord_apply {F : Type} [NormedAddCommGroup F] [NormedSpace ℝ F] {Y : F → E} (h : ContDiff ℝ ∞ Y) (a : ι) (p : F) :
    coord b h a p = b.repr (Y p) a := rfl
lemma D_basis (v : E) (f : Sm E) (x : E) : D v f x = ∑ a, b.repr v a * D (b a) f x := by
  conv_lhs => rw [← b.sum_repr v, D_sum_dir]
  --> ⊢ (∑ a, (b.repr v) a • (D (b a)) f) x = ∑ a, (b.repr v) a * ((D (b a)) f) x
  simp

variable {Φ : ℝ × E → E} (hΦ : ContDiff ℝ ∞ Φ)
def Lin (G : Sm E → Sm (ℝ × E)) : Prop :=
  ∃ c : Option ι → Sm (ℝ × E), ∀ f, G f = ∑ a, c a * (jet b a f).comp hΦ
def Quad (G : Sm E → Sm (ℝ × E)) : Prop :=
  ∃ c : Option ι × Option ι → Sm (ℝ × E), ∀ f, G f = ∑ a, c a * (jet b a.1 f * jet b a.2 f).comp hΦ
variable {b hΦ} {G G' : Sm E → Sm (ℝ × E)}
lemma Lin.sq (h : Lin b hΦ G) : Quad b hΦ fun f => G f * G f := by
  obtain ⟨c, h⟩ := h
  --> c : Option ι → Sm (ℝ × E);  h : ∀ (f : Sm E), G f = ∑ a, c a * (jet b a f).comp hΦ
  refine ⟨fun a => c a.1 * c a.2, fun f => ?_⟩
  --> f : Sm E
  --> ⊢ (fun f => G f * G f) f = ∑ a, (fun a => c a.1 * c a.2) a * (jet b a.1 f * jet b a.2 f).comp hΦ
  simp only [h, sum_mul_sum, Fintype.sum_prod_type]
  --> ⊢ ∑ i, ∑ j, c i * (jet b i f).comp hΦ * (c j * (jet b j f).comp hΦ) = ∑ x, ∑ x_1, c x * c x_1 * (jet b x f * jet b x_1 f).comp hΦ
  refine sum_congr rfl fun i _ => sum_congr rfl fun j _ => ?_
  --> i : Option ι;  x✝¹ : i ∈ univ;  j : Option ι;  x✝ : j ∈ univ
  --> ⊢ c i * (jet b i f).comp hΦ * (c j * (jet b j f).comp hΦ) = c i * c j * (jet b i f * jet b j f).comp hΦ
  ext p; simp; /-> p : ℝ × E  ⊢ (c i) p * (jet b i f) (Φ p) * ((c j) p * (jet b j f) (Φ p)) = (c i) p * (c j) p * ((jet b i f) (Φ p) * (jet b j f) (Φ p)) -/ ring
lemma Quad.add (h : Quad b hΦ G) (k : Quad b hΦ G') : Quad b hΦ fun f => G f + G' f := by
  obtain ⟨c, h⟩ := h; obtain ⟨d, k⟩ := k
  --> c : Option ι × Option ι → Sm (ℝ × E)
  --> h : ∀ (f : Sm E), G f = ∑ a, c a * (jet b a.1 f * jet b a.2 f).comp hΦ
  --> d : Option ι × Option ι → Sm (ℝ × E)
  --> k : ∀ (f : Sm E), G' f = ∑ a, d a * (jet b a.1 f * jet b a.2 f).comp hΦ
  exact ⟨fun a => c a + d a, fun f => by simp only [h, k, add_mul, sum_add_distrib]⟩
lemma Quad.mul (h : Quad b hΦ G) (m : Sm (ℝ × E)) : Quad b hΦ fun f => m * G f := by
  obtain ⟨c, h⟩ := h
  --> c : Option ι × Option ι → Sm (ℝ × E)
  --> h : ∀ (f : Sm E), G f = ∑ a, c a * (jet b a.1 f * jet b a.2 f).comp hΦ
  exact ⟨fun a => m * c a, fun f => by simp only [h, mul_sum, mul_assoc]⟩
lemma Quad.sum {κ : Type} [Fintype κ] {G : κ → Sm E → Sm (ℝ × E)} (h : ∀ i, Quad b hΦ (G i)) :
    Quad b hΦ fun f => ∑ i, G i f := by
  choose c h using h
  --> c : κ → Option ι × Option ι → Sm (ℝ × E)
  --> h : ∀ (i : κ) (f : Sm E), G i f = ∑ a, c i a * (jet b a.1 f * jet b a.2 f).comp hΦ
  exact ⟨fun a => ∑ i, c i a, fun f => by simp only [h, sum_mul]; /-> f : Sm E  ⊢ ∑ x, ∑ a, c x a * (jet b a.1 f * jet b a.2 f).comp hΦ = ∑ x, ∑ i, c i x * (jet b x.1 f * jet b x.2 f).comp hΦ -/ exact sum_comm⟩
lemma lin_jet (a : Option ι) (m : Sm (ℝ × E)) : Lin b hΦ fun f => m * (jet b a f).comp hΦ := by
  classical
  exact ⟨fun i => if i = a then m else 0, fun f => by simp only [ite_mul, zero_mul, sum_ite_eq', mem_univ, if_true]⟩
lemma lin_D (m : Sm (ℝ × E)) (v : ℝ × E) : Lin b hΦ fun f => D v (m * f.comp hΦ) := by
  have h : ContDiff ℝ ∞ fun p => fderiv ℝ Φ p v := (hΦ.fderiv_right (by simp)).clm_apply contDiff_const
  refine ⟨fun a => a.elim (D v m) fun a => m * coord b h a, fun f => ?_⟩
  --> f : Sm E
  --> ⊢ (fun f => (D v) (m * f.comp hΦ)) f = ∑ a, (fun a => a.elim ((D v) m) fun a => m * coord b h a) a * (jet b a f).comp hΦ
  ext p
  --> p : ℝ × E  ⊢ ((fun f => (D v) (m * f.comp hΦ)) f) p = (∑ a, …) p
  simp only [D_mul, Sm.add_apply, Sm.mul_apply, D_comp]
  --> ⊢ m p * ((D ((fderiv ℝ Φ p) v)) f) (Φ p) + (f.comp hΦ) p * ((D v) m) p = (∑ x, (x.elim ((D v) m) fun a => m * coord b h a) * (jet b x f).comp hΦ) p
  rw [D_basis b]
  --> ⊢ m p * ∑ a, (b.repr ((fderiv ℝ Φ p) v)) a * ((D (b a)) f) (Φ p) + (f.comp hΦ) p * ((D v) m) p = …
  simp [jet, mul_sum, mul_assoc]; /-> ⊢ ∑ i, m p * ((b.repr ((fderiv ℝ Φ p) v)) i * ((D (b i)) f) (Φ p)) + f (Φ p) * ((D v) m) p = ((D v) m) p * f (Φ p) + ∑ i, m p * ((b.repr ((fderiv ℝ Φ p) v)) i * ((D (b i)) f) (Φ p)) -/ ring

lemma slice_sum {κ : Type} (s : Finset κ) (t : ℝ) (f : κ → Sm (ℝ × E)) :
    slice t (∑ i ∈ s, f i) = ∑ i ∈ s, slice t (f i) := by ext; /-> x✝ : E  ⊢ (slice t (∑ i ∈ s, f i)) x✝ = (∑ i ∈ s, slice t (f i)) x✝ -/ simp

lemma Quad.bound (h : Quad b hΦ G) : ∃ C, 0 ≤ C ∧ ∀ f, ∀ t : ℝ, |t| ≤ 1 →
    |II hK (slice t (G f))| ≤ C * II hK (slice t ((H1 b f).comp hΦ)) := by
  obtain ⟨c, h⟩ := h
  --> c : Option ι × Option ι → Sm (ℝ × E)
  --> h : ∀ (f : Sm E), G f = ∑ a, c a * (jet b a.1 f * jet b a.2 f).comp hΦ
  obtain ⟨C, hC⟩ := ((isCompact_closedBall (0 : ℝ) 1).prod hK).exists_bound_of_continuousOn
    (f := fun p => ∑ a, |c a p|) (by fun_prop)
  --> C : ℝ;  hC : ∀ x ∈ Metric.closedBall 0 1 ×ˢ K, ‖∑ a, |(c a) x|‖ ≤ C
  refine ⟨|C|, abs_nonneg _, fun f t ht => ?_⟩
  --> f : Sm E;  t : ℝ;  ht : |t| ≤ 1
  --> ⊢ |(II hK) (slice t (G f))| ≤ |C| * (II hK) (slice t ((H1 b f).comp hΦ))
  refine abs_integral_le_integral_abs.trans ((hasInt (II_has hK _).1.abs).le_ae ((II_has hK _).mul _)
    (ae_restrict_of_forall_mem hK.measurableSet fun x hx => ?_))
  --> x : E;  hx : x ∈ K  ⊢ |(slice t (G f)) x| ≤ |C| * (slice t ((H1 b f).comp hΦ)) x
  simp only [h, slice_apply, Sm.sum_apply, Sm.mul_apply, Sm.comp_apply]
  --> ⊢ |∑ i, (c i) (t, x) * ((jet b i.1 f) (Φ (t, x)) * (jet b i.2 f) (Φ (t, x)))| ≤ |C| * (H1 b f) (Φ (t, x))
  have h1 (a) : jet b a f (Φ (t, x)) * jet b a f (Φ (t, x)) ≤ H1 b f (Φ (t, x)) := by
    rw [H1, Sm.sum_apply]
    --> ⊢ (jet b a f) (Φ (t, x)) * (jet b a f) (Φ (t, x)) ≤ ∑ i, (jet b i f * jet b i f) (Φ (t, x))
    exact single_le_sum (f := fun a => (jet b a f * jet b a f) (Φ (t, x))) (fun _ _ => mul_self_nonneg _) (mem_univ a)
  have h2 := ((le_abs_self _).trans (hC (t, x) ⟨by simpa using ht, hx⟩)).trans (le_abs_self C)
  --> h2 : ∑ a, |(c a) (t, x)| ≤ |C|
  refine le_trans ?_ (mul_le_mul_of_nonneg_right h2 ((mul_self_nonneg _).trans (h1 none)))
  --> ⊢ … ≤ (∑ a, |(c a) (t, x)|) * (H1 b f) (Φ (t, x))
  rw [sum_mul]
  --> ⊢ … ≤ ∑ i, |(c i) (t, x)| * (H1 b f) (Φ (t, x))
  refine (abs_sum_le_sum_abs _ _).trans (sum_le_sum fun a _ => ?_)
  --> a : Option ι × Option ι;  x✝ : a ∈ univ
  --> ⊢ |(c a) (t, x) * ((jet b a.1 f) (Φ (t, x)) * (jet b a.2 f) (Φ (t, x)))| ≤ |(c a) (t, x)| * (H1 b f) (Φ (t, x))
  rw [abs_mul]; gcongr
  --> ⊢ |(jet b a.1 f) (Φ (t, x)) * (jet b a.2 f) (Φ (t, x))| ≤ (H1 b f) (Φ (t, x))
  rw [abs_le]; constructor <;> nlinarith [h1 a.1, h1 a.2, sq_nonneg (jet b a.1 f (Φ (t, x)) + jet b a.2 f (Φ (t, x))),
    sq_nonneg (jet b a.1 f (Φ (t, x)) - jet b a.2 f (Φ (t, x)))]

structure Flow (K : Set E) (Φ : ℝ × E → E) : Prop where
  zero : ∀ x, Φ (0, x) = x
  mem : ∀ t x, Φ (t, x) ∈ K → x ∈ K
  vel : ∃ Y : ℝ × E → E, ContDiff ℝ ∞ Y ∧ ∀ t, ∀ x ∈ K,
    fderiv ℝ Φ (t, x) (1, 0) = fderiv ℝ Φ (t, x) (0, Y (t, x))

lemma transport (b : Module.Basis ι ℝ E) (hF : Flow K Φ) (c : Sm (ℝ × E)) : ∃ c' : Sm (ℝ × E), ∀ w, Van K w → ∀ t,
    HasDerivAt (fun t => II hK (slice t (c * w.comp hΦ))) (II hK (slice t (c' * w.comp hΦ))) t := by
  obtain ⟨Y, hY, h⟩ := hF.vel
  --> Y : ℝ × E → E;  hY : ContDiff ℝ ∞ Y
  --> h : ∀ (t : ℝ), ∀ x ∈ K, (fderiv ℝ Φ (t, x)) (1, 0) = (fderiv ℝ Φ (t, x)) (0, Y (t, x))
  refine ⟨D (1, 0) c - ∑ a, D (0, b a) (coord b hY a * c), fun w hw t => ?_⟩
  --> w : Sm E;  hw : Van K w;  t : ℝ
  --> ⊢ HasDerivAt … ((II hK) (slice t (((D (1, 0)) c - ∑ a, (D (0, b a)) (coord b hY a * c)) * w.comp hΦ))) t
  refine (param_deriv hK _ t).congr_deriv ?_
  --> ⊢ (II hK) (slice t ((D (1, 0)) (c * w.comp hΦ))) = (II hK) …
  have z : II hK (∑ a, D (b a) (slice t (coord b hY a * c * w.comp hΦ))) = 0 := by
    rw [map_sum]
    --> ⊢ ∑ x, (II hK) ((D (b x)) (slice t (coord b hY x * c * w.comp hΦ))) = 0
    exact sum_eq_zero fun a _ => Van.ibp hK (fun x hx => by simp [hw _ (mt (hF.mem t x) hx)]) _
  rw [← sub_zero (II hK (slice t (D _ _))), ← z, ← map_sub, z]
  --> ⊢ (II hK) (slice t ((D (1, 0)) (c * w.comp hΦ)) - ∑ a, (D (b a)) (slice t (coord b hY a * c * w.comp hΦ))) = …
  refine II_congr hK fun x hx => ?_
  --> x : E;  hx : x ∈ K
  --> ⊢ (slice t ((D (1, 0)) (c * w.comp hΦ)) - ∑ a, (D (b a)) (slice t (coord b hY a * c * w.comp hΦ))) x = (slice t (((D (1, 0)) c - ∑ a, (D (0, b a)) (coord b hY a * c)) * w.comp hΦ)) x
  have e : D (1, 0) (w.comp hΦ) (t, x) = D (Y (t, x)) (slice t (w.comp hΦ)) x := by
    rw [D_slice, slice_apply, D_comp, D_comp, h t x hx]
  rw [D_basis b (Y _)] at e
  --> e : ((D (1, 0)) (w.comp hΦ)) (t, x) = ∑ a, (b.repr (Y (t, x))) a * ((D (b a)) (slice t (w.comp hΦ))) x
  simp only [D_slice, D_mul _ _ (w.comp hΦ), slice_apply, Sm.sub_apply, Sm.add_apply, Sm.mul_apply,
    Sm.sum_apply, e, sum_add_distrib, ← mul_sum]
  --> ⊢ c (t, x) * ∑ x_1, (b.repr (Y (t, x))) x_1 * ((D (0, b x_1)) (w.comp hΦ)) (t, x) + (w.comp hΦ) (t, x) * ((D (1, 0)) c) (t, x) - (∑ x_1, (coord b hY x_1) (t, x) * c (t, x) * ((D (0, b x_1)) (w.comp hΦ)) (t, x) + (w.comp hΦ) (t, x) * ∑ i, ((D (0, b i)) (coord b hY i * c)) (t, x)) = (((D (1, 0)) c) (t, x) - ∑ i, ((D (0, b i)) (coord b hY i * c)) (t, x)) * (w.comp hΦ) (t, x)
  simp only [coord_apply, mul_right_comm _ (c (t, x)), ← sum_mul]; /-> ⊢ … - ((∑ i, (b.repr (Y (t, x))) i * ((D (0, b i)) (w.comp hΦ)) (t, x)) * c (t, x) + …) = … -/ ring

lemma Quad.deriv (h : Quad b hΦ G) (hF : Flow K Φ) : ∃ G', Quad b hΦ G' ∧ ∀ f, Van K f → ∀ t,
    HasDerivAt (fun t => II hK (slice t (G f))) (II hK (slice t (G' f))) t := by
  obtain ⟨c, h⟩ := h
  --> c : Option ι × Option ι → Sm (ℝ × E)
  --> h : ∀ (f : Sm E), G f = ∑ a, c a * (jet b a.1 f * jet b a.2 f).comp hΦ
  choose T hT using transport (hΦ := hΦ) hK b hF
  --> T : Sm (ℝ × E) → Sm (ℝ × E)
  --> hT : ∀ (c : Sm (ℝ × E)) (w : Sm E), Van K w → ∀ (t : ℝ), HasDerivAt (fun t => (II hK) (slice t (c * w.comp hΦ))) ((II hK) (slice t (T c * w.comp hΦ))) t
  refine ⟨_, ⟨fun a => T (c a), fun _ => rfl⟩, fun f hf t => ?_⟩
  --> f : Sm E;  hf : Van K f;  t : ℝ
  --> ⊢ HasDerivAt (fun t => (II hK) (slice t (G f))) ((II hK) (slice t (∑ a, (fun a => T (c a)) a * (jet b a.1 f * jet b a.2 f).comp hΦ))) t
  simp only [h, slice_sum, map_sum]
  --> ⊢ HasDerivAt (fun t => ∑ x, (II hK) (slice t (c x * (jet b x.1 f * jet b x.2 f).comp hΦ))) (∑ x, (II hK) (slice t (T (c x) * (jet b x.1 f * jet b x.2 f).comp hΦ))) t
  refine HasDerivAt.fun_sum fun a _ => hT _ _ (Van.mul ?_ _) t
  --> a : Option ι × Option ι;  x✝ : a ∈ univ  ⊢ Van K (jet b a.2 f)
  cases a.2; /-> ⊢ Van K (jet b none f) -/ exacts [hf, hf.D hK _]

lemma Quad.unif (h : Quad b hΦ G) (hF : Flow K Φ) : ∃ C τ, 0 ≤ C ∧ 0 < τ ∧ ∀ f, Van K f → ∀ t : ℝ, |t| ≤ τ →
    |II hK (slice t (G f))| ≤ C * II hK (H1 b f) := by
  have q : Quad b hΦ fun f => (H1 b f).comp hΦ := by
    convert Quad.sum fun a => (lin_jet (b := b) (hΦ := hΦ) a 1).sq using 2
    --> x✝ : Sm E  ⊢ (H1 b x✝).comp hΦ = ∑ i, 1 * (jet b i x✝).comp hΦ * (1 * (jet b i x✝).comp hΦ)
    ext; /-> x✝ : ℝ × E  ⊢ ((H1 b x✝¹).comp hΦ) x✝ = (∑ i, 1 * (jet b i x✝¹).comp hΦ * (1 * (jet b i x✝¹).comp hΦ)) x✝ -/ simp [H1]
  obtain ⟨G', q', hd⟩ := q.deriv hK hF
  --> G' : Sm E → Sm (ℝ × E);  q' : Quad b hΦ G'
  --> hd : ∀ (f : Sm E), Van K f → ∀ (t : ℝ), HasDerivAt (fun t => (II hK) (slice t ((H1 b f).comp hΦ))) ((II hK) (slice t (G' f))) t
  obtain ⟨C, C0, hC⟩ := h.bound hK
  --> C : ℝ;  C0 : 0 ≤ C
  --> hC : ∀ (f : Sm E) (t : ℝ), |t| ≤ 1 → |(II hK) (slice t (G f))| ≤ C * (II hK) (slice t ((H1 b f).comp hΦ))
  obtain ⟨A, A0, hA⟩ := q'.bound hK
  --> A : ℝ;  A0 : 0 ≤ A
  --> hA : ∀ (f : Sm E) (t : ℝ), |t| ≤ 1 → |(II hK) (slice t (G' f))| ≤ A * (II hK) (slice t ((H1 b f).comp hΦ))
  obtain ⟨τ, τ0, τ1, τ2⟩ : ∃ τ : ℝ, 0 < τ ∧ τ ≤ 1 ∧ A * τ ≤ 1 / 2 :=
    ⟨1 / (2 * A + 1), by positivity, by field_simp; linarith, by field_simp; /-> ⊢ A * 2 ≤ A * 2 + 1 -/ linarith⟩
  refine ⟨2 * C, τ, by positivity, τ0, fun f hf t ht => ?_⟩
  --> f : Sm E;  hf : Van K f;  t : ℝ;  ht : |t| ≤ τ
  --> ⊢ |(II hK) (slice t (G f))| ≤ 2 * C * (II hK) (H1 b f)
  let g (t : ℝ) := II hK (slice t ((H1 b f).comp hΦ))
  have gd : ∀ t, HasDerivAt g _ t := hd f hf
  --> gd : ∀ (t : ℝ), HasDerivAt g ((II hK) (slice t (G' f))) t
  have g0 : g 0 = II hK (H1 b f) := II_congr hK fun x _ => by simp [hF.zero]
  have z : (0 : ℝ) ∈ Set.Icc (-τ) τ := ⟨by linarith, τ0.le⟩
  obtain ⟨s, hs, hm⟩ := isCompact_Icc.exists_isMaxOn ⟨0, z⟩ (f := g) fun t _ => (gd t).continuousAt.continuousWithinAt
  --> s : ℝ;  hs : s ∈ Set.Icc (-τ) τ;  hm : IsMaxOn g (Set.Icc (-τ) τ) s
  have gp : 0 ≤ g s := (II_has hK _).nonneg fun x => by
    --> x : E  ⊢ 0 ≤ (slice s ((H1 b f).comp hΦ)) x
    simp only [slice_apply, Sm.comp_apply, H1, Sm.sum_apply]; /-> ⊢ 0 ≤ ∑ i, (jet b i f * jet b i f) (Φ (s, x)) -/ exact sum_nonneg fun _ _ => mul_self_nonneg _
  have := (convex_Icc (-τ) τ).norm_image_sub_le_of_norm_hasDerivWithin_le (C := A * g s)
    (fun t _ => (gd t).hasDerivWithinAt) (fun t ht => (hA f t ((abs_le.2 ht).trans τ1)).trans
      (mul_le_mul_of_nonneg_left (hm ht) A0)) z hs
  --> this : ‖g s - g 0‖ ≤ A * g s * ‖s - 0‖
  simp only [Real.norm_eq_abs, sub_zero] at this
  --> this : |g s - g 0| ≤ A * g s * |s|
  have h3 : A * |s| ≤ 1 / 2 := by nlinarith [abs_le.2 hs]
  have h4 : g t ≤ g s := hm (abs_le.1 ht)
  have h5 : g t ≤ 2 * g 0 := by nlinarith [le_abs_self (g s - g 0)]
  have h6 : _ ≤ C * g t := hC f t (ht.trans τ1)
  --> h6 : |(II hK) (slice t (G f))| ≤ C * g t
  rw [← g0]; /-> ⊢ |(II hK) (slice t (G f))| ≤ 2 * C * g 0 -/ nlinarith

lemma Quad.second (h : Quad b hΦ G) (hF : Flow K Φ) (M : ℝ) {ε : ℝ} (hε : 0 < ε) : ∃ δ > 0, ∀ f, Van K f →
    II hK (H1 b f) ≤ M → (∀ t, 0 ≤ II hK (slice t (G f))) → II hK (slice 0 (G f)) ≤ δ →
    ∀ d, Has2 (fun t => II hK (slice t (G f))) d → -ε ≤ d := by
  obtain ⟨G1, q1, d1⟩ := h.deriv hK hF
  --> G1 : Sm E → Sm (ℝ × E);  q1 : Quad b hΦ G1
  --> d1 : ∀ (f : Sm E), Van K f → ∀ (t : ℝ), HasDerivAt (fun t => (II hK) (slice t (G f))) ((II hK) (slice t (G1 f))) t
  obtain ⟨G2, q2, d2⟩ := q1.deriv hK hF
  --> G2 : Sm E → Sm (ℝ × E);  q2 : Quad b hΦ G2
  --> d2 : ∀ (f : Sm E), Van K f → ∀ (t : ℝ), HasDerivAt (fun t => (II hK) (slice t (G1 f))) ((II hK) (slice t (G2 f))) t
  obtain ⟨G3, q3, d3⟩ := q2.deriv hK hF
  --> G3 : Sm E → Sm (ℝ × E);  q3 : Quad b hΦ G3
  --> d3 : ∀ (f : Sm E), Van K f → ∀ (t : ℝ), HasDerivAt (fun t => (II hK) (slice t (G2 f))) ((II hK) (slice t (G3 f))) t
  obtain ⟨C, σ, C0, σ0, hC⟩ := q3.unif hK hF
  --> C σ : ℝ;  C0 : 0 ≤ C;  σ0 : 0 < σ
  --> hC : ∀ (f : Sm E), Van K f → ∀ (t : ℝ), |t| ≤ σ → |(II hK) (slice t (G3 f))| ≤ C * (II hK) (H1 b f)
  obtain ⟨τ, τ0, τ1, τ2⟩ : ∃ τ, 0 < τ ∧ τ < σ ∧ C * M * τ < ε / 2 :=
    ((eventually_lt_nhds σ0).and ((Continuous.tendsto' (f := fun τ => C * M * τ) (by fun_prop) 0 0 (by simp)).eventually_lt_const
      (half_pos hε))).exists_gt
  refine ⟨ε * τ ^ 2 / 4, by positivity, fun f hf hM hp h0 d hd => ?_⟩
  --> f : Sm E;  hf : Van K f;  hM : (II hK) (H1 b f) ≤ M;  hp : ∀ (t : ℝ), 0 ≤ (II hK) (slice t (G f))
  --> h0 : (II hK) (slice 0 (G f)) ≤ ε * τ ^ 2 / 4;  d : ℝ;  hd : Has2 (fun t => (II hK) (slice t (G f))) d
  have e := hd.unique ⟨_, d1 f hf, d2 f hf 0⟩
  --> e : d = (II hK) (slice 0 (G2 f))
  have b2 (t) (ht : t ∈ Set.Icc (-τ) τ) : II hK (slice t (G2 f)) ≤ d + ε / 2 := by
    have b3 (t) (ht : t ∈ Set.Icc (-τ) τ) := (hC f hf t ((abs_le.2 ht).trans τ1.le)).trans (mul_le_mul_of_nonneg_left hM C0)
    --> b3 : ∀ t ∈ Set.Icc (-τ) τ, |(II hK) (slice t (G3 f))| ≤ C * M
    have := (convex_Icc (-τ) τ).norm_image_sub_le_of_norm_hasDerivWithin_le (C := C * M) (x := 0)
      (fun t _ => (d3 f hf t).hasDerivWithinAt) b3 ⟨by linarith, τ0.le⟩ ht
    --> this : ‖(II hK) (slice t (G2 f)) - (II hK) (slice 0 (G2 f))‖ ≤ C * M * ‖t - 0‖
    simp only [Real.norm_eq_abs, sub_zero, ← e] at this
    --> this : |(II hK) (slice t (G2 f)) - d| ≤ C * M * |t|
    nlinarith [(abs_le.1 this).2, abs_le.2 ht, (abs_nonneg _).trans (b3 t ht)]
  have b1 := le_of_deriv (b := τ) (fun t => (d2 f hf t).sub ((d2 f hf (-t)).comp t (hasDerivAt_neg t)))
    (fun t => (hasDerivAt_id t).const_mul (2 * d + ε)) (by simp) fun t ht => by
      --> t : ℝ;  ht : t ∈ Set.Icc 0 τ
      --> ⊢ (II hK) (slice t (G2 f)) - (II hK) (slice (-t) (G2 f)) * -1 ≤ (2 * d + ε) * 1
      linarith [b2 t ⟨by linarith [ht.1], ht.2⟩, b2 (-t) ⟨by linarith [ht.2], by linarith [ht.1]⟩]
  --> b1 : ∀ t ∈ Set.Icc 0 τ, ((fun t => (II hK) (slice t (G1 f))) - (fun t => (II hK) (slice t (G1 f))) ∘ Neg.neg) t ≤ (2 * d + ε) * id t
  have b0 := le_of_deriv (b := τ) (fun t => (d1 f hf t).add ((d1 f hf (-t)).comp t (hasDerivAt_neg t)))
    (fun t => ((hasDerivAt_pow 2 t).const_mul (d + ε / 2)).add_const (ε * τ ^ 2 / 2)) (by simp; /-> ⊢ (II hK) (slice 0 (G f)) + (II hK) (slice 0 (G f)) ≤ ε * τ ^ 2 / 2 -/ linarith)
    (fun t ht => by have := b1 t ht; simp at this ⊢; linarith) τ ⟨τ0.le, le_rfl⟩
  --> b0 : ((fun t => (II hK) (slice t (G f))) + (fun t => (II hK) (slice t (G f))) ∘ Neg.neg) τ ≤ (d + ε / 2) * τ ^ 2 + ε * τ ^ 2 / 2
  simp only [Pi.add_apply, Function.comp] at b0
  --> b0 : (II hK) (slice τ (G f)) + (II hK) (slice (-τ) (G f)) ≤ (d + ε / 2) * τ ^ 2 + ε * τ ^ 2 / 2
  nlinarith [hp τ, hp (-τ), pow_pos τ0 2]

lemma flow_exists (hK : IsCompact K) {X Y : E → E} (hX : ContDiff ℝ ∞ X) (hY : ContDiff ℝ ∞ Y)
    (adm : ∀ x (s t : ℝ), x + s • X x + t • Y x ∈ K → x ∈ K) : ∃ c : ℝ, 0 < c ∧
    Flow K fun p : ℝ × E => p.2 + (c * sin p.1) • X p.2 + (c ^ 2 * (1 - cos p.1)) • Y p.2 := by
  obtain ⟨R, R0, hR⟩ := hK.isBounded.subset_closedBall_lt 0 0
  --> R : ℝ;  R0 : 0 < R;  hR : K ⊆ Metric.closedBall 0 R
  let β : ContDiffBump (0 : E) := ⟨R, R + 1, R0, by linarith⟩
  have bd {X : E → E} (hX : ContDiff ℝ ∞ X) : ∃ (A : E → E →L[ℝ] E) (C : ℝ), ContDiff ℝ ∞ A ∧ (∀ x, ‖A x‖ ≤ C) ∧
      ∀ x ∈ K, HasFDerivAt X (A x) x := by
    have h : ContDiff ℝ ∞ fun x => β x • fderiv ℝ X x := β.contDiff.smul (hX.fderiv_right (by simp))
    obtain ⟨C, hC⟩ := h.continuous.bounded_above_of_compact_support β.hasCompactSupport.smul_right
    --> C : ℝ;  hC : ∀ (x : E), ‖↑β x • fderiv ℝ X x‖ ≤ C
    refine ⟨_, C, h, hC, fun x hx => ?_⟩
    --> x : E;  hx : x ∈ K  ⊢ HasFDerivAt X (↑β x • fderiv ℝ X x) x
    simpa [β.one_of_mem_closedBall (hR hx)] using (hX.differentiable (by simp) x).hasFDerivAt
  obtain ⟨A, a, sA, bA, dA⟩ := bd hX
  --> A : E → E →L[ℝ] E;  a : ℝ;  sA : ContDiff ℝ ∞ A;  bA : ∀ (x : E), ‖A x‖ ≤ a
  --> dA : ∀ x ∈ K, HasFDerivAt X (A x) x
  obtain ⟨B, b, sB, bB, dB⟩ := bd hY
  --> B : E → E →L[ℝ] E;  b : ℝ;  sB : ContDiff ℝ ∞ B;  bB : ∀ (x : E), ‖B x‖ ≤ b
  --> dB : ∀ x ∈ K, HasFDerivAt Y (B x) x
  obtain ⟨c, c0, hc⟩ := ((Continuous.tendsto' (f := fun c : ℝ => c * 1 * a + c ^ 2 * 2 * b) (by fun_prop) 0 0
    (by simp)).eventually_lt_const one_pos).exists_gt
  --> c : ℝ;  c0 : 0 < c;  hc : c * 1 * a + c ^ 2 * 2 * b < 1
  refine ⟨c, c0, by simp, fun t x => adm _ _ _, ?_⟩
  --> ⊢ ∃ Y_1, ContDiff ℝ ∞ Y_1 ∧ ∀ (t : ℝ), ∀ x ∈ K, (fderiv ℝ (fun p => …) (t, x)) (1, 0) = (fderiv ℝ (fun p => p.2 + (c * sin p.1) • X p.2 + (c ^ 2 * (1 - cos p.1)) • Y p.2) (t, x)) (0, Y_1 (t, x))
  let M (p : ℝ × E) : E →L[ℝ] E := 1 - -((c * sin p.1) • A p.2 + (c ^ 2 * (1 - cos p.1)) • B p.2)
  have hM : ContDiff ℝ ∞ M := by fun_prop
  have hU (p) : IsUnit (M p) := by
    refine isUnit_one_sub_of_norm_lt_one (lt_of_le_of_lt ?_ hc)
    --> ⊢ ‖-((c * sin p.1) • A p.2 + (c ^ 2 * (1 - cos p.1)) • B p.2)‖ ≤ c * 1 * a + c ^ 2 * 2 * b
    rw [norm_neg]; refine (norm_add_le _ _).trans ?_
    --> ⊢ ‖(c * sin p.1) • A p.2‖ + ‖(c ^ 2 * (1 - cos p.1)) • B p.2‖ ≤ c * 1 * a + c ^ 2 * 2 * b
    simp only [norm_smul, norm_mul, norm_pow, Real.norm_eq_abs, abs_of_pos c0]
    --> ⊢ c * |sin p.1| * ‖A p.2‖ + c ^ 2 * |1 - cos p.1| * ‖B p.2‖ ≤ c * 1 * a + c ^ 2 * 2 * b
    gcongr
    --> ⊢ |sin p.1| ≤ 1
    exacts [abs_sin_le_one _, bA _, abs_le.2 ⟨by linarith [cos_le_one p.1], by linarith [neg_one_le_cos p.1]⟩, bB _]
  have hI : ContDiff ℝ ∞ fun p => Ring.inverse (M p) := contDiff_iff_contDiffAt.2 fun p => by
    --> p : ℝ × E  ⊢ ContDiffAt ℝ ∞ (fun p => Ring.inverse (M p)) p
    have : CompleteSpace E := FiniteDimensional.complete ℝ E
    have h : ContDiffAt ℝ ∞ Ring.inverse (M p) := contDiffAt_ringInverse ℝ (hU p).unit
    exact h.comp p hM.contDiffAt
  refine ⟨fun p => Ring.inverse (M p) ((c * cos p.1) • X p.2 + (c ^ 2 * sin p.1) • Y p.2),
    hI.clm_apply (by fun_prop), fun t x hx => ?_⟩
  --> t : ℝ;  x : E;  hx : x ∈ K
  --> ⊢ … = … (0, (fun p => (Ring.inverse (M p)) ((c * cos p.1) • X p.2 + (c ^ 2 * sin p.1) • Y p.2)) (t, x))
  have f1 := hasFDerivAt_fst (𝕜 := ℝ) (p := (t, x))
  --> f1 : HasFDerivAt Prod.fst (ContinuousLinearMap.fst ℝ ℝ E) (t, x)
  have f2 := hasFDerivAt_snd (𝕜 := ℝ) (p := (t, x))
  --> f2 : HasFDerivAt Prod.snd (ContinuousLinearMap.snd ℝ ℝ E) (t, x)
  have d : HasFDerivAt (fun p : ℝ × E => p.2 + (c * sin p.1) • X p.2 + (c ^ 2 * (1 - cos p.1)) • Y p.2) _ (t, x) :=
    (f2.add ((f1.sin.const_mul c).smul ((dA x hx).comp (t, x) f2))).add
      (((f1.cos.const_sub 1).const_mul (c ^ 2)).smul ((dB x hx).comp (t, x) f2))
  have e (v) : M (t, x) (Ring.inverse (M (t, x)) v) = v := congrArg (· v) (Ring.mul_inverse_cancel _ (hU (t, x)))
  rw [d.fderiv]
  have e' := e ((c * cos t) • X x + (c ^ 2 * sin t) • Y x)
  --> e' : (M (t, x)) ((Ring.inverse (M (t, x))) ((c * cos t) • X x + (c ^ 2 * sin t) • Y x)) = (c * cos t) • X x + (c ^ 2 * sin t) • Y x
  --> ⊢ (long)
  beta_reduce
  generalize Ring.inverse (M (t, x)) _ = z at e' ⊢
  --> z : E;  e' : (M (t, x)) z = (c * cos t) • X x + (c ^ 2 * sin t) • Y x  ⊢ (long)
  refine Eq.trans (by simp) (e'.symm.trans ?_)
  --> ⊢ (M (t, x)) z = (ContinuousLinearMap.snd ℝ ℝ E + ((c * sin (t, x).1) • A x ∘SL ContinuousLinearMap.snd ℝ ℝ E + (c • cos (t, x).1 • ContinuousLinearMap.fst ℝ ℝ E).smulRight ((X ∘ Prod.snd) (t, x))) + ((c ^ 2 * (1 - cos (t, x).1)) • B x ∘SL ContinuousLinearMap.snd ℝ ℝ E + (c ^ 2 • -(-sin (t, x).1 • ContinuousLinearMap.fst ℝ ℝ E)).smulRight (Y (t, x).2))) (0, z)
  simp [M]; /-> ⊢ z - (-((c ^ 2 * (1 - cos t)) • (B x) z) + -((c * sin t) • (A x) z)) = z + (c * sin t) • (A x) z + (c ^ 2 * (1 - cos t)) • (B x) z -/ abel

lemma QF_has2 (b : Module.Basis ι ℝ E) (V : Sm E) (P : Sm (ℝ × E)) :
    Has2 (fun t => QF b hK V (slice t P) (slice t P))
    (2 * (QF b hK V (slice 0 (D (1, 0) P)) (slice 0 (D (1, 0) P)) +
      QF b hK V (slice 0 (D (1, 0) (D (1, 0) P))) (slice 0 P))) := by
  have k (V : Sm E) (P : Sm (ℝ × E)) : Has2 (fun t => II hK (V * (slice t P * slice t P)))
      (2 * (II hK (V * (slice 0 (D (1, 0) P) * slice 0 (D (1, 0) P))) +
        II hK (V * (slice 0 (D (1, 0) (D (1, 0) P)) * slice 0 P)))) := by
    let W : Sm (ℝ × E) := V.comp contDiff_snd
    have z : D (1, 0) W = 0 := by ext p; rw [D_comp, fderiv_snd]; /-> p : ℝ × E  ⊢ ((D ((ContinuousLinearMap.snd ℝ ℝ E) (1, 0))) V) p.2 = 0 p -/ simp [D_apply]
    refine ⟨_, param_deriv hK (W * (P * P)), (param_deriv hK _ 0).congr_deriv ?_⟩
    --> ⊢ (II hK) (slice 0 ((D (1, 0)) ((D (1, 0)) (W * (P * P))))) = 2 * …
    rw [← map_add, ← smul_eq_mul (2 : ℝ), ← map_smul]
    --> ⊢ … = (II hK) (2 • (V * … + V * …))
    refine II_congr hK fun x _ => ?_
    --> x : E;  x✝ : x ∈ K
    --> ⊢ (slice 0 ((D (1, 0)) ((D (1, 0)) (W * (P * P))))) x = (2 • (V * (slice 0 ((D (1, 0)) P) * slice 0 ((D (1, 0)) P)) + V * (slice 0 ((D (1, 0)) ((D (1, 0)) P)) * slice 0 P))) x
    simp [D_mul, z]; simp [W]; /-> ⊢ V x * (P (0, x) * ((D (1, 0)) ((D (1, 0)) P)) (0, x) + ((D (1, 0)) P) (0, x) * ((D (1, 0)) P) (0, x) + (P (0, x) * ((D (1, 0)) ((D (1, 0)) P)) (0, x) + ((D (1, 0)) P) (0, x) * ((D (1, 0)) P) (0, x))) = 2 * (V x * (((D (1, 0)) P) (0, x) * ((D (1, 0)) P) (0, x))) + 2 * (V x * (((D (1, 0)) ((D (1, 0)) P)) (0, x) * P (0, x))) -/ ring
  have := ((Has2.sum univ fun a => k 1 (D (0, b a) P)).mul (1 / 2)).add (k V P)
  simp only [one_mul, D_comm ((1 : ℝ), (0 : E)) (0, _), ← D_slice, ← mul_sum, sum_add_distrib] at this
  convert this using 1
  --> ⊢ … = fun t => 1 / 2 * ∑ x, (II hK) ((D (b x)) (slice t P) * (D (b x)) (slice t P)) + (II hK) (V * (slice t P * slice t P))
  · rfl
  --> ⊢ 2 * … = 1 / 2 * (2 * (∑ x, (II hK) ((D (b x)) (slice 0 ((D (1, 0)) P)) * (D (b x)) (slice 0 ((D (1, 0)) P))) + ∑ x, (II hK) ((D (b x)) (slice 0 ((D (1, 0)) ((D (1, 0)) P))) * (D (b x)) (slice 0 P)))) + 2 * ((II hK) (V * (slice 0 ((D (1, 0)) P) * slice 0 ((D (1, 0)) P))) + (II hK) (V * (slice 0 ((D (1, 0)) ((D (1, 0)) P)) * slice 0 P)))
  · unfold QF; ring

theorem second_var (b : Module.Basis ι ℝ E) (V u w : Sm E) {X Y : E → E} (hX : ContDiff ℝ ∞ X) (hY : ContDiff ℝ ∞ Y)
    (adm : ∀ x (s t : ℝ), x + s • X x + t • Y x ∈ K → x ∈ K) {ε : ℝ} (hε : 0 < ε) :
    ∃ δ > 0, ∀ f, Van K f → II hK (f * f) = 1 → QF b hK V f f ≤ δ →
      (∀ (p q r s : ℝ) (g : Sm E), (∀ x, g x = (1 + p * u x + q * w x) * f (x + r • X x + s • Y x)) →
        0 ≤ QF b hK V g g) →
      ∀ f1 f2 : Sm E, (∀ x, f1 x = u x * f x + D (X x) f x) →
      (∀ x, f2 x = w x * f x + 2 * u x * D (X x) f x + D (X x) (D (X x) f) x + D (Y x) f x) →
      -ε ≤ QF b hK V f1 f1 + QF b hK V f2 f := by
  obtain ⟨c, c0, hF⟩ := flow_exists hK hX hY adm
  --> c : ℝ;  c0 : 0 < c
  --> hF : Flow K fun p => p.2 + (c * sin p.1) • X p.2 + (c ^ 2 * (1 - cos p.1)) • Y p.2
  have hΦ : ContDiff ℝ ∞ fun p : ℝ × E => p.2 + (c * sin p.1) • X p.2 + (c ^ 2 * (1 - cos p.1)) • Y p.2 := by fun_prop
  let m : Sm (ℝ × E) := sm (fun p => 1 + c * sin p.1 * u p.2 + c ^ 2 * (1 - cos p.1) * w p.2) (by
    --> ⊢ ContDiff ℝ ∞ fun p => 1 + c * sin p.1 * u p.2 + c ^ 2 * (1 - cos p.1) * w p.2
    have := u.cd; have := w.cd; /-> this✝ : ContDiff ℝ ∞ ⇑u;  this : ContDiff ℝ ∞ ⇑w -/ fun_prop)
  obtain ⟨G, q, hG⟩ : ∃ G, Quad b hΦ G ∧ ∀ f t, II hK (slice t (G f)) =
      QF b hK V (slice t (m * f.comp hΦ)) (slice t (m * f.comp hΦ)) := by
    refine ⟨_, ((Quad.sum fun a => (lin_D m (0, b a)).sq).mul ((1 / 2 : ℝ) • 1)).add
      ((lin_jet none m).sq.mul (V.comp contDiff_snd)), fun f t => ?_⟩
    --> f : Sm E;  t : ℝ
    --> ⊢ (II hK) (slice t ((1 / 2) • 1 * ∑ i, (D (0, b i)) (m * f.comp hΦ) * (D (0, b i)) (m * f.comp hΦ) + V.comp ⋯ * (m * (jet b none f).comp hΦ * (m * (jet b none f).comp hΦ)))) = …
    rw [QF, ← map_sum, ← smul_eq_mul (1 / 2 : ℝ), ← map_smul, ← map_add]
    --> ⊢ … = (II hK) ((1 / 2) • ∑ x, (D (b x)) (slice t (m * f.comp hΦ)) * (D (b x)) (slice t (m * f.comp hΦ)) + V * (slice t (m * f.comp hΦ) * slice t (m * f.comp hΦ)))
    exact II_congr hK fun x _ => by simp [D_slice, jet]
  obtain ⟨B, hB⟩ := hK.exists_bound_of_continuousOn V.cont.continuousOn
  --> B : ℝ;  hB : ∀ x ∈ K, ‖V x‖ ≤ B
  obtain ⟨δ, δ0, hδ⟩ := q.second hK hF (3 + 2 * B) (ε := 2 * c ^ 2 * ε) (by positivity)
  --> δ : ℝ;  δ0 : δ > 0
  --> hδ : ∀ (f : Sm E), Van K f → (II hK) (H1 b f) ≤ 3 + 2 * B → (∀ (t : ℝ), 0 ≤ (II hK) (slice t (G f))) → (II hK) (slice 0 (G f)) ≤ δ → ∀ (d : ℝ), Has2 (fun t => (II hK) (slice t (G f))) d → -(2 * c ^ 2 * ε) ≤ d
  refine ⟨min δ 1, by positivity, fun f hf hn hq hp f1 f2 e1 e2 => ?_⟩
  --> f : Sm E;  hf : Van K f;  hn : (II hK) (f * f) = 1;  hq : QF b hK V f f ≤ min δ 1
  --> hp : ∀ (p q r s : ℝ) (g : Sm E), (∀ (x : E), g x = (1 + p * u x + q * w x) * f (x + r • X x + s • Y x)) → 0 ≤ QF b hK V g g
  --> f1 f2 : Sm E;  e1 : ∀ (x : E), f1 x = u x * f x + ((D (X x)) f) x
  --> e2 : ∀ (x : E), f2 x = w x * f x + 2 * u x * ((D (X x)) f) x + ((D (X x)) ((D (X x)) f)) x + ((D (Y x)) f) x
  set P := m * f.comp hΦ with hP
  have p0 : slice 0 P = f := by ext x; /-> x : E  ⊢ (slice 0 P) x = f x -/ simp [P, m]
  have dc (x : E) (t : ℝ) := ((((hasDerivAt_sin t).const_mul c).smul_const (X x)).const_add x).fun_add
    ((((hasDerivAt_cos t).const_sub 1).const_mul (c ^ 2)).smul_const (Y x))
  --> dc : ∀ (x : E) (t : ℝ), HasDerivAt (fun i => x + (c * sin i) • X x + (c ^ 2 * (1 - cos i)) • Y x) ((c * cos t) • X x + (c ^ 2 * - -sin t) • Y x) t
  have dm (x : E) (t : ℝ) := ((((hasDerivAt_sin t).const_mul c).mul_const (u x)).const_add 1).fun_add
    ((((hasDerivAt_cos t).const_sub 1).const_mul (c ^ 2)).mul_const (w x))
  --> dm : ∀ (x : E) (t : ℝ), HasDerivAt (fun i => 1 + c * sin i * u x + c ^ 2 * (1 - cos i) * w x) (c * cos t * u x + c ^ 2 * - -sin t * w x) t
  simp only [neg_neg] at dc dm
  --> dc : ∀ (x : E) (t : ℝ), HasDerivAt … ((c * cos t) • X x + (c ^ 2 * sin t) • Y x) t
  --> dm : ∀ (x : E) (t : ℝ), HasDerivAt … (c * cos t * u x + c ^ 2 * sin t * w x) t
  have dt (P : Sm (ℝ × E)) (x : E) (t : ℝ) : HasDerivAt (fun t => P (t, x)) (D (1, 0) P (t, x)) t :=
    P.curve ((hasDerivAt_id t).prodMk (hasDerivAt_const t x))
  have d0 (x t) := (dm x t).mul (f.curve (dc x t))
  --> d0 : ∀ (x : E) (t : ℝ), HasDerivAt ((fun i => 1 + c * sin i * u x + c ^ 2 * (1 - cos i) * w x) * fun t => f (x + (c * sin t) • X x + (c ^ 2 * (1 - cos t)) • Y x)) ((c * cos t * u x + c ^ 2 * sin t * w x) * f (x + (c * sin t) • X x + (c ^ 2 * (1 - cos t)) • Y x) + (1 + c * sin t * u x + c ^ 2 * (1 - cos t) * w x) * ((D ((c * cos t) • X x + (c ^ 2 * sin t) • Y x)) f) (x + (c * sin t) • X x + (c ^ 2 * (1 - cos t)) • Y x)) t
  have d1 (x t) := (dt P x t).unique (d0 x t)
  --> d1 : ∀ (x : E) (t : ℝ), ((D (1, 0)) P) (t, x) = (c * cos t * u x + c ^ 2 * sin t * w x) * f (x + (c * sin t) • X x + (c ^ 2 * (1 - cos t)) • Y x) + (1 + c * sin t * u x + c ^ 2 * (1 - cos t) * w x) * ((D ((c * cos t) • X x + (c ^ 2 * sin t) • Y x)) f) (x + (c * sin t) • X x + (c ^ 2 * (1 - cos t)) • Y x)
  have p1 : slice 0 (D (1, 0) P) = c • f1 := by
    ext x; rw [slice_apply, d1]; simp [e1, D_apply]; /-> x : E  ⊢ c * u x * f x + c * (fderiv ℝ (⇑f) x) (X x) = c * (u x * f x + (fderiv ℝ (⇑f) x) (X x)) -/ ring
  have p2 : slice 0 (D (1, 0) (D (1, 0) P)) = c ^ 2 • f2 := by
    ext x
    --> x : E  ⊢ (slice 0 ((D (1, 0)) ((D (1, 0)) P))) x = (c ^ 2 • f2) x
    have h := dt (D (1, 0) P) x 0
    --> h : HasDerivAt (fun t => ((D (1, 0)) P) (t, x)) (((D (1, 0)) ((D (1, 0)) P)) (0, x)) 0
    simp only [d1] at h
    --> h : HasDerivAt (fun t => (c * cos t * u x + c ^ 2 * sin t * w x) * f (x + (c * sin t) • X x + (c ^ 2 * (1 - cos t)) • Y x) + (1 + c * sin t * u x + c ^ 2 * (1 - cos t) * w x) * ((D ((c * cos t) • X x + (c ^ 2 * sin t) • Y x)) f) (x + (c * sin t) • X x + (c ^ 2 * (1 - cos t)) • Y x)) … 0
    have hf' : ContDiff ℝ ∞ (fderiv ℝ f) := f.cd.fderiv_right (by simp)
    have s := (hasDerivAt_sin 0).const_mul (c ^ 2)
    --> s : HasDerivAt (fun y => c ^ 2 * sin y) (c ^ 2 * cos 0) 0
    have k := (hasDerivAt_cos 0).const_mul c
    --> k : HasDerivAt (fun y => c * cos y) (c * -sin 0) 0
    rw [slice_apply, h.unique ((((k.mul_const (u x)).add (s.mul_const (w x))).mul (f.curve (dc x 0))).add
      ((dm x 0).mul (((hf'.differentiable (by simp) _).hasFDerivAt.comp_hasDerivAt 0 (dc x 0)).clm_apply
        ((k.smul_const (X x)).add (s.smul_const (Y x)))))), Sm.smul_apply, e2, DD_apply]
    simp [D_apply]; /-> ⊢ c ^ 2 * w x * f x + c * u x * (c * (fderiv ℝ (⇑f) x) (X x)) + (c * u x * (c * (fderiv ℝ (⇑f) x) (X x)) + (c * (c * ((fderiv ℝ (fderiv ℝ ⇑f) x) (X x)) (X x)) + c ^ 2 * (fderiv ℝ (⇑f) x) (Y x))) = c ^ 2 * (w x * f x + 2 * u x * (fderiv ℝ (⇑f) x) (X x) + ((fderiv ℝ (fderiv ℝ ⇑f) x) (X x)) (X x) + (fderiv ℝ (⇑f) x) (Y x)) -/ ring
  have hH : II hK (H1 b f) ≤ 3 + 2 * B := by
    have : II hK ((-B) • (f * f)) ≤ II hK (V * (f * f)) := II_mono hK fun x hx =>
      mul_le_mul_of_nonneg_right (abs_le.1 (hB x hx)).1 (mul_self_nonneg _)
    rw [map_smul, hn, smul_eq_mul] at this
    --> this : -B * 1 ≤ (II hK) (V * (f * f))
    have h := hq.trans (min_le_right _ _)
    --> h : QF b hK V f f ≤ 1
    simp only [H1, Fintype.sum_option, jet, Option.elim, map_add, map_sum, hn, QF] at h ⊢
    --> h : 1 / 2 * ∑ a, (II hK) ((D (b a)) f * (D (b a)) f) + (II hK) (V * (f * f)) ≤ 1
    --> ⊢ 1 + ∑ x, (II hK) ((D (b x)) f * (D (b x)) f) ≤ 3 + 2 * B
    linarith
  have := hδ f hf hH (fun t => by rw [hG]; /-> t : ℝ  ⊢ 0 ≤ QF b hK V (slice t (m * f.comp hΦ)) (slice t (m * f.comp hΦ)) -/ exact hp (c * sin t) (c ^ 2 * (1 - cos t)) (c * sin t) (c ^ 2 * (1 - cos t)) _ fun x => rfl)
    (by rw [hG, p0]; exact hq.trans (min_le_left _ _)) _ (by simp only [hG]; /-> ⊢ Has2 (fun t => QF b hK V (slice t (m * f.comp hΦ)) (slice t (m * f.comp hΦ))) ?m.2267 -/ exact QF_has2 hK b V P)
  --> this : -(2 * c ^ 2 * ε) ≤ 2 * (QF b hK V (slice 0 ((D (1, 0)) P)) (slice 0 ((D (1, 0)) P)) + QF b hK V (slice 0 ((D (1, 0)) ((D (1, 0)) P))) (slice 0 P))
  rw [p0, p1, p2] at this
  --> this : -(2 * c ^ 2 * ε) ≤ 2 * (QF b hK V (c • f1) (c • f1) + QF b hK V (c ^ 2 • f2) f)
  have e : QF b hK V (c • f1) (c • f1) + QF b hK V (c ^ 2 • f2) f = c ^ 2 * (QF b hK V f1 f1 + QF b hK V f2 f) := by
    simp only [QF, map_smul, smul_mul_assoc, mul_smul_comm, smul_eq_mul, ← mul_sum]; /-> ⊢ 1 / 2 * (c * (c * ∑ i, (II hK) ((D (b i)) f1 * (D (b i)) f1))) + c * (c * (II hK) (V * (f1 * f1))) + (1 / 2 * (c ^ 2 * ∑ i, (II hK) ((D (b i)) f2 * (D (b i)) f)) + c ^ 2 * (II hK) (V * (f2 * f))) = c ^ 2 * (1 / 2 * ∑ i, (II hK) ((D (b i)) f1 * (D (b i)) f1) + (II hK) (V * (f1 * f1)) + (1 / 2 * ∑ i, (II hK) ((D (b i)) f2 * (D (b i)) f) + (II hK) (V * (f2 * f)))) -/ ring
  rw [e] at this
  --> this : -(2 * c ^ 2 * ε) ≤ 2 * (c ^ 2 * (QF b hK V f1 f1 + QF b hK V f2 f))
  nlinarith [pow_pos c0 2]
end Var
end Gas
end

noncomputable section
namespace Gas
open MeasureTheory Filter Topology Real Finset
open scoped ContDiff RealInnerProductSpace
/-! The double commutator of the Hamiltonian with a longitudinal current. -/
section DC
variable {N : ℕ} {L : ℝ}
def lift (i : Fin N) (f : Sm Space) : Sm (Cfg N) := f.comp (g := fun X => X i) (by fun_prop)
@[simp] lemma lift_apply (i : Fin N) (f : Sm Space) (X : Cfg N) : lift i f X = f (X i) := rfl
lemma D_lift (i j : Fin N) (a : Fin 3) (f : Sm Space) :
    D (EE j a) (lift i f) = if i = j then lift i (D (ee a) f) else 0 := by
  ext X; rw [lift, D_comp, (hasFDerivAt_apply i X).fderiv]
  --> X : Cfg N
  --> ⊢ ((D ((ContinuousLinearMap.proj i) (EE j a))) f) (X i) = (if i = j then lift i ((D (ee a)) f) else 0) X
  by_cases h : i = j <;> simp [EE, h, D_apply]

def jj (f : Sm (Cfg N)) (v : Cfg N) : Module.End ℝ (Sm (Cfg N)) :=
  LinearMap.mulLeft ℝ f ∘ₗ D v + (1 / 2 : ℝ) • LinearMap.mulLeft ℝ (D v f)
lemma jj_apply (f g : Sm (Cfg N)) (v) : jj f v g = f * D v g + (1 / 2 : ℝ) • (D v f * g) := rfl
lemma jj_zero (g : Sm (Cfg N)) (v) : jj 0 v g = 0 := by simp [jj_apply]
lemma D_jj (f g : Sm (Cfg N)) (v w) : D w (jj f v g) = jj f v (D w g) + jj (D w f) v g := by
  ext X; simp [jj_apply, D_mul, D_comm w v]; /-> X : Cfg N  ⊢ f X * ((D v) ((D w) g)) X + ((D v) g) X * ((D w) f) X + (2⁻¹ * (((D v) f) X * ((D w) g) X) + 2⁻¹ * (g X * ((D v) ((D w) f)) X)) = f X * ((D v) ((D w) g)) X + 2⁻¹ * (((D v) f) X * ((D w) g) X) + (((D w) f) X * ((D v) g) X + 2⁻¹ * (((D v) ((D w) f)) X * g X)) -/ ring
lemma jj_jj (f g h : Sm (Cfg N)) (v w) :
    jj f v (jj g w h) = jj g w (jj f v h) + (jj (f * D v g) w h - jj (g * D w f) v h) := by
  ext X; simp [jj_apply, D_mul, D_comm w v]; /-> X : Cfg N  ⊢ (long) -/ ring
abbrev Fld := Fin 3 → Sm Space
def Ji (i : Fin N) (Z : Fld) (g : Sm (Cfg N)) : Sm (Cfg N) := ∑ a, jj (lift i (Z a)) (EE i a) g
def JJ (Z : Fld) (g : Sm (Cfg N)) : Sm (Cfg N) := ∑ i, Ji i Z g
def adv (Y Z : Fld) : Fld := fun c => ∑ b, Y b * D (ee b) (Z c)
def dZ (a : Fin 3) (Z : Fld) : Fld := fun c => D (ee a) (Z c)
def grad (U : Sm Space) : Fld := fun a => D (ee a) U
lemma Ji_apply (i : Fin N) (Z : Fld) (g : Sm (Cfg N)) (X) :
    Ji i Z g X = ∑ a, (Z a (X i) * D (EE i a) g X + 1 / 2 * (D (ee a) (Z a) (X i) * g X)) := by
  simp [Ji, jj_apply, D_lift]
lemma D_JJ (i : Fin N) (a) (Z : Fld) (g : Sm (Cfg N)) :
    D (EE i a) (JJ Z g) = JJ Z (D (EE i a) g) + Ji i (dZ a Z) g := by
  simp only [JJ, Ji, map_sum, D_jj, sum_add_distrib]
  --> ⊢ ∑ x, ∑ x_1, (jj (lift x (Z x_1)) (EE x x_1)) ((D (EE i a)) g) + ∑ x, ∑ x_1, (jj ((D (EE i a)) (lift x (Z x_1))) (EE x x_1)) g = ∑ x, ∑ x_1, (jj (lift x (Z x_1)) (EE x x_1)) ((D (EE i a)) g) + ∑ a_1, (jj (lift i (dZ a Z a_1)) (EE i a_1)) g
  congr 1
  --> ⊢ ∑ x, ∑ x_1, (jj ((D (EE i a)) (lift x (Z x_1))) (EE x x_1)) g = ∑ a_1, (jj (lift i (dZ a Z a_1)) (EE i a_1)) g
  rw [sum_eq_single_of_mem i (mem_univ _)]
  --> ⊢ ∑ x, (jj ((D (EE i a)) (lift i (Z x))) (EE i x)) g = ∑ a_1, (jj (lift i (dZ a Z a_1)) (EE i a_1)) g
  · simp [D_lift, dZ]
  --> ⊢ ∀ b ∈ univ, b ≠ i → ∑ x, (jj ((D (EE i a)) (lift b (Z x))) (EE b x)) g = 0
  · intro j _ h; /-> j : Fin N;  a✝ : j ∈ univ;  h : j ≠ i  ⊢ ∑ x, (jj ((D (EE i a)) (lift j (Z x))) (EE j x)) g = 0 -/ simp [D_lift, h, jj_zero]
lemma Ji_JJ (i : Fin N) (Y Z : Fld) (g : Sm (Cfg N)) :
    Ji i Y (JJ Z g) = JJ Z (Ji i Y g) + (Ji i (adv Y Z) g - Ji i (adv Z Y) g) := by
  simp only [JJ, Ji, map_sum]
  --> ⊢ ∑ a, ∑ x, ∑ x_1, (jj (lift i (Y a)) (EE i a)) ((jj (lift x (Z x_1)) (EE x x_1)) g) = ∑ i_1, ∑ a, ∑ x, (jj (lift i_1 (Z a)) (EE i_1 a)) ((jj (lift i (Y x)) (EE i x)) g) + (∑ a, (jj (lift i (adv Y Z a)) (EE i a)) g - ∑ a, (jj (lift i (adv Z Y a)) (EE i a)) g)
  rw [sum_comm]
  --> ⊢ ∑ y, ∑ x, ∑ x_1, (jj (lift i (Y x)) (EE i x)) ((jj (lift y (Z x_1)) (EE y x_1)) g) = …
  simp only [jj_jj (lift i (Y _)), sum_add_distrib]
  --> ⊢ ∑ x, ∑ x_1, ∑ x_2, (jj (lift x (Z x_2)) (EE x x_2)) ((jj (lift i (Y x_1)) (EE i x_1)) g) + ∑ x, ∑ x_1, ∑ x_2, ((jj (lift i (Y x_1) * (D (EE i x_1)) (lift x (Z x_2))) (EE x x_2)) g - (jj (lift x (Z x_2) * (D (EE x x_2)) (lift i (Y x_1))) (EE i x_1)) g) = …
  congr 1
  --> ⊢ ∑ x, ∑ x_1, ∑ x_2, (jj (lift x (Z x_2)) (EE x x_2)) ((jj (lift i (Y x_1)) (EE i x_1)) g) = ∑ i_1, ∑ a, ∑ x, (jj (lift i_1 (Z a)) (EE i_1 a)) ((jj (lift i (Y x)) (EE i x)) g)
  · exact sum_congr rfl fun _ _ => sum_comm
  --> ⊢ ∑ x, ∑ x_1, ∑ x_2, ((jj (lift i (Y x_1) * (D (EE i x_1)) (lift x (Z x_2))) (EE x x_2)) g - (jj (lift x (Z x_2) * (D (EE x x_2)) (lift i (Y x_1))) (EE i x_1)) g) = ∑ a, (jj (lift i (adv Y Z a)) (EE i a)) g - ∑ a, (jj (lift i (adv Z Y a)) (EE i a)) g
  rw [sum_eq_single_of_mem i (mem_univ _)]
  --> ⊢ ∑ x, ∑ x_1, ((jj (lift i (Y x) * (D (EE i x)) (lift i (Z x_1))) (EE i x_1)) g - (jj (lift i (Z x_1) * (D (EE i x_1)) (lift i (Y x))) (EE i x)) g) = …
  · ext X; simp [D_lift, jj_apply, adv, D_mul, Fin.sum_univ_three]; ring
  --> ⊢ ∀ b ∈ univ, b ≠ i → ∑ x, ∑ x_1, ((jj (lift i (Y x) * (D (EE i x)) (lift b (Z x_1))) (EE b x_1)) g - (jj (lift b (Z x_1) * (D (EE b x_1)) (lift i (Y x))) (EE i x)) g) = 0
  · intro j _ h; /-> j : Fin N;  a✝ : j ∈ univ;  h : j ≠ i  ⊢ ∑ x, ∑ x_1, ((jj (lift i (Y x) * (D (EE i x)) (lift j (Z x_1))) (EE j x_1)) g - (jj (lift j (Z x_1) * (D (EE j x_1)) (lift i (Y x))) (EE i x)) g) = 0 -/ simp [D_lift, h, h.symm, jj_zero]
def vec (Z : Fld) (x : Space) : Space := ∑ a, Z a x • ee a
def vf (Z : Fld) (X : Cfg N) : Cfg N := fun i => vec Z (X i)
def dd (Z : Fld) (g : Sm (Cfg N)) : Sm (Cfg N) := ∑ i, ∑ a, lift i (Z a) * D (EE i a) g
lemma D_vf (Z : Fld) (X : Cfg N) (g : Sm (Cfg N)) : D (vf Z X) g = ∑ i, ∑ a, Z a (X i) • D (EE i a) g := by
  have : vf Z X = ∑ p : Fin N × Fin 3, Z p.2 (X p.1) • EE p.1 p.2 := by
    funext i; /-> i : Fin N  ⊢ vf Z X i = (∑ p, (Z p.2) (X p.1) • EE p.1 p.2) i -/ simp [vf, vec, Fintype.sum_prod_type, EE, Pi.single_apply]
  rw [this, D_sum_dir, Fintype.sum_prod_type]
lemma dd_apply (Z : Fld) (X : Cfg N) (g : Sm (Cfg N)) : D (vf Z X) g X = dd Z g X := by simp [D_vf, dd]
lemma dd_dd (Z : Fld) (X : Cfg N) (g : Sm (Cfg N)) :
    D (vf Z X) (D (vf Z X) g) X = dd Z (dd Z g) X - dd (adv Z Z) g X := by
  rw [eq_sub_iff_add_eq]
  --> ⊢ ((D (vf Z X)) ((D (vf Z X)) g)) X + (dd (adv Z Z) g) X = (dd Z (dd Z g)) X
  simp only [D_vf, dd, map_sum, map_smul, D_mul, sum_add_distrib, mul_add, Sm.add_apply]
  --> ⊢ (∑ x, ∑ x_1, (Z x_1) (X x) • ∑ i, ∑ a, (Z a) (X i) • (D (EE i a)) ((D (EE x x_1)) g)) X + (∑ i, ∑ a, lift i (adv Z Z a) * (D (EE i a)) g) X = (∑ x, ∑ x_1, lift x (Z x_1) * ∑ x_2, ∑ x_3, lift x_2 (Z x_3) * (D (EE x x_1)) ((D (EE x_2 x_3)) g)) X + (∑ x, ∑ x_1, lift x (Z x_1) * ∑ x_2, ∑ x_3, (D (EE x_2 x_3)) g * (D (EE x x_1)) (lift x_2 (Z x_3))) X
  congr 1
  --> ⊢ (∑ x, ∑ x_1, (Z x_1) (X x) • ∑ i, ∑ a, (Z a) (X i) • (D (EE i a)) ((D (EE x x_1)) g)) X = (∑ x, ∑ x_1, lift x (Z x_1) * ∑ x_2, ∑ x_3, lift x_2 (Z x_3) * (D (EE x x_1)) ((D (EE x_2 x_3)) g)) X
  · simp only [Sm.sum_apply, Sm.smul_apply, Sm.mul_apply]
    --> ⊢ ∑ x, ∑ i, (Z i) (X x) * ∑ i_1, ∑ i_2, (Z i_2) (X i_1) * ((D (EE i_1 i_2)) ((D (EE x i)) g)) X = ∑ x, ∑ i, (lift x (Z i)) X * ∑ i_1, ∑ i_2, (lift i_1 (Z i_2)) X * ((D (EE x i)) ((D (EE i_1 i_2)) g)) X
    refine sum_congr rfl fun i _ => sum_congr rfl fun a _ => ?_
    --> i : Fin N;  x✝¹ : i ∈ univ;  a : Fin 3;  x✝ : a ∈ univ
    --> ⊢ (Z a) (X i) * ∑ i_1, ∑ i_2, (Z i_2) (X i_1) * ((D (EE i_1 i_2)) ((D (EE i a)) g)) X = (lift i (Z a)) X * ∑ i_1, ∑ i_2, (lift i_1 (Z i_2)) X * ((D (EE i a)) ((D (EE i_1 i_2)) g)) X
    simp only [D_comm (EE i a), lift_apply]
  --> ⊢ (∑ i, ∑ a, lift i (adv Z Z a) * (D (EE i a)) g) X = (∑ x, ∑ x_1, lift x (Z x_1) * ∑ x_2, ∑ x_3, (D (EE x_2 x_3)) g * (D (EE x x_1)) (lift x_2 (Z x_3))) X
  · simp only [Sm.sum_apply, Sm.mul_apply]
    --> ⊢ ∑ i, ∑ i_1, (lift i (adv Z Z i_1)) X * ((D (EE i i_1)) g) X = ∑ x, ∑ i, (lift x (Z i)) X * ∑ i_1, ∑ i_2, ((D (EE i_1 i_2)) g) X * ((D (EE x i)) (lift i_1 (Z i_2))) X
    refine sum_congr rfl fun i _ => ?_
    --> i : Fin N;  x✝ : i ∈ univ
    --> ⊢ … = ∑ i_1, (lift i (Z i_1)) X * ∑ i_2, ∑ i_3, ((D (EE i_2 i_3)) g) X * ((D (EE i i_1)) (lift i_2 (Z i_3))) X
    simp [D_lift, DFunLike.ite_apply]
    --> ⊢ ∑ i_1, (adv Z Z i_1) (X i) * ((D (EE i i_1)) g) X = ∑ i_1, (Z i_1) (X i) * ∑ x, ((D (EE i x)) g) X * ((D (ee i_1)) (Z x)) (X i)
    simp [adv, Fin.sum_univ_three]; ring
lemma JJ_mul (Z : Fld) (f g : Sm (Cfg N)) : JJ Z (f * g) = f * JJ Z g + dd Z f * g := by
  simp only [JJ, Ji, dd, mul_sum, sum_mul, ← sum_add_distrib]
  --> ⊢ ∑ i, ∑ a, (jj (lift i (Z a)) (EE i a)) (f * g) = ∑ x, ∑ x_1, (f * (jj (lift x (Z x_1)) (EE x x_1)) g + lift x (Z x_1) * (D (EE x x_1)) f * g)
  refine sum_congr rfl fun i _ => sum_congr rfl fun a _ => ?_
  --> i : Fin N;  x✝¹ : i ∈ univ;  a : Fin 3;  x✝ : a ∈ univ
  --> ⊢ (jj (lift i (Z a)) (EE i a)) (f * g) = f * (jj (lift i (Z a)) (EE i a)) g + lift i (Z a) * (D (EE i a)) f * g
  ext; simp [jj_apply, D_mul]; /-> x✝ : Cfg N  ⊢ (Z a) (x✝ i) * (f x✝ * ((D (EE i a)) g) x✝ + g x✝ * ((D (EE i a)) f) x✝) + 2⁻¹ * (((D (EE i a)) (lift i (Z a))) x✝ * (f x✝ * g x✝)) = f x✝ * ((Z a) (x✝ i) * ((D (EE i a)) g) x✝ + 2⁻¹ * (((D (EE i a)) (lift i (Z a))) x✝ * g x✝)) + (Z a) (x✝ i) * ((D (EE i a)) f) x✝ * g x✝ -/ ring
lemma JJ_add (Z : Fld) (f g : Sm (Cfg N)) : JJ Z (f + g) = JJ Z f + JJ Z g := by
  simp only [JJ, Ji, map_add, sum_add_distrib]
abbrev IB (L : ℝ) : Sm (Cfg N) →ₗ[ℝ] ℝ := II (Box_compact N L)
lemma JJ_skew (Z : Fld) (f : Sm (Cfg N)) {g : Sm (Cfg N)} (h : Van (Box N L) g) :
    IB L (JJ Z f * g) = -IB L (f * JJ Z g) := by
  rw [eq_neg_iff_add_eq_zero, ← map_add]
  --> ⊢ (IB L) (JJ Z f * g + f * JJ Z g) = 0
  simp only [JJ, Ji, mul_sum, sum_mul, ← sum_add_distrib, map_sum]
  --> ⊢ ∑ x, ∑ x_1, (IB L) ((jj (lift x (Z x_1)) (EE x x_1)) f * g + f * (jj (lift x (Z x_1)) (EE x x_1)) g) = 0
  refine sum_eq_zero fun i _ => sum_eq_zero fun a _ => ?_
  --> i : Fin N;  x✝¹ : i ∈ univ;  a : Fin 3;  x✝ : a ∈ univ
  --> ⊢ (IB L) ((jj (lift i (Z a)) (EE i a)) f * g + f * (jj (lift i (Z a)) (EE i a)) g) = 0
  rw [← (h.mul (lift i (Z a) * f)).ibp (Box_compact N L) (EE i a)]
  --> ⊢ … = (II ⋯) ((D (EE i a)) (lift i (Z a) * f * g))
  exact II_congr _ fun X _ => by simp [jj_apply, D_mul]; /-> X : Cfg N;  x✝ : X ∈ Box N L  ⊢ ((Z a) (X i) * ((D (EE i a)) f) X + 2⁻¹ * (((D (EE i a)) (lift i (Z a))) X * f X)) * g X + f X * ((Z a) (X i) * ((D (EE i a)) g) X + 2⁻¹ * (((D (EE i a)) (lift i (Z a))) X * g X)) = (Z a) (X i) * f X * ((D (EE i a)) g) X + g X * ((Z a) (X i) * ((D (EE i a)) f) X + f X * ((D (EE i a)) (lift i (Z a))) X) -/ ring
lemma Van.JJ {g : Sm (Cfg N)} (h : Van (Box N L) g) (Z : Fld) : Van (Box N L) (JJ Z g) := fun X hX => by
  --> ⊢ (Gas.JJ Z g) X = 0
  simp [Gas.JJ, Ji_apply, h X hX, h.D (Box_compact N L) _ X hX]

def QB (L : ℝ) (V f g : Sm (Cfg N)) : ℝ :=
  1 / 2 * ∑ i, ∑ a, IB L (D (EE i a) f * D (EE i a) g) + IB L (V * (f * g))
def bas (N : ℕ) : Module.Basis (Σ _ : Fin N, Fin 3) ℝ (Cfg N) :=
  Pi.basis fun _ => (EuclideanSpace.basisFun (Fin 3) ℝ).toBasis
lemma QF_eq (V f g : Sm (Cfg N)) : QF (bas N) (Box_compact N L) V f g = QB L V f g := by
  simp [QF, QB, Fintype.sum_sigma, bas, EE, ee]

def DL : List (Fin 3) → Sm Space → Sm Space
  | [], U => U
  | a :: l, U => D (ee a) (DL l U)
/-- The kinetic part of the double commutator, in terms of the derivatives `u` of the potential of the
current, the value `z` of the state and its gradient `g`. -/
def kin (u : List (Fin 3) → ℝ) (z : ℝ) (g : Fin 3 → ℝ) : ℝ :=
  ∑ a, ((∑ b, (u [a, b] * g b + 1 / 2 * (u [b, a, b] * z))) * (∑ b, (u [a, b] * g b + 1 / 2 * (u [b, a, b] * z))) +
    (∑ b, ∑ c, (2 * (u [a, b] * u [b, c] * g c) + (u [c, a, b] * u [b, c] + u [a, b] * u [c, b, c]) * z)) * g a)

lemma dc_kin (U : Sm Space) {f : Sm (Cfg N)} (h : Van (Box N L) f) (i : Fin N) : ∃ F : Sm (Cfg N),
    (∀ X, F X = kin (fun l => DL l U (X i)) (f X) fun a => D (EE i a) f X) ∧
    IB L F = ∑ a, (IB L (D (EE i a) (JJ (grad U) f) * D (EE i a) (JJ (grad U) f)) +
      IB L (D (EE i a) (JJ (grad U) (JJ (grad U) f) + JJ (adv (grad U) (grad U)) f) * D (EE i a) f)) := by
  set Z := grad U
  --> ⊢ ∃ F, … ∧ (IB L) F = ∑ a, ((IB L) ((D (EE i a)) (JJ Z f) * (D (EE i a)) (JJ Z f)) + (IB L) ((D (EE i a)) (JJ Z (JJ Z f) + JJ (adv Z Z) f) * (D (EE i a)) f))
  refine ⟨∑ a, (Ji i (dZ a Z) f * Ji i (dZ a Z) f + (2 : ℝ) • (Ji i (adv (dZ a Z) Z) f * D (EE i a) f)), fun X => ?_, ?_⟩
  --> X : Cfg N
  --> ⊢ (∑ a, (Ji i (dZ a Z) f * Ji i (dZ a Z) f + 2 • (Ji i (adv (dZ a Z) Z) f * (D (EE i a)) f))) X = …
  · rw [Sm.sum_apply]; refine sum_congr rfl fun a _ => ?_
    --> a : Fin 3;  x✝ : a ∈ univ  ⊢ (long)
    simp [Ji_apply, DL, dZ, adv, Z, grad, D_mul, Fin.sum_univ_three]; ring
  --> ⊢ (IB L) (∑ a, (Ji i (dZ a Z) f * Ji i (dZ a Z) f + 2 • (Ji i (adv (dZ a Z) Z) f * (D (EE i a)) f))) = …
  · rw [map_sum]; refine sum_congr rfl fun a _ => ?_
    --> a : Fin 3;  x✝ : a ∈ univ
    --> ⊢ (IB L) (Ji i (dZ a Z) f * Ji i (dZ a Z) f + 2 • (Ji i (adv (dZ a Z) Z) f * (D (EE i a)) f)) = (IB L) ((D (EE i a)) (JJ Z f) * (D (EE i a)) (JJ Z f)) + (IB L) ((D (EE i a)) (JJ Z (JJ Z f) + JJ (adv Z Z) f) * (D (EE i a)) f)
    have e : Ji i (dZ a (adv Z Z)) f = Ji i (adv (dZ a Z) Z) f + Ji i (adv Z (dZ a Z)) f := by
      ext X; simp [Ji_apply, dZ, adv, D_mul, Fin.sum_univ_three, D_comm (ee a)]; ring
    have k := h.D (Box_compact N L) (EE i a)
    --> k : Van (Box N L) ((D (EE i a)) f)
    simp only [map_sub, D_JJ, Ji_JJ, e, add_mul, sub_mul, mul_add, map_add, JJ_skew Z (_ + _) k,
      JJ_skew Z (Ji _ _ _) k, map_smul, smul_eq_mul, mul_comm (JJ Z (D _ f)) (Ji _ _ _)]
    have := JJ_skew (adv Z Z) (D (EE i a) f) k
    --> this : (IB L) (JJ (adv Z Z) ((D (EE i a)) f) * (D (EE i a)) f) = -(IB L) ((D (EE i a)) f * JJ (adv Z Z) ((D (EE i a)) f))
    --> ⊢ (long)
    rw [mul_comm (D _ f)] at this
    --> this : … = -(IB L) (JJ (adv Z Z) ((D (EE i a)) f) * (D (EE i a)) f)  ⊢ (long)
    linarith

theorem K_ineq (up : ℕ) (V : Sm (Cfg N)) {U : Sm Space} (hU : Van (cube 0 L) U) (s : ℝ) {ε : ℝ} (hε : 0 < ε)
    (hpos : ∀ g : Sm (Cfg N), Van (Box N L) g → Anti up g → 0 ≤ QB L V g g) :
    ∃ δ > 0, ∀ f : Sm (Cfg N), Van (Box N L) f → Anti up f → IB L (f * f) = 1 → QB L V f f ≤ δ →
    ∃ F : Sm (Cfg N), 4 * s * IB L (JJ (grad U) f * JJ (grad U) f) ≤ IB L F + ε ∧ ∀ X, F X =
      ∑ i, (s ^ 2 * (∑ a, DL [a] U (X i) * DL [a] U (X i) * (f X * f X)) +
        kin (fun l => DL l U (X i)) (f X) fun a => D (EE i a) f X) +
      D (vf (grad U) X) (D (vf (grad U) X) V) X * (f X * f X) := by
  set Z := grad U with hZ
  --> ⊢ ∃ δ > 0, ∀ (f : Sm (Cfg N)), Van (Box N L) f → Anti up ⇑f → (IB L) (f * f) = 1 → QB L V f f ≤ δ → ∃ F, 4 * s * (IB L) (JJ Z f * JJ Z f) ≤ (IB L) F + ε ∧ ∀ (X : Cfg N), F X = … + ((D (vf Z X)) ((D (vf Z X)) V)) X * (f X * f X)
  set W : Sm (Cfg N) := s • ∑ i, lift i U with hW
  set m : Sm (Cfg N) := JJ Z 1
  have hX (Z : Fld) : ContDiff ℝ ∞ (vf (N := N) Z) :=
    contDiff_pi.2 fun i => by unfold vf vec; /-> hZ : Z✝ = grad U;  i : Fin N  ⊢ ContDiff ℝ ∞ fun x => ∑ a, (Z a) (x i) • ee a -/ fun_prop
  have J1 (Z : Fld) (f : Sm (Cfg N)) : JJ Z f = JJ Z 1 * f + dd Z f := by
    simpa [mul_comm] using JJ_mul Z f 1
  have dW (i a) : D (EE i a) W = s • lift i (Z a) := by simp [W, D_lift, Z, grad]
  let Sy (g : Sm (Cfg N)) := ∃ g' : Sm Space, g = ∑ i, lift i g'
  have sy1 (Z : Fld) : Sy (JJ Z 1) := ⟨∑ a, (1 / 2 : ℝ) • D (ee a) (Z a), by
    --> hZ : Z✝ = grad U;  dW : ∀ (i : Fin N) (a : Fin 3), (D (EE i a)) W = s • lift i (Z✝ a)
    --> ⊢ JJ Z 1 = ∑ i, lift i (∑ a, (1 / 2) • (D (ee a)) (Z a))
    have (v : Cfg N) : D v 1 = 0 := by simpa using D_mul v 1 1
    ext X; /-> X : Cfg N  ⊢ (JJ Z 1) X = (∑ i, lift i (∑ a, (1 / 2) • (D (ee a)) (Z a))) X -/ simp [JJ, Ji_apply, this]⟩
  have sy2 : Sy (dd Z m) := by
    obtain ⟨g, hg⟩ := sy1 Z
    --> g : Sm Space;  hg : JJ Z 1 = ∑ i, lift i g
    exact ⟨∑ a, Z a * D (ee a) g, by ext X; /-> X : Cfg N  ⊢ (dd Z m) X = (∑ i, lift i (∑ a, Z a * (D (ee a)) g)) X -/ simp [m, hg, dd, D_lift]⟩
  have sy3 : Sy W := ⟨s • U, by ext X; /-> X : Cfg N  ⊢ W X = (∑ i, lift i (s • U)) X -/ simp [W, mul_sum]⟩
  have sy {g} (h : Sy g) (σ : Equiv.Perm (Fin N)) (X : Cfg N) : g (X ∘ σ) = g X := by
    obtain ⟨g, rfl⟩ := h; /-> g : Sm Space  ⊢ (∑ i, lift i g) (X ∘ ⇑σ) = (∑ i, lift i g) X -/ simpa using Equiv.sum_comp σ fun i => g (X i)
  obtain ⟨δ, δ0, hδ⟩ := second_var (Box_compact N L) (bas N) V (W + m)
    (dd Z m + m * m - (2 : ℝ) • (W * m) - W * W + JJ (adv Z Z) 1) (hX Z)
    (Y := fun X => (-4 * W X) • vf Z X + (2 : ℝ) • vf (adv Z Z) X) (((contDiff_const.mul W.cd).smul (hX _)).add ((hX _).const_smul _)) (fun X p q h i => by
      --> X : Cfg N;  p q : ℝ;  h : X + p • vf Z X + q • ((-4 * W X) • vf Z X + 2 • vf (adv Z Z) X) ∈ Box N L
      --> i : Fin N  ⊢ X i ∈ cube 0 L
      by_contra c
      --> c : X i ∉ cube 0 L  ⊢ False
      have := h i
      --> this : (X + p • vf Z X + q • ((-4 * W X) • vf Z X + 2 • vf (adv Z Z) X)) i ∈ cube 0 L
      simp [vf, vec, adv, Z, grad, hU.D (cube_compact _ _) _ _ c, c] at this) (half_pos hε)
  --> δ : ℝ;  δ0 : δ > 0
  simp only [QF_eq] at hδ
  refine ⟨δ, δ0, fun f hf ha hn hq => ?_⟩
  --> f : Sm (Cfg N);  hf : Van (Box N L) f;  ha : Anti up ⇑f;  hn : (IB L) (f * f) = 1
  --> hq : QB L V f f ≤ δ
  have key := hδ f hf hn hq (fun p q r t g hg => hpos g (fun X hX => by
      --> p q r t : ℝ;  g : Sm (Cfg N)
      --> hg : ∀ (x : Cfg N), g x = (1 + p * (W + m) x + q * (dd Z m + m * m - 2 • (W * m) - W * W + JJ (adv Z Z) 1) x) * f (x + r • vf Z x + t • ((-4 * W x) • vf Z x + 2 • vf (adv Z Z) x))
      --> X : Cfg N;  hX : X ∉ Box N L  ⊢ g X = 0
      rw [hg, hf, mul_zero]
      --> ⊢ X + r • vf Z X + t • ((-4 * W X) • vf Z X + 2 • vf (adv Z Z) X) ∉ Box N L
      refine fun h => hX fun i => ?_
      --> h : X + r • vf Z X + t • ((-4 * W X) • vf Z X + 2 • vf (adv Z Z) X) ∈ Box N L;  i : Fin N
      --> ⊢ X i ∈ cube 0 L
      by_contra c
      --> c : X i ∉ cube 0 L  ⊢ False
      have := h i
      --> this : (X + r • vf Z X + t • ((-4 * W X) • vf Z X + 2 • vf (adv Z Z) X)) i ∈ cube 0 L
      simp [vf, vec, adv, Z, grad, hU.D (cube_compact _ _) _ _ c, c] at this) fun i j h1 h2 X => by
      --> p q r t : ℝ;  g : Sm (Cfg N)
      --> hg : ∀ (x : Cfg N), g x = (1 + p * (W + m) x + q * (dd Z m + m * m - 2 • (W * m) - W * W + JJ (adv Z Z) 1) x) * f (x + r • vf Z x + t • ((-4 * W x) • vf Z x + 2 • vf (adv Z Z) x))
      --> i j : Fin N;  h1 : i ≠ j;  h2 : ↑i < up ↔ ↑j < up;  X : Fin N → Space
      --> ⊢ g (X ∘ ⇑(Equiv.swap i j)) = -g X
      simp only [hg, Sm.add_apply, Sm.sub_apply, Sm.mul_apply, Sm.smul_apply, m, sy (sy1 _), sy sy2, sy sy3]
      rw [← mul_neg, ← ha i j h1 h2]; rfl)
    (W * f + JJ Z f) (JJ Z (JJ Z f) + JJ (adv Z Z) f - W * (W * f + (2 : ℝ) • JJ Z f))
    (fun X => by rw [dd_apply, J1]; simp [m]; ring) (fun X => by
      --> X : Cfg N
      --> ⊢ (JJ Z (JJ Z f) + JJ (adv Z Z) f - W * (W * f + 2 • JJ Z f)) X = (dd Z m + m * m - 2 • (W * m) - W * W + JJ (adv Z Z) 1) X * f X + 2 * (W + m) X * ((D (vf Z X)) f) X + ((D (vf Z X)) ((D (vf Z X)) f)) X + ((D ((-4 * W X) • vf Z X + 2 • vf (adv Z Z) X)) f) X
      have : D ((-4 * W X) • vf Z X + (2 : ℝ) • vf (adv Z Z) X) f X = -4 * W X * D (vf Z X) f X + 2 * D (vf (adv Z Z) X) f X := by
        simp only [map_add, D_apply, map_smul, smul_eq_mul]
      rw [this, dd_dd, dd_apply, dd_apply, J1 Z f, JJ_add, JJ_mul, J1 Z f, J1 _ (dd Z f), J1 (adv Z Z) f]; simp [m]; ring)
  --> key : -(ε / 2) ≤ QB L V (W * f + JJ Z f) (W * f + JJ Z f) + QB L V (JJ Z (JJ Z f) + JJ (adv Z Z) f - W * (W * f + 2 • JJ Z f)) f
  choose F hF hF' using dc_kin U hf
  --> F : Fin N → Sm (Cfg N)
  --> hF : ∀ (i : Fin N) (X : Cfg N), (F i) X = kin (fun l => (DL l U) (X i)) (f X) fun a => ((D (EE i a)) f) X
  --> hF' : ∀ (i : Fin N), (IB L) (F i) = ∑ a, ((IB L) ((D (EE i a)) (JJ (grad U) f) * (D (EE i a)) (JJ (grad U) f)) + (IB L) ((D (EE i a)) (JJ (grad U) (JJ (grad U) f) + JJ (adv (grad U) (grad U)) f) * (D (EE i a)) f))
  refine ⟨∑ i, (s ^ 2 • (∑ a, lift i (Z a) * lift i (Z a) * (f * f)) + F i) +
    (dd Z (dd Z V) - dd (adv Z Z) V) * (f * f), ?_, fun X => by rw [dd_dd]; /-> X : Cfg N  ⊢ (∑ i, (s ^ 2 • ∑ a, lift i (Z a) * lift i (Z a) * (f * f) + F i) + (dd Z (dd Z V) - dd (adv Z Z) V) * (f * f)) X = … + ((dd Z (dd Z V)) X - (dd (adv Z Z) V) X) * (f X * f X) -/ simp [hF, DL, Z, grad]⟩
  --> ⊢ 4 * s * (IB L) (JJ Z f * JJ Z f) ≤ (IB L) (∑ i, (s ^ 2 • ∑ a, lift i (Z a) * lift i (Z a) * (f * f) + F i) + (dd Z (dd Z V) - dd (adv Z Z) V) * (f * f)) + ε
  have p1 (Z : Fld) (V : Sm (Cfg N)) : IB L (dd Z V * (f * f)) = -2 * IB L (V * (JJ Z f * f)) := by
    have := JJ_skew Z (V * f) hf
    --> this : (IB L) (JJ Z (V * f) * f) = -(IB L) (V * f * JJ Z f)
    simp only [JJ_mul, add_mul, map_add, mul_assoc, mul_comm f (JJ Z f)] at this
    --> this : (IB L) (V * (JJ Z f * f)) + (IB L) (dd Z V * (f * f)) = -(IB L) (V * (JJ Z f * f))
    linarith
  have p2 := JJ_skew Z (V * JJ Z f) hf
  --> p2 : (IB L) (JJ Z (V * JJ Z f) * f) = -(IB L) (V * JJ Z f * JJ Z f)
  simp only [JJ_mul, add_mul, map_add, mul_assoc] at p2
  --> p2 : (IB L) (V * (JJ Z (JJ Z f) * f)) + (IB L) (dd Z V * (JJ Z f * f)) = -(IB L) (V * (JJ Z f * JJ Z f))
  have p3 := JJ_skew Z (JJ Z f) hf
  --> p3 : (IB L) (JJ Z (JJ Z f) * f) = -(IB L) (JJ Z f * JJ Z f)
  have p4 (g f2 : Sm (Cfg N)) (i : Fin N) : ∑ a, (D (EE i a) (W * f + g) * D (EE i a) (W * f + g) +
      D (EE i a) (f2 - W * (W * f + (2 : ℝ) • g)) * D (EE i a) f) =
      ∑ a, (D (EE i a) g * D (EE i a) g + D (EE i a) f2 * D (EE i a) f) +
      s ^ 2 • (∑ a, lift i (Z a) * lift i (Z a) * (f * f)) + (2 * s) • (Ji i Z g * f - g * Ji i Z f) := by
    clear_value W
    ext X; simp [D_mul, dW, Ji_apply, Fin.sum_univ_three]; ring
  have p5 := congrArg (IB L) (sum_congr (s₁ := univ) rfl fun i _ => p4 (JJ Z f) (JJ Z (JJ Z f) + JJ (adv Z Z) f) i)
  --> p5 : (IB L) (∑ i, ∑ a, ((D (EE i a)) (W * f + JJ Z f) * (D (EE i a)) (W * f + JJ Z f) + (D (EE i a)) (JJ Z (JJ Z f) + JJ (adv Z Z) f - W * (W * f + 2 • JJ Z f)) * (D (EE i a)) f)) = (IB L) (∑ i, (∑ a, ((D (EE i a)) (JJ Z f) * (D (EE i a)) (JJ Z f) + (D (EE i a)) (JJ Z (JJ Z f) + JJ (adv Z Z) f) * (D (EE i a)) f) + s ^ 2 • ∑ a, lift i (Z a) * lift i (Z a) * (f * f) + (2 * s) • (Ji i Z (JJ Z f) * f - JJ Z f * Ji i Z f)))
  rw [sum_add_distrib (g := fun i => (2 * s) • _), ← smul_sum, sum_sub_distrib, ← sum_mul, ← mul_sum, ← JJ, ← JJ] at p5
  --> p5 : … = (IB L) (∑ x, (∑ a, ((D (EE x a)) (JJ Z f) * (D (EE x a)) (JJ Z f) + (D (EE x a)) (JJ Z (JJ Z f) + JJ (adv Z Z) f) * (D (EE x a)) f) + s ^ 2 • ∑ a, lift x (Z a) * lift x (Z a) * (f * f)) + (2 * s) • (JJ Z (JJ Z f) * f - JJ Z f * JJ Z f))
  have p6 := sum_congr (s₁ := univ) rfl fun i _ => hF' i
  --> p6 : ∑ i, (IB L) (F i) = ∑ i, ∑ a, ((IB L) ((D (EE i a)) (JJ (grad U) f) * (D (EE i a)) (JJ (grad U) f)) + (IB L) ((D (EE i a)) (JJ (grad U) (JJ (grad U) f) + JJ (adv (grad U) (grad U)) f) * (D (EE i a)) f))
  have p7 : V * ((W * f + JJ Z f) * (W * f + JJ Z f)) + V * ((JJ Z (JJ Z f) + JJ (adv Z Z) f - W * (W * f + (2 : ℝ) • JJ Z f)) * f)
      = V * (JJ Z f * JJ Z f) + V * (JJ Z (JJ Z f) * f) + V * (JJ (adv Z Z) f * f) := by rw [two_smul]; /-> ⊢ … + V * ((JJ Z (JJ Z f) + JJ (adv Z Z) f - W * (W * f + (JJ Z f + JJ Z f))) * f) = … -/ ring
  replace p7 := congrArg (IB L) p7
  --> p7 : (IB L) (… + …) = (IB L) (… + V * (JJ (adv Z Z) f * f))
  rw [sub_mul (dd Z _)]
  --> ⊢ 4 * s * (IB L) (JJ Z f * JJ Z f) ≤ (IB L) (… + (dd Z (dd Z V) * (f * f) - dd (adv Z Z) V * (f * f))) + ε
  simp only [QB, ← hZ, (IB L).map_add, (IB L).map_sub, (IB L).map_smul, map_sum (IB L), sum_add_distrib, smul_eq_mul] at key p5 p6 p7 ⊢
  --> key : -(ε / 2) ≤ 1 / 2 * ∑ i, ∑ a, (IB L) ((D (EE i a)) (W * f + JJ Z f) * (D (EE i a)) (W * f + JJ Z f)) + (IB L) (V * ((W * f + JJ Z f) * (W * f + JJ Z f))) + (1 / 2 * ∑ i, ∑ a, (IB L) ((D (EE i a)) … * (D (EE i a)) f) + (IB L) (V * ((JJ Z (JJ Z f) + JJ (adv Z Z) f - W * (W * f + 2 • JJ Z f)) * f)))
  --> p6 : ∑ i, (IB L) (F i) = ∑ x, ∑ x_1, (IB L) ((D (EE x x_1)) (JJ Z f) * (D (EE x x_1)) (JJ Z f)) + ∑ x, ∑ x_1, (IB L) ((D (EE x x_1)) (JJ Z (JJ Z f) + JJ (adv Z Z) f) * (D (EE x x_1)) f)
  --> p7 : (IB L) (V * …) + (IB L) (V * …) = (IB L) (V * (JJ Z f * JJ Z f)) + (IB L) (V * (JJ Z (JJ Z f) * f)) + (IB L) (V * (JJ (adv Z Z) f * f))
  --> ⊢ 4 * s * (IB L) (JJ Z f * JJ Z f) ≤ ∑ x, s ^ 2 * ∑ x_1, (IB L) (lift x (Z x_1) * lift x (Z x_1) * (f * f)) + ∑ x, (IB L) (F x) + ((IB L) (dd Z (dd Z V) * (f * f)) - (IB L) (dd (adv Z Z) V * (f * f))) + ε
  rw [p3] at p5
  linarith [p1 Z (dd Z V), p1 (adv Z Z) V]
end DC
end Gas
end

noncomputable section
namespace Gas
open MeasureTheory Filter Topology Real Finset
open scoped ContDiff RealInnerProductSpace
/-! Gaussian integrals, and the split of the Coulomb kernel. -/
def gs (a : ℝ) (x : Space) : ℝ := exp (-a * ‖x‖ ^ 2)
def gn (a : ℝ) : ℝ := √(π / a) ^ 3
@[fun_prop] lemma gs_cont (a : ℝ) : Continuous (gs a) := by unfold gs; fun_prop
lemma gs_pos (a : ℝ) (x : Space) : 0 < gs a x := exp_pos _
lemma gs_le {a : ℝ} (h : 0 ≤ a) (x : Space) : gs a x ≤ 1 := exp_le_one_iff.2 (by nlinarith [sq_nonneg ‖x‖])
@[simp] lemma gs_zero (a : ℝ) : gs a 0 = 1 := by simp [gs]

lemma ball_vol (x : Space) {R : ℝ} (h : 0 ≤ R) : volume.real (Metric.ball x R) = 4 * π / 3 * R ^ 3 := by
  rw [Measure.real, EuclideanSpace.volume_ball_fin_three, ENNReal.toReal_mul, ENNReal.toReal_pow,
    ENNReal.toReal_ofReal h, ENNReal.toReal_ofReal (by positivity)]; /-> ⊢ R ^ 3 * (π * 4 / 3) = 4 * π / 3 * R ^ 3 -/ ring
lemma HasInt.radial {f : ℝ → ℝ} {v : ℝ} (h : HasInt (volume.restrict (Set.Ioi 0)) (fun y => y ^ 2 * f y) v) :
    HasInt volume (fun x : Space => f ‖x‖) (4 * π * v) := by
  refine ⟨(integrable_fun_norm_addHaar volume).2 (by simpa [IntegrableOn] using h.1), ?_⟩
  rw [integral_fun_norm_addHaar, ball_vol _ zero_le_one]; simp [h.2]; ring
lemma HasInt.ind {α : Type*} [MeasurableSpace α] {μ : Measure α} {s : Set α} {f : α → ℝ} {v : ℝ}
    (h : HasInt (μ.restrict s) f v) (hs : MeasurableSet s) : HasInt μ (s.indicator f) v :=
  ⟨(integrable_indicator_iff hs).2 h.1, by rw [integral_indicator hs, h.2]⟩
lemma hasInt_ind {α : Type*} [MeasurableSpace α] {μ : Measure α} {s : Set α} (hs : MeasurableSet s)
    (h : μ s ≠ ⊤) : HasInt μ (s.indicator fun _ => 1) (μ.real s) :=
  HasInt.ind ⟨integrableOn_const h, by simp⟩ hs
lemma cube_ind {a b : ℝ} (h : a ≤ b) : HasInt volume ((cube a b).indicator fun _ => 1) ((b - a) ^ 3) :=
  cube_vol h ▸ hasInt_ind (cube_meas a b) (cube_compact a b).measure_lt_top.ne
lemma ball_ind (x : Space) {R : ℝ} (h : 0 ≤ R) :
    HasInt volume ((Metric.ball x R).indicator fun _ => 1) (4 * π / 3 * R ^ 3) :=
  ball_vol x h ▸ hasInt_ind measurableSet_ball measure_ball_lt_top.ne
lemma HasInt.refl {f : Space → ℝ} {v : ℝ} (h : HasInt volume f v) (x : Space) :
    HasInt volume (fun y => f (x - y)) v := ⟨h.1.comp_sub_left x, by rw [integral_sub_left_eq_self, h.2]⟩
lemma shell_int {f F g : ℝ → ℝ} {a b : ℝ} (ha : 0 ≤ a) (hb : a ≤ b)
    (h : ∀ y ∈ Set.Icc a b, HasDerivAt F (g y) y) (hf : ∀ y, 0 < y → 0 ≤ g y ∧ y ^ 2 * f y = g y) :
    HasInt volume (fun x : Space => (Set.Ioc a b).indicator f ‖x‖) (4 * π * (F b - F a)) := by
  have i := intervalIntegral.integrableOn_deriv_of_nonneg (fun y hy => (h y hy).continuousAt.continuousWithinAt)
    (fun y hy => h y (Set.Ioo_subset_Icc_self hy)) fun y hy => (hf y (ha.trans_lt hy.1)).1
  --> i : IntegrableOn g (Set.Ioc a b) volume
  refine HasInt.radial ((HasInt.ind (s := Set.Ioc a b) (f := g) ?_ measurableSet_Ioc).congr
    (fun y => by unfold Set.indicator; split_ifs with c; exacts [(hf y (ha.trans_lt c.1)).2, mul_zero _]) rfl)
  --> ⊢ HasInt ((volume.restrict (Set.Ioi 0)).restrict (Set.Ioc a b)) g (F b - F a)
  rw [Measure.restrict_restrict_of_subset fun y (hy : y ∈ Set.Ioc a b) => show y ∈ Set.Ioi 0 from ha.trans_lt hy.1]
  --> ⊢ HasInt (volume.restrict (Set.Ioc a b)) g (F b - F a)
  refine ⟨i, ?_⟩
  --> ⊢ ∫ (x : ℝ) in Set.Ioc a b, g x ∂volume = F b - F a
  rw [← intervalIntegral.integral_of_le hb]
  --> ⊢ ∫ (x : ℝ) in a..b, g x = F b - F a
  exact intervalIntegral.integral_eq_sub_of_hasDerivAt (by rwa [Set.uIcc_of_le hb])
    ((intervalIntegrable_iff_integrableOn_Ioc_of_le hb).2 i)

lemma gs_cos {a : ℝ} (h : 0 < a) (r : Space) :
    HasInt volume (fun k => gs a k * cos (2 * π * ⟪k, r⟫)) (gn a * gs (π ^ 2 / a) r) := by
  have i := GaussianFourier.integrable_cexp_neg_mul_sq_norm_add (b := a) h (2 * π * Complex.I) r
  --> i : Integrable (fun v => Complex.exp (-↑a * ↑‖v‖ ^ 2 + 2 * ↑π * Complex.I * ↑⟪r, v⟫)) volume
  have e := GaussianFourier.integral_cexp_neg_mul_sq_norm_add (b := a) h (2 * π * Complex.I) r
  --> e : ∫ (v : Space), Complex.exp (-↑a * ↑‖v‖ ^ 2 + 2 * ↑π * Complex.I * ↑⟪r, v⟫) = (↑π / ↑a) ^ (↑(Module.finrank ℝ Space) / 2) * Complex.exp ((2 * ↑π * Complex.I) ^ 2 * ↑‖r‖ ^ 2 / (4 * ↑a))
  refine HasInt.congr ⟨i.re, integral_re i⟩ (fun k => ?_) ?_
  --> k : Space
  --> ⊢ gs a k * cos (2 * π * ⟪k, r⟫) = RCLike.re (Complex.exp (-↑a * ↑‖k‖ ^ 2 + 2 * ↑π * Complex.I * ↑⟪r, k⟫))
  · simp [Complex.exp_re, gs, ← Complex.ofReal_pow, real_inner_comm k]
  --> ⊢ gn a * gs (π ^ 2 / a) r = RCLike.re (∫ (x : Space), Complex.exp (-↑a * ↑‖x‖ ^ 2 + 2 * ↑π * Complex.I * ↑⟪r, x⟫))
  · have e1 : ((π : ℂ) / a) ^ (Module.finrank ℝ Space / 2 : ℂ) = (gn a : ℂ) := by
      rw [gn, sqrt_eq_rpow, ← rpow_natCast, ← rpow_mul (by positivity), Complex.ofReal_cpow (by positivity)]
      --> ⊢ (↑π / ↑a) ^ (↑(Module.finrank ℝ Space) / 2) = ↑(π / a) ^ ↑(1 / 2 * ↑3)
      norm_num
    have e2 : (2 * π * Complex.I) ^ 2 * ‖r‖ ^ 2 / (4 * a) = ((-(π ^ 2 / a) * ‖r‖ ^ 2 : ℝ) : ℂ) := by
      push_cast; rw [mul_pow, Complex.I_sq]; /-> ⊢ (2 * ↑π) ^ 2 * -1 * ↑‖r‖ ^ 2 / (4 * ↑a) = -(↑π ^ 2 / ↑a) * ↑‖r‖ ^ 2 -/ ring
    rw [e, e1, e2, ← Complex.ofReal_exp, ← Complex.ofReal_mul]; /-> ⊢ gn a * gs (π ^ 2 / a) r = RCLike.re ↑(gn a * rexp (-(π ^ 2 / a) * ‖r‖ ^ 2)) -/ rfl
lemma gs_int {a : ℝ} (h : 0 < a) : HasInt volume (gs a) (gn a) := by simpa using gs_cos h 0
lemma gs_pow {a : ℝ} (h : 0 < a) (m : ℕ) : HasInt volume (fun k => gs a k * ‖k‖ ^ m)
    (4 * π * (a ^ (-((m + 2 : ℕ) + 1 : ℝ) / 2) * (1 / 2) * Gamma (((m + 2 : ℕ) + 1) / 2))) := by
  have l : (-1 : ℝ) < (m + 2 : ℕ) := neg_one_lt_zero.trans_le (Nat.cast_nonneg _)
  refine HasInt.radial (f := fun y => exp (-a * y ^ 2) * y ^ m) (HasInt.congr
    ⟨by simpa [IntegrableOn] using integrableOn_rpow_mul_exp_neg_mul_sq h l, integral_rpow_mul_exp_neg_mul_rpow two_pos l h⟩ (fun y => ?_) rfl)
  --> y : ℝ  ⊢ y ^ 2 * (rexp (-a * y ^ 2) * y ^ m) = y ^ ↑(m + 2) * rexp (-a * y ^ 2)
  rw [rpow_natCast, rpow_two]; /-> ⊢ y ^ 2 * (rexp (-a * y ^ 2) * y ^ m) = y ^ (m + 2) * rexp (-a * y ^ 2) -/ ring
lemma gs_step {a v : ℝ} (h : 0 < a) {m : ℕ} (k : HasInt volume (fun k => gs a k * ‖k‖ ^ m) v) :
    HasInt volume (fun k => gs a k * ‖k‖ ^ (m + 2)) ((m + 3) / (2 * a) * v) := by
  refine (gs_pow h (m + 2)).congr (fun _ => rfl) ?_
  --> ⊢ (↑m + 3) / (2 * a) * v = 4 * π * (a ^ (-(↑(m + 2 + 2) + 1) / 2) * (1 / 2) * Gamma ((↑(m + 2 + 2) + 1) / 2))
  rw [← k.2, (gs_pow h m).2, show (((m + 2 + 2 : ℕ) : ℝ) + 1) / 2 = ((m + 2 : ℕ) + 1) / 2 + 1 by push_cast; /-> ⊢ (↑m + 2 + 2 + 1) / 2 = (↑m + 2 + 1) / 2 + 1 -/ ring,
    show -(((m + 2 + 2 : ℕ) : ℝ) + 1) / 2 = -((m + 2 : ℕ) + 1) / 2 - 1 by push_cast; /-> ⊢ -(↑m + 2 + 2 + 1) / 2 = -(↑m + 2 + 1) / 2 - 1 -/ ring,
    Gamma_add_one (by positivity), rpow_sub_one h.ne']
  --> ⊢ (↑m + 3) / (2 * a) * (4 * π * (a ^ (-(↑(m + 2) + 1) / 2) * (1 / 2) * Gamma ((↑(m + 2) + 1) / 2))) = 4 * π * (a ^ (-(↑(m + 2) + 1) / 2) / a * (1 / 2) * ((↑(m + 2) + 1) / 2 * Gamma ((↑(m + 2) + 1) / 2)))
  push_cast; field_simp; /-> ⊢ ↑m + 3 = ↑m + 2 + 1 -/ ring
lemma gs_two {a : ℝ} (h : 0 < a) : HasInt volume (fun k => gs a k * ‖k‖ ^ 2) (3 / (2 * a) * gn a) := by
  simpa using gs_step h (m := 0) (v := gn a) (by simpa using gs_int h)
lemma gs_six {a : ℝ} (h : 0 < a) : HasInt volume (fun k => gs a k * ‖k‖ ^ 6) (105 / (8 * a ^ 3) * gn a) :=
  (gs_step h (gs_step h (gs_two h))).congr (fun _ => rfl) (by push_cast; field_simp; /-> ⊢ 105 * gn a * 2 ^ 3 = 8 * gn a * 3 * (4 + 3) * (2 + 3) -/ ring)
lemma gs_poly {a : ℝ} (h : 0 < a) (m : ℕ) (c : ℝ) : Integrable fun k => gs a k * (1 + c * ‖k‖) ^ m := by
  simp only [add_pow, mul_sum]
  --> ⊢ Integrable (fun k => ∑ i ∈ range (m + 1), gs a k * (1 ^ i * (c * ‖k‖) ^ (m - i) * ↑(m.choose i))) volume
  exact integrable_finset_sum _ fun i _ => (((gs_pow h (m - i)).mul (c ^ (m - i) * m.choose i)).congr (fun _ => by ring) rfl).1

lemma wave_deriv {f : Space → ℝ} (hf : Continuous f) (h0 : Integrable f) (r w : Space)
    (h1 : Integrable fun k => f k * ⟪k, w⟫) (φ t : ℝ) :
    HasDerivAt (fun t : ℝ => ∫ k, f k * cos (2 * π * (⟪k, r⟫ + t * ⟪k, w⟫) + φ))
      (2 * π * ∫ k, f k * ⟪k, w⟫ * cos (2 * π * (⟪k, r⟫ + t * ⟪k, w⟫) + (φ + π / 2))) t := by
  rw [← integral_const_mul]
  --> ⊢ HasDerivAt … (∫ (a : Space), 2 * π * (f a * ⟪a, w⟫ * cos (2 * π * (⟪a, r⟫ + t * ⟪a, w⟫) + (φ + π / 2)))) t
  refine (hasDerivAt_integral_of_dominated_loc_of_deriv_le (bound := fun k => 2 * π * |f k * ⟪k, w⟫|)
    (F' := fun (t : ℝ) k => 2 * π * (f k * ⟪k, w⟫ * cos (2 * π * (⟪k, r⟫ + t * ⟪k, w⟫) + (φ + π / 2))))
    univ_mem (.of_forall fun _ => by fun_prop) (h0.mul_bdd (c := 1) (by fun_prop) (.of_forall fun _ => abs_cos_le_one _))
    (by fun_prop) (.of_forall fun k t _ => ?_) (h1.abs.const_mul _) (.of_forall fun k t _ => ?_)).2
  --> k : Space;  x✝ : t ∈ Set.univ
  --> ⊢ ‖2 * π * (f k * ⟪k, w⟫ * cos (2 * π * (⟪k, r⟫ + t * ⟪k, w⟫) + (φ + π / 2)))‖ ≤ 2 * π * |f k * ⟪k, w⟫|
  · rw [Real.norm_eq_abs, abs_mul, abs_of_pos two_pi_pos, abs_mul]
    --> ⊢ 2 * π * (|f k * ⟪k, w⟫| * |cos (2 * π * (⟪k, r⟫ + t * ⟪k, w⟫) + (φ + π / 2))|) ≤ 2 * π * |f k * ⟪k, w⟫|
    gcongr; /-> ⊢ |f k * ⟪k, w⟫| * |cos (2 * π * (⟪k, r⟫ + t * ⟪k, w⟫) + (φ + π / 2))| ≤ |f k * ⟪k, w⟫| -/ exact mul_le_of_le_one_right (abs_nonneg _) (abs_cos_le_one _)
  --> k : Space;  x✝ : t ∈ Set.univ
  --> ⊢ HasDerivAt (fun x => f k * cos (2 * π * (⟪k, r⟫ + x * ⟪k, w⟫) + φ)) (2 * π * (f k * ⟪k, w⟫ * cos (2 * π * (⟪k, r⟫ + t * ⟪k, w⟫) + (φ + π / 2)))) t
  · refine ((((((hasDerivAt_id' t).mul_const _).const_add _).const_mul _).add_const _).cos.const_mul _).congr_deriv ?_
    --> ⊢ f k * (-sin (2 * π * (⟪k, r⟫ + t * ⟪k, w⟫) + φ) * (2 * π * (1 * ⟪k, w⟫))) = 2 * π * …
    rw [← add_assoc, cos_add_pi_div_two]; /-> ⊢ … = 2 * π * (f k * ⟪k, w⟫ * -sin (2 * π * (⟪k, r⟫ + t * ⟪k, w⟫) + φ)) -/ ring

lemma gs_cos2 {a : ℝ} (h : 0 < a) (r w : Space) :
    HasInt volume (fun k => gs a k * ⟪k, w⟫ ^ 2 * cos (2 * π * ⟪k, r⟫))
      (gn a * gs (π ^ 2 / a) r * (‖w‖ ^ 2 / (2 * a) - π ^ 2 * ⟪r, w⟫ ^ 2 / a ^ 2)) := by
  have i (m : ℕ) : Integrable fun k => gs a k * ⟪k, w⟫ ^ m :=
    ((gs_pow h m).1.mul_const (‖w‖ ^ m)).mono' (by fun_prop) (.of_forall fun k => by
      --> m : ℕ;  k : Space  ⊢ ‖gs a k * ⟪k, w⟫ ^ m‖ ≤ gs a k * ‖k‖ ^ m * ‖w‖ ^ m
      have := gs_pos a k
      --> this : 0 < gs a k
      rw [norm_mul, norm_pow, norm_of_nonneg this.le, mul_assoc, ← mul_pow]; gcongr; /-> ⊢ ‖⟪k, w⟫‖ ≤ ‖k‖ * ‖w‖ -/ exact norm_inner_le_norm _ _)
  refine ⟨(i 2).mul_bdd (c := 1) (by fun_prop) (.of_forall fun _ => abs_cos_le_one _), ?_⟩
  --> ⊢ ∫ (x : Space), … x = gn a * gs (π ^ 2 / a) r * …
  have i1 := i 1; have i2 := i 2
  --> i1 : Integrable (fun k => gs a k * ⟪k, w⟫ ^ 1) volume
  --> i2 : Integrable (fun k => gs a k * ⟪k, w⟫ ^ 2) volume
  simp only [pow_one, sq, ← mul_assoc] at i1 i2
  --> i1 : Integrable (fun k => gs a k * ⟪k, w⟫) volume
  --> i2 : Integrable (fun k => gs a k * ⟪k, w⟫ * ⟪k, w⟫) volume
  have d : Has2 _ _ := ⟨_, wave_deriv (gs_cont a) (gs_int h).1 r w i1 0, (wave_deriv (by fun_prop) i1 r w i2 _ 0).const_mul _⟩
  --> d : Has2 (fun t => ∫ (k : Space), gs a k * cos (2 * π * (⟪k, r⟫ + t * ⟪k, w⟫) + 0)) (2 * π * (2 * π * ∫ (k : Space), gs a k * ⟪k, w⟫ * ⟪k, w⟫ * cos (2 * π * (⟪k, r⟫ + 0 * ⟪k, w⟫) + (0 + π / 2 + π / 2))))
  have e (t : ℝ) : ∫ k, gs a k * cos (2 * π * (⟪k, r⟫ + t * ⟪k, w⟫) + 0) =
      gn a * exp (-(π ^ 2 / a) * (‖r‖ ^ 2 + t * (2 * ⟪r, w⟫ + t * ‖w‖ ^ 2))) := by
    have := (gs_cos h (r + t • w)).2
    --> this : ∫ (x : Space), (fun k => gs a k * cos (2 * π * ⟪k, r + t • w⟫)) x = gn a * gs (π ^ 2 / a) (r + t • w)
    simp only [inner_add_right, real_inner_smul_right, add_zero] at this ⊢
    --> this : ∫ (x : Space), gs a x * cos (2 * π * (⟪x, r⟫ + t * ⟪x, w⟫)) = gn a * gs (π ^ 2 / a) (r + t • w)
    --> ⊢ ∫ (k : Space), gs a k * cos (2 * π * (⟪k, r⟫ + t * ⟪k, w⟫)) = …
    rw [this, gs, norm_add_sq_real, norm_smul, mul_pow, Real.norm_eq_abs, sq_abs, real_inner_smul_right]; /-> ⊢ gn a * rexp (-(π ^ 2 / a) * (‖r‖ ^ 2 + 2 * (t * ⟪r, w⟫) + t ^ 2 * ‖w‖ ^ 2)) = … -/ ring_nf
  simp only [e] at d
  --> d : Has2 (fun t => gn a * rexp (-(π ^ 2 / a) * (‖r‖ ^ 2 + t * (2 * ⟪r, w⟫ + t * ‖w‖ ^ 2)))) …
  have l (t : ℝ) := ((hasDerivAt_id' t).mul_const (‖w‖ ^ 2)).const_add (2 * ⟪r, w⟫)
  --> l : ∀ (t : ℝ), HasDerivAt (fun x => 2 * ⟪r, w⟫ + x * ‖w‖ ^ 2) (1 * ‖w‖ ^ 2) t
  have q (t : ℝ) := ((((hasDerivAt_id' t).fun_mul (l t)).const_add (‖r‖ ^ 2)).const_mul (-(π ^ 2 / a))).exp
  --> q : ∀ (t : ℝ), HasDerivAt (fun x => rexp (-(π ^ 2 / a) * (‖r‖ ^ 2 + x * (2 * ⟪r, w⟫ + x * ‖w‖ ^ 2)))) (rexp (-(π ^ 2 / a) * (‖r‖ ^ 2 + t * (2 * ⟪r, w⟫ + t * ‖w‖ ^ 2))) * (-(π ^ 2 / a) * (1 * (2 * ⟪r, w⟫ + t * ‖w‖ ^ 2) + t * (1 * ‖w‖ ^ 2)))) t
  simp only [one_mul] at q
  --> q : ∀ (t : ℝ), HasDerivAt … (… * (-(π ^ 2 / a) * (2 * ⟪r, w⟫ + t * ‖w‖ ^ 2 + t * ‖w‖ ^ 2))) t
  have := d.unique ⟨_, fun t => (q t).const_mul _, ((q 0).fun_mul (((l 0).fun_add ((hasDerivAt_id' 0).mul_const _)).const_mul _)).const_mul _⟩
  simp only [zero_mul, add_zero, zero_add, add_halves, cos_add_pi, mul_neg, integral_neg, mul_assoc (gs a _) ⟪_, w⟫ ⟪_, w⟫, ← sq] at this
  --> this : -(2 * π * (2 * π * ∫ (a_1 : Space), gs a a_1 * ⟪a_1, w⟫ ^ 2 * cos (2 * π * ⟪a_1, r⟫))) = gn a * (rexp (-(π ^ 2 / a) * ‖r‖ ^ 2) * (-(π ^ 2 / a) * (2 * ⟪r, w⟫)) * (-(π ^ 2 / a) * (2 * ⟪r, w⟫)) + rexp (-(π ^ 2 / a) * ‖r‖ ^ 2) * (-(π ^ 2 / a) * (1 * ‖w‖ ^ 2 + 1 * ‖w‖ ^ 2)))
  generalize (∫ k : Space, (_ : ℝ)) = z at this ⊢
  --> z : ℝ;  this : -(2 * π * (2 * π * z)) = …
  --> ⊢ z = gn a * gs (π ^ 2 / a) r * (‖w‖ ^ 2 / (2 * a) - π ^ 2 * ⟪r, w⟫ ^ 2 / a ^ 2)
  rw [gs]
  --> ⊢ z = gn a * rexp (-(π ^ 2 / a) * ‖r‖ ^ 2) * (‖w‖ ^ 2 / (2 * a) - π ^ 2 * ⟪r, w⟫ ^ 2 / a ^ 2)
  refine mul_left_cancel₀ (show 4 * π ^ 2 ≠ 0 by positivity) ?_
  --> ⊢ 4 * π ^ 2 * z = 4 * π ^ 2 * (… * …)
  linear_combination -this

lemma gs_conv {b c : ℝ} (h : 0 < b + c) (p : Space) (A B : ℝ) :
    HasInt volume (fun k => gs c k * gs b (p - k) * (A + B * ‖p - k‖ ^ 2))
      (gn (b + c) * gs (b * c / (b + c)) p * (A + B * (3 / (2 * (b + c)) + (c / (b + c)) ^ 2 * ‖p‖ ^ 2))) := by
  have o : HasInt volume (fun k => gs (b + c) k * ⟪k, p⟫) 0 := by
    refine ⟨((gs_pow h 1).1.mul_const ‖p‖).mono' (by fun_prop) (.of_forall fun k => ?_), ?_⟩
    --> k : Space  ⊢ ‖gs (b + c) k * ⟪k, p⟫‖ ≤ gs (b + c) k * ‖k‖ ^ 1 * ‖p‖
    · have := gs_pos (b + c) k
      --> this : 0 < gs (b + c) k
      rw [norm_mul, norm_of_nonneg this.le, mul_assoc, pow_one]; gcongr; /-> ⊢ ‖⟪k, p⟫‖ ≤ ‖k‖ * ‖p‖ -/ exact norm_inner_le_norm _ _
    --> ⊢ ∫ (x : Space), (fun k => gs (b + c) k * ⟪k, p⟫) x = 0
    · have := integral_neg_eq_self (fun k => gs (b + c) k * ⟪k, p⟫) volume
      --> this : ∫ (x : Space), gs (b + c) (-x) * ⟪-x, p⟫ = ∫ (x : Space), gs (b + c) x * ⟪x, p⟫
      simp only [gs, norm_neg, inner_neg_left, mul_neg, integral_neg] at this ⊢; /-> this : -∫ (a : Space), rexp (-(b + c) * ‖a‖ ^ 2) * ⟪a, p⟫ = ∫ (x : Space), rexp (-(b + c) * ‖x‖ ^ 2) * ⟪x, p⟫  ⊢ ∫ (x : Space), rexp (-(b + c) * ‖x‖ ^ 2) * ⟪x, p⟫ = 0 -/ linarith
  refine ((((((gs_int h).mul (A + B * ((c / (b + c)) ^ 2 * ‖p‖ ^ 2))).add ((gs_two h).mul B)).add
    (o.mul (2 * B * c / (b + c)))).mul (gs (b * c / (b + c)) p)).refl ((b / (b + c)) • p)).congr (fun k => ?_) (by ring)
  --> k : Space
  --> ⊢ … = gs (b * c / (b + c)) p * ((A + B * ((c / (b + c)) ^ 2 * ‖p‖ ^ 2)) * gs (b + c) ((b / (b + c)) • p - k) + B * (gs (b + c) ((b / (b + c)) • p - k) * ‖(b / (b + c)) • p - k‖ ^ 2) + 2 * B * c / (b + c) * (gs (b + c) ((b / (b + c)) • p - k) * ⟪(b / (b + c)) • p - k, p⟫))
  have e : gs c k * gs b (p - k) = gs (b * c / (b + c)) p * gs (b + c) ((b / (b + c)) • p - k) := by
    simp only [gs, ← exp_add, norm_sub_sq_real, norm_smul, mul_pow, Real.norm_eq_abs, sq_abs, real_inner_smul_left]
    --> ⊢ rexp (-c * ‖k‖ ^ 2 + -b * (‖p‖ ^ 2 - 2 * ⟪p, k⟫ + ‖k‖ ^ 2)) = rexp (-(b * c / (b + c)) * ‖p‖ ^ 2 + -(b + c) * ((b / (b + c)) ^ 2 * ‖p‖ ^ 2 - 2 * (b / (b + c) * ⟪p, k⟫) + ‖k‖ ^ 2))
    congr 1; field_simp; /-> ⊢ (-(c * ‖k‖ ^ 2) + -(b * (‖p‖ ^ 2 - 2 * ⟪p, k⟫ + ‖k‖ ^ 2))) * (b + c) = -(c * b * ‖p‖ ^ 2) + -(b * (b * ‖p‖ ^ 2 - 2 * ⟪p, k⟫ * (b + c)) + ‖k‖ ^ 2 * (b + c) ^ 2) -/ ring
  simp only [e, norm_sub_sq_real, norm_smul, mul_pow, Real.norm_eq_abs, sq_abs, real_inner_smul_left, inner_sub_left,
    real_inner_self_eq_norm_sq, real_inner_comm p k]
  --> ⊢ gs (b * c / (b + c)) p * gs (b + c) ((b / (b + c)) • p - k) * (A + B * (‖p‖ ^ 2 - 2 * ⟪p, k⟫ + ‖k‖ ^ 2)) = gs (b * c / (b + c)) p * (… + B * (gs (b + c) ((b / (b + c)) • p - k) * ((b / (b + c)) ^ 2 * ‖p‖ ^ 2 - 2 * (b / (b + c) * ⟪p, k⟫) + ‖k‖ ^ 2)) + 2 * B * c / (b + c) * (gs (b + c) ((b / (b + c)) • p - k) * (b / (b + c) * ‖p‖ ^ 2 - ⟪p, k⟫)))
  field_simp; /-> ⊢ (b + c) ^ 2 * gs (b * c / (b + c)) p * gs (b + c) ((b / (b + c)) • p - k) * … = gs (b * c / (b + c)) p * gs (b + c) ((b / (b + c)) • p - k) * ((b + c) ^ 2 * A + c ^ 2 * B * ‖p‖ ^ 2 + B * (b * (b * ‖p‖ ^ 2 - (b + c) * 2 * ⟪p, k⟫) + (b + c) ^ 2 * ‖k‖ ^ 2) + c * B * 2 * (b * ‖p‖ ^ 2 - (b + c) * ⟪p, k⟫)) -/ ring

/-- The long-range part of `1 / r`, and the rest. -/
def vl (α r : ℝ) : ℝ := ∫ t in Set.Ioc 0 α, 2 / √π * exp (-t ^ 2 * r ^ 2)
def vs (α r : ℝ) : ℝ := 1 / r - vl α r
lemma vl_has (α r : ℝ) : HasInt (volume.restrict (Set.Ioc 0 α)) (fun t => 2 / √π * exp (-t ^ 2 * r ^ 2)) (vl α r) :=
  ⟨Continuous.integrableOn_Ioc (by fun_prop), rfl⟩
lemma vl_zero {α : ℝ} (h : 0 < α) : vl α 0 = 2 * α / √π := by simp [vl, h.le]; /-> ⊢ α * (2 / √π) = 2 * α / √π -/ ring
lemma vl_le {α : ℝ} (h : 0 < α) (r : ℝ) : vl α r ≤ 2 * α / √π :=
  vl_zero h ▸ (vl_has α r).le (vl_has α 0) fun t => by gcongr _ * exp ?_; /-> ⊢ -t ^ 2 * r ^ 2 ≤ -t ^ 2 * 0 ^ 2 -/ nlinarith [sq_nonneg (t * r)]
@[fun_prop] lemma vl_cont (α : ℝ) : Continuous (vl α) := by
  unfold vl; simp only [← integral_Icc_eq_integral_Ioc]
  --> ⊢ Continuous fun r => ∫ (t : ℝ) in Set.Icc 0 α, 2 / √π * rexp (-t ^ 2 * r ^ 2)
  exact continuous_parametric_integral_of_continuous (by fun_prop) isCompact_Icc
lemma vs_has {α r : ℝ} (h : 0 < α) (hr : 0 < r) :
    HasInt (volume.restrict (Set.Ioi α)) (fun t => 2 / √π * exp (-t ^ 2 * r ^ 2)) (vs α r) := by
  have e (t : ℝ) : -t ^ 2 * r ^ 2 = -r ^ 2 * t ^ 2 := by ring
  have i := (integrable_exp_neg_mul_sq (pow_pos hr 2)).const_mul (2 / √π)
  --> i : Integrable (fun x => 2 / √π * rexp (-r ^ 2 * x ^ 2)) volume
  simp only [vs, vl, e]
  --> ⊢ HasInt (volume.restrict (Set.Ioi α)) (fun t => 2 / √π * rexp (-r ^ 2 * t ^ 2)) (1 / r - ∫ (t : ℝ) in Set.Ioc 0 α, 2 / √π * rexp (-r ^ 2 * t ^ 2))
  refine ⟨i.integrableOn, ?_⟩
  --> ⊢ ∫ (x : ℝ) in Set.Ioi α, … x = 1 / r - …
  rw [eq_sub_iff_add_eq', ← setIntegral_union Set.Ioc_disjoint_Ioi_same measurableSet_Ioi i.integrableOn i.integrableOn,
    Set.Ioc_union_Ioi_eq_Ioi h.le, integral_const_mul, integral_gaussian_Ioi, sqrt_div pi_pos.le, sqrt_sq hr.le]
  --> ⊢ 2 / √π * (√π / r / 2) = 1 / r
  field_simp
lemma vs_nonneg {α r : ℝ} (h : 0 < α) (hr : 0 < r) : 0 ≤ vs α r := (vs_has h hr).nonneg fun _ => by positivity
lemma vs_anti {α r s : ℝ} (h : 0 < α) (hr : 0 < r) (hs : r ≤ s) : vs α s ≤ vs α r :=
  (vs_has h (hr.trans_le hs)).le (vs_has h hr) fun t => by simp only [neg_mul]; /-> ⊢ 2 / √π * rexp (-(t ^ 2 * s ^ 2)) ≤ 2 / √π * rexp (-(t ^ 2 * r ^ 2)) -/ gcongr
lemma vs_lower {α : ℝ} (h : 0 < α) (R : ℝ) : ∃ C, 0 ≤ C ∧ ∀ r, 0 < r → r ≤ R → 1 / r ≤ C * vs α r := by
  have R0 : 0 < |R| + 1 := by positivity
  have p : 0 < vs α (|R| + 1) := by
    rw [← (vs_has h R0).2, integral_pos_iff_support_of_nonneg (fun _ => by positivity) (vs_has h R0).1,
      Function.support_eq_univ fun _ => by positivity]
    --> ⊢ 0 < (volume.restrict (Set.Ioi α)) Set.univ
    simp
  refine ⟨1 + 2 * α / √π / vs α (|R| + 1), by positivity, fun r r0 hr => ?_⟩
  --> r : ℝ;  r0 : 0 < r;  hr : r ≤ R  ⊢ 1 / r ≤ (1 + 2 * α / √π / vs α (|R| + 1)) * vs α r
  have : 2 * α / √π ≤ 2 * α / √π / vs α (|R| + 1) * vs α r := by
    rw [div_mul_eq_mul_div, le_div_iff₀ p]; gcongr; /-> ⊢ vs α (|R| + 1) ≤ vs α r -/ exact vs_anti h r0 (by linarith [le_abs_self R])
  linarith [vl_le h r, show vs α r = 1 / r - vl α r from rfl]
lemma vs_int {α : ℝ} (h : 0 < α) : HasInt volume (fun x : Space => vs α ‖x‖) (π / α ^ 2) := by
  have g (t : ℝ) (ht : t ∈ Set.Ioi α) : HasInt volume (fun x => 2 / √π * gs (t ^ 2) x) (2 * π * t ^ (-3 : ℝ)) := by
    have t0 : 0 < t := h.trans ht
    refine ((gs_int (pow_pos t0 2)).mul _).congr (fun _ => rfl) ?_
    --> ⊢ 2 * π * t ^ (-3) = 2 / √π * gn (t ^ 2)
    rw [gn, sqrt_div pi_pos.le, sqrt_sq t0.le, rpow_neg t0.le, rpow_ofNat]; field_simp; /-> ⊢ π = √π ^ 2 -/ rw [sq_sqrt pi_pos.le]
  have i : Integrable (Function.uncurry fun t x => 2 / √π * gs (t ^ 2) x) ((volume.restrict (Set.Ioi α)).prod volume) := by
    refine (integrable_prod_iff (by unfold gs; fun_prop)).2 ⟨ae_restrict_of_forall_mem measurableSet_Ioi fun t ht => (g t ht).1, ?_⟩
    --> ⊢ Integrable (fun x => ∫ (y : Space), ‖Function.uncurry (fun t x => 2 / √π * gs (t ^ 2) x) (x, y)‖) (volume.restrict (Set.Ioi α))
    refine IntegrableOn.congr_fun ((integrableOn_Ioi_rpow_of_lt (a := -3) (by norm_num) h).const_mul (2 * π)) (fun t ht => ?_) measurableSet_Ioi
    --> t : ℝ;  ht : t ∈ Set.Ioi α
    --> ⊢ 2 * π * t ^ (-3) = ∫ (y : Space), ‖Function.uncurry (fun t x => 2 / √π * gs (t ^ 2) x) (t, y)‖
    exact (g t ht).2.symm.trans (integral_congr_ae (.of_forall fun x => (norm_of_nonneg (mul_nonneg (by positivity) (gs_pos _ _).le)).symm))
  have e : (fun x => ∫ t in Set.Ioi α, 2 / √π * gs (t ^ 2) x) =ᵐ[volume] fun x => vs α ‖x‖ :=
    (Measure.ae_ne volume 0).mono fun x hx => (vs_has h (norm_pos_iff.2 hx)).2
  refine ⟨i.integral_prod_right.congr e, ?_⟩
  --> ⊢ ∫ (x : Space), (fun x => vs α ‖x‖) x = π / α ^ 2
  rw [← integral_congr_ae e, ← integral_integral_swap i, setIntegral_congr_fun measurableSet_Ioi fun t ht => (g t ht).2,
    integral_const_mul, integral_Ioi_rpow_of_lt (by norm_num) h, show (-3 + 1 : ℝ) = -2 by norm_num, rpow_neg h.le, rpow_two]
  --> ⊢ 2 * π * (-(α ^ 2)⁻¹ / -2) = π / α ^ 2
  ring
lemma inv_loc : LocallyIntegrable fun x : Space => 1 / ‖x‖ := by
  have := (vs_int one_pos).1.locallyIntegrable.add (Continuous.locallyIntegrable (f := fun x : Space => vl 1 ‖x‖) (by fun_prop))
  simpa [vs, Pi.add_def] using this

/-! Slices of a ball, and the overlap of two balls. -/
lemma ball_slice {e : Space} (he : ‖e‖ = 1) {R : ℝ} (hR : 0 < R) {f : ℝ → ℝ} (hf : Measurable f) (hb : ∀ t, |f t| ≤ 1) :
    HasInt volume ((Metric.ball 0 R).indicator fun x => f ⟪e, x⟫) (∫ t in Set.Ioc (-R) R, π * (R ^ 2 - t ^ 2) * f t) := by
  obtain ⟨b, hb0⟩ := Orthonormal.exists_orthonormalBasis_extension_of_card_eq (𝕜 := ℝ) (E := Space) (ι := Fin 3) (by simp)
    (v := fun _ => e) (s := {0}) (by simp [he])
  --> b : OrthonormalBasis (Fin 3) ℝ Space;  hb0 : ∀ i ∈ {0}, b i = e
  let T : Space ≃ᵐ ℝ × EuclideanSpace ℝ (Fin 2) := b.measurableEquiv.trans ((MeasurableEquiv.toLp 2 _).symm.trans
    ((MeasurableEquiv.piFinSuccAbove (fun _ => ℝ) 0).trans ((MeasurableEquiv.refl ℝ).prodCongr (MeasurableEquiv.toLp 2 _))))
  have hT : MeasurePreserving T volume (volume.prod volume) :=
    ((((MeasurePreserving.id volume).prod (PiLp.volume_preserving_toLp (Fin 2))).comp (volume_preserving_piFinSuccAbove (fun _ => ℝ) 0)).comp
      (PiLp.volume_preserving_ofLp (Fin 3))).comp b.measurePreserving_measurableEquiv
  let g (p : ℝ × EuclideanSpace ℝ (Fin 2)) := (Metric.ball 0 √(R ^ 2 - p.1 ^ 2)).indicator (fun _ => f p.1) p.2
  have eg : ((Metric.ball 0 R).indicator fun x => f ⟪e, x⟫) = fun x => g (T x) := by
    funext x
    --> x : Space  ⊢ (Metric.ball 0 R).indicator (fun x => f ⟪e, x⟫) x = g (T x)
    have e1 : (T x).1 = ⟪e, x⟫ := by rw [← hb0 0 rfl]; /-> ⊢ (T x).1 = ⟪b 0, x⟫ -/ exact b.repr_apply_apply x 0
    have e2 : ‖x‖ ^ 2 = (T x).1 ^ 2 + ‖(T x).2‖ ^ 2 := by
      rw [← b.repr.norm_map, norm3, Fin.sum_univ_succ, EuclideanSpace.real_norm_sq_eq]; /-> ⊢ (b.repr x).ofLp 0 ^ 2 + ∑ i, (b.repr x).ofLp i.succ ^ 2 = (T x).1 ^ 2 + ∑ i, (T x).2.ofLp i ^ 2 -/ rfl
    classical
    simp only [g, Set.indicator_apply, mem_ball_zero_iff, lt_sqrt (norm_nonneg _), lt_sub_iff_add_lt', ← e2, ← e1,
      sq_lt_sq₀ (norm_nonneg _) hR.le]
  have i : Integrable ((Metric.ball (0 : Space) R).indicator fun x => f ⟪e, x⟫) :=
    (integrable_indicator_iff measurableSet_ball).2 (Measure.integrableOn_of_bounded (M := 1) measure_ball_lt_top.ne
      (hf.comp (by fun_prop)).aestronglyMeasurable (.of_forall fun _ => hb _))
  refine ⟨i, ?_⟩
  --> ⊢ ∫ (x : Space), (Metric.ball 0 R).indicator (fun x => f ⟪e, x⟫) x = ∫ (t : ℝ) in Set.Ioc (-R) R, π * (R ^ 2 - t ^ 2) * f t
  rw [eg] at i ⊢
  --> i : Integrable (fun x => g (T x)) volume
  --> ⊢ ∫ (x : Space), (fun x => g (T x)) x = ∫ (t : ℝ) in Set.Ioc (-R) R, π * (R ^ 2 - t ^ 2) * f t
  rw [hT.integral_comp', integral_prod _ ((hT.integrable_comp_emb (g := g) T.measurableEmbedding).1 i), ← integral_indicator measurableSet_Ioc]
  --> ⊢ ∫ (x : ℝ) (y : EuclideanSpace ℝ (Fin 2)), g (x, y) = ∫ (x : ℝ), (Set.Ioc (-R) R).indicator (fun t => π * (R ^ 2 - t ^ 2) * f t) x
  congr 1; funext t
  --> t : ℝ
  --> ⊢ ∫ (y : EuclideanSpace ℝ (Fin 2)), g (t, y) = (Set.Ioc (-R) R).indicator (fun t => π * (R ^ 2 - t ^ 2) * f t) t
  simp only [g, integral_indicator_const _ measurableSet_ball, Measure.real, EuclideanSpace.volume_ball_fin_two]
  --> ⊢ (ENNReal.ofReal √(R ^ 2 - t ^ 2) ^ 2 * ENNReal.ofReal π).toReal • f t = …
  by_cases ht : t ∈ Set.Ioc (-R) R
  --> ht : t ∈ Set.Ioc (-R) R
  · have : 0 ≤ R ^ 2 - t ^ 2 := by nlinarith [ht.1, ht.2]
    simp [ht, pi_pos.le, sq_sqrt this, mul_comm]
  --> ht : t ∉ Set.Ioc (-R) R
  · have : R ^ 2 - t ^ 2 ≤ 0 := by by_contra! c; /-> c : 0 < R ^ 2 - t ^ 2  ⊢ False -/ exact ht ⟨by nlinarith, by nlinarith⟩
    simp [ht, sqrt_eq_zero_of_nonpos this]

def Fo (R d : ℝ) : ℝ := π / 12 * max (2 * R - d) 0 ^ 2 * (4 * R + d)
def bi (R : ℝ) (x c : Space) : ℝ := if ‖x - c‖ < R then 1 else 0
lemma bi_has {R : ℝ} (hR : 0 < R) (x : Space) : HasInt volume (bi R x) (4 * π / 3 * R ^ 3) :=
  ((ball_ind 0 hR.le).refl x).congr (fun c => by simp [bi, Set.indicator]) rfl
lemma overlap {R : ℝ} (hR : 0 < R) (x y : Space) : ∃ v, HasInt volume (fun c => bi R x c * bi R y c) v ∧
    Fo R ‖x - y‖ ≤ v ∧ v ≤ if ‖x - y‖ ≤ 2 * R then 4 * π / 3 * R ^ 3 else 0 := by
  have i := hasInt ((bi_has hR x).1.mul_bdd (c := 1) (bi_has hR y).1.1 (.of_forall fun c => by unfold bi; /-> c : Space  ⊢ ‖if ‖y - c‖ < R then 1 else 0‖ ≤ 1 -/ split_ifs <;> simp))
  --> i : HasInt volume (fun x_1 => bi R x x_1 * bi R y x_1) (∫ (x_1 : Space), bi R x x_1 * bi R y x_1)
  refine ⟨_, i, ?_, ?_⟩
  swap
  --> ⊢ ∫ (x_1 : Space), bi R x x_1 * bi R y x_1 ≤ if ‖x - y‖ ≤ 2 * R then 4 * π / 3 * R ^ 3 else 0
  · split_ifs with h
    --> h : ‖x - y‖ ≤ 2 * R  ⊢ ∫ (x_1 : Space), bi R x x_1 * bi R y x_1 ≤ 4 * π / 3 * R ^ 3
    · exact i.le (bi_has hR x) fun c => by unfold bi; /-> c : Space  ⊢ ((if ‖x - c‖ < R then 1 else 0) * if ‖y - c‖ < R then 1 else 0) ≤ if ‖x - c‖ < R then 1 else 0 -/ split_ifs <;> simp
    --> h : ¬‖x - y‖ ≤ 2 * R  ⊢ ∫ (x_1 : Space), bi R x x_1 * bi R y x_1 ≤ 0
    · refine i.le .zero fun c => ?_
      --> c : Space  ⊢ bi R x c * bi R y c ≤ 0
      have := norm_sub_le (x - c) (y - c); rw [sub_sub_sub_cancel_right] at this
      --> this : ‖x - y‖ ≤ ‖x - c‖ + ‖y - c‖
      unfold bi; /-> ⊢ ((if ‖x - c‖ < R then 1 else 0) * if ‖y - c‖ < R then 1 else 0) ≤ 0 -/ split_ifs <;> linarith
  --> ⊢ Fo R ‖x - y‖ ≤ ∫ (x_1 : Space), bi R x x_1 * bi R y x_1
  rcases le_total (2 * R) ‖x - y‖ with h | h
  --> h : 2 * R ≤ ‖x - y‖
  · simpa [Fo, h] using i.nonneg fun c => by unfold bi; /-> c : Space  ⊢ 0 ≤ (if ‖x - c‖ < R then 1 else 0) * if ‖y - c‖ < R then 1 else 0 -/ split_ifs <;> simp
  --> h : ‖x - y‖ ≤ 2 * R
  obtain ⟨e, he, hd⟩ : ∃ e : Space, ‖e‖ = 1 ∧ x - y = ‖x - y‖ • e := by
    by_cases z : x - y = 0
    --> z : x - y = 0
    · exact ⟨ee 0, by simp, by simp [z]⟩
    --> z : ¬x - y = 0
    · exact ⟨‖x - y‖⁻¹ • (x - y), norm_smul_inv_norm z, by rw [smul_inv_smul₀ (norm_ne_zero_iff.2 z)]⟩
  have d0 := norm_nonneg (x - y)
  --> d0 : 0 ≤ ‖x - y‖
  generalize ‖x - y‖ = d at *
  --> d : ℝ;  h : d ≤ 2 * R;  hd : x - y = d • e;  d0 : 0 ≤ d
  --> ⊢ Fo R d ≤ ∫ (x_1 : Space), bi R x x_1 * bi R y x_1
  have m : Measurable ((Set.Ioi (d / 2)).indicator fun _ => (1 : ℝ)) := measurable_const.indicator measurableSet_Ioi
  --> m : Measurable ((Set.Ioi (d / 2)).indicator fun x => 1)
  have b (t) : |(Set.Ioi (d / 2)).indicator (fun _ => (1 : ℝ)) t| ≤ 1 := by rw [Set.indicator]; /-> ⊢ |if t ∈ Set.Ioi (d / 2) then 1 else 0| ≤ 1 -/ split_ifs <;> simp
  --> b : ∀ (t : ℝ), |(Set.Ioi (d / 2)).indicator (fun x => 1) t| ≤ 1
  have v : ∫ t in Set.Ioc (-R) R, π * (R ^ 2 - t ^ 2) * (Set.Ioi (d / 2)).indicator (fun _ => (1 : ℝ)) t = Fo R d / 2 := by
    simp only [← Set.indicator_mul_right _ (fun t => π * (R ^ 2 - t ^ 2)), mul_one]
    --> ⊢ ∫ (t : ℝ) in Set.Ioc (-R) R, (Set.Ioi (d / 2)).indicator (fun j => π * (R ^ 2 - j ^ 2)) t = Fo R d / 2
    rw [setIntegral_indicator measurableSet_Ioi, Set.Ioc_inter_Ioi, max_eq_right (by linarith),
      ← intervalIntegral.integral_of_le (by linarith), Fo, max_eq_left (by linarith)]
    --> ⊢ ∫ (x : ℝ) in d / 2..R, π * (R ^ 2 - x ^ 2) = π / 12 * (2 * R - d) ^ 2 * (4 * R + d) / 2
    simp; /-> ⊢ π * ((R - d / 2) * R ^ 2 - (R ^ 3 - (d / 2) ^ 3) / (2 + 1)) = π / 12 * (2 * R - d) ^ 2 * (4 * R + d) / 2 -/ ring
  --> v : ∫ (t : ℝ) in Set.Ioc (-R) R, π * (R ^ 2 - t ^ 2) * (Set.Ioi (d / 2)).indicator (fun x => 1) t = Fo R d / 2
  have := (((ball_slice he hR m b).refl x).add ((ball_slice (e := -e) (by simpa) hR m b).refl y)).le i fun c => by
    --> c : Space
    --> ⊢ (Metric.ball 0 R).indicator (fun x => (Set.Ioi (d / 2)).indicator (fun x => 1) ⟪e, x⟫) (x - c) + (Metric.ball 0 R).indicator (fun x => (Set.Ioi (d / 2)).indicator (fun x => 1) ⟪-e, x⟫) (y - c) ≤ bi R x c * bi R y c
    have e1 : x - c = y - c + d • e := by rw [← hd]; /-> ⊢ x - c = y - c + (x - y) -/ abel
    have e2 : ⟪e, x - c⟫ = ⟪e, y - c⟫ + d := by rw [e1, inner_add_right, real_inner_smul_right]; /-> ⊢ ⟪e, y - c⟫ + d * ⟪e, e⟫ = ⟪e, y - c⟫ + d -/ simp [he]
    have e3 : ‖x - c‖ ^ 2 = ‖y - c‖ ^ 2 + 2 * (d * ⟪e, y - c⟫) + d ^ 2 := by
      rw [e1, norm_add_sq_real, real_inner_smul_right, real_inner_comm e]; /-> ⊢ ‖y - c‖ ^ 2 + 2 * (d * ⟪e, y - c⟫) + ‖d • e‖ ^ 2 = ‖y - c‖ ^ 2 + 2 * (d * ⟪e, y - c⟫) + d ^ 2 -/ simp [norm_smul, he]
    classical
    simp only [Set.indicator_apply, mem_ball_zero_iff, Set.mem_Ioi, bi, inner_neg_left, e2, ← sq_lt_sq₀ (norm_nonneg _) hR.le]
    --> ⊢ ((if ‖x - c‖ ^ 2 < R ^ 2 then if d / 2 < ⟪e, y - c⟫ + d then 1 else 0 else 0) + if ‖y - c‖ ^ 2 < R ^ 2 then if d / 2 < -⟪e, y - c⟫ then 1 else 0 else 0) ≤ (if ‖x - c‖ ^ 2 < R ^ 2 then 1 else 0) * if ‖y - c‖ ^ 2 < R ^ 2 then 1 else 0
    split_ifs <;> nlinarith
  --> this : (∫ (t : ℝ) in Set.Ioc (-R) R, π * (R ^ 2 - t ^ 2) * (Set.Ioi (d / 2)).indicator (fun x => 1) t) + ∫ (t : ℝ) in Set.Ioc (-R) R, π * (R ^ 2 - t ^ 2) * (Set.Ioi (d / 2)).indicator (fun x => 1) t ≤ ∫ (x_1 : Space), bi R x x_1 * bi R y x_1
  linarith
end Gas
end

noncomputable section
namespace Gas
open MeasureTheory Filter Topology Real Finset
open scoped ContDiff RealInnerProductSpace
/-! Classical estimates on a configuration in terms of its Coulomb energy. -/
lemma rs_pos : 0 < rs := by unfold rs; norm_num
lemma radius_pos : 0 < radius := by unfold radius; norm_num
lemma side_pos : 0 < side := by have := rs_pos; unfold side; /-> this : 0 < rs  ⊢ 0 < (4 * π / 3) ^ (1 / 3) * rs -/ positivity
def rho : ℝ := (side ^ 3)⁻¹
lemma rho_pos : 0 < rho := by have := side_pos; unfold rho; /-> this : 0 < side  ⊢ 0 < (side ^ 3)⁻¹ -/ positivity
lemma rho_eq : rho = (4 * π / 3 * rs ^ 3)⁻¹ := by
  rw [rho, side, mul_pow, ← rpow_natCast, ← rpow_mul (by positivity)]; /-> ⊢ ((4 * π / 3) ^ (1 / 3 * ↑3) * rs ^ 3)⁻¹ = (4 * π / 3 * rs ^ 3)⁻¹ -/ norm_num
def Ln (n : ℕ) : ℝ := side * n
lemma Ln_nonneg (n : ℕ) : 0 ≤ Ln n := mul_nonneg side_pos.le n.cast_nonneg
lemma rho_L (n : ℕ) : rho * Ln n ^ 3 = n ^ 3 := by have := side_pos; unfold rho Ln; /-> this : 0 < side  ⊢ (side ^ 3)⁻¹ * (side * ↑n) ^ 3 = ↑n ^ 3 -/ field_simp
lemma Ln_top : Tendsto Ln atTop atTop := tendsto_natCast_atTop_atTop.const_mul_atTop side_pos
lemma cell_int (n : ℕ) (f : Space → ℝ) :
    ∫ t in Set.Icc (0 : Fin 3 → ℝ) (fun _ => n), f (∑ k, t k • edge k) = rho * ∫ y in cube 0 (Ln n), f y := by
  have s := side_pos
  --> s : 0 < side
  have := Measure.integral_comp_smul_of_nonneg volume ((cube 0 (Ln n)).indicator f) side (hR := s.le)
  --> this : ∫ (x : Space), (cube 0 (Ln n)).indicator f (side • x) = (side ^ Module.finrank ℝ Space)⁻¹ • ∫ (x : Space), (cube 0 (Ln n)).indicator f x
  rw [finrank_euclideanSpace_fin, integral_indicator (cube_meas _ _), smul_eq_mul,
    ← (PiLp.volume_preserving_toLp (Fin 3)).integral_comp (MeasurableEquiv.toLp 2 _).measurableEmbedding] at this
  --> this : ∫ (x : Fin 3 → ℝ), (cube 0 (Ln n)).indicator f (side • WithLp.toLp 2 x) ∂volume = (side ^ 3)⁻¹ * ∫ (x : Space) in cube 0 (Ln n), f x ∂volume
  rw [rho, ← this, ← integral_indicator measurableSet_Icc]
  --> ⊢ ∫ (x : Fin 3 → ℝ), (Set.Icc 0 fun x => ↑n).indicator (fun t => f (∑ k, t k • edge k)) x = ∫ (x : Fin 3 → ℝ), (cube 0 (Ln n)).indicator f (side • WithLp.toLp 2 x) ∂volume
  congr 1; funext t
  --> t : Fin 3 → ℝ
  --> ⊢ (Set.Icc 0 fun x => ↑n).indicator (fun t => f (∑ k, t k • edge k)) t = (cube 0 (Ln n)).indicator f (side • WithLp.toLp 2 t)
  have e : ∑ k, t k • edge k = side • WithLp.toLp 2 t := by
    ext a; /-> a : Fin 3  ⊢ (∑ k, t k • edge k).ofLp a = (side • WithLp.toLp 2 t).ofLp a -/ fin_cases a <;> simp [edge, Fin.sum_univ_three, mul_comm]
  simp [Set.indicator, e, cube, Ln, Pi.le_def, forall_and, s]

/-- The energy, for the kernel `f`, of charges `q` at `X` and of the background. -/
def En {N : ℕ} (L : ℝ) (f : Space → ℝ) (q : Fin N → ℝ) (X : Cfg N) : ℝ :=
  ∑ i, ∑ j, q i * q j * f (X i - X j) - 2 * rho * ∑ i, q i * (∫ y in cube 0 L, f (X i - y)) +
    rho ^ 2 * ∫ x in cube 0 L, ∫ y in cube 0 L, f (x - y)
def PS {N : ℕ} (f : Fin N → Fin N → ℝ) : ℝ := ∑ i, ∑ j ∈ univ.erase i, f i j
lemma sum_PS {N : ℕ} (f : Fin N → Fin N → ℝ) : ∑ i, ∑ j, f i j = PS f + ∑ i, f i i := by simp [PS]
lemma PS_le {N : ℕ} {f g : Fin N → Fin N → ℝ} (h : ∀ i j, i ≠ j → f i j ≤ g i j) : PS f ≤ PS g :=
  sum_le_sum fun i _ => sum_le_sum fun j hj => h i j (ne_of_mem_erase hj).symm
lemma PS_mul {N : ℕ} (c : ℝ) (f : Fin N → Fin N → ℝ) : PS (fun i j => c * f i j) = c * PS f := by
  simp only [PS, mul_sum]
lemma PS_add {N : ℕ} (f g : Fin N → Fin N → ℝ) : PS (fun i j => f i j + g i j) = PS f + PS g := by
  simp only [PS, sum_add_distrib]
lemma sep {N : ℕ} {X : Cfg N} (h : X.Injective) {i j : Fin N} (k : i ≠ j) : 0 < ‖X i - X j‖ :=
  norm_pos_iff.2 (sub_ne_zero.2 (h.ne k))
lemma coulomb_eq {N : ℕ} (n : ℕ) (X : Cfg N) : coulomb n X = En (Ln n) (fun r => 1 / ‖r‖) (fun _ => 1) X / 2 := by
  have e (r : Space) : background n r = _ := cell_int n fun y => 1 / ‖r - y‖
  --> e : ∀ (r : Space), background n r = rho * ∫ (y : Space) in cube 0 (Ln n), 1 / ‖r - y‖
  have s : ∑ i, ∑ j, 1 / ‖X i - X j‖ = 2 * ∑ i, ∑ j ∈ Iio i, 1 / ‖X i - X j‖ := by
    simp only [← filter_gt_eq_Iio, sum_filter, two_mul]
    --> ⊢ ∑ i, ∑ j, 1 / ‖X i - X j‖ = (∑ x, ∑ a, if a < x then 1 / ‖X x - X a‖ else 0) + ∑ x, ∑ a, if a < x then 1 / ‖X x - X a‖ else 0
    conv_rhs => arg 1; rw [sum_comm]
    --> ⊢ ∑ i, ∑ j, 1 / ‖X i - X j‖ = (∑ y, ∑ x, if y < x then 1 / ‖X x - X y‖ else 0) + …
    simp only [← sum_add_distrib]
    --> ⊢ ∑ i, ∑ j, 1 / ‖X i - X j‖ = ∑ x, ∑ x_1, ((if x < x_1 then 1 / ‖X x_1 - X x‖ else 0) + if x_1 < x then 1 / ‖X x - X x_1‖ else 0)
    refine sum_congr rfl fun i _ => sum_congr rfl fun j _ => ?_
    --> i : Fin N;  x✝¹ : i ∈ univ;  j : Fin N;  x✝ : j ∈ univ
    --> ⊢ 1 / ‖X i - X j‖ = (if i < j then 1 / ‖X j - X i‖ else 0) + if j < i then 1 / ‖X i - X j‖ else 0
    rcases lt_trichotomy i j with h | h | h
    --> h : i < j
    · simp [h, h.not_gt, norm_sub_rev]
    --> h : i = j
    · simp [h]
    --> h : j < i
    · simp [h, h.not_gt]
  rw [coulomb, cell_int]
  --> ⊢ ∑ i, ∑ j < i, 1 / ‖X i - X j‖ - ∑ i, background n (X i) + (rho * ∫ (y : Space) in cube 0 (Ln n), background n y) / 2 = …
  simp only [En, e, one_mul, s, integral_const_mul, ← mul_sum]; /-> ⊢ (∑ i, ∑ j < i, 1 / ‖X i - X j‖ - rho * ∑ i, ∫ (y : Space) in cube 0 (Ln n), 1 / ‖X i - y‖) + rho * (rho * ∫ (a : Space) (y : Space) in cube 0 (Ln n), 1 / ‖a - y‖) / 2 = ((2 * ∑ i, ∑ j < i, 1 / ‖X i - X j‖ - 2 * rho * ∑ x, ∫ (y : Space) in cube 0 (Ln n), 1 / ‖X x - y‖) + rho ^ 2 * ∫ (x : Space) (y : Space) in cube 0 (Ln n), 1 / ‖x - y‖) / 2 -/ ring

lemma En_fubini {α : Type} [MeasurableSpace α] {μ : Measure α} [SFinite μ] {f : α → Space → ℝ} {g : α → ℝ} {K : Space → ℝ}
    (hm : Measurable fun p : α × Space => f p.1 p.2) (hg : Integrable g μ) (hb : ∀ t r, |f t r| ≤ g t)
    (h : ∀ r, HasInt μ (f · r) (K r)) {N : ℕ} (L : ℝ) (q : Fin N → ℝ) (X : Cfg N) :
    HasInt μ (fun t => En L (f t) q X) (En L K q X) := by
  have a (x : Space) := (HasInt.fubini (ν := volume.restrict (cube 0 L)) (f := fun t y => f t (x - y))
    (hm.comp (f := fun p : α × Space => (p.1, x - p.2)) (by fun_prop)) hg (integrable_const 1) (by simp [hb]) fun y => h _).1
  --> a : ∀ (x : Space), HasInt μ (fun x_1 => ∫ (y : Space) in cube 0 L, f x_1 (x - y)) (∫ (y : Space) in cube 0 L, K (x - y))
  refine ((HasInt.sum _ fun i _ => HasInt.sum _ fun j _ => (h _).mul _).sub
    ((HasInt.sum _ fun i _ => (a _).mul _).mul _)).add (HasInt.mul ?_ _)
  --> ⊢ HasInt μ (fun t => ∫ (x : Space) (y : Space) in cube 0 L, f t (x - y)) (∫ (x : Space) (y : Space) in cube 0 L, K (x - y))
  refine (HasInt.fubini (f := fun t x => ∫ y in cube 0 L, f t (x - y)) ?_ hg (integrable_const (volume.real (cube 0 L))) (fun t x => ?_) a).1
  --> ⊢ Measurable fun p => ∫ (y : Space) in cube 0 L, f p.1 (p.2 - y)
  · exact (StronglyMeasurable.integral_prod_right' (hm.comp (f := fun p : (α × Space) × Space => (p.1.1, p.1.2 - p.2))
      (by fun_prop)).stronglyMeasurable).measurable
  --> t : α;  x : Space  ⊢ |∫ (y : Space) in cube 0 L, f t (x - y)| ≤ g t * volume.real (cube 0 L)
  · exact norm_setIntegral_le_of_norm_le_const (f := fun y => f t (x - y)) (cube_compact 0 L).measure_lt_top fun _ _ => hb _ _
lemma cube_has {f : Space → ℝ} (h : Continuous f) (L : ℝ) : HasInt (volume.restrict (cube 0 L)) f (∫ y in cube 0 L, f y) :=
  ⟨h.continuousOn.integrableOn_compact (cube_compact _ _), rfl⟩
lemma En_cos {N : ℕ} (L : ℝ) (k : Space) (q : Fin N → ℝ) (X : Cfg N) : En L (fun r => cos (2 * π * ⟪k, r⟫)) q X =
    (∑ i, q i * cos (2 * π * ⟪k, X i⟫) - rho * ∫ y in cube 0 L, cos (2 * π * ⟪k, y⟫)) ^ 2 +
    (∑ i, q i * sin (2 * π * ⟪k, X i⟫) - rho * ∫ y in cube 0 L, sin (2 * π * ⟪k, y⟫)) ^ 2 := by
  have e (a b : ℝ) := (((cube_has (f := fun y => cos (2 * π * ⟪k, y⟫)) (by fun_prop) L).mul a).add
    ((cube_has (f := fun y => sin (2 * π * ⟪k, y⟫)) (by fun_prop) L).mul b)).2
  --> e : ∀ (a b : ℝ), ∫ (x : Space) in cube 0 L, (fun x => a * cos (2 * π * ⟪k, x⟫) + b * sin (2 * π * ⟪k, x⟫)) x = (a * ∫ (y : Space) in cube 0 L, cos (2 * π * ⟪k, y⟫)) + b * ∫ (y : Space) in cube 0 L, sin (2 * π * ⟪k, y⟫)
  generalize (∫ y in cube 0 L, cos (2 * π * ⟪k, y⟫)) = C at *
  --> C : ℝ;  e : ∀ (a b : ℝ), … = a * C + …  ⊢ … = (∑ i, q i * cos (2 * π * ⟪k, X i⟫) - rho * C) ^ 2 + …
  generalize (∫ y in cube 0 L, sin (2 * π * ⟪k, y⟫)) = S at *
  --> S : ℝ;  e : ∀ (a b : ℝ), … = a * C + b * S
  --> ⊢ … = … + (∑ i, q i * sin (2 * π * ⟪k, X i⟫) - rho * S) ^ 2
  simp only [En, inner_sub_right, mul_sub (2 * π), cos_sub, e, mul_comm _ C, mul_comm _ S]
  --> ⊢ ∑ x, ∑ x_1, q x * q x_1 * (cos (2 * π * ⟪k, X x⟫) * cos (2 * π * ⟪k, X x_1⟫) + sin (2 * π * ⟪k, X x⟫) * sin (2 * π * ⟪k, X x_1⟫)) - 2 * rho * ∑ x, q x * (C * cos (2 * π * ⟪k, X x⟫) + S * sin (2 * π * ⟪k, X x⟫)) + rho ^ 2 * (C * C + S * S) = (∑ i, q i * cos (2 * π * ⟪k, X i⟫) - C * rho) ^ 2 + (∑ i, q i * sin (2 * π * ⟪k, X i⟫) - S * rho) ^ 2
  simp only [mul_add, sum_add_distrib, mul_mul_mul_comm (q _) (q _), mul_left_comm (q _) C, mul_left_comm (q _) S, ← mul_sum, ← sum_mul]
  --> ⊢ (∑ i, q i * cos (2 * π * ⟪k, X i⟫)) * ∑ i, q i * cos (2 * π * ⟪k, X i⟫) + (∑ i, q i * sin (2 * π * ⟪k, X i⟫)) * ∑ i, q i * sin (2 * π * ⟪k, X i⟫) - (2 * rho * (C * ∑ i, q i * cos (2 * π * ⟪k, X i⟫)) + 2 * rho * (S * ∑ i, q i * sin (2 * π * ⟪k, X i⟫))) + (rho ^ 2 * (C * C) + rho ^ 2 * (S * S)) = …
  ring
lemma En_gs {a : ℝ} (h : 0 < a) {N : ℕ} (L : ℝ) (q : Fin N → ℝ) (X : Cfg N) :
    HasInt volume (fun k => En L (fun r => gs a k * cos (2 * π * ⟪k, r⟫)) q X) (En L (fun r => gn a * gs (π ^ 2 / a) r) q X) :=
  En_fubini (by fun_prop) (gs_int h).1.abs (fun t r => by
    --> ⊢ |gs a t * cos (2 * π * ⟪t, r⟫)| ≤ |gs a t|
    rw [abs_mul]; exact mul_le_of_le_one_right (abs_nonneg _) (abs_cos_le_one _)) (gs_cos h) L q X
lemma En_mul {N : ℕ} (L c : ℝ) (f : Space → ℝ) (q : Fin N → ℝ) (X : Cfg N) : En L (fun r => c * f r) q X = c * En L f q X := by
  simp only [En, integral_const_mul, mul_left_comm _ c, ← mul_sum]; /-> ⊢ c * ∑ i, ∑ i_1, q i * q i_1 * f (X i - X i_1) - c * (2 * rho * ∑ i, q i * ∫ (a : Space) in cube 0 L, f (X i - a)) + c * (rho ^ 2 * ∫ (a : Space) (a_1 : Space) in cube 0 L, f (a - a_1)) = c * ((∑ i, ∑ j, q i * q j * f (X i - X j) - 2 * rho * ∑ i, q i * ∫ (y : Space) in cube 0 L, f (X i - y)) + rho ^ 2 * ∫ (x : Space) (y : Space) in cube 0 L, f (x - y)) -/ ring
lemma En_vl {N : ℕ} (L α : ℝ) (q : Fin N → ℝ) (X : Cfg N) : 0 ≤ En L (fun r => vl α ‖r‖) q X := by
  refine HasInt.zero.le_ae (En_fubini (f := fun t r => 2 / √π * gs (t ^ 2) r) (μ := volume.restrict (Set.Ioc 0 α))
    (by unfold gs; fun_prop) (integrable_const |2 / √π|) (fun t r => ?_) (fun r => vl_has α ‖r‖) L q X)
    (ae_restrict_of_forall_mem measurableSet_Ioc fun t ht => ?_)
  --> t : ℝ;  r : Space  ⊢ |2 / √π * gs (t ^ 2) r| ≤ |2 / √π|
  · rw [abs_mul, abs_of_pos (gs_pos _ _)]; /-> ⊢ |2 / √π| * gs (t ^ 2) r ≤ |2 / √π| -/ exact mul_le_of_le_one_right (abs_nonneg _) (gs_le (sq_nonneg _) _)
  --> t : ℝ;  ht : t ∈ Set.Ioc 0 α  ⊢ 0 ≤ En L (fun r => 2 / √π * gs (t ^ 2) r) q X
  have t0 := ht.1
  --> t0 : 0 < t
  have := (En_gs (a := π ^ 2 / t ^ 2) (by positivity) L q X).nonneg fun k => by
    --> k : Space  ⊢ 0 ≤ En L (fun r => gs (π ^ 2 / t ^ 2) k * cos (2 * π * ⟪k, r⟫)) q X
    rw [En_mul, En_cos]; /-> ⊢ 0 ≤ gs (π ^ 2 / t ^ 2) k * ((∑ i, q i * cos (2 * π * ⟪k, X i⟫) - rho * ∫ (y : Space) in cube 0 L, cos (2 * π * ⟪k, y⟫)) ^ 2 + (∑ i, q i * sin (2 * π * ⟪k, X i⟫) - rho * ∫ (y : Space) in cube 0 L, sin (2 * π * ⟪k, y⟫)) ^ 2) -/ exact mul_nonneg (gs_pos _ _).le (by positivity)
  --> this : 0 ≤ En L (fun r => gn (π ^ 2 / t ^ 2) * gs (π ^ 2 / (π ^ 2 / t ^ 2)) r) q X
  rw [En_mul] at this ⊢
  --> this : 0 ≤ gn (π ^ 2 / t ^ 2) * En L (gs (π ^ 2 / (π ^ 2 / t ^ 2))) q X
  --> ⊢ 0 ≤ 2 / √π * En L (gs (t ^ 2)) q X
  rw [div_div_cancel₀ (by positivity)] at this
  --> this : 0 ≤ gn (π ^ 2 / t ^ 2) * En L (gs (t ^ 2)) q X
  exact mul_nonneg (by positivity) (nonneg_of_mul_nonneg_right this (by unfold gn; /-> ⊢ 0 < √(π / (π ^ 2 / t ^ 2)) ^ 3 -/ positivity))

lemma cube_le {f : Space → ℝ} (h : Integrable f) (s : Set Space) (x : Space) : |∫ y in s, f (x - y)| ≤ ∫ y, |f y| := by
  have := (hasInt h.abs).refl x
  --> this : HasInt volume (fun y => |f (x - y)|) (∫ (x : Space), |f x|)
  exact abs_integral_le_integral_abs.trans ((setIntegral_le_integral this.1 (.of_forall fun _ => abs_nonneg _)).trans this.2.le)
lemma coord_le (x : Space) (a : Fin 3) : |x a| ≤ ‖x‖ := PiLp.norm_apply_le x a
lemma cube_near {a b c d R : ℝ} {x y : Space} (h : x ∈ cube a b) (k : ‖x - y‖ ≤ R) (h1 : c + R ≤ a) (h2 : b + R ≤ d) :
    y ∈ cube c d := fun i => by
  --> ⊢ y.ofLp i ∈ Set.Icc c d
  have := abs_le.1 ((coord_le _ i).trans k); rw [PiLp.sub_apply] at this
  --> this : -R ≤ x.ofLp i - y.ofLp i ∧ x.ofLp i - y.ofLp i ≤ R
  constructor <;> linarith [(h i).1, (h i).2]
lemma bulk {f : Space → ℝ} {I η θ : ℝ} (h : HasInt volume f I) (hη : 0 < η) (hθ : 0 < θ) :
    ∀ᶠ L in atTop, ∀ x ∈ cube (η * L) (L - η * L), |(∫ y in cube 0 L, f (x - y)) - I| ≤ θ := by
  have t := (aecover_closedBall (μ := volume) (x := (0 : Space)) (tendsto_id.const_mul_atTop hη)).integral_tendsto_of_countably_generated h.1.abs
  --> t : Tendsto (fun i => ∫ (x : Space) in Metric.closedBall 0 (η * id i), |f x|) atTop (𝓝 (∫ (x : Space), |f x|))
  filter_upwards [t.eventually_const_le (sub_lt_self _ hθ)] with L hL x hx
  --> L : ℝ;  hL : (∫ (x : Space), |f x|) - θ ≤ ∫ (x : Space) in Metric.closedBall 0 (η * id L), |f x|
  --> x : Space;  hx : x ∈ cube (η * L) (L - η * L)
  have a := ((hasInt (h.refl x).1.integrableOn).ind (cube_meas 0 L)).sub (h.refl x)
  --> a : HasInt volume (fun x_1 => (cube 0 L).indicator (fun y => f (x - y)) x_1 - f (x - x_1)) ((∫ (x_1 : Space) in cube 0 L, f (x - x_1)) - I)
  have b := ((hasInt h.1.abs).sub ((hasInt h.1.abs.integrableOn).ind (measurableSet_closedBall (x := 0) (ε := η * id L)))).refl x
  --> b : HasInt volume (fun y => |f (x - y)| - (Metric.closedBall 0 (η * id L)).indicator (fun a => |f a|) (x - y)) ((∫ (x : Space), |f x|) - ∫ (x : Space) in Metric.closedBall 0 (η * id L), |f x|)
  rw [← a.2]
  --> ⊢ |∫ (x_1 : Space), (fun x_2 => (cube 0 L).indicator (fun y => f (x - y)) x_2 - f (x - x_2)) x_1| ≤ θ
  refine abs_integral_le_integral_abs.trans (((hasInt a.1.abs).le b fun y => ?_).trans (by linarith))
  --> y : Space
  --> ⊢ |(cube 0 L).indicator (fun y => f (x - y)) y - f (x - y)| ≤ |f (x - y)| - (Metric.closedBall 0 (η * id L)).indicator (fun a => |f a|) (x - y)
  by_cases c : ‖x - y‖ ≤ η * L
  --> c : ‖x - y‖ ≤ η * L
  · simp [c, cube_near (c := 0) (d := L) hx c (by simp) (by simp)]
  --> c : ¬‖x - y‖ ≤ η * L
  · by_cases d : y ∈ cube 0 L <;> simp [c, d]
lemma cube_integrable {f : Space → ℝ} (h : LocallyIntegrable f) (L : ℝ) :
    (∀ x, IntegrableOn (fun y => f (x - y)) (cube 0 L)) ∧
    Integrable (fun p : Space × Space => f (p.1 - p.2)) ((volume.restrict (cube 0 L)).prod (volume.restrict (cube 0 L))) := by
  have c := cube_compact 0 L
  --> c : IsCompact (cube 0 L)
  constructor
  --> ⊢ ∀ (x : Space), IntegrableOn (fun y => f (x - y)) (cube 0 L) volume
  · intro x
    --> x : Space
    have k := c.image (f := fun y => x - y) (by fun_prop)
    --> k : IsCompact ((fun y => x - y) '' cube 0 L)
    exact (((h.integrableOn_isCompact k).integrable_indicator k.measurableSet).comp_sub_left x).integrableOn.congr_fun
      (fun y hy => Set.indicator_of_mem (Set.mem_image_of_mem _ hy) _) c.measurableSet
  --> ⊢ Integrable (fun p => f (p.1 - p.2)) ((volume.restrict (cube 0 L)).prod (volume.restrict (cube 0 L)))
  · have k := (c.prod c).image (f := fun p => p.1 - p.2) (by fun_prop)
    --> k : IsCompact ((fun p => p.1 - p.2) '' cube 0 L ×ˢ cube 0 L)
    have := ((hasInt_ind c.measurableSet (c.measure_lt_top (μ := volume)).ne).1.convolution_integrand (ContinuousLinearMap.mul ℝ ℝ)
      ((h.integrableOn_isCompact k).integrable_indicator k.measurableSet))
    --> this : Integrable (fun p => ((ContinuousLinearMap.mul ℝ ℝ) ((cube 0 L).indicator (fun x => 1) p.2)) (((fun p => p.1 - p.2) '' cube 0 L ×ˢ cube 0 L).indicator f (p.1 - p.2))) (volume.prod volume)
    rw [Measure.prod_restrict]
    --> ⊢ Integrable (fun p => f (p.1 - p.2)) ((volume.prod volume).restrict (cube 0 L ×ˢ cube 0 L))
    refine this.integrableOn.congr_fun (fun p hp => ?_) (c.prod c).measurableSet
    --> p : Space × Space;  hp : p ∈ cube 0 L ×ˢ cube 0 L
    --> ⊢ (fun p => ((ContinuousLinearMap.mul ℝ ℝ) ((cube 0 L).indicator (fun x => 1) p.2)) (((fun p => p.1 - p.2) '' cube 0 L ×ˢ cube 0 L).indicator f (p.1 - p.2))) p = f (p.1 - p.2)
    simp only [Set.indicator_of_mem hp.2, Set.indicator_of_mem (Set.mem_image_of_mem (fun p : Space × Space => p.1 - p.2) hp)]; /-> ⊢ ((ContinuousLinearMap.mul ℝ ℝ) 1) (f (p.1 - p.2)) = f (p.1 - p.2) -/ simp
lemma small {f : ℝ → ℝ} (h : Continuous f) {θ : ℝ} (h0 : f 0 < θ) {b : ℝ} (hb : 0 < b) : ∃ η, 0 < η ∧ η < b ∧ f η < θ :=
  ((eventually_lt_nhds hb).and ((h.tendsto 0).eventually_lt_const h0)).exists_gt
lemma bulk2 {f : Space → ℝ} {I θ : ℝ} (h : HasInt volume f I) (hθ : 0 < θ) :
    ∀ᶠ n : ℕ in atTop, |rho ^ 2 * (∫ x in cube 0 (Ln n), ∫ y in cube 0 (Ln n), f (x - y)) - rho * I * n ^ 3| ≤ θ * n ^ 3 := by
  obtain ⟨M, hM⟩ : ∃ M, M = (∫ y, |f y|) + |I| := ⟨_, rfl⟩
  obtain ⟨η, η0, η1, hη⟩ := small (f := fun η => rho * (η + M * (1 - (1 - 2 * η) ^ 3))) (by fun_prop) (θ := θ) (by simpa) one_half_pos
  --> η : ℝ;  η0 : 0 < η;  η1 : η < 1 / 2;  hη : rho * (η + M * (1 - (1 - 2 * η) ^ 3)) < θ
  filter_upwards [Ln_top.eventually (bulk h η0 η0)] with n hL
  --> n : ℕ
  --> hL : ∀ x ∈ cube (η * Ln n) (Ln n - η * Ln n), |(∫ (y : Space) in cube 0 (Ln n), f (x - y)) - I| ≤ η
  have L0 := Ln_nonneg n; have r0 := rho_pos
  --> L0 : 0 ≤ Ln n;  r0 : 0 < rho
  rw [← rho_L]; generalize Ln n = L at *
  --> L : ℝ;  hL : ∀ x ∈ cube (η * L) (L - η * L), |(∫ (y : Space) in cube 0 L, f (x - y)) - I| ≤ η
  --> L0 : 0 ≤ L
  --> ⊢ |(rho ^ 2 * ∫ (x : Space) (y : Space) in cube 0 L, f (x - y)) - rho * I * (rho * L ^ 3)| ≤ θ * (rho * L ^ 3)
  have a := (hasInt (cube_integrable h.1.locallyIntegrable L).2.integral_prod_left).sub (hasInt (integrable_const I))
  --> a : HasInt (volume.restrict (cube 0 L)) (fun x => (∫ (y : Space) in cube 0 L, f ((x, y).1 - (x, y).2)) - I) ((∫ (x : Space) (y : Space) in cube 0 L, f ((x, y).1 - (x, y).2)) - ∫ (x : Space) in cube 0 L, I)
  have := abs_integral_le_integral_abs.trans (((hasInt a.1.abs).ind (cube_meas 0 L)).le (((cube_ind L0).mul (η + M)).sub
    ((cube_ind (a := η * L) (b := L - η * L) (by nlinarith)).mul M)) fun x => by
    --> x : Space
    --> ⊢ (cube 0 L).indicator (fun a => |(∫ (y : Space) in cube 0 L, f ((a, y).1 - (a, y).2)) - I|) x ≤ (η + M) * (cube 0 L).indicator (fun x => 1) x - M * (cube (η * L) (L - η * L)).indicator (fun x => 1) x
    by_cases c : x ∈ cube (η * L) (L - η * L)
    --> c : x ∈ cube (η * L) (L - η * L)
    · simpa [c, cube_near (c := 0) (d := L) (y := x) (R := η * L) c (by simp; positivity) (by simp) (by simp)] using hL x c
    --> c : x ∉ cube (η * L) (L - η * L)
    · by_cases d : x ∈ cube 0 L <;> simp [c, d]
      --> d : x ∈ cube 0 L  ⊢ |(∫ (y : Space) in cube 0 L, f (x - y)) - I| ≤ η + M
      linarith [abs_sub (∫ y in cube 0 L, f (x - y)) I, cube_le h.1 (cube 0 L) x])
  --> this : |∫ (a : Space) in cube 0 L, (∫ (y : Space) in cube 0 L, f ((a, y).1 - (a, y).2)) - I| ≤ (η + M) * (L - 0) ^ 3 - M * (L - η * L - η * L) ^ 3
  rw [a.2, setIntegral_const, cube_vol L0, smul_eq_mul, abs_le] at this
  --> this : -((η + M) * (L - 0) ^ 3 - M * (L - η * L - η * L) ^ 3) ≤ (∫ (x : Space) (y : Space) in cube 0 L, f ((x, y).1 - (x, y).2)) - (L - 0) ^ 3 * I ∧ (∫ (x : Space) (y : Space) in cube 0 L, f ((x, y).1 - (x, y).2)) - (L - 0) ^ 3 * I ≤ …
  have := mul_le_mul_of_nonneg_left hη.le (show 0 ≤ rho * L ^ 3 by positivity)
  --> this : rho * L ^ 3 * (rho * (η + M * (1 - (1 - 2 * η) ^ 3))) ≤ rho * L ^ 3 * θ
  rw [abs_le]; /-> ⊢ -(θ * (rho * L ^ 3)) ≤ … ∧ (rho ^ 2 * ∫ (x : Space) (y : Space) in cube 0 L, f (x - y)) - rho * I * (rho * L ^ 3) ≤ θ * (rho * L ^ 3) -/ constructor <;> nlinarith [sq_nonneg rho]

/-- Weights between 0 and 1 that vanish within `d` of the walls. -/
def Deep {N : ℕ} (L d : ℝ) (q : Fin N → ℝ) (X : Cfg N) : Prop := ∀ i, 0 ≤ q i ∧ q i ≤ 1 ∧ (q i = 0 ∨ X i ∈ cube d (L - d))
lemma En_le {f : Space → ℝ} {I η θ : ℝ} (h : HasInt volume f I) (hη : 0 < η) (hθ : 0 < θ) :
    ∀ᶠ n : ℕ in atTop, ∀ q (X : Cfg (n ^ 3)), Deep (Ln n) (η * Ln n) q X →
      En (Ln n) f q X ≤ PS (fun i j => q i * q j * f (X i - X j)) + (|f 0| - rho * I + 3 * θ) * n ^ 3 + 2 * rho * I * ∑ i, (1 - q i) := by
  filter_upwards [Ln_top.eventually (bulk h hη (div_pos hθ rho_pos)), bulk2 h hθ] with n h1 h2 q X hq
  --> n : ℕ
  --> h1 : ∀ x ∈ cube (η * Ln n) (Ln n - η * Ln n), |(∫ (y : Space) in cube 0 (Ln n), f (x - y)) - I| ≤ θ / rho
  --> h2 : |(rho ^ 2 * ∫ (x : Space) (y : Space) in cube 0 (Ln n), f (x - y)) - rho * I * ↑n ^ 3| ≤ θ * ↑n ^ 3
  --> q : Fin (n ^ 3) → ℝ;  X : Cfg (n ^ 3);  hq : Deep (Ln n) (η * Ln n) q X
  have : ∑ i, (q i * q i * f (X i - X i) - 2 * rho * (q i * ∫ y in cube 0 (Ln n), f (X i - y))) ≤
      ∑ i, ((|f 0| - 2 * rho * I + 2 * θ) + 2 * rho * I * (1 - q i)) := sum_le_sum fun i _ => by
    --> i : Fin (n ^ 3);  x✝ : i ∈ univ
    --> ⊢ q i * q i * f (X i - X i) - 2 * rho * (q i * ∫ (y : Space) in cube 0 (Ln n), f (X i - y)) ≤ |f 0| - 2 * rho * I + 2 * θ + 2 * rho * I * (1 - q i)
    obtain ⟨a, b, c | c⟩ := hq i
    --> a : 0 ≤ q i;  b : q i ≤ 1;  c : q i = 0
    · rw [c]; /-> ⊢ 0 * 0 * f (X i - X i) - 2 * rho * (0 * …) ≤ |f 0| - 2 * rho * I + 2 * θ + 2 * rho * I * (1 - 0) -/ linarith [abs_nonneg (f 0)]
    --> a : 0 ≤ q i;  b : q i ≤ 1;  c : X i ∈ cube (η * Ln n) (Ln n - η * Ln n)
    have k := neg_le.1 (abs_le.1 (h1 _ c)).1
    --> k : -((∫ (y : Space) in cube 0 (Ln n), f (X i - y)) - I) ≤ θ / rho
    rw [le_div_iff₀ rho_pos] at k
    --> k : -((∫ (y : Space) in cube 0 (Ln n), f (X i - y)) - I) * rho ≤ θ
    have : q i * q i * f 0 ≤ |f 0| := (mul_le_mul_of_nonneg_left (le_abs_self _) (mul_self_nonneg _)).trans
      (mul_le_of_le_one_left (abs_nonneg _) (by nlinarith))
    rw [sub_self]; /-> ⊢ q i * q i * f 0 - … ≤ … -/ nlinarith
  rw [sum_sub_distrib, sum_add_distrib, ← mul_sum, ← mul_sum, sum_const] at this
  --> this : ∑ x, q x * q x * f (X x - X x) - 2 * rho * ∑ i, q i * … ≤ #univ • (|f 0| - 2 * rho * I + 2 * θ) + 2 * rho * I * ∑ i, (1 - q i)
  simp only [card_univ, Fintype.card_fin, nsmul_eq_mul, Nat.cast_pow] at this
  --> this : … ≤ ↑n ^ 3 * (|f 0| - 2 * rho * I + 2 * θ) + 2 * rho * I * ∑ i, (1 - q i)
  rw [En, sum_PS]; /-> ⊢ (… + ∑ i, q i * q i * f (X i - X i) - 2 * rho * ∑ i, q i * ∫ (y : Space) in cube 0 (Ln n), f (X i - y)) + rho ^ 2 * ∫ (x : Space) (y : Space) in cube 0 (Ln n), f (x - y) ≤ (PS fun i j => q i * q j * f (X i - X j)) + (|f 0| - rho * I + 3 * θ) * ↑n ^ 3 + 2 * rho * I * ∑ i, (1 - q i) -/ linarith [(abs_le.1 h2).2]

lemma vs_cube {α : ℝ} (h : 0 < α) (L : ℝ) (x : Space) : ∫ y in cube 0 L, vs α ‖x - y‖ ≤ π / α ^ 2 :=
  (setIntegral_le_integral ((vs_int h).refl x).1 ((Measure.ae_ne volume x).mono fun y hy =>
    vs_nonneg h (norm_pos_iff.2 (sub_ne_zero.2 hy.symm)))).trans ((vs_int h).refl x).2.le
lemma inv_split {α : ℝ} (h : 0 < α) (L : ℝ) (x : Space) :
    ∫ y in cube 0 L, 1 / ‖x - y‖ = (∫ y in cube 0 L, vs α ‖x - y‖) + ∫ y in cube 0 L, vl α ‖x - y‖ := by
  rw [← integral_add ((vs_int h).refl x).1.integrableOn (cube_has (by fun_prop) L).1]; /-> ⊢ ∫ (y : Space) in cube 0 L, 1 / ‖x - y‖ = ∫ (a : Space) in cube 0 L, vs α ‖x - a‖ + vl α ‖x - a‖ -/ simp [vs]
lemma coulomb_ge {α θ : ℝ} (h : 0 < α) (hθ : 0 < θ) : ∀ᶠ n : ℕ in atTop, ∀ X : Cfg (n ^ 3),
    PS (fun i j => vs α ‖X i - X j‖) ≤ 2 * coulomb n X + (2 * α / √π + rho * (π / α ^ 2) + θ) * n ^ 3 := by
  filter_upwards [bulk2 (vs_int h) hθ] with n hn X
  --> n : ℕ
  --> hn : |(rho ^ 2 * ∫ (x : Space) (y : Space) in cube 0 (Ln n), vs α ‖x - y‖) - rho * (π / α ^ 2) * ↑n ^ 3| ≤ θ * ↑n ^ 3
  --> X : Cfg (n ^ 3)
  have a := En_vl (Ln n) α (fun _ => 1) X
  --> a : 0 ≤ En (Ln n) (fun r => vl α ‖r‖) (fun x => 1) X
  have b := mul_le_mul_of_nonneg_left (sum_le_sum (s := univ) fun i _ => vs_cube h (Ln n) (X i)) rho_pos.le
  --> b : rho * ∑ i, ∫ (y : Space) in cube 0 (Ln n), vs α ‖X i - y‖ ≤ rho * ∑ i, π / α ^ 2
  have c := sum_PS fun i j => vs α ‖X i - X j‖
  --> c : ∑ i, ∑ j, vs α ‖X i - X j‖ = (PS fun i j => vs α ‖X i - X j‖) + ∑ i, vs α ‖X i - X i‖
  conv_lhs at c => simp only [vs, sum_sub_distrib]
  --> c : ∑ x, ∑ x_1, 1 / ‖X x - X x_1‖ - ∑ x, ∑ x_1, vl α ‖X x - X x_1‖ = …
  have z : vs α 0 = -(2 * α / √π) := by simp [vs, vl_zero h]
  simp only [coulomb_eq, En, one_mul, inv_split h, sum_add_distrib, sub_self, norm_zero, z, sum_const, card_univ,
    Fintype.card_fin, nsmul_eq_mul, Nat.cast_pow] at a b c ⊢
  --> a : 0 ≤ (∑ x, ∑ x_1, vl α ‖X x - X x_1‖ - 2 * rho * ∑ x, ∫ (y : Space) in cube 0 (Ln n), vl α ‖X x - y‖) + rho ^ 2 * ∫ (x : Space) (y : Space) in cube 0 (Ln n), vl α ‖x - y‖
  --> b : rho * ∑ i, ∫ (y : Space) in cube 0 (Ln n), vs α ‖X i - y‖ ≤ rho * (↑n ^ 3 * (π / α ^ 2))
  --> c : … = (PS fun i j => vs α ‖X i - X j‖) + ↑n ^ 3 * -(2 * α / √π)
  --> ⊢ (PS fun i j => vs α ‖X i - X j‖) ≤ 2 * ((∑ x, ∑ x_1, 1 / ‖X x - X x_1‖ - 2 * rho * ((∑ x, ∫ (y : Space) in cube 0 (Ln n), vs α ‖X x - y‖) + ∑ x, ∫ (y : Space) in cube 0 (Ln n), vl α ‖X x - y‖) + rho ^ 2 * ∫ (x : Space) in cube 0 (Ln n), (∫ (y : Space) in cube 0 (Ln n), vs α ‖x - y‖) + ∫ (y : Space) in cube 0 (Ln n), vl α ‖x - y‖) / 2) + …
  rw [integral_add (cube_integrable (vs_int h).1.locallyIntegrable _).2.integral_prod_left
    (cube_integrable (Continuous.locallyIntegrable (f := fun x : Space => vl α ‖x‖) (by fun_prop)) _).2.integral_prod_left]
  --> ⊢ (PS fun i j => vs α ‖X i - X j‖) ≤ 2 * ((… + rho ^ 2 * ((∫ (a : Space) (y : Space) in cube 0 (Ln n), vs α ‖(a, y).1 - (a, y).2‖) + ∫ (a : Space) (y : Space) in cube 0 (Ln n), vl α ‖(a, y).1 - (a, y).2‖)) / 2) + …
  linarith [(abs_le.1 hn).1]

def C0 : ℝ := 1 / √π + rho * π / 2 + 2
/-- The Coulomb energy, shifted to be positive. It controls every error term. -/
def Ctl (n : ℕ) (X : Cfg (n ^ 3)) : ℝ := coulomb n X + C0 * n ^ 3
def nr (R r : ℝ) : ℝ := if r ≤ R then 1 + 1 / r else 0
lemma nr_nonneg (R : ℝ) (x : Space) : 0 ≤ nr R ‖x‖ := by unfold nr; /-> ⊢ 0 ≤ if ‖x‖ ≤ R then 1 + 1 / ‖x‖ else 0 -/ split_ifs <;> positivity
lemma nr_ge {R : ℝ} {x : Space} (h : ‖x‖ ≤ R) : 1 ≤ nr R ‖x‖ := by simp [nr, h]
lemma ctl_vs : ∀ᶠ n : ℕ in atTop, ∀ X : Cfg (n ^ 3), X.Injective →
    n ^ 3 ≤ Ctl n X ∧ PS (fun i j => vs 1 ‖X i - X j‖) ≤ 2 * Ctl n X := by
  filter_upwards [coulomb_ge one_pos two_pos] with n hn X hX
  --> n : ℕ
  --> hn : ∀ (X : Cfg (n ^ 3)), (PS fun i j => vs 1 ‖X i - X j‖) ≤ 2 * coulomb n X + (2 * 1 / √π + rho * (π / 1 ^ 2) + 2) * ↑n ^ 3
  --> X : Cfg (n ^ 3);  hX : Function.Injective X
  have a := hn X
  --> a : (PS fun i j => vs 1 ‖X i - X j‖) ≤ 2 * coulomb n X + (2 * 1 / √π + rho * (π / 1 ^ 2) + 2) * ↑n ^ 3
  have b := PS_le fun i j h => vs_nonneg one_pos (sep hX h)
  --> b : (PS fun i j => 0) ≤ PS fun i j => vs 1 ‖X i - X j‖
  rw [show PS (fun _ _ : Fin (n ^ 3) => 0) = 0 by simp [PS]] at b
  --> b : 0 ≤ PS fun i j => vs 1 ‖X i - X j‖
  have : (0 : ℝ) ≤ n ^ 3 := by positivity
  rw [mul_div_assoc] at a
  --> a : (PS fun i j => vs 1 ‖X i - X j‖) ≤ 2 * coulomb n X + (2 * (1 / √π) + rho * (π / 1 ^ 2) + 2) * ↑n ^ 3
  unfold Ctl C0; /-> ⊢ ↑n ^ 3 ≤ coulomb n X + (1 / √π + rho * π / 2 + 2) * ↑n ^ 3 ∧ (PS fun i j => vs 1 ‖X i - X j‖) ≤ 2 * (coulomb n X + (1 / √π + rho * π / 2 + 2) * ↑n ^ 3) -/ constructor <;> linarith
lemma ctl_nr (R : ℝ) : ∃ C, 0 < C ∧ ∀ᶠ n : ℕ in atTop, ∀ X : Cfg (n ^ 3), X.Injective →
    ∑ i, ∑ j, nr R ‖X i - X j‖ ≤ C * Ctl n X := by
  obtain ⟨C, C0, hC⟩ := vs_lower one_pos R
  --> C : ℝ;  C0 : 0 ≤ C;  hC : ∀ (r : ℝ), 0 < r → r ≤ R → 1 / r ≤ C * vs 1 r
  refine ⟨(|R| + 1) * C * 2 + 1, by positivity, ctl_vs.mono fun n hn X hX => ?_⟩
  --> n : ℕ
  --> hn : ∀ (X : Cfg (n ^ 3)), Function.Injective X → ↑n ^ 3 ≤ Ctl n X ∧ (PS fun i j => vs 1 ‖X i - X j‖) ≤ 2 * Ctl n X
  --> X : Cfg (n ^ 3);  hX : Function.Injective X
  --> ⊢ ∑ i, ∑ j, nr R ‖X i - X j‖ ≤ ((|R| + 1) * C * 2 + 1) * Ctl n X
  have a : PS (fun i j => nr R ‖X i - X j‖) ≤ PS fun i j => (|R| + 1) * C * vs 1 ‖X i - X j‖ := PS_le fun i j h => by
    --> i j : Fin (n ^ 3);  h : i ≠ j  ⊢ nr R ‖X i - X j‖ ≤ (|R| + 1) * C * vs 1 ‖X i - X j‖
    have r0 := sep hX h; have := vs_nonneg one_pos r0
    --> r0 : 0 < ‖X i - X j‖;  this : 0 ≤ vs 1 ‖X i - X j‖
    unfold nr; split_ifs with c
    --> c : ‖X i - X j‖ ≤ R  ⊢ 1 + 1 / ‖X i - X j‖ ≤ (|R| + 1) * C * vs 1 ‖X i - X j‖
    · have : 1 ≤ |R| * (1 / ‖X i - X j‖) := by field_simp; /-> ⊢ ‖X i - X j‖ ≤ |R| -/ exact c.trans (le_abs_self _)
      nlinarith [hC _ r0 c, abs_nonneg R]
    --> c : ¬‖X i - X j‖ ≤ R  ⊢ 0 ≤ (|R| + 1) * C * vs 1 ‖X i - X j‖
    · positivity
  have b := sum_le_sum (s := univ) fun i _ => show nr R ‖X i - X i‖ ≤ 1 by unfold nr; /-> ⊢ (if ‖X i - X i‖ ≤ R then 1 + 1 / ‖X i - X i‖ else 0) ≤ 1 -/ split_ifs <;> simp
  --> b : ∑ i, nr R ‖X i - X i‖ ≤ ∑ i, 1
  rw [PS_mul] at a
  --> a : (PS fun i j => nr R ‖X i - X j‖) ≤ (|R| + 1) * C * PS fun i j => vs 1 ‖X i - X j‖
  simp only [sum_const, card_univ, Fintype.card_fin, nsmul_eq_mul, Nat.cast_pow] at b
  --> b : ∑ i, nr R ‖X i - X i‖ ≤ ↑n ^ 3 * 1
  rw [sum_PS]
  --> ⊢ (PS fun i j => nr R ‖X i - X j‖) + ∑ i, nr R ‖X i - X i‖ ≤ ((|R| + 1) * C * 2 + 1) * Ctl n X
  linarith [(hn X hX).1, mul_le_mul_of_nonneg_left (hn X hX).2 (show 0 ≤ (|R| + 1) * C by positivity)]
lemma ctl_inv : ∃ C, 0 < C ∧ ∀ᶠ n : ℕ in atTop, ∀ X : Cfg (n ^ 3), X.Injective →
    ∑ i, ∑ j, 1 / ‖X i - X j‖ ≤ C * Ln n ^ 2 * Ctl n X := by
  have r0 := rho_pos
  --> r0 : 0 < rho
  refine ⟨2 + 2 * rho * (π + 2 / √π), by positivity, ?_⟩
  --> ⊢ ∀ᶠ (n : ℕ) in atTop, ∀ (X : Cfg (n ^ 3)), Function.Injective X → ∑ i, ∑ j, 1 / ‖X i - X j‖ ≤ (2 + 2 * rho * (π + 2 / √π)) * Ln n ^ 2 * Ctl n X
  filter_upwards [ctl_vs, Ln_top.eventually_ge_atTop 1] with n hn hL X hX
  --> n : ℕ
  --> hn : ∀ (X : Cfg (n ^ 3)), Function.Injective X → ↑n ^ 3 ≤ Ctl n X ∧ (PS fun i j => vs 1 ‖X i - X j‖) ≤ 2 * Ctl n X
  --> hL : 1 ≤ Ln n;  X : Cfg (n ^ 3);  hX : Function.Injective X
  have α0 : 0 < (Ln n)⁻¹ := by positivity
  have a (x : Space) : ∫ y in cube 0 (Ln n), 1 / ‖x - y‖ ≤ (π + 2 / √π) * Ln n ^ 2 := by
    rw [inv_split α0]
    --> ⊢ (∫ (y : Space) in cube 0 (Ln n), vs (Ln n)⁻¹ ‖x - y‖) + ∫ (y : Space) in cube 0 (Ln n), vl (Ln n)⁻¹ ‖x - y‖ ≤ (π + 2 / √π) * Ln n ^ 2
    refine (add_le_add (vs_cube α0 _ x) ((cube_has (by fun_prop) _).le (hasInt (integrable_const _)) fun y => vl_le α0 ‖x - y‖)).trans_eq ?_
    --> ⊢ π / (Ln n)⁻¹ ^ 2 + ∫ (x : Space) in cube 0 (Ln n), 2 * (Ln n)⁻¹ / √π = (π + 2 / √π) * Ln n ^ 2
    rw [setIntegral_const, cube_vol (Ln_nonneg n), smul_eq_mul, sub_zero]; /-> ⊢ π / (Ln n)⁻¹ ^ 2 + Ln n ^ 3 * (2 * (Ln n)⁻¹ / √π) = (π + 2 / √π) * Ln n ^ 2 -/ field_simp
  have b := sum_le_sum (s := univ) fun i _ => a (X i)
  --> b : ∑ i, ∫ (y : Space) in cube 0 (Ln n), 1 / ‖X i - y‖ ≤ ∑ i, (π + 2 / √π) * Ln n ^ 2
  have c := coulomb_eq n X
  --> c : coulomb n X = En (Ln n) (fun r => 1 / ‖r‖) (fun x => 1) X / 2
  have d : 0 ≤ rho ^ 2 * ∫ x in cube 0 (Ln n), ∫ y in cube 0 (Ln n), 1 / ‖x - y‖ := by positivity
  simp only [En, one_mul, sum_const, card_univ, Fintype.card_fin, nsmul_eq_mul, Nat.cast_pow] at b c
  --> b : ∑ i, ∫ (y : Space) in cube 0 (Ln n), 1 / ‖X i - y‖ ≤ ↑n ^ 3 * ((π + 2 / √π) * Ln n ^ 2)
  --> c : coulomb n X = ((∑ x, ∑ x_1, 1 / ‖X x - X x_1‖ - 2 * rho * ∑ x, ∫ (y : Space) in cube 0 (Ln n), 1 / ‖X x - y‖) + rho ^ 2 * ∫ (x : Space) (y : Space) in cube 0 (Ln n), 1 / ‖x - y‖) / 2
  have e : coulomb n X ≤ Ctl n X := le_add_of_nonneg_right (by unfold C0; /-> ⊢ 0 ≤ (1 / √π + rho * π / 2 + 2) * ↑n ^ 3 -/ positivity)
  have f : Ctl n X ≤ Ln n ^ 2 * Ctl n X := le_mul_of_one_le_left (le_trans (by positivity) (hn X hX).1) (one_le_pow₀ hL)
  linarith [mul_le_mul_of_nonneg_left (b.trans (mul_le_mul_of_nonneg_right (hn X hX).1 (by positivity))) r0.le]

lemma bi_nonneg (R : ℝ) (x c : Space) : 0 ≤ bi R x c := by unfold bi; /-> ⊢ 0 ≤ if ‖x - c‖ < R then 1 else 0 -/ split_ifs <;> simp
def wt {N : ℕ} (χ : Sm Space) (L : ℝ) (X : Cfg N) (i : Fin N) : ℝ := χ (L⁻¹ • X i)
lemma exists_cut {θ : ℝ} (hθ : 0 < θ) : ∃ (χ : Sm Space) (η : ℝ), 0 < η ∧ Van (cube 0 1) χ ∧ (∀ x, 0 ≤ χ x ∧ χ x ≤ 1) ∧
    ∀ᶠ n : ℕ in atTop, ∀ X : Cfg (n ^ 3), Deep (Ln n) (η * Ln n) (wt χ (Ln n) X) X ∧
      (X ∈ Box _ (Ln n) → X.Injective → ∑ i, (1 - wt χ (Ln n) X i) ≤ θ * Ctl n X) := by
  obtain ⟨C, C0, hC⟩ := ctl_nr (2 * 1)
  --> C : ℝ;  C0 : 0 < C
  --> hC : ∀ᶠ (n : ℕ) in atTop, ∀ (X : Cfg (n ^ 3)), Function.Injective X → ∑ i, ∑ j, nr (2 * 1) ‖X i - X j‖ ≤ C * Ctl n X
  obtain ⟨m, m0, hm⟩ : ∃ m, 0 < m ∧ m * C = θ / 2 := ⟨θ / 2 / C, by positivity, by field_simp⟩
  have r0 := rho_pos
  --> r0 : 0 < rho
  obtain ⟨η, η0, η1, hη⟩ := small (f := fun η => m⁻¹ * ((1 + 2 * η) ^ 3 - (1 - 6 * η) ^ 3)) (by fun_prop)
    (θ := 4 * π / 3 * (θ / 2) * rho) (by norm_num; positivity) (b := 1 / 6) (by norm_num)
  --> η : ℝ;  η0 : 0 < η;  η1 : η < 1 / 6
  --> hη : m⁻¹ * ((1 + 2 * η) ^ 3 - (1 - 6 * η) ^ 3) < 4 * π / 3 * (θ / 2) * rho
  let β : ContDiffBump (1 / 2 : ℝ) := ⟨1 / 2 - 2 * η, 1 / 2 - η, by linarith, by linarith⟩
  obtain ⟨χ, hχ⟩ : ∃ χ : Sm Space, ∀ x, χ x = ∏ a, β (x a) :=
    ⟨sm (fun x : Space => ∏ a, β (x a)) (contDiff_prod fun a _ => β.contDiff.comp (by fun_prop)), fun _ => rfl⟩
  have c1 (x) : 0 ≤ χ x ∧ χ x ≤ 1 := by
    rw [hχ]; /-> ⊢ 0 ≤ ∏ a, ↑β (x.ofLp a) ∧ ∏ a, ↑β (x.ofLp a) ≤ 1 -/ exact ⟨prod_nonneg fun _ _ => β.nonneg, prod_le_one (fun _ _ => β.nonneg) fun _ _ => β.le_one⟩
  have c2 (x) (h : χ x ≠ 0) : x ∈ cube η (1 - η) := fun a => by
    --> x : Space;  h : χ x ≠ 0;  a : Fin 3  ⊢ x.ofLp a ∈ Set.Icc η (1 - η)
    rw [hχ] at h
    --> h : ∏ a, ↑β (x.ofLp a) ≠ 0
    have : |x a - 1 / 2| < 1 / 2 - η := not_le.1 fun c => h (prod_eq_zero (mem_univ a) (β.zero_of_le_dist c))
    constructor <;> linarith [abs_lt.1 this]
  refine ⟨χ, η, η0, fun x hx => not_not.1 fun c => hx (cube_near (R := η) (c2 x c) (by simp [η0.le]) (by simp) (by simp)), c1, ?_⟩
  --> ⊢ ∀ᶠ (n : ℕ) in atTop, ∀ (X : Cfg (n ^ 3)), Deep (Ln n) (η * Ln n) (wt χ (Ln n) X) X ∧ (X ∈ Box (n ^ 3) (Ln n) → Function.Injective X → ∑ i, (1 - wt χ (Ln n) X i) ≤ θ * Ctl n X)
  filter_upwards [hC, ctl_vs, Ln_top.eventually_gt_atTop 0, (Ln_top.const_mul_atTop η0).eventually_ge_atTop 1] with n hC hN L0 L1 X
  --> n : ℕ
  --> hC : ∀ (X : Cfg (n ^ 3)), Function.Injective X → ∑ i, ∑ j, nr (2 * 1) ‖X i - X j‖ ≤ C * Ctl n X
  --> hN : ∀ (X : Cfg (n ^ 3)), Function.Injective X → ↑n ^ 3 ≤ Ctl n X ∧ (PS fun i j => vs 1 ‖X i - X j‖) ≤ 2 * Ctl n X
  --> L0 : 0 < Ln n;  L1 : 1 ≤ η * Ln n;  X : Cfg (n ^ 3)
  have rL := rho_L n
  --> rL : rho * Ln n ^ 3 = ↑n ^ 3
  generalize Ln n = L at *
  --> L : ℝ;  L0 : 0 < L;  L1 : 1 ≤ η * L;  rL : rho * L ^ 3 = ↑n ^ 3
  --> ⊢ Deep L (η * L) (wt χ L X) X ∧ (X ∈ Box (n ^ 3) L → Function.Injective X → ∑ i, (1 - wt χ L X i) ≤ θ * Ctl n X)
  refine ⟨fun i => ⟨(c1 _).1, (c1 _).2, or_iff_not_imp_left.2 fun h a => ?_⟩, fun hB hX => ?_⟩
  --> i : Fin (n ^ 3);  h : ¬wt χ L X i = 0;  a : Fin 3  ⊢ (X i).ofLp a ∈ Set.Icc (η * L) (L - η * L)
  · have := c2 _ h a
    --> this : (L⁻¹ • X i).ofLp a ∈ Set.Icc η (1 - η)
    simp only [PiLp.smul_apply, smul_eq_mul, Set.mem_Icc, le_inv_mul_iff₀ L0, inv_mul_le_iff₀ L0] at this
    --> this : L * η ≤ (X i).ofLp a ∧ (X i).ofLp a ≤ L * (1 - η)
    constructor <;> linarith
  --> hB : X ∈ Box (n ^ 3) L;  hX : Function.Injective X  ⊢ ∑ i, (1 - wt χ L X i) ≤ θ * Ctl n X
  choose v hv _ hv' using fun i j => overlap one_pos (X i) (X j)
  --> v : Fin (n ^ 3) → Fin (n ^ 3) → ℝ
  --> hv : ∀ (i j : Fin (n ^ 3)), HasInt volume (fun c => bi 1 (X i) c * bi 1 (X j) c) (v i j)
  --> h✝ : ∀ (i j : Fin (n ^ 3)), Fo 1 ‖X i - X j‖ ≤ v i j
  --> hv' : ∀ (i j : Fin (n ^ 3)), v i j ≤ if ‖X i - X j‖ ≤ 2 * 1 then 4 * π / 3 * 1 ^ 3 else 0
  have key := (HasInt.sum univ fun i _ => (bi_has one_pos (X i)).mul (1 - wt χ L X i)).le
    ((((cube_ind (a := -(η * L)) (b := L + η * L) (by linarith)).sub (cube_ind (a := 3 * η * L) (b := L - 3 * η * L) (by nlinarith))).mul m⁻¹).add
    ((HasInt.sum univ fun i _ => HasInt.sum univ fun j _ => hv i j).mul m)) fun c => by
      --> c : Space
      --> ⊢ ∑ i, (1 - wt χ L X i) * bi 1 (X i) c ≤ m⁻¹ * ((cube (-(η * L)) (L + η * L)).indicator (fun x => 1) c - (cube (3 * η * L) (L - 3 * η * L)).indicator (fun x => 1) c) + m * ∑ i, ∑ i_1, bi 1 (X i) c * bi 1 (X i_1) c
      rw [← sum_mul_sum]
      --> ⊢ … ≤ … + m * ((∑ i, bi 1 (X i) c) * ∑ j, bi 1 (X j) c)
      have p := mul_nonneg m0.le (mul_self_nonneg (∑ i, bi 1 (X i) c))
      --> p : 0 ≤ m * ((∑ i, bi 1 (X i) c) * ∑ i, bi 1 (X i) c)
      by_cases h1 : c ∈ cube (3 * η * L) (L - 3 * η * L)
      --> h1 : c ∈ cube (3 * η * L) (L - 3 * η * L)
      · rw [sum_eq_zero fun i _ => ?_]
        --> ⊢ 0 ≤ m⁻¹ * ((cube (-(η * L)) (L + η * L)).indicator (fun x => 1) c - (cube (3 * η * L) (L - 3 * η * L)).indicator (fun x => 1) c) + m * ((∑ i, bi 1 (X i) c) * ∑ j, bi 1 (X j) c)
        · simpa [h1, cube_near (y := c) (c := -(η * L)) (d := L + η * L) (R := 0) h1 (by simp) (by linarith) (by linarith)] using p
        --> i : Fin (n ^ 3);  x✝ : i ∈ univ  ⊢ (1 - wt χ L X i) * bi 1 (X i) c = 0
        unfold bi; split_ifs with h; swap; /-> h : ¬‖X i - c‖ < 1  ⊢ (1 - wt χ L X i) * 0 = 0 -/ simp
        --> h : ‖X i - c‖ < 1  ⊢ (1 - wt χ L X i) * 1 = 0
        have k := cube_near (c := 2 * η * L) (d := L - 2 * η * L) h1 ((norm_sub_rev _ _).trans_le h.le) (by linarith) (by linarith)
        --> k : X i ∈ cube (2 * η * L) (L - 2 * η * L)
        rw [show wt χ L X i = 1 from (hχ _).trans <| prod_eq_one fun a _ => β.one_of_mem_closedBall ?_]; /-> ⊢ (1 - 1) * 1 = 0 -/ simp
        --> a : Fin 3;  x✝ : a ∈ univ  ⊢ (L⁻¹ • X i).ofLp a ∈ Metric.closedBall (1 / 2) β.rIn
        simp only [Real.closedBall_eq_Icc, β, PiLp.smul_apply, smul_eq_mul, Set.mem_Icc, le_inv_mul_iff₀ L0, inv_mul_le_iff₀ L0]
        --> ⊢ L * (1 / 2 - (1 / 2 - 2 * η)) ≤ (X i).ofLp a ∧ (X i).ofLp a ≤ L * (1 / 2 + (1 / 2 - 2 * η))
        constructor <;> linarith [(k a).1, (k a).2]
      --> h1 : c ∉ cube (3 * η * L) (L - 3 * η * L)
      by_cases h2 : c ∈ cube (-(η * L)) (L + η * L)
      --> h2 : c ∈ cube (-(η * L)) (L + η * L)
      · refine (sum_le_sum fun i _ => mul_le_of_le_one_left (bi_nonneg _ _ _) (sub_le_self _ (c1 _).1)).trans ?_
        --> ⊢ ∑ i, bi 1 (X i) c ≤ …
        simp only [Set.indicator_of_mem h2, Set.indicator_of_notMem h1]
        --> ⊢ ∑ i, bi 1 (X i) c ≤ m⁻¹ * (1 - 0) + m * ((∑ i, bi 1 (X i) c) * ∑ i, bi 1 (X i) c)
        generalize ∑ i, bi 1 (X i) c = z
        --> z : ℝ  ⊢ z ≤ m⁻¹ * (1 - 0) + m * (z * z)
        field_simp; /-> ⊢ z * m ≤ 1 - 0 + z ^ 2 * m ^ 2 -/ nlinarith [sq_nonneg (m * z - 1), sq_nonneg (m * z)]
      --> h2 : c ∉ cube (-(η * L)) (L + η * L)
      · rw [sum_eq_zero fun i _ => ?_]
        --> ⊢ 0 ≤ m⁻¹ * ((cube (-(η * L)) (L + η * L)).indicator (fun x => 1) c - (cube (3 * η * L) (L - 3 * η * L)).indicator (fun x => 1) c) + m * ((∑ i, bi 1 (X i) c) * ∑ j, bi 1 (X j) c)
        · simpa [h1, h2] using p
        --> i : Fin (n ^ 3);  x✝ : i ∈ univ  ⊢ (1 - wt χ L X i) * bi 1 (X i) c = 0
        rw [bi, if_neg fun h => h2 (cube_near (hB i) h.le (by linarith) (by linarith)), mul_zero]
  --> key : ∑ i, (1 - wt χ L X i) * (4 * π / 3 * 1 ^ 3) ≤ m⁻¹ * ((L + η * L - -(η * L)) ^ 3 - (L - 3 * η * L - 3 * η * L) ^ 3) + m * ∑ i, ∑ i_1, v i i_1
  have b : ∑ i, ∑ j, v i j ≤ 4 * π / 3 * (C * Ctl n X) := by
    refine le_trans ?_ (mul_le_mul_of_nonneg_left (hC X hX) (by positivity))
    --> ⊢ ∑ i, ∑ j, v i j ≤ 4 * π / 3 * ∑ i, ∑ j, nr (2 * 1) ‖X i - X j‖
    simp only [mul_sum]
    --> ⊢ ∑ i, ∑ j, v i j ≤ ∑ x, ∑ i, 4 * π / 3 * nr (2 * 1) ‖X x - X i‖
    refine sum_le_sum fun i _ => sum_le_sum fun j _ => (hv' i j).trans ?_
    --> i : Fin (n ^ 3);  x✝¹ : i ∈ univ;  j : Fin (n ^ 3);  x✝ : j ∈ univ
    --> ⊢ (if ‖X i - X j‖ ≤ 2 * 1 then 4 * π / 3 * 1 ^ 3 else 0) ≤ 4 * π / 3 * nr (2 * 1) ‖X i - X j‖
    rw [one_pow, mul_one (4 * π / 3)]
    --> ⊢ (if ‖X i - X j‖ ≤ 2 * 1 then 4 * π / 3 else 0) ≤ 4 * π / 3 * nr (2 * 1) ‖X i - X j‖
    split_ifs with h
    --> h : ‖X i - X j‖ ≤ 2 * 1  ⊢ 4 * π / 3 ≤ 4 * π / 3 * nr (2 * 1) ‖X i - X j‖
    exacts [le_mul_of_one_le_right (by positivity) (nr_ge h), mul_nonneg (by positivity) (nr_nonneg _ _)]
  rw [← sum_mul] at key
  --> key : (∑ i, (1 - wt χ L X i)) * (4 * π / 3 * 1 ^ 3) ≤ …
  have h1 := mul_le_mul_of_nonneg_left b m0.le
  --> h1 : m * ∑ i, ∑ j, v i j ≤ m * (4 * π / 3 * (C * Ctl n X))
  have h2 := mul_le_mul_of_nonneg_left hη.le (pow_pos L0 3).le
  --> h2 : L ^ 3 * (m⁻¹ * ((1 + 2 * η) ^ 3 - (1 - 6 * η) ^ 3)) ≤ L ^ 3 * (4 * π / 3 * (θ / 2) * rho)
  have h3 := mul_le_mul_of_nonneg_left (rL.trans_le (hN X hX).1) (show 0 ≤ 4 * π / 3 * (θ / 2) by positivity)
  --> h3 : 4 * π / 3 * (θ / 2) * (rho * L ^ 3) ≤ 4 * π / 3 * (θ / 2) * Ctl n X
  refine le_of_mul_le_mul_right ?_ (show 0 < 4 * π / 3 by positivity)
  --> ⊢ (∑ i, (1 - wt χ L X i)) * (4 * π / 3) ≤ θ * Ctl n X * (4 * π / 3)
  linear_combination key + h1 + h2 + h3 + 4 * π / 3 * Ctl n X * hm

lemma fluct_ge {n : ℕ} (hn : 0 < n) {d : ℝ} (hd : radius * rs ≤ d) {q} {X : Cfg (n ^ 3)} (hq : Deep (Ln n) d q X) :
    ∑ i, ∑ j, q i * q j * (rho * Fo (radius * rs) ‖X i - X j‖) ≤ n ^ 3 * (fluctuation n X + radius ^ 6) := by
  have R0 := mul_pos radius_pos rs_pos
  --> R0 : 0 < radius * rs
  have r0 := radius_pos
  --> r0 : 0 < radius
  choose v hv hv' _ using fun i j => overlap R0 (X i) (X j)
  --> v : Fin (n ^ 3) → Fin (n ^ 3) → ℝ
  --> hv : ∀ (i j : Fin (n ^ 3)), HasInt volume (fun c => bi (radius * rs) (X i) c * bi (radius * rs) (X j) c) (v i j)
  --> hv' : ∀ (i j : Fin (n ^ 3)), Fo (radius * rs) ‖X i - X j‖ ≤ v i j
  --> a✝ : ∀ (i j : Fin (n ^ 3)), v i j ≤ if ‖X i - X j‖ ≤ 2 * (radius * rs) then 4 * π / 3 * (radius * rs) ^ 3 else 0
  have e (c) : excess X c ^ 2 = ∑ i, ∑ j, bi (radius * rs) (X i) c * bi (radius * rs) (X j) c -
      2 * radius ^ 3 * ∑ i, bi (radius * rs) (X i) c + radius ^ 6 := by rw [← sum_mul_sum]; unfold excess bi; /-> ⊢ ((∑ i, if ‖X i - c‖ < radius * rs then 1 else 0) - radius ^ 3) ^ 2 = (((∑ i, if ‖X i - c‖ < radius * rs then 1 else 0) * ∑ j, if ‖X j - c‖ < radius * rs then 1 else 0) - 2 * radius ^ 3 * ∑ i, if ‖X i - c‖ < radius * rs then 1 else 0) + radius ^ 6 -/ ring
  have s := (HasInt.sum univ fun i _ => bi_has R0 (X i)).mul (2 * radius ^ 3)
  --> s : HasInt volume (fun x => 2 * radius ^ 3 * ∑ i, bi (radius * rs) (X i) x) (2 * radius ^ 3 * ∑ i, 4 * π / 3 * (radius * rs) ^ 3)
  have i : IntegrableOn (fun c => excess X c ^ 2) (cube 0 (Ln n)) := by
    simp only [e]
    --> ⊢ IntegrableOn (fun c => ∑ i, ∑ j, bi (radius * rs) (X i) c * bi (radius * rs) (X j) c - 2 * radius ^ 3 * ∑ i, bi (radius * rs) (X i) c + radius ^ 6) (cube 0 (Ln n)) volume
    exact ((HasInt.sum univ fun i _ => HasInt.sum univ fun j _ => hv i j).sub s).1.integrableOn.add (integrable_const _)
  have key := (((HasInt.sum univ fun i _ => HasInt.sum univ fun j _ => (hv i j).mul (q i * q j)).sub s).add
    ((cube_ind (Ln_nonneg n)).mul (radius ^ 6))).le ((hasInt i).ind (cube_meas _ _)) fun c => by
    --> c : Space
    --> ⊢ ∑ i, ∑ i_1, q i * q i_1 * (bi (radius * rs) (X i) c * bi (radius * rs) (X i_1) c) - 2 * radius ^ 3 * ∑ i, bi (radius * rs) (X i) c + radius ^ 6 * (cube 0 (Ln n)).indicator (fun x => 1) c ≤ (cube 0 (Ln n)).indicator (fun c => excess X c ^ 2) c
    by_cases h : c ∈ cube 0 (Ln n)
    --> h : c ∈ cube 0 (Ln n)
    · simp only [Set.indicator_of_mem h, e, mul_one]
      --> ⊢ … + radius ^ 6 ≤ ∑ i, ∑ j, bi (radius * rs) (X i) c * bi (radius * rs) (X j) c - 2 * radius ^ 3 * ∑ i, bi (radius * rs) (X i) c + radius ^ 6
      gcongr ∑ i, ∑ j, ?_ - _ + _ with i _ j
      --> i : Fin (n ^ 3);  a✝¹ : i ∈ univ;  j : Fin (n ^ 3);  a✝ : j ∈ univ
      --> ⊢ q i * q j * (bi (radius * rs) (X i) c * bi (radius * rs) (X j) c) ≤ …
      exact mul_le_of_le_one_left (mul_nonneg (bi_nonneg _ _ _) (bi_nonneg _ _ _)) (mul_le_one₀ (hq i).2.1 (hq j).1 (hq j).2.1)
    --> h : c ∉ cube 0 (Ln n)
    · rw [sum_eq_zero fun i _ => sum_eq_zero fun j _ => ?_]
      --> ⊢ 0 - 2 * radius ^ 3 * ∑ i, bi (radius * rs) (X i) c + radius ^ 6 * (cube 0 (Ln n)).indicator (fun x => 1) c ≤ (cube 0 (Ln n)).indicator (fun c => excess X c ^ 2) c
      · simpa [h, r0] using sum_nonneg fun i _ => bi_nonneg _ (X i) c
      --> i : Fin (n ^ 3);  x✝¹ : i ∈ univ;  j : Fin (n ^ 3);  x✝ : j ∈ univ
      --> ⊢ q i * q j * (bi (radius * rs) (X i) c * bi (radius * rs) (X j) c) = 0
      rcases (hq i).2.2 with k | k
      --> k : q i = 0
      · simp [k]
      --> k : X i ∈ cube d (Ln n - d)
      · rw [bi, if_neg fun l => h (cube_near k (l.le.trans hd) (by simp) (by simp))]; /-> ⊢ q i * q j * (0 * bi (radius * rs) (X j) c) = 0 -/ simp
  --> key : ∑ i, ∑ i_1, q i * q i_1 * v i i_1 - 2 * radius ^ 3 * ∑ i, 4 * π / 3 * (radius * rs) ^ 3 + radius ^ 6 * (Ln n - 0) ^ 3 ≤ ∫ (x : Space) in cube 0 (Ln n), excess X x ^ 2
  have b : ∑ i, ∑ j, q i * q j * Fo (radius * rs) ‖X i - X j‖ ≤ ∑ i, ∑ j, q i * q j * v i j :=
    sum_le_sum fun i _ => sum_le_sum fun j _ => mul_le_mul_of_nonneg_left (hv' i j) (mul_nonneg (hq i).1 (hq j).1)
  have V : rho * (4 * π / 3 * (radius * rs) ^ 3) = radius ^ 3 := by have := rs_pos; rw [rho_eq]; /-> this : 0 < rs  ⊢ (4 * π / 3 * rs ^ 3)⁻¹ * (4 * π / 3 * (radius * rs) ^ 3) = radius ^ 3 -/ field_simp
  rw [fluctuation, cell_int n fun c => excess X c ^ 2, mul_add, mul_div_cancel₀ _ (by positivity)]
  --> ⊢ … ≤ (rho * ∫ (y : Space) in cube 0 (Ln n), excess X y ^ 2) + ↑n ^ 3 * radius ^ 6
  simp only [sum_const, card_univ, Fintype.card_fin, nsmul_eq_mul, Nat.cast_pow, mul_left_comm _ rho, ← mul_sum] at key ⊢
  --> key : ∑ i, ∑ i_1, q i * q i_1 * v i i_1 - 2 * radius ^ 3 * (↑n ^ 3 * (4 * π / 3 * (radius * rs) ^ 3)) + radius ^ 6 * (Ln n - 0) ^ 3 ≤ …
  --> ⊢ rho * ∑ i, ∑ i_1, q i * q i_1 * Fo (radius * rs) ‖X i - X i_1‖ ≤ …
  linear_combination mul_le_mul_of_nonneg_left (add_le_add key b) rho_pos.le + 2 * radius ^ 3 * n ^ 3 * V - radius ^ 6 * rho_L n
end Gas
end

noncomputable section
namespace Gas
open MeasureTheory Filter Topology Real Finset
open scoped ContDiff RealInnerProductSpace
/-! The distribution of positions in a state, Hardy's inequality, and a smoothed Coulomb potential. -/
section Law
variable {N up : ℕ} {L : ℝ} {f : Sm (Cfg N)}
def pm (f : Sm (Cfg N)) : Measure (Cfg N) := volume.withDensity fun X => ENNReal.ofReal (f X ^ 2)
lemma pm_int (f : Sm (Cfg N)) (g : Cfg N → ℝ) : ∫ X, g X ∂pm f = ∫ X, g X * f X ^ 2 := by
  rw [pm, integral_withDensity_eq_integral_toReal_smul (by fun_prop) (by simp)]
  --> ⊢ ∫ (x : Cfg N), (ENNReal.ofReal (f x ^ 2)).toReal • g x ∂volume = ∫ (X : Cfg N), g X * f X ^ 2
  simp [sq_nonneg, mul_comm]
lemma pm_has {g : Cfg N → ℝ} {v : ℝ} : HasInt (pm f) g v ↔ HasInt volume (fun X => g X * f X ^ 2) v := by
  rw [HasInt, HasInt, pm_int, pm, integrable_withDensity_iff (by fun_prop) (by simp)]
  --> ⊢ Integrable (fun x => g x * (ENNReal.ofReal (f x ^ 2)).toReal) volume ∧ ∫ (X : Cfg N), g X * f X ^ 2 = v ↔ Integrable (fun X => g X * f X ^ 2) volume ∧ ∫ (x : Cfg N), g x * f x ^ 2 = v
  simp [sq_nonneg]
structure St (L : ℝ) (up : ℕ) (f : Sm (Cfg N)) : Prop where
  van : Van (Box N L) f
  anti : Anti up f
  one : IB L (f * f) = 1
lemma Van.pm (h : Van (Box N L) f) (V : Sm (Cfg N)) : HasInt (pm f) V (IB L (V * (f * f))) :=
  pm_has.2 ((((h.mul f).mul V).has (Box_compact N L)).congr (fun X => by simp [sq]) rfl)
lemma St.prob (h : St L up f) : IsProbabilityMeasure (pm f) := by
  have := (h.van.pm 1).2
  --> this : ∫ (x : Cfg N), 1 x ∂pm f = (IB L) (1 * (f * f))
  simp only [one_mul, h.one, Sm.one_apply, integral_const, smul_eq_mul, mul_one] at this
  --> this : (pm f).real Set.univ = 1
  exact isProbabilityMeasure_iff_real.2 this
lemma Van.fin (h : Van (Box N L) f) : IsFiniteMeasure (Gas.pm f) :=
  (integrable_const_iff_isFiniteMeasure (one_ne_zero (α := ℝ))).1 (h.pm 1).1
lemma Van.ae (h : Van (Box N L) f) : ∀ᵐ X ∂Gas.pm f, X ∈ Box N L ∧ X.Injective := by
  rw [Gas.pm, ae_withDensity_iff (by fun_prop)]
  --> ⊢ ∀ᵐ (x : Cfg N), ENNReal.ofReal (f x ^ 2) ≠ 0 → x ∈ Box N L ∧ Function.Injective x
  have : ∀ᵐ X : Cfg N, X.Injective := by
    simp only [Function.Injective, ae_all_iff]
    --> ⊢ ∀ (i i_1 : Fin N), ∀ᵐ (a : Cfg N), a i = a i_1 → i = i_1
    intro i j
    --> i j : Fin N  ⊢ ∀ᵐ (a : Cfg N), a i = a j → i = j
    by_cases c : i = j
    --> c : i = j
    · simp [c]
    --> c : ¬i = j
    refine measure_mono_null (fun X hX => ?_) (Measure.addHaar_submodule volume
      (LinearMap.eqLocus (LinearMap.proj i : Cfg N →ₗ[ℝ] Space) (LinearMap.proj j)) fun e => ?_)
    --> X : Cfg N;  hX : X ∈ {x | (fun a => a i = a j → i = j) x}ᶜ
    --> ⊢ X ∈ ↑((LinearMap.proj i).eqLocus (LinearMap.proj j))
    · simpa [c] using hX
    --> e : (LinearMap.proj i).eqLocus (LinearMap.proj j) = ⊤  ⊢ False
    · simpa [EE, Ne.symm c, ee] using Submodule.eq_top_iff'.1 e (EE i 0)
  exact this.mono fun X hX k => ⟨not_not.1 fun c => k (by simp [h X c]), hX⟩
lemma Van.le (h : Van (Box N L) f) {F G : Cfg N → ℝ} {a b : ℝ} (p : HasInt (Gas.pm f) F a) (q : HasInt (Gas.pm f) G b)
    (k : ∀ X ∈ Box N L, X.Injective → F X ≤ G X) : a ≤ b := p.le_ae q (h.ae.mono fun X hX => k X hX.1 hX.2)
lemma Van.cont (h : Van (Box N L) f) {g : Cfg N → ℝ} (hg : Continuous g) : HasInt (Gas.pm f) g (∫ X, g X ∂Gas.pm f) := by
  obtain ⟨C, hC⟩ := (Box_compact N L).exists_bound_of_continuousOn hg.continuousOn
  --> C : ℝ;  hC : ∀ x ∈ Box N L, ‖g x‖ ≤ C
  have := h.fin
  --> this : IsFiniteMeasure (Gas.pm f)
  exact hasInt (.of_bound hg.aestronglyMeasurable C (h.ae.mono fun X hX => hC X hX.1))
lemma Van.kinetic (h : Van (Box N L) f) : kinetic f = 1 / 2 * ∑ i, ∑ a, IB L (Gas.D (EE i a) f * Gas.D (EE i a) f) := by
  rw [← (HasInt.sum univ fun i _ => HasInt.sum univ fun a _ =>
    ((h.D (Box_compact N L) (EE i a)).mul (Gas.D (EE i a) f)).has (Box_compact N L)).2]
  --> ⊢ _root_.kinetic ⇑f = 1 / 2 * ∫ (x : Cfg N), (fun x => ∑ i, ∑ i_1, ((Gas.D (EE i i_1)) f * (Gas.D (EE i i_1)) f) x) x
  simp only [_root_.kinetic, sq]; /-> ⊢ 1 / 2 * ∫ (x : Fin N → Space), ∑ x_1, ∑ x_2, (fderiv ℝ (⇑f) x) (Pi.single x_1 (EuclideanSpace.single x_2 1)) * (fderiv ℝ (⇑f) x) (Pi.single x_1 (EuclideanSpace.single x_2 1)) = 1 / 2 * ∫ (x : Cfg N), … -/ rfl
lemma kinetic_nonneg (f : Cfg N → ℝ) : 0 ≤ kinetic f := by unfold kinetic; positivity
lemma IB_sq (f : Sm (Cfg N)) : 0 ≤ IB L (f * f) := (II_has _ _).nonneg fun _ => mul_self_nonneg _
lemma Van.QB (h : Van (Box N L) f) (V : Sm (Cfg N)) : QB L V f f = _root_.kinetic f + IB L (V * (f * f)) := by
  rw [h.kinetic]; /-> ⊢ Gas.QB L V f f = 1 / 2 * ∑ i, ∑ a, (IB L) ((Gas.D (EE i a)) f * (Gas.D (EE i a)) f) + (IB L) (V * (f * f)) -/ rfl

lemma hardy (h : Van (Box N L) f) (i j : Fin N) : ∃ v, HasInt (pm f) (fun X => 1 / ‖X i - X j‖ ^ 2) v ∧ v ≤ 8 * kinetic f := by
  have T0 := kinetic_nonneg f
  --> T0 : 0 ≤ kinetic ⇑f
  by_cases c : j = i
  --> c : j = i
  · exact ⟨0, by simpa [c] using HasInt.zero, by positivity⟩
  --> c : ¬j = i
  have key (b : ℝ) (hb : 0 < b) : ∫⁻ X, ENNReal.ofReal (‖X i - X j‖ ^ 2 + b)⁻¹ ∂pm f ≤ ENNReal.ofReal (8 * kinetic f) := by
    obtain ⟨w, hw⟩ : ∃ w : Sm (Cfg N), ∀ X, w X = (‖X i - X j‖ ^ 2 + b)⁻¹ :=
      ⟨sm _ (((ContDiff.norm_sq ℝ (f := fun X : Cfg N => X i - X j) (by fun_prop)).add (contDiff_const (c := b))).inv fun _ => by positivity), fun _ => rfl⟩
    obtain ⟨r, hr⟩ : ∃ r : Fin 3 → Sm (Cfg N), ∀ a X, r a X = X i a - X j a :=
      ⟨fun a => sm (fun X : Cfg N => X i a - X j a) (by fun_prop), fun _ _ => rfl⟩
    have dr (a) : D (EE i a) (r a) = 1 := by
      ext X; refine D_eq _ ?_
      --> X : Cfg N  ⊢ HasDerivAt (fun t => (r a) (X + t • EE i a)) (1 X) 0
      simp [hr, EE, c, ee]; /-> ⊢ HasDerivAt (HAdd.hAdd ((X i).ofLp a)) 1 0 -/ exact (hasDerivAt_id' (0 : ℝ)).const_add (X i a)
    have e : w * (∑ a, r a * r a + b • 1) = 1 := by
      ext X; simp only [Sm.mul_apply, Sm.add_apply, Sm.sum_apply]; /-> X : Cfg N  ⊢ w X * (∑ i, (r i) X * (r i) X + (b • 1) X) = 1 X -/ simpa [hw, hr, norm3, ← sq] using inv_mul_cancel₀ (show ‖X i - X j‖ ^ 2 + b ≠ 0 by positivity)
    have dw (a) : D (EE i a) w = -(w * w * (r a + r a)) := by
      have z : D (EE i a) (1 : Sm (Cfg N)) = 0 := by simpa using D_mul (EE i a) 1 1
      have k : D (EE i a) (∑ a, r a * r a) = r a + r a := by
        rw [map_sum, sum_eq_single_of_mem a (mem_univ _)]
        --> ⊢ (D (EE i a)) (r a * r a) = r a + r a
        · simp [D_mul, dr]
        --> ⊢ ∀ b ∈ univ, b ≠ a → (D (EE i a)) (r b * r b) = 0
        intro d _ hd
        --> d : Fin 3;  a✝ : d ∈ univ;  hd : d ≠ a  ⊢ (D (EE i a)) (r d * r d) = 0
        have : D (EE i a) (r d) = 0 := by
          ext X; refine D_eq _ ?_
          --> X : Cfg N  ⊢ HasDerivAt (fun t => (r d) (X + t • EE i a)) (0 X) 0
          simpa [hr, EE, c, ee, hd] using hasDerivAt_const _ _
        simp [D_mul, this]
      have := congrArg (D (EE i a)) e
      --> this : (D (EE i a)) (w * (∑ a, r a * r a + b • 1)) = (D (EE i a)) 1
      rw [D_mul, map_add, k, map_smul, z, smul_zero] at this
      --> this : w * (r a + r a + 0) + (∑ a, r a * r a + b • 1) * (D (EE i a)) w = 0
      linear_combination w * this - D (EE i a) w * e
    have w0 (X) : 0 ≤ w X := by rw [hw]; /-> ⊢ 0 ≤ (‖X i - X j‖ ^ 2 + b)⁻¹ -/ positivity
    simp only [← hw]
    --> ⊢ ∫⁻ (X : Cfg N), ENNReal.ofReal (w X) ∂pm f ≤ ENNReal.ofReal (8 * kinetic ⇑f)
    rw [← ofReal_integral_eq_lintegral_ofReal (h.pm w).1 (.of_forall w0), (h.pm w).2]
    --> ⊢ ENNReal.ofReal ((IB L) (w * (f * f))) ≤ ENNReal.ofReal (8 * kinetic ⇑f)
    refine ENNReal.ofReal_le_ofReal ?_
    --> ⊢ (IB L) (w * (f * f)) ≤ 8 * kinetic ⇑f
    have := II_mono (Box_compact N L) (f := w * (f * f))
      (g := (4 : ℝ) • ∑ a, D (EE i a) f * D (EE i a) f + (2 : ℝ) • ∑ a, D (EE i a) (w * r a * (f * f))) fun X _ => by
      --> X : Cfg N;  x✝ : X ∈ Box N L
      --> ⊢ (w * (f * f)) X ≤ (4 • ∑ a, (D (EE i a)) f * (D (EE i a)) f + 2 • ∑ a, (D (EE i a)) (w * r a * (f * f))) X
      have e' := congrArg (fun g : Sm (Cfg N) => w X * f X ^ 2 * g X) e
      --> e' : w X * f X ^ 2 * (w * (∑ a, r a * r a + b • 1)) X = w X * f X ^ 2 * 1 X
      have s (a) := sq_nonneg (2 * D (EE i a) f X + w X * r a X * f X)
      --> s : ∀ (a : Fin 3), 0 ≤ (2 * ((D (EE i a)) f) X + w X * (r a) X * f X) ^ 2
      simp only [D_mul, dr, dw, Fin.sum_univ_three, Sm.add_apply, Sm.mul_apply, Sm.smul_apply, Sm.neg_apply, Sm.one_apply] at e' ⊢
      --> e' : w X * f X ^ 2 * (w X * ((r 0) X * (r 0) X + (r 1) X * (r 1) X + (r 2) X * (r 2) X + b * 1)) = w X * f X ^ 2 * 1
      --> ⊢ (long)
      linarith [s 0, s 1, s 2, mul_nonneg hb.le (sq_nonneg (w X * f X))]
    --> this : (II ⋯) (w * (f * f)) ≤ (II ⋯) (4 • ∑ a, (D (EE i a)) f * (D (EE i a)) f + 2 • ∑ a, (D (EE i a)) (w * r a * (f * f)))
    simp only [map_add, map_smul, map_sum, ((h.mul f).mul _).ibp, sum_const_zero, smul_eq_mul] at this
    --> this : (II ⋯) (w * (f * f)) ≤ 4 * ∑ x, (II ⋯) ((D (EE i x)) f * (D (EE i x)) f) + 2 * 0
    have k := single_le_sum (f := fun i => ∑ a, IB L (D (EE i a) f * D (EE i a) f)) (fun _ _ => sum_nonneg fun _ _ => IB_sq _) (mem_univ i)
    --> k : ∑ a, (IB L) ((D (EE i a)) f * (D (EE i a)) f) ≤ ∑ x, ∑ a, (IB L) ((D (EE x a)) f * (D (EE x a)) f)
    rw [h.kinetic]; /-> ⊢ (IB L) (w * (f * f)) ≤ 8 * (1 / 2 * ∑ i, ∑ a, (IB L) ((D (EE i a)) f * (D (EE i a)) f)) -/ linarith
  have l : ∫⁻ X, ENNReal.ofReal (1 / ‖X i - X j‖ ^ 2) ∂pm f ≤ ENNReal.ofReal (8 * kinetic f) := by
    refine le_trans (le_of_eq (lintegral_congr_ae (h.ae.mono fun X hX => ?_))) ((lintegral_liminf_le (u := atTop)
      (f := fun (m : ℕ) (X : Cfg N) => ENNReal.ofReal (‖X i - X j‖ ^ 2 + 1 / (m + 1))⁻¹) fun _ => by fun_prop).trans
      (liminf_le_of_frequently_le' (.of_forall fun m => key _ (by positivity))))
    --> X : Cfg N;  hX : X ∈ Box N L ∧ Function.Injective X
    --> ⊢ (fun X => …) X = liminf (fun i_1 => ENNReal.ofReal (‖X i - X j‖ ^ 2 + 1 / (↑i_1 + 1))⁻¹) atTop
    have := sep hX.2 (Ne.symm c)
    --> this : 0 < ‖X i - X j‖
    refine (ENNReal.tendsto_ofReal ?_).liminf_eq.symm
    --> ⊢ Tendsto (fun i_1 => (‖X i - X j‖ ^ 2 + 1 / (↑i_1 + 1))⁻¹) atTop (𝓝 (1 / ‖X i - X j‖ ^ 2))
    simpa using (tendsto_one_div_add_atTop_nhds_zero_nat.const_add (‖X i - X j‖ ^ 2)).inv₀ (by positivity)
  have p : 0 ≤ᵐ[pm f] fun X => 1 / ‖X i - X j‖ ^ 2 := .of_forall fun _ => by positivity
  have I : Integrable (fun X => 1 / ‖X i - X j‖ ^ 2) (pm f) :=
    ⟨Measurable.aestronglyMeasurable (by fun_prop), (hasFiniteIntegral_iff_ofReal p).2 (l.trans_lt ENNReal.ofReal_lt_top)⟩
  rw [← ofReal_integral_eq_lintegral_ofReal I p, ENNReal.ofReal_le_ofReal_iff (by positivity)] at l
  --> l : ∫ (x : Cfg N), 1 / ‖x i - x j‖ ^ 2 ∂pm f ≤ 8 * kinetic ⇑f
  exact ⟨_, hasInt I, l⟩
def Hy (X : Cfg N) : ℝ := ∑ i, ∑ j, 1 / ‖X i - X j‖ ^ 2
lemma hardy_all (h : Van (Box N L) f) : ∃ v, HasInt (pm f) Hy v ∧ v ≤ N * (N * (8 * kinetic f)) := by
  choose v a b using hardy h
  --> v : Fin N → Fin N → ℝ;  a : ∀ (i j : Fin N), HasInt (pm f) (fun X => 1 / ‖X i - X j‖ ^ 2) (v i j)
  --> b : ∀ (i j : Fin N), v i j ≤ 8 * kinetic ⇑f
  exact ⟨_, HasInt.sum univ fun i _ => HasInt.sum univ fun j _ => a i j,
    (sum_le_sum fun i _ => sum_le_sum fun j _ => b i j).trans (by simp)⟩

def vd (δ : ℝ) (r : Space) : ℝ := (√(‖r‖ ^ 2 + δ ^ 2))⁻¹
/-- The Hessian of the smoothed Coulomb kernel at `r`, in the direction `a`. -/
def Hs (δ : ℝ) (r a : Space) : ℝ := (3 * ⟪a, r⟫ ^ 2 - (‖r‖ ^ 2 + δ ^ 2) * ‖a‖ ^ 2) * vd δ r ^ 5
variable {δ : ℝ} (hδ : 0 < δ)
include hδ
lemma vd_pos (r : Space) : 0 < vd δ r := by unfold vd; positivity
lemma vd_sq (r : Space) : (‖r‖ ^ 2 + δ ^ 2) * vd δ r ^ 2 = 1 := by
  rw [vd, inv_pow, sq_sqrt (by positivity)]; /-> ⊢ (‖r‖ ^ 2 + δ ^ 2) * (‖r‖ ^ 2 + δ ^ 2)⁻¹ = 1 -/ field_simp
lemma vd_le (r : Space) : ‖r‖ * vd δ r ≤ 1 ∧ δ * vd δ r ≤ 1 := by
  constructor <;> nlinarith [vd_sq hδ r, sq_nonneg (δ * vd δ r), sq_nonneg (‖r‖ * vd δ r)]
lemma vd_gap (r : Space) : ‖r‖ * (1 - ‖r‖ * vd δ r) ≤ δ := by
  have v := vd_pos hδ r; obtain ⟨a, b⟩ := vd_le hδ r
  --> v : 0 < vd δ r;  a : ‖r‖ * vd δ r ≤ 1;  b : δ * vd δ r ≤ 1
  have : 1 - ‖r‖ * vd δ r ≤ δ * vd δ r := by nlinarith [vd_sq hδ r, mul_pos hδ v, mul_nonneg (norm_nonneg r) v.le]
  nlinarith [norm_nonneg r]
lemma vd_cd : ContDiff ℝ ∞ (vd δ) :=
  (((contDiff_norm_sq ℝ).add contDiff_const).sqrt fun _ => by positivity).inv fun _ => by positivity
lemma Hs_cont : Continuous fun p : Space × Space => Hs δ p.1 p.2 := by
  have := (vd_cd hδ).continuous; unfold Hs; /-> this : Continuous (vd δ)  ⊢ Continuous fun p => (3 * ⟪p.2, p.1⟫ ^ 2 - (‖p.1‖ ^ 2 + δ ^ 2) * ‖p.2‖ ^ 2) * vd δ p.1 ^ 5 -/ fun_prop
lemma vd_hess (r a : Space) : D a (D a (sm _ (vd_cd hδ))) r = Hs δ r a := by
  have d (t : ℝ) : HasDerivAt (fun t : ℝ => vd δ (r + t • a)) (-⟪a, r + t • a⟫ * vd δ (r + t • a) ^ 3) t := by
    refine ((((line_deriv r a t).norm_sq.add_const (δ ^ 2)).sqrt (by positivity)).inv (by positivity)).congr_deriv ?_
    --> ⊢ -(2 * ⟪r + t • a, a⟫ / (2 * √(‖r + t • a‖ ^ 2 + δ ^ 2))) / √(‖r + t • a‖ ^ 2 + δ ^ 2) ^ 2 = -⟪a, r + t • a⟫ * vd δ (r + t • a) ^ 3
    rw [vd, real_inner_comm]; /-> ⊢ -(2 * ⟪a, r + t • a⟫ / (2 * √(‖r + t • a‖ ^ 2 + δ ^ 2))) / √(‖r + t • a‖ ^ 2 + δ ^ 2) ^ 2 = -⟪a, r + t • a⟫ * (√(‖r + t • a‖ ^ 2 + δ ^ 2))⁻¹ ^ 3 -/ ring
  refine ((Sm.has2 _ r a).unique ⟨_, d, ((hasDerivAt_const _ a).inner ℝ (line_deriv r a 0)).fun_neg.fun_mul ((d 0).fun_pow 3)⟩).trans ?_
  --> ⊢ -(⟪a, a⟫ + ⟪0, r + 0 • a⟫) * vd δ (r + 0 • a) ^ 3 + -⟪a, r + 0 • a⟫ * (↑3 * vd δ (r + 0 • a) ^ (3 - 1) * (-⟪a, r + 0 • a⟫ * vd δ (r + 0 • a) ^ 3)) = Hs δ r a
  simp [Hs]; /-> ⊢ -(‖a‖ ^ 2 * vd δ r ^ 3) + ⟪a, r⟫ * (3 * vd δ r ^ 2 * (⟪a, r⟫ * vd δ r ^ 3)) = (3 * ⟪a, r⟫ ^ 2 - (‖r‖ ^ 2 + δ ^ 2) * ‖a‖ ^ 2) * vd δ r ^ 5 -/ linear_combination (‖a‖ ^ 2 * vd δ r ^ 3) * vd_sq hδ r
omit hδ in
lemma cube_shell {f F g : ℝ → ℝ} {u : Space → ℝ} {x : Space} (hx : x ∈ cube 0 L) (hu : IntegrableOn u (cube 0 L))
    (h : ∀ y, 0 ≤ y → HasDerivAt F (g y) y) (hf : ∀ y, 0 < y → 0 ≤ g y ∧ y ^ 2 * f y = g y)
    (k : ∀ y, 0 < ‖x - y‖ → u y ≤ f ‖x - y‖) : ∫ y in cube 0 L, u y ≤ 4 * π * (F (2 * L) - F 0) := by
  have L0 : 0 ≤ L := (hx 0).1.trans (hx 0).2
  refine ((hasInt hu).ind (cube_meas 0 L)).le_ae ((shell_int le_rfl (by positivity) (fun y hy => h y hy.1) hf).refl x)
    ((Measure.ae_ne volume x).mono fun y hy => ?_)
  --> y : Space;  hy : y ≠ x  ⊢ (cube 0 L).indicator u y ≤ (Set.Ioc 0 (2 * L)).indicator f ‖x - y‖
  have p := norm_pos_iff.2 (sub_ne_zero.2 hy.symm)
  --> p : 0 < ‖x - y‖
  by_cases c : y ∈ cube 0 L
  --> c : y ∈ cube 0 L
  · have b (a) : (x a - y a) ^ 2 ≤ L ^ 2 := sq_le_sq' (by linarith [(hx a).1, (c a).2]) (by linarith [(hx a).2, (c a).1])
    have : ‖x - y‖ ≤ 2 * L := le_of_sq_le_sq (by
      --> ⊢ ‖x - y‖ ^ 2 ≤ (2 * L) ^ 2
      simp only [norm3, Fin.sum_univ_three, PiLp.sub_apply]; nlinarith [b 0, b 1, b 2]) (by positivity)
    rw [Set.indicator_of_mem c, Set.indicator_of_mem (Set.mem_Ioc.2 ⟨p, this⟩)]; /-> ⊢ u y ≤ f ‖x - y‖ -/ exact k y p
  --> c : y ∉ cube 0 L
  · rw [Set.indicator_of_notMem c]
    --> ⊢ 0 ≤ (Set.Ioc 0 (2 * L)).indicator f ‖x - y‖
    exact Set.indicator_apply_nonneg fun _ => nonneg_of_mul_nonneg_right ((hf _ p).2 ▸ (hf _ p).1) (by positivity)

lemma exists_smooth (n : ℕ) : ∃ V : Sm (Cfg N),
    (∀ X ∈ Box N (Ln n), X.Injective → |coulomb n X - V X| ≤ δ * (Hy X + 8 * π * rho * N * Ln n)) ∧
    ∀ X A, D A (D A V) X = 1 / 2 * ∑ i, ∑ j, Hs δ (X i - X j) (A i - A j) +
      -rho * ∑ i, ∫ y in cube 0 (Ln n), Hs δ (X i - y) (A i) := by
  let v := sm _ (vd_cd hδ)
  have s : ContDiff ℝ ∞ fun p : Space × Space => p.1 - p.2 := by fun_prop
  have ds (v : Sm Space) (a) : D (a, 0) (v.comp s) = (D a v).comp s := by
    ext p; rw [D_comp, ((hasFDerivAt_fst (p := p)).fun_sub hasFDerivAt_snd).fderiv]; /-> p : Space × Space  ⊢ ((D ((ContinuousLinearMap.fst ℝ Space Space - ContinuousLinearMap.snd ℝ Space Space) (a, 0))) v) (p.1 - p.2) = (((D a) v).comp s) p -/ simp
  have h1 := vd_cd hδ
  --> h1 : ContDiff ℝ ∞ (vd δ)
  obtain ⟨B, hB⟩ : ∃ B : Space → ℝ, B = fun x => ∫ y in cube 0 (Ln n), vd δ (x - y) := ⟨_, rfl⟩
  have h2 : ContDiff ℝ ∞ B := hB ▸ param_smooth (cube_compact 0 (Ln n)) (v.comp s)
  refine ⟨sm (fun X => 1 / 2 * ∑ i, ∑ j, vd δ (X i - X j) + -rho * ∑ i, B (X i) +
    (rho ^ 2 * (∫ x in cube 0 (Ln n), ∫ y in cube 0 (Ln n), 1 / ‖x - y‖) - N * vd δ 0) / 2) (by fun_prop), fun X hX hi => ?_, fun X A => ?_⟩
  --> X : Cfg N;  hX : X ∈ Box N (Ln n);  hi : Function.Injective X
  --> ⊢ |coulomb n X - (sm (fun X => 1 / 2 * ∑ i, ∑ j, vd δ (X i - X j) + -rho * ∑ i, B (X i) + ((rho ^ 2 * ∫ (x : Space) (y : Space) in cube 0 (Ln n), 1 / ‖x - y‖) - ↑N * vd δ 0) / 2) ⋯) X| ≤ …
  · have p (r : Space) (hr : 0 < ‖r‖) : |1 / ‖r‖ - vd δ r| ≤ δ * (1 / ‖r‖ ^ 2) := by
      rw [abs_of_nonneg (by rw [sub_nonneg, le_div_iff₀' hr]; /-> ⊢ ‖r‖ * vd δ r ≤ 1 -/ exact (vd_le hδ r).1)]
      --> ⊢ 1 / ‖r‖ - vd δ r ≤ δ * (1 / ‖r‖ ^ 2)
      field_simp; /-> ⊢ ‖r‖ * (1 - ‖r‖ * vd δ r) ≤ δ -/ exact vd_gap hδ r
    have a : |PS fun i j => 1 / ‖X i - X j‖ - vd δ (X i - X j)| ≤ δ * Hy X := by
      rw [Hy, sum_PS]; simp only [sub_self, norm_zero, zero_pow two_ne_zero, div_zero, sum_const_zero, add_zero, ← PS_mul]
      --> ⊢ |PS fun i j => 1 / ‖X i - X j‖ - vd δ (X i - X j)| ≤ PS fun i j => δ * (1 / ‖X i - X j‖ ^ 2)
      exact (abs_sum_le_sum_abs _ _).trans ((sum_le_sum fun _ _ => abs_sum_le_sum_abs _ _).trans (PS_le fun i j h => p _ (sep hi h)))
    have b (i) : |(∫ y in cube 0 (Ln n), 1 / ‖X i - y‖) - B (X i)| ≤ 4 * π * (2 * Ln n * δ - 0 * δ) := by
      have I := (hasInt ((cube_integrable inv_loc (Ln n)).1 (X i))).sub (cube_has (f := fun y => vd δ (X i - y)) (by have := h1.continuous; fun_prop) _)
      --> I : HasInt (volume.restrict (cube 0 (Ln n))) (fun x => 1 / ‖X i - x‖ - vd δ (X i - x)) (∫ (x : Space) in cube 0 (Ln n), 1 / ‖X i - x‖ ∂volume - ∫ (y : Space) in cube 0 (Ln n), vd δ (X i - y))
      rw [hB, ← I.2]
      --> ⊢ |∫ (x : Space) in cube 0 (Ln n), (fun x => 1 / ‖X i - x‖ - vd δ (X i - x)) x ∂volume| ≤ 4 * π * (2 * Ln n * δ - 0 * δ)
      exact abs_integral_le_integral_abs.trans (cube_shell (F := fun y => y * δ) (f := fun y => δ * (1 / y ^ 2)) (hX i) I.1.abs (fun y _ => hasDerivAt_mul_const δ)
        (fun y hy => ⟨hδ.le, by field_simp⟩) fun y => p _)
    have c := (abs_sum_le_sum_abs _ univ).trans (sum_le_sum fun i _ => b i)
    --> c : |∑ i, ((∫ (y : Space) in cube 0 (Ln n), 1 / ‖X i - y‖) - B (X i))| ≤ ∑ i, 4 * π * (2 * Ln n * δ - 0 * δ)
    have e := sum_PS fun i j => 1 / ‖X i - X j‖ - vd δ (X i - X j)
    --> e : ∑ i, ∑ j, (1 / ‖X i - X j‖ - vd δ (X i - X j)) = (PS fun i j => 1 / ‖X i - X j‖ - vd δ (X i - X j)) + ∑ i, (1 / ‖X i - X i‖ - vd δ (X i - X i))
    simp only [sum_sub_distrib, sub_self, norm_zero, div_zero, sum_const, card_univ, Fintype.card_fin, nsmul_eq_mul] at c e
    --> c : |(∑ x, ∫ (y : Space) in cube 0 (Ln n), 1 / ‖X x - y‖) - ∑ x, B (X x)| ≤ ↑N * (4 * π * (2 * Ln n * δ - 0 * δ))
    --> e : ∑ x, ∑ x_1, 1 / ‖X x - X x_1‖ - ∑ x, ∑ x_1, vd δ (X x - X x_1) = … + (↑N * 0 - ↑N * vd δ 0)
    simp only [coe_sm, coulomb_eq, En, one_mul]
    --> ⊢ |((∑ x, ∑ x_1, 1 / ‖X x - X x_1‖ - 2 * rho * ∑ x, ∫ (y : Space) in cube 0 (Ln n), 1 / ‖X x - y‖) + rho ^ 2 * …) / 2 - (1 / 2 * ∑ i, ∑ j, vd δ (X i - X j) + -rho * ∑ i, B (X i) + ((rho ^ 2 * ∫ (x : Space) (y : Space) in cube 0 (Ln n), 1 / ‖x - y‖) - ↑N * vd δ 0) / 2)| ≤ …
    rw [abs_le] at a c ⊢
    --> a : (-(δ * Hy X) ≤ …) ∧ (PS fun i j => 1 / ‖X i - X j‖ - vd δ (X i - X j)) ≤ δ * Hy X
    --> c : -(↑N * (4 * π * (2 * Ln n * δ - 0 * δ))) ≤ … ∧ (∑ x, ∫ (y : Space) in cube 0 (Ln n), 1 / ‖X x - y‖) - ∑ x, B (X x) ≤ …
    --> ⊢ -(δ * (Hy X + 8 * π * rho * ↑N * Ln n)) ≤ … ∧ ((∑ x, ∑ x_1, 1 / ‖X x - X x_1‖ - 2 * rho * ∑ x, ∫ (y : Space) in cube 0 (Ln n), 1 / ‖X x - y‖) + rho ^ 2 * ∫ (x : Space) (y : Space) in cube 0 (Ln n), 1 / ‖x - y‖) / 2 - (1 / 2 * ∑ i, ∑ j, vd δ (X i - X j) + -rho * ∑ i, B (X i) + ((rho ^ 2 * ∫ (x : Space) (y : Space) in cube 0 (Ln n), 1 / ‖x - y‖) - ↑N * vd δ 0) / 2) ≤ …
    constructor <;> linarith [mul_le_mul_of_nonneg_left c.1 rho_pos.le, mul_le_mul_of_nonneg_left c.2 rho_pos.le]
  --> X A : Cfg N
  --> ⊢ ((D A) ((D A) (sm (fun X => 1 / 2 * ∑ i, ∑ j, vd δ (X i - X j) + -rho * ∑ i, B (X i) + ((rho ^ 2 * ∫ (x : Space) (y : Space) in cube 0 (Ln n), 1 / ‖x - y‖) - ↑N * vd δ 0) / 2) ⋯))) X = …
  · refine (Sm.has2 _ X A).unique ((((Has2.sum _ fun i => Has2.sum _ fun j => ?_).mul _).add ((Has2.sum _ fun i => ?_).mul _)).add_const _)
    --> i j : Fin N  ⊢ Has2 (fun t => vd δ ((X + t • A) i - (X + t • A) j)) (Hs δ (X i - X j) (A i - A j))
    · rw [← vd_hess hδ]; simp only [Pi.add_apply, Pi.smul_apply, add_sub_add_comm, ← smul_sub]
      --> ⊢ Has2 (fun t => vd δ (X i - X j + t • (A i - A j))) (((D (A i - A j)) ((D (A i - A j)) (sm (vd δ) ⋯))) (X i - X j))
      exact v.has2 _ _
    --> i : Fin N  ⊢ Has2 (fun t => B ((X + t • A) i)) (∫ (y : Space) in cube 0 (Ln n), Hs δ (X i - y) (A i))
    · subst hB
      --> h2 : ContDiff ℝ ∞ fun x => ∫ (y : Space) in cube 0 (Ln n), vd δ (x - y)
      --> ⊢ Has2 (fun t => (fun x => ∫ (y : Space) in cube 0 (Ln n), vd δ (x - y)) ((X + t • A) i)) …
      refine ⟨_, fun t => param_curve (cube_compact 0 (Ln n)) (v.comp s) (line_deriv (X i) (A i) t),
        (param_curve _ _ (line_deriv (X i) (A i) 0)).congr_deriv ?_⟩
      --> ⊢ (II ⋯) (slice (X i + 0 • A i) ((D (A i, 0)) ((D (A i, 0)) (v.comp s)))) = ∫ (y : Space) in cube 0 (Ln n), Hs δ (X i - y) (A i)
      simp only [ds, ← vd_hess hδ, zero_smul, add_zero]; /-> ⊢ (II ⋯) (slice (X i) (((D (A i)) ((D (A i)) v)).comp s)) = ∫ (y : Space) in cube 0 (Ln n), ((D (A i)) ((D (A i)) (sm (vd δ) ⋯))) (X i - y) -/ rfl
omit hδ
lemma Van.coulomb {n : ℕ} (h : Van (Box N (Ln n)) f) : HasInt (Gas.pm f) (coulomb n) (energy (coulomb n) f - _root_.kinetic f) := by
  refine ⟨?_, by simp [energy, pm_int]⟩
  --> ⊢ Integrable (_root_.coulomb n) (Gas.pm f)
  obtain ⟨V, hV, -⟩ := exists_smooth (N := N) one_pos n
  --> V : Sm (Cfg N)
  --> hV : ∀ X ∈ Box N (Ln n), Function.Injective X → |_root_.coulomb n X - V X| ≤ 1 * (Hy X + 8 * π * rho * ↑N * Ln n)
  obtain ⟨v, hv, -⟩ := hardy_all h
  --> v : ℝ;  hv : HasInt (Gas.pm f) Hy v
  have := h.fin
  --> this : IsFiniteMeasure (Gas.pm f)
  have m : Measurable (background n) := (StronglyMeasurable.integral_prod_right'
    (f := fun p : Space × (Fin 3 → ℝ) => 1 / ‖p.1 - ∑ k, p.2 k • edge k‖) (Measurable.stronglyMeasurable (by fun_prop))).measurable
  refine ((h.pm V).1.abs.add (hv.1.add (integrable_const (8 * π * rho * N * Ln n)))).mono'
    (Measurable.aestronglyMeasurable (by unfold _root_.coulomb; fun_prop)) (h.ae.mono fun X hX => ?_)
  --> X : Cfg N;  hX : X ∈ Box N (Ln n) ∧ Function.Injective X
  --> ⊢ ‖_root_.coulomb n X‖ ≤ ((fun a => |V a|) + (Hy + fun x => 8 * π * rho * ↑N * Ln n)) X
  simp only [Pi.add_apply, Real.norm_eq_abs]
  --> ⊢ |_root_.coulomb n X| ≤ |V X| + (Hy X + 8 * π * rho * ↑N * Ln n)
  linarith [hV X hX.1 hX.2, abs_sub_abs_le_abs_sub (_root_.coulomb n X) (V X)]
lemma Van.fluct (h : Van (Box N L) f) (n : ℕ) : HasInt (Gas.pm f) (fluctuation n) (∫ X, fluctuation n X * f X ^ 2) := by
  refine ⟨Integrable.div_const ?_ _, pm_int _ _⟩
  --> ⊢ Integrable (fun x => ∫ (t : Fin 3 → ℝ) in Set.Icc 0 fun x => ↑n, excess x (∑ k, t k • edge k) ^ 2) (Gas.pm f)
  have := h.fin
  --> this : IsFiniteMeasure (Gas.pm f)
  have : IsFiniteMeasure (volume.restrict (Set.Icc (0 : Fin 3 → ℝ) fun _ => n)) := isFiniteMeasure_restrict.2 measure_Icc_lt_top.ne
  --> this : IsFiniteMeasure (volume.restrict (Set.Icc 0 fun x => ↑n))
  refine Integrable.integral_prod_left (f := fun p : Cfg N × (Fin 3 → ℝ) => excess p.1 (∑ k, p.2 k • edge k) ^ 2)
    (.of_bound (Measurable.aestronglyMeasurable ?_) ((N + |radius ^ 3|) ^ 2) (.of_forall fun p => ?_))
  --> ⊢ Measurable fun p => excess p.1 (∑ k, p.2 k • edge k) ^ 2
  · exact ((Finset.measurable_sum _ fun i _ => Measurable.ite (measurableSet_lt (by fun_prop) measurable_const)
      measurable_const measurable_const).sub_const _).pow_const _
  --> p : Cfg N × (Fin 3 → ℝ)  ⊢ ‖excess p.1 (∑ k, p.2 k • edge k) ^ 2‖ ≤ (↑N + |radius ^ 3|) ^ 2
  · rw [norm_pow]; gcongr
    --> ⊢ ‖excess p.1 (∑ k, p.2 k • edge k)‖ ≤ ↑N + |radius ^ 3|
    refine (abs_sub _ _).trans (add_le_add_left ((abs_sum_le_sum_abs _ _).trans ((sum_le_sum (g := fun _ => 1) fun i _ => ?_).trans (by simp))) _)
    --> i : Fin N;  x✝ : i ∈ univ  ⊢ |if ‖p.1 i - ∑ k, p.2 k • edge k‖ < radius * rs then 1 else 0| ≤ 1
    split_ifs <;> simp
end Law
end Gas
end

noncomputable section
namespace Gas
open MeasureTheory Filter Topology Real Finset
open scoped ContDiff RealInnerProductSpace
/-! The third-moment inequality for a plane wave that is cut off near the walls. -/
section KEst
variable {N up : ℕ} {L ε : ℝ}
def Cl (ε x y M : ℝ) : Prop := |x| ≤ M ∧ |y| ≤ M ∧ |x - y| ≤ ε * M
lemma Cl.add {x y M x' y' M' : ℝ} (h : Cl ε x y M) (k : Cl ε x' y' M') : Cl ε (x + x') (y + y') (M + M') :=
  ⟨by linarith [abs_add_le x x', h.1, k.1], by linarith [abs_add_le y y', h.2.1, k.2.1], by
    --> ⊢ |x + x' - (y + y')| ≤ ε * (M + M')
    rw [add_sub_add_comm]; /-> ⊢ |x - y + (x' - y')| ≤ ε * (M + M') -/ linarith [abs_add_le (x - y) (x' - y'), h.2.2, k.2.2]⟩
lemma abs_mul_le {x y a b : ℝ} (h : |x| ≤ a) (k : |y| ≤ b) : |x * y| ≤ a * b := by
  rw [abs_mul]; exact mul_le_mul h k (abs_nonneg _) ((abs_nonneg _).trans h)
lemma abs_add_le' {x y a b : ℝ} (h : |x| ≤ a) (k : |y| ≤ b) : |x + y| ≤ a + b := (abs_add_le _ _).trans (add_le_add h k)
lemma abs_sub_le' {x y a b : ℝ} (h : |x| ≤ a) (k : |y| ≤ b) : |x - y| ≤ a + b := (abs_sub _ _).trans (add_le_add h k)
lemma abs_conv {x y a b : ℝ} (h : |x| ≤ a) (e : y = x) (k : a ≤ b) : |y| ≤ b := e ▸ h.trans k
lemma Cl.mul {x y M x' y' M' : ℝ} (h : Cl ε x y M) (k : Cl ε x' y' M') : Cl ε (x * x') (y * y') (2 * M * M') := by
  have := (abs_nonneg _).trans (abs_mul_le h.1 k.1)
  --> this : 0 ≤ M * M'
  exact ⟨by linarith [abs_mul_le h.1 k.1], by linarith [abs_mul_le h.2.1 k.2.1],
    abs_conv (abs_add_le' (abs_mul_le h.2.2 k.1) (abs_mul_le h.2.1 k.2.2)) (by ring) (by linarith)⟩
lemma Cl.refl {x M : ℝ} (e : 0 ≤ ε) (h : |x| ≤ M) : Cl ε x x M :=
  ⟨h, h, by simpa using mul_nonneg e ((abs_nonneg _).trans h)⟩
lemma Cl.sum {x y : Fin 3 → ℝ} {M : ℝ} (h : ∀ a, Cl ε (x a) (y a) M) : Cl ε (∑ a, x a) (∑ a, y a) (3 * M) := by
  rw [Fin.sum_univ_three, Fin.sum_univ_three, show 3 * M = M + M + M by ring]; /-> ⊢ Cl ε (x 0 + x 1 + x 2) (y 0 + y 1 + y 2) (M + M + M) -/ exact ((h 0).add (h 1)).add (h 2)

def wave (χ : Sm Space) (ε : ℝ) (k : Space) (φ : ℝ) : Sm Space :=
  sm (fun x => χ (ε • x) * cos (⟪k, x⟫ + φ))
    ((χ.cd.comp (contDiff_const_smul ε)).mul ((contDiff_const.inner ℝ contDiff_id).add contDiff_const).cos)
@[simp] lemma wave_apply (χ ε k φ x) : wave χ ε k φ x = χ (ε • x) * cos (⟪k, x⟫ + φ) := rfl
lemma D_wave (χ ε k φ a) : D (ee a) (wave χ ε k φ) = k a • wave χ ε k (φ + π / 2) + ε • wave (D (ee a) χ) ε k φ := by
  ext x
  --> x : Space
  --> ⊢ ((D (ee a)) (wave χ ε k φ)) x = (k.ofLp a • wave χ ε k (φ + π / 2) + ε • wave ((D (ee a)) χ) ε k φ) x
  refine D_eq _ ?_
  --> ⊢ HasDerivAt (fun t => (wave χ ε k φ) (x + t • ee a)) (… x) 0
  simp only [wave_apply]
  --> ⊢ HasDerivAt (fun t => χ (ε • (x + t • ee a)) * cos (⟪k, x + t • ee a⟫ + φ)) … 0
  refine ((χ.curve ((line_deriv x (ee a) 0).fun_const_smul ε)).fun_mul
    (((hasDerivAt_const _ k).inner ℝ (line_deriv x (ee a) 0)).add_const φ).cos).congr_deriv ?_
  --> ⊢ ((D (ε • ee a)) χ) (ε • (x + 0 • ee a)) * cos (⟪k, x + 0 • ee a⟫ + φ) + χ (ε • (x + 0 • ee a)) * (-sin (⟪k, x + 0 • ee a⟫ + φ) * (⟪k, ee a⟫ + ⟪0, x + 0 • ee a⟫)) = … x
  simp [← add_assoc, cos_add_pi_div_two, D_apply]; /-> ⊢ ε * (fderiv ℝ (⇑χ) (ε • x)) (ee a) * cos (⟪k, x⟫ + φ) + -(χ (ε • x) * (sin (⟪k, x⟫ + φ) * k.ofLp a)) = -(k.ofLp a * (χ (ε • x) * sin (⟪k, x⟫ + φ))) + ε * ((fderiv ℝ (⇑χ) (ε • x)) (ee a) * cos (⟪k, x⟫ + φ)) -/ ring
lemma DL_snoc (l : List (Fin 3)) (a) (U : Sm Space) : DL (l ++ [a]) U = DL l (D (ee a) U) := by
  induction l <;> simp [DL, *]
lemma DL_lin (l : List (Fin 3)) (a b : ℝ) (U V : Sm Space) : DL l (a • U + b • V) = a • DL l U + b • DL l V := by
  induction l <;> simp [DL, *]
lemma wave_jet (l : List (Fin 3)) {χ : Sm Space} (h : Van (cube 0 1) χ) : ∀ᶠ C in atTop, ∀ ε, 0 ≤ ε → ε ≤ 1 → ∀ k φ x,
    Cl ε (DL l (wave χ ε k φ) x) (χ (ε • x) * (l.map (k ·)).prod * cos (⟪k, x⟫ + φ + l.length * (π / 2))) (C * (1 + ‖k‖) ^ l.length) := by
  induction l using List.reverseRecOn generalizing χ with
  | nil =>
    --> ⊢ ∀ᶠ (C : ℝ) in atTop, ∀ (ε : ℝ), 0 ≤ ε → ε ≤ 1 → ∀ (k : Space) (φ : ℝ) (x : Space), Cl ε ((DL [] (wave χ ε k φ)) x) (χ (ε • x) * (List.map (fun x => k.ofLp x) []).prod * cos (⟪k, x⟫ + φ + ↑[].length * (π / 2))) (C * (1 + ‖k‖) ^ [].length)
    obtain ⟨B, hB⟩ := χ.cont.bounded_above_of_compact_support (h.cs (cube_compact _ _))
    --> B : ℝ;  hB : ∀ (x : Space), ‖χ x‖ ≤ B
    filter_upwards [eventually_ge_atTop B] with C hC ε e0 _ k φ x
    --> C : ℝ;  hC : B ≤ C;  ε : ℝ;  e0 : 0 ≤ ε;  a✝ : ε ≤ 1;  k : Space;  φ : ℝ;  x : Space
    simpa [DL] using Cl.refl e0 (abs_mul_le ((hB (ε • x)).trans hC) (abs_cos_le_one (⟪k, x⟫ + φ)))
  | append_singleton l a ih =>
    --> a : Fin 3
    --> ih : ∀ {χ : Sm Space}, Van (cube 0 1) χ → ∀ᶠ (C : ℝ) in atTop, ∀ (ε : ℝ), 0 ≤ ε → ε ≤ 1 → ∀ (k : Space) (φ : ℝ) (x : Space), Cl ε ((DL l (wave χ ε k φ)) x) (χ (ε • x) * (List.map (fun x => k.ofLp x) l).prod * cos (⟪k, x⟫ + φ + ↑l.length * (π / 2))) (C * (1 + ‖k‖) ^ l.length)
    --> ⊢ ∀ᶠ (C : ℝ) in atTop, ∀ (ε : ℝ), 0 ≤ ε → ε ≤ 1 → ∀ (k : Space) (φ : ℝ) (x : Space), Cl ε ((DL (l ++ [a]) (wave χ ε k φ)) x) (χ (ε • x) * (List.map (fun x => k.ofLp x) (l ++ [a])).prod * cos (⟪k, x⟫ + φ + ↑(l ++ [a]).length * (π / 2))) (C * (1 + ‖k‖) ^ (l ++ [a]).length)
    obtain ⟨B, B0, h1, h2⟩ := ((eventually_ge_atTop 0).and ((ih h).and (ih (h.D (cube_compact _ _) (ee a))))).exists
    --> B : ℝ;  B0 : 0 ≤ B
    --> h1 : ∀ (ε : ℝ), 0 ≤ ε → ε ≤ 1 → ∀ (k : Space) (φ : ℝ) (x : Space), Cl ε ((DL l (wave χ ε k φ)) x) (χ (ε • x) * (List.map (fun x => k.ofLp x) l).prod * cos (⟪k, x⟫ + φ + ↑l.length * (π / 2))) (B * (1 + ‖k‖) ^ l.length)
    --> h2 : ∀ (ε : ℝ), 0 ≤ ε → ε ≤ 1 → ∀ (k : Space) (φ : ℝ) (x : Space), Cl ε ((DL l (wave ((D (ee a)) χ) ε k φ)) x) (((D (ee a)) χ) (ε • x) * (List.map (fun x => k.ofLp x) l).prod * cos (⟪k, x⟫ + φ + ↑l.length * (π / 2))) (B * (1 + ‖k‖) ^ l.length)
    filter_upwards [eventually_ge_atTop B] with C hC ε e0 e1 k φ x
    --> C : ℝ;  hC : B ≤ C;  ε : ℝ;  e0 : 0 ≤ ε;  e1 : ε ≤ 1;  k : Space;  φ : ℝ;  x : Space
    have p := h1 ε e0 e1 k (φ + π / 2) x
    --> p : Cl ε ((DL l (wave χ ε k (φ + π / 2))) x) (χ (ε • x) * (List.map (fun x => k.ofLp x) l).prod * cos (⟪k, x⟫ + (φ + π / 2) + ↑l.length * (π / 2))) (B * (1 + ‖k‖) ^ l.length)
    have q := (h2 ε e0 e1 k φ x).1
    --> q : |(DL l (wave ((D (ee a)) χ) ε k φ)) x| ≤ B * (1 + ‖k‖) ^ l.length
    have m : B * (1 + ‖k‖) ^ (l.length + 1) ≤ C * (1 + ‖k‖) ^ (l.length + 1) := by gcongr
    have z := (abs_nonneg _).trans q
    --> z : 0 ≤ B * (1 + ‖k‖) ^ l.length
    rw [DL_snoc, D_wave, DL_lin, show ⟪k, x⟫ + φ + (l ++ [a]).length * (π / 2) = ⟪k, x⟫ + (φ + π / 2) + l.length * (π / 2) by simp; /-> ⊢ ⟪k, x⟫ + φ + (↑l.length + 1) * (π / 2) = ⟪k, x⟫ + (φ + π / 2) + ↑l.length * (π / 2) -/ ring]
    --> ⊢ Cl ε ((k.ofLp a • DL l (wave χ ε k (φ + π / 2)) + ε • DL l (wave ((D (ee a)) χ) ε k φ)) x) (… * cos (⟪k, x⟫ + (φ + π / 2) + ↑l.length * (π / 2))) (C * (1 + ‖k‖) ^ (l ++ [a]).length)
    simp only [Sm.add_apply, Sm.smul_apply, List.length_append, List.length_singleton, pow_succ] at m ⊢
    --> m : B * ((1 + ‖k‖) ^ l.length * (1 + ‖k‖)) ≤ C * ((1 + ‖k‖) ^ l.length * (1 + ‖k‖))
    --> ⊢ Cl ε (k.ofLp a * (DL l (wave χ ε k (φ + π / 2))) x + ε * (DL l (wave ((D (ee a)) χ) ε k φ)) x) … (C * ((1 + ‖k‖) ^ l.length * (1 + ‖k‖)))
    exact ⟨abs_conv (abs_add_le' (abs_mul_le (coord_le k a) p.1) (abs_mul_le ((abs_of_nonneg e0).trans_le e1) q)) rfl (by linarith),
      abs_conv (abs_mul_le (coord_le k a) p.2.1) (by simp; ring) (by linarith),
      abs_conv (abs_add_le' (abs_mul_le (coord_le k a) p.2.2) (abs_mul_le (abs_of_nonneg e0).le q)) (by simp; /-> ⊢ … + … - χ (ε • x) * ((List.map (fun x => k.ofLp x) l).prod * k.ofLp a) * … = k.ofLp a * ((DL l (wave χ ε k (φ + π / 2))) x - χ (ε • x) * (List.map (fun x => k.ofLp x) l).prod * cos (⟪k, x⟫ + (φ + π / 2) + ↑l.length * (π / 2))) + ε * (DL l (wave ((D (ee a)) χ) ε k φ)) x -/ ring)
        (by linarith [mul_le_mul_of_nonneg_left m e0])⟩

lemma kin_close {u v : List (Fin 3) → ℝ} {M s z : ℝ} {g : Fin 3 → ℝ} (e : 0 ≤ ε)
    (h : ∀ l, l.length ≤ 3 → Cl ε (u l) (v l) M) (hz : |z| ≤ s) (hg : ∀ a, |g a| ≤ s) :
    kin u z g ≤ kin v z g + 3000 * (ε * M ^ 2 * s ^ 2) := by
  have z := Cl.refl e hz
  --> hz : |z✝| ≤ s;  z : Cl ε z✝ z✝ s  ⊢ kin u z✝ g ≤ kin v z✝ g + 3000 * (ε * M ^ 2 * s ^ 2)
  have g (a) := Cl.refl e (hg a)
  --> hg : ∀ (a : Fin 3), |g✝ a| ≤ s;  g : ∀ (a : Fin 3), Cl ε (g✝ a) (g✝ a) s
  --> ⊢ kin u z✝ g✝ ≤ kin v z✝ g✝ + 3000 * (ε * M ^ 2 * s ^ 2)
  have u2 (a b) := h [a, b] (by simp)
  --> u2 : ∀ (a b : Fin 3), Cl ε (u [a, b]) (v [a, b]) M
  have u3 (a b c) := h [a, b, c] (by simp)
  --> u3 : ∀ (a b c : Fin 3), Cl ε (u [a, b, c]) (v [a, b, c]) M
  have c (a) := Cl.sum fun b => ((u2 a b).mul (g b)).add ((Cl.refl e (abs_of_pos one_half_pos).le).mul ((u3 b a b).mul z))
  --> c : ∀ (a : Fin 3), Cl ε (∑ a_1, (u [a, a_1] * g✝ a_1 + 1 / 2 * (u [a_1, a, a_1] * z✝))) (∑ a_1, (v [a, a_1] * g✝ a_1 + 1 / 2 * (v [a_1, a, a_1] * z✝))) (3 * (2 * M * s + 2 * (1 / 2) * (2 * M * s)))
  have := Cl.sum fun a => ((c a).mul (c a)).add ((Cl.sum fun b => Cl.sum fun c =>
    ((Cl.refl e abs_two.le).mul (((u2 a b).mul (u2 b c)).mul (g c))).add
    ((((u3 c a b).mul (u2 b c)).add ((u2 a b).mul (u3 c b c))).mul z)).mul (g a))
  have p : 0 ≤ ε * M ^ 2 * s ^ 2 := by positivity
  unfold kin; linarith [(abs_le.1 this.2.2).2]

lemma wave_kin {χ : Sm Space} (h : Van (cube 0 1) χ) (h1 : ∀ x, 0 ≤ χ x ∧ χ x ≤ 1) : ∃ C, 0 ≤ C ∧ ∀ ε, 0 ≤ ε → ε ≤ 1 → ∀ k x,
    (∑ a, DL [a] (wave χ ε k 0) x * DL [a] (wave χ ε k 0) x + ∑ a, DL [a] (wave χ ε k (π / 2)) x * DL [a] (wave χ ε k (π / 2)) x ≤
      ‖k‖ ^ 2 + ε * C * (1 + ‖k‖) ^ 6) ∧
    ∀ z g, kin (fun l => DL l (wave χ ε k 0) x) z g + kin (fun l => DL l (wave χ ε k (π / 2)) x) z g ≤
      3 * ‖k‖ ^ 2 * (∑ a, k a * g a) ^ 2 + ‖k‖ ^ 6 / 4 * (z * z) + ε * C * (1 + ‖k‖) ^ 6 * (z * z + ∑ a, g a * g a) := by
  obtain ⟨C, C0, hC⟩ := ((eventually_ge_atTop 0).and ((List.finite_length_le (Fin 3) 3).eventually_all.2 fun l _ => wave_jet l h)).exists
  --> C : ℝ;  C0 : 0 ≤ C
  --> hC : ∀ i ∈ {l | l.length ≤ 3}, ∀ (ε : ℝ), 0 ≤ ε → ε ≤ 1 → ∀ (k : Space) (φ : ℝ) (x : Space), Cl ε ((DL i (wave χ ε k φ)) x) (χ (ε • x) * (List.map (fun x => k.ofLp x) i).prod * cos (⟪k, x⟫ + φ + ↑i.length * (π / 2))) (C * (1 + ‖k‖) ^ i.length)
  refine ⟨6000 * C ^ 2, by positivity, fun ε e0 e1 k x => ?_⟩
  --> ε : ℝ;  e0 : 0 ≤ ε;  e1 : ε ≤ 1;  k x : Space
  --> ⊢ … ≤ ‖k‖ ^ 2 + ε * (6000 * C ^ 2) * (1 + ‖k‖) ^ 6 ∧ ∀ (z : ℝ) (g : Fin 3 → ℝ), … ≤ … + ε * (6000 * C ^ 2) * (1 + ‖k‖) ^ 6 * (z * z + ∑ a, g a * g a)
  have c (φ) (l : List (Fin 3)) (hl : l.length ≤ 3) : Cl ε (DL l (wave χ ε k φ) x)
      (χ (ε • x) * (l.map (k ·)).prod * cos (⟪k, x⟫ + φ + l.length * (π / 2))) (C * (1 + ‖k‖) ^ 3) := by
    have m : C * (1 + ‖k‖) ^ l.length ≤ C * (1 + ‖k‖) ^ 3 := by gcongr; /-> ⊢ 1 ≤ 1 + ‖k‖ -/ simp
    obtain ⟨a, b, c⟩ := hC l hl ε e0 e1 k φ x
    --> a : |(DL l (wave χ ε k φ)) x| ≤ C * (1 + ‖k‖) ^ l.length
    --> b : |χ (ε • x) * (List.map (fun x => k.ofLp x) l).prod * cos (⟪k, x⟫ + φ + ↑l.length * (π / 2))| ≤ C * (1 + ‖k‖) ^ l.length
    --> c : |(DL l (wave χ ε k φ)) x - χ (ε • x) * (List.map (fun x => k.ofLp x) l).prod * cos (⟪k, x⟫ + φ + ↑l.length * (π / 2))| ≤ ε * (C * (1 + ‖k‖) ^ l.length)
    exact ⟨a.trans m, b.trans m, c.trans (mul_le_mul_of_nonneg_left m e0)⟩
  have q : χ (ε • x) ^ 2 * (sin ⟪k, x⟫ ^ 2 + cos ⟪k, x⟫ ^ 2) ≤ 1 := by
    rw [sin_sq_add_cos_sq, mul_one]; /-> ⊢ χ (ε • x) ^ 2 ≤ 1 -/ exact pow_le_one₀ (h1 _).1 (h1 _).2
  constructor
  --> ⊢ ∑ a, (DL [a] (wave χ ε k 0)) x * (DL [a] (wave χ ε k 0)) x + ∑ a, (DL [a] (wave χ ε k (π / 2))) x * (DL [a] (wave χ ε k (π / 2))) x ≤ ‖k‖ ^ 2 + ε * (6000 * C ^ 2) * (1 + ‖k‖) ^ 6
  · have d (φ) := (abs_le.1 (Cl.sum fun a => (c φ [a] (by simp)).mul (c φ [a] (by simp))).2.2).2
    --> d : ∀ (φ : ℝ), ∑ a, (DL [a] (wave χ ε k φ)) x * (DL [a] (wave χ ε k φ)) x - ∑ a, χ (ε • x) * (List.map (fun x => k.ofLp x) [a]).prod * cos (⟪k, x⟫ + φ + ↑[a].length * (π / 2)) * (χ (ε • x) * (List.map (fun x => k.ofLp x) [a]).prod * cos (⟪k, x⟫ + φ + ↑[a].length * (π / 2))) ≤ ε * (3 * (2 * (C * (1 + ‖k‖) ^ 3) * (C * (1 + ‖k‖) ^ 3)))
    have := add_le_add (d 0) (d (π / 2))
    have p : 0 ≤ ε * C ^ 2 * (1 + ‖k‖) ^ 6 := by positivity
    have r := mul_le_mul_of_nonneg_left q (sq_nonneg ‖k‖)
    --> r : ‖k‖ ^ 2 * (χ (ε • x) ^ 2 * (sin ⟪k, x⟫ ^ 2 + cos ⟪k, x⟫ ^ 2)) ≤ ‖k‖ ^ 2 * 1
    generalize 1 + ‖k‖ = K at *
    --> K : ℝ;  c : ∀ (φ : ℝ) (l : List (Fin 3)), l.length ≤ 3 → Cl ε ((DL l (wave χ ε k φ)) x) … (C * K ^ 3)
    --> d : ∀ (φ : ℝ), … ≤ ε * (3 * (2 * (C * K ^ 3) * (C * K ^ 3)));  p : 0 ≤ ε * C ^ 2 * K ^ 6
    --> ⊢ … ≤ ‖k‖ ^ 2 + ε * (6000 * C ^ 2) * K ^ 6
    simp only [norm3, Fin.sum_univ_three, List.map, List.prod_cons, List.prod_nil, List.length, Nat.cast_succ, Nat.cast_zero, zero_add,
      add_zero, one_mul, cos_add_pi_div_two, sin_add_pi_div_two] at this r ⊢
    --> r : (k.ofLp 0 ^ 2 + k.ofLp 1 ^ 2 + k.ofLp 2 ^ 2) * … ≤ (k.ofLp 0 ^ 2 + k.ofLp 1 ^ 2 + k.ofLp 2 ^ 2) * 1
    --> ⊢ (long)
    linarith
  --> ⊢ ∀ (z : ℝ) (g : Fin 3 → ℝ), kin (fun l => (DL l (wave χ ε k 0)) x) z g + kin (fun l => (DL l (wave χ ε k (π / 2))) x) z g ≤ 3 * ‖k‖ ^ 2 * (∑ a, k.ofLp a * g a) ^ 2 + ‖k‖ ^ 6 / 4 * (z * z) + ε * (6000 * C ^ 2) * (1 + ‖k‖) ^ 6 * (z * z + ∑ a, g a * g a)
  · intro z g
    --> z : ℝ;  g : Fin 3 → ℝ
    have p : 0 ≤ ∑ a, g a * g a := sum_nonneg fun _ _ => mul_self_nonneg _
    have d (φ) := kin_close (s := √(z * z + ∑ a, g a * g a)) (z := z) (g := g) e0 (c φ) (abs_le_sqrt (by linarith)) fun a => abs_le_sqrt (by
      --> φ : ℝ;  a : Fin 3  ⊢ g a ^ 2 ≤ z * z + ∑ a, g a * g a
      linarith [single_le_sum (f := fun a => g a * g a) (fun _ _ => mul_self_nonneg _) (mem_univ a), mul_self_nonneg z])
    --> d : ∀ (φ : ℝ), kin (fun l => (DL l (wave χ ε k φ)) x) z g ≤ kin (fun l => χ (ε • x) * (List.map (fun x => k.ofLp x) l).prod * cos (⟪k, x⟫ + φ + ↑l.length * (π / 2))) z g + 3000 * (ε * (C * (1 + ‖k‖) ^ 3) ^ 2 * √(z * z + ∑ a, g a * g a) ^ 2)
    refine (add_le_add (d 0) (d (π / 2))).trans ?_
    --> ⊢ kin (fun l => χ (ε • x) * (List.map (fun x => k.ofLp x) l).prod * cos (⟪k, x⟫ + 0 + ↑l.length * (π / 2))) z g + 3000 * (ε * (C * (1 + ‖k‖) ^ 3) ^ 2 * √(z * z + ∑ a, g a * g a) ^ 2) + (kin (fun l => χ (ε • x) * (List.map (fun x => k.ofLp x) l).prod * cos (⟪k, x⟫ + π / 2 + ↑l.length * (π / 2))) z g + 3000 * (ε * (C * (1 + ‖k‖) ^ 3) ^ 2 * √(z * z + ∑ a, g a * g a) ^ 2)) ≤ …
    have r := mul_le_mul_of_nonneg_left q (show 0 ≤ 3 * ‖k‖ ^ 2 * (∑ a, k a * g a) ^ 2 + (‖k‖ ^ 2) ^ 3 / 4 * z ^ 2 by positivity)
    --> r : (3 * ‖k‖ ^ 2 * (∑ a, k.ofLp a * g a) ^ 2 + (‖k‖ ^ 2) ^ 3 / 4 * z ^ 2) * (χ (ε • x) ^ 2 * (sin ⟪k, x⟫ ^ 2 + cos ⟪k, x⟫ ^ 2)) ≤ (3 * ‖k‖ ^ 2 * (∑ a, k.ofLp a * g a) ^ 2 + (‖k‖ ^ 2) ^ 3 / 4 * z ^ 2) * 1
    rw [sq_sqrt (add_nonneg (mul_self_nonneg z) p), show ‖k‖ ^ 6 = (‖k‖ ^ 2) ^ 3 by ring]
    --> ⊢ … + 3000 * (ε * (C * (1 + ‖k‖) ^ 3) ^ 2 * (z * z + ∑ a, g a * g a)) + (… + 3000 * (ε * (C * (1 + ‖k‖) ^ 3) ^ 2 * (z * z + ∑ a, g a * g a))) ≤ … + (‖k‖ ^ 2) ^ 3 / 4 * (z * z) + …
    generalize 1 + ‖k‖ = K
    --> K : ℝ
    --> ⊢ … + 3000 * (ε * (C * K ^ 3) ^ 2 * (z * z + ∑ a, g a * g a)) + (… + 3000 * (ε * (C * K ^ 3) ^ 2 * (z * z + ∑ a, g a * g a))) ≤ … + ε * (6000 * C ^ 2) * K ^ 6 * (z * z + ∑ a, g a * g a)
    simp only [kin, norm3, Fin.sum_univ_three, List.map, List.prod_cons, List.prod_nil, List.length, Nat.cast_succ, Nat.cast_zero,
      add_mul _ _ (π / 2), zero_mul, add_zero, one_mul, ← add_assoc ⟪k, x⟫, ← add_assoc (_ + π / 2), cos_add_pi_div_two, sin_add_pi_div_two] at r ⊢
    --> r : (3 * (k.ofLp 0 ^ 2 + k.ofLp 1 ^ 2 + k.ofLp 2 ^ 2) * (k.ofLp 0 * g 0 + k.ofLp 1 * g 1 + k.ofLp 2 * g 2) ^ 2 + (k.ofLp 0 ^ 2 + k.ofLp 1 ^ 2 + k.ofLp 2 ^ 2) ^ 3 / 4 * z ^ 2) * … ≤ (3 * (k.ofLp 0 ^ 2 + k.ofLp 1 ^ 2 + k.ofLp 2 ^ 2) * (k.ofLp 0 * g 0 + k.ofLp 1 * g 1 + k.ofLp 2 * g 2) ^ 2 + (k.ofLp 0 ^ 2 + k.ofLp 1 ^ 2 + k.ofLp 2 ^ 2) ^ 3 / 4 * z ^ 2) * 1
    --> ⊢ (long)
    linear_combination r

def gr (f : Sm (Cfg N)) (i : Fin N) (X : Cfg N) : Space := ∑ a, D (EE i a) f X • ee a
def Tk (L : ℝ) (f : Sm (Cfg N)) (k : Space) : ℝ := ∑ i, ∫ X in Box N L, ⟪k, gr f i X⟫ ^ 2
def Jw (χ : Sm Space) (ε : ℝ) (k : Space) (φ : ℝ) (f : Sm (Cfg N)) : Sm (Cfg N) := JJ (grad (wave χ ε k φ)) f
/-- The squared norm of the longitudinal current, applied to the state. -/
def Gjj (L : ℝ) (χ : Sm Space) (ε : ℝ) (k : Space) (f : Sm (Cfg N)) : ℝ :=
  IB L (Jw χ ε k 0 f * Jw χ ε k 0 f) + IB L (Jw χ ε k (π / 2) f * Jw χ ε k (π / 2) f)
def Hw (χ : Sm Space) (ε : ℝ) (k : Space) (V : Sm (Cfg N)) (X : Cfg N) : ℝ :=
  D (vf (grad (wave χ ε k 0)) X) (D (vf (grad (wave χ ε k 0)) X) V) X +
    D (vf (grad (wave χ ε k (π / 2))) X) (D (vf (grad (wave χ ε k (π / 2))) X) V) X
lemma K_wave {χ : Sm Space} (h : Van (cube 0 1) χ) (h1 : ∀ x, 0 ≤ χ x ∧ χ x ≤ 1) : ∃ C, 0 ≤ C ∧ ∀ L, 1 ≤ L → ∀ N up (V : Sm (Cfg N)),
    (∀ g : Sm (Cfg N), Van (Box N L) g → Anti up g → 0 ≤ QB L V g g) → ∀ k (s θ : ℝ), 0 < θ → ∃ δ > 0, ∀ f, St L up f → QB L V f f ≤ δ →
    ∀ B v, HasInt (pm f) B v → (∀ X ∈ Box N L, X.Injective → Hw χ L⁻¹ k V X ≤ B X) →
    4 * s * Gjj L χ L⁻¹ k f ≤ s ^ 2 * (N * (‖k‖ ^ 2 + L⁻¹ * C * (1 + ‖k‖) ^ 6)) + (3 * ‖k‖ ^ 2 * Tk L f k + N * (‖k‖ ^ 6 / 4) +
      L⁻¹ * C * (1 + ‖k‖) ^ 6 * (N + 2 * kinetic f) + v) + θ := by
  obtain ⟨C, C0, hC⟩ := wave_kin h h1
  --> C : ℝ;  C0 : 0 ≤ C
  refine ⟨C, C0, fun L L1 N up V hV k s θ hθ => ?_⟩
  --> L : ℝ;  L1 : 1 ≤ L;  N up : ℕ;  V : Sm (Cfg N)
  --> hV : ∀ (g : Sm (Cfg N)), Van (Box N L) g → Anti up ⇑g → 0 ≤ QB L V g g;  k : Space;  s θ : ℝ
  --> hθ : 0 < θ
  have L0 : 0 < L := by linarith
  have u (φ) : Van (cube 0 L) (wave χ L⁻¹ k φ) := fun x hx => by
    --> φ : ℝ;  x : Space;  hx : x ∉ cube 0 L  ⊢ (wave χ L⁻¹ k φ) x = 0
    rw [wave_apply, h _ fun c => hx fun a => ?_, zero_mul]
    --> c : L⁻¹ • x ∈ cube 0 1;  a : Fin 3  ⊢ x.ofLp a ∈ Set.Icc 0 L
    simpa [L0, inv_mul_le_iff₀ L0] using c a
  obtain ⟨δ, δ0, p⟩ := K_ineq up V (u 0) s (half_pos hθ) hV
  --> δ : ℝ;  δ0 : δ > 0
  obtain ⟨δ', δ0', p'⟩ := K_ineq up V (u (π / 2)) s (half_pos hθ) hV
  --> δ' : ℝ;  δ0' : δ' > 0
  refine ⟨min δ δ', by positivity, fun f hf hq B v hB hb => ?_⟩
  --> f : Sm (Cfg N);  hf : St L up f;  hq : QB L V f f ≤ min δ δ';  B : Cfg N → ℝ;  v : ℝ
  --> hB : HasInt (pm f) B v;  hb : ∀ X ∈ Box N L, Function.Injective X → Hw χ L⁻¹ k V X ≤ B X
  obtain ⟨F, a, hF⟩ := p f hf.van hf.anti hf.one (hq.trans (min_le_left _ _))
  --> F : Sm (Cfg N)
  --> a : 4 * s * (IB L) (JJ (grad (wave χ L⁻¹ k 0)) f * JJ (grad (wave χ L⁻¹ k 0)) f) ≤ (IB L) F + θ / 2
  --> hF : ∀ (X : Cfg N), F X = ∑ i, (s ^ 2 * ∑ a, (DL [a] (wave χ L⁻¹ k 0)) (X i) * (DL [a] (wave χ L⁻¹ k 0)) (X i) * (f X * f X) + kin (fun l => (DL l (wave χ L⁻¹ k 0)) (X i)) (f X) fun a => ((D (EE i a)) f) X) + ((D (vf (grad (wave χ L⁻¹ k 0)) X)) ((D (vf (grad (wave χ L⁻¹ k 0)) X)) V)) X * (f X * f X)
  obtain ⟨F', a', hF'⟩ := p' f hf.van hf.anti hf.one (hq.trans (min_le_right _ _))
  --> F' : Sm (Cfg N)
  --> a' : 4 * s * (IB L) (JJ (grad (wave χ L⁻¹ k (π / 2))) f * JJ (grad (wave χ L⁻¹ k (π / 2))) f) ≤ (IB L) F' + θ / 2
  --> hF' : ∀ (X : Cfg N), F' X = ∑ i, (s ^ 2 * ∑ a, (DL [a] (wave χ L⁻¹ k (π / 2))) (X i) * (DL [a] (wave χ L⁻¹ k (π / 2))) (X i) * (f X * f X) + kin (fun l => (DL l (wave χ L⁻¹ k (π / 2))) (X i)) (f X) fun a => ((D (EE i a)) f) X) + ((D (vf (grad (wave χ L⁻¹ k (π / 2))) X)) ((D (vf (grad (wave χ L⁻¹ k (π / 2))) X)) V)) X * (f X * f X)
  obtain ⟨W, hW⟩ : ∃ W : Sm (Cfg N), ∀ X, Hw χ L⁻¹ k V X = W X := by
    simp only [Hw, dd_dd, ← Sm.sub_apply, ← Sm.add_apply]; /-> ⊢ ∃ W, ∀ (X : Cfg N), (dd (grad (wave χ L⁻¹ k 0)) (dd (grad (wave χ L⁻¹ k 0)) V) - dd (adv (grad (wave χ L⁻¹ k 0)) (grad (wave χ L⁻¹ k 0))) V + (dd (grad (wave χ L⁻¹ k (π / 2))) (dd (grad (wave χ L⁻¹ k (π / 2))) V) - dd (adv (grad (wave χ L⁻¹ k (π / 2))) (grad (wave χ L⁻¹ k (π / 2)))) V)) X = W X -/ exact ⟨_, fun _ => rfl⟩
  have b := hf.van.le (hf.van.pm W) hB fun X x y => hW X ▸ hb X x y
  --> b : (IB L) (W * (f * f)) ≤ v
  have K := Box_compact N L
  --> K : IsCompact (Box N L)
  have t (i) : HasInt (volume.restrict (Box N L)) (fun X => ⟪k, gr f i X⟫ ^ 2) _ :=
    hasInt (ContinuousOn.integrableOn_compact K (by unfold gr; /-> i : Fin N  ⊢ ContinuousOn (fun X => ⟪k, ∑ a, ((D (EE i a)) f) X • ee a⟫ ^ 2) (Box N L) -/ fun_prop))
  --> t : ∀ (i : Fin N), HasInt (volume.restrict (Box N L)) (fun X => ⟪k, gr f i X⟫ ^ 2) (∫ (x : Cfg N) in Box N L, ⟪k, gr f i x⟫ ^ 2)
  have c := (II_has K (F + F')).le ((HasInt.sum univ fun i _ => (((t i).mul (3 * ‖k‖ ^ 2)).add ((II_has K (f * f)).mul
    (s ^ 2 * (‖k‖ ^ 2 + L⁻¹ * C * (1 + ‖k‖) ^ 6) + ‖k‖ ^ 6 / 4 + L⁻¹ * C * (1 + ‖k‖) ^ 6))).add
    ((HasInt.sum univ fun a _ => II_has K (D (EE i a) f * D (EE i a) f)).mul (L⁻¹ * C * (1 + ‖k‖) ^ 6))).add (II_has K (W * (f * f)))) fun X => by
    --> X : Cfg N
    --> ⊢ (F + F') X ≤ ∑ i, (3 * ‖k‖ ^ 2 * ⟪k, gr f i X⟫ ^ 2 + (s ^ 2 * (‖k‖ ^ 2 + L⁻¹ * C * (1 + ‖k‖) ^ 6) + ‖k‖ ^ 6 / 4 + L⁻¹ * C * (1 + ‖k‖) ^ 6) * (f * f) X + L⁻¹ * C * (1 + ‖k‖) ^ 6 * ∑ i_1, ((D (EE i i_1)) f * (D (EE i i_1)) f) X) + (W * (f * f)) X
    simp only [Sm.add_apply, Sm.mul_apply, ← hW]
    --> ⊢ F X + F' X ≤ ∑ i, (3 * ‖k‖ ^ 2 * ⟪k, gr f i X⟫ ^ 2 + … * (f X * f X) + L⁻¹ * C * (1 + ‖k‖) ^ 6 * ∑ i_1, ((D (EE i i_1)) f) X * ((D (EE i i_1)) f) X) + Hw χ L⁻¹ k V X * (f X * f X)
    rw [hF, hF', add_add_add_comm, ← add_mul, ← sum_add_distrib]
    refine add_le_add (sum_le_sum fun i _ => ?_) le_rfl
    --> i : Fin N;  x✝ : i ∈ univ
    --> ⊢ (s ^ 2 * ∑ a, (DL [a] (wave χ L⁻¹ k 0)) (X i) * (DL [a] (wave χ L⁻¹ k 0)) (X i) * (f X * f X) + kin (fun l => (DL l (wave χ L⁻¹ k 0)) (X i)) (f X) fun a => ((D (EE i a)) f) X) + (s ^ 2 * ∑ a, (DL [a] (wave χ L⁻¹ k (π / 2))) (X i) * (DL [a] (wave χ L⁻¹ k (π / 2))) (X i) * (f X * f X) + kin (fun l => (DL l (wave χ L⁻¹ k (π / 2))) (X i)) (f X) fun a => ((D (EE i a)) f) X) ≤ … + …
    obtain ⟨x, y⟩ := hC L⁻¹ (by positivity) (inv_le_one_of_one_le₀ L1) k (X i)
    --> x : ∑ a, (DL [a] (wave χ L⁻¹ k 0)) (X i) * (DL [a] (wave χ L⁻¹ k 0)) (X i) + ∑ a, (DL [a] (wave χ L⁻¹ k (π / 2))) (X i) * (DL [a] (wave χ L⁻¹ k (π / 2))) (X i) ≤ ‖k‖ ^ 2 + L⁻¹ * C * (1 + ‖k‖) ^ 6
    --> y : ∀ (z : ℝ) (g : Fin 3 → ℝ), kin (fun l => (DL l (wave χ L⁻¹ k 0)) (X i)) z g + kin (fun l => (DL l (wave χ L⁻¹ k (π / 2))) (X i)) z g ≤ 3 * ‖k‖ ^ 2 * (∑ a, k.ofLp a * g a) ^ 2 + ‖k‖ ^ 6 / 4 * (z * z) + L⁻¹ * C * (1 + ‖k‖) ^ 6 * (z * z + ∑ a, g a * g a)
    simp only [inner3, gr, sum_ee, ← sum_mul]
    --> ⊢ (s ^ 2 * ((∑ i_1, (DL [i_1] (wave χ L⁻¹ k 0)) (X i) * (DL [i_1] (wave χ L⁻¹ k 0)) (X i)) * (f X * f X)) + …) + (s ^ 2 * ((∑ i_1, (DL [i_1] (wave χ L⁻¹ k (π / 2))) (X i) * (DL [i_1] (wave χ L⁻¹ k (π / 2))) (X i)) * (f X * f X)) + …) ≤ 3 * ‖k‖ ^ 2 * (∑ x, k.ofLp x * ((D (EE i x)) f) X) ^ 2 + … + …
    linear_combination y (f X) (fun a => D (EE i a) f X) + mul_le_mul_of_nonneg_left x (sq_nonneg (s * f X))
  --> c : (II K) (F + F') ≤ ∑ i, ((3 * ‖k‖ ^ 2 * ∫ (x : Cfg N) in Box N L, ⟪k, gr f i x⟫ ^ 2) + (s ^ 2 * (‖k‖ ^ 2 + L⁻¹ * C * (1 + ‖k‖) ^ 6) + ‖k‖ ^ 6 / 4 + L⁻¹ * C * (1 + ‖k‖) ^ 6) * (II K) (f * f) + L⁻¹ * C * (1 + ‖k‖) ^ 6 * ∑ i_1, (II K) ((D (EE i i_1)) f * (D (EE i i_1)) f)) + (II K) (W * (f * f))
  have one : II K (f * f) = 1 := hf.one
  simp only [sum_add_distrib, ← mul_sum, one, sum_const, card_univ, Fintype.card_fin, nsmul_eq_mul, map_add] at c
  --> c : (II K) F + (II K) F' ≤ (3 * ‖k‖ ^ 2 * ∑ i, …) + … * (↑N * 1) + L⁻¹ * C * (1 + ‖k‖) ^ 6 * ∑ i, … + (II K) (W * (f * f))
  rw [hf.van.kinetic]; unfold Gjj Jw Tk
  --> ⊢ 4 * s * ((IB L) (JJ (grad (wave χ L⁻¹ k 0)) f * JJ (grad (wave χ L⁻¹ k 0)) f) + (IB L) (JJ (grad (wave χ L⁻¹ k (π / 2))) f * JJ (grad (wave χ L⁻¹ k (π / 2))) f)) ≤ … + ((3 * ‖k‖ ^ 2 * ∑ i, ∫ (X : Cfg N) in Box N L, ⟪k, gr f i X⟫ ^ 2) + ↑N * (‖k‖ ^ 6 / 4) + L⁻¹ * C * (1 + ‖k‖) ^ 6 * (↑N + 2 * (1 / 2 * ∑ i, ∑ a, (IB L) ((D (EE i a)) f * (D (EE i a)) f))) + v) + θ
  linear_combination a + a' + b + c

def Av (k g : Space) (q θ : ℝ) : Space := cos θ • g - (q * sin θ) • k
lemma vf_wave (χ ε k φ) (X : Cfg N) (i) : vf (grad (wave χ ε k φ)) X i =
    Av k (ε • vec (grad χ) (ε • X i)) (χ (ε • X i)) (⟪k, X i⟫ + φ) := by
  ext a
  --> a : Fin 3
  --> ⊢ (vf (grad (wave χ ε k φ)) X i).ofLp a = (Av k (ε • vec (grad χ) (ε • X i)) (χ (ε • X i)) (⟪k, X i⟫ + φ)).ofLp a
  simp only [vf, vec, Av, PiLp.sub_apply, PiLp.smul_apply, sum_ee, grad, D_wave]
  --> ⊢ (k.ofLp a • wave χ ε k (φ + π / 2) + ε • wave ((D (ee a)) χ) ε k φ) (X i) = cos (⟪k, X i⟫ + φ) • ε • ((D (ee a)) χ) (ε • X i) - (χ (ε • X i) * sin (⟪k, X i⟫ + φ)) • k.ofLp a
  simp [← add_assoc, cos_add_pi_div_two]; /-> ⊢ -(k.ofLp a * (χ (ε • X i) * sin (⟪k, X i⟫ + φ))) + ε * (((D (ee a)) χ) (ε • X i) * cos (⟪k, X i⟫ + φ)) = cos (⟪k, X i⟫ + φ) * (ε * ((D (ee a)) χ) (ε • X i)) - χ (ε • X i) * sin (⟪k, X i⟫ + φ) * k.ofLp a -/ ring
lemma Hs_pair {δ e R q q' θ θ' : ℝ} {k g g' r : Space} (hδ : 0 < δ) (R1 : 1 ≤ R) (eR : e ^ 2 ≤ 1 / R) (hq : |q'| ≤ 1)
    (h1 : ‖g‖ ≤ e) (h2 : ‖g'‖ ≤ e) (h3 : ‖g - g'‖ ≤ e ^ 2 * ‖r‖) (h4 : |q - q'| ≤ e * ‖r‖) (hθ : θ - θ' = ⟪k, r⟫) :
    Hs δ r (Av k g q (θ + 0) - Av k g' q' (θ' + 0)) + Hs δ r (Av k g q (θ + π / 2) - Av k g' q' (θ' + π / 2)) ≤
      Hs δ r k * (q ^ 2 + q' ^ 2 - 2 * (q * q') * cos ⟪k, r⟫) + 42 * e ^ 2 * (1 + ‖k‖) ^ 2 * (1 / R * (1 / ‖r‖) + nr R ‖r‖) := by
  have r0 := norm_nonneg r; have k0 := norm_nonneg k; have R0 : 0 < R := by linarith
  --> r0 : 0 ≤ ‖r‖;  k0 : 0 ≤ ‖k‖
  have v0 := vd_pos hδ r
  --> v0 : 0 < vd δ r
  have t := abs_real_inner_le_norm k r
  --> t : |⟪k, r⟫| ≤ ‖k‖ * ‖r‖
  obtain ⟨m, m0, m1, m2, m3, m4⟩ : ∃ m, 0 ≤ m ∧ m * vd δ r ^ 3 ≤ 1 / R * (1 / ‖r‖) + nr R ‖r‖ ∧ e ^ 2 * ‖r‖ ^ 2 ≤ m ∧
      |1 - cos ⟪k, r⟫| ≤ (1 + ‖k‖) ^ 2 * m ∧ ‖r‖ * |sin ⟪k, r⟫| ≤ (1 + ‖k‖) * m := by
    have a : ‖r‖ ^ 2 * vd δ r ^ 3 ≤ 1 / ‖r‖ := by
      rcases r0.eq_or_lt with z | z
      --> z : 0 = ‖r‖
      · simp [← z]
      --> z : 0 < ‖r‖
      · rw [le_div_iff₀ z]; /-> ⊢ ‖r‖ ^ 2 * vd δ r ^ 3 * ‖r‖ ≤ 1 -/ linarith [pow_le_one₀ (n := 3) (by positivity) (vd_le hδ r).1]
    rcases le_or_gt ‖r‖ R with c | c
    --> c : ‖r‖ ≤ R
    · refine ⟨‖r‖ ^ 2, by positivity, ?_, mul_le_of_le_one_left (by positivity) (eR.trans ((div_le_one R0).2 R1)), ?_, ?_⟩
      --> ⊢ ‖r‖ ^ 2 * vd δ r ^ 3 ≤ 1 / R * (1 / ‖r‖) + nr R ‖r‖
      · rw [nr, if_pos c]; /-> ⊢ ‖r‖ ^ 2 * vd δ r ^ 3 ≤ 1 / R * (1 / ‖r‖) + (1 + 1 / ‖r‖) -/ linarith [show 0 ≤ 1 / R * (1 / ‖r‖) by positivity]
      --> ⊢ |1 - cos ⟪k, r⟫| ≤ (1 + ‖k‖) ^ 2 * ‖r‖ ^ 2
      · rw [abs_of_nonneg (sub_nonneg.2 (cos_le_one _))]
        --> ⊢ 1 - cos ⟪k, r⟫ ≤ (1 + ‖k‖) ^ 2 * ‖r‖ ^ 2
        nlinarith [one_sub_sq_div_two_le_cos (x := ⟪k, r⟫), sq_le_sq' (abs_le.1 t).1 (abs_le.1 t).2, sq_nonneg (‖k‖ * ‖r‖), sq_nonneg ‖r‖]
      --> ⊢ ‖r‖ * |sin ⟪k, r⟫| ≤ (1 + ‖k‖) * ‖r‖ ^ 2
      · nlinarith [abs_sin_le_abs.trans t]
    --> c : R < ‖r‖
    · have b : ‖r‖ ≤ 1 / R * ‖r‖ ^ 2 := by rw [one_div, le_inv_mul_iff₀ R0]; /-> ⊢ R * ‖r‖ ≤ ‖r‖ ^ 2 -/ nlinarith
      refine ⟨1 / R * ‖r‖ ^ 2, by positivity, ?_, by gcongr, ?_, ?_⟩
      --> ⊢ 1 / R * ‖r‖ ^ 2 * vd δ r ^ 3 ≤ 1 / R * (1 / ‖r‖) + nr R ‖r‖
      · linarith [mul_le_mul_of_nonneg_left a (one_div_pos.2 R0).le, nr_nonneg R r]
      --> ⊢ |1 - cos ⟪k, r⟫| ≤ (1 + ‖k‖) ^ 2 * (1 / R * ‖r‖ ^ 2)
      · have := abs_cos_sub_cos_le 0 ⟪k, r⟫
        --> this : |cos 0 - cos ⟪k, r⟫| ≤ |0 - ⟪k, r⟫|
        rw [cos_zero, zero_sub, abs_neg] at this
        --> this : |1 - cos ⟪k, r⟫| ≤ |⟪k, r⟫|
        exact (this.trans t).trans (mul_le_mul (by nlinarith) b r0 (by positivity))
      --> ⊢ ‖r‖ * |sin ⟪k, r⟫| ≤ (1 + ‖k‖) * (1 / R * ‖r‖ ^ 2)
      · nlinarith [abs_sin_le_one ⟪k, r⟫]
  set A := Av k g q (θ + 0) - Av k g' q' (θ' + 0)
  --> ⊢ Hs δ r A + … ≤ …
  set B := Av k g q (θ + π / 2) - Av k g' q' (θ' + π / 2)
  --> ⊢ Hs δ r A + Hs δ r B ≤ …
  have d (w : Space) : |⟪A, w⟫ ^ 2 + ⟪B, w⟫ ^ 2 - ⟪k, w⟫ ^ 2 * (q ^ 2 + q' ^ 2 - 2 * (q * q') * cos ⟪k, r⟫)| ≤
      ‖w‖ ^ 2 * (7 * e ^ 2 * (1 + ‖k‖) ^ 2 * m) := by
    have i {g : Space} {c : ℝ} (h : ‖g‖ ≤ c) : |⟪g, w⟫| ≤ c * ‖w‖ := (abs_real_inner_le_norm _ _).trans (by gcongr)
    refine abs_conv (abs_add_le' (abs_mul_le (i h3) (i h3)) (abs_mul_le abs_two.le (abs_sub_le' (abs_mul_le (abs_mul_le (i h1) (i h2)) m3)
      (abs_mul_le (abs_mul_le (i (g := k) le_rfl) (abs_sub_le' (abs_mul_le (i h3) hq) (abs_mul_le (i h2) h4))) (le_refl |sin ⟪k, r⟫|))))) ?_ ?_
    --> ⊢ … = ⟪g - g', w⟫ * ⟪g - g', w⟫ + 2 * (⟪g, w⟫ * ⟪g', w⟫ * (1 - cos ⟪k, r⟫) - ⟪k, w⟫ * (⟪g - g', w⟫ * q' - ⟪g', w⟫ * (q - q')) * sin ⟪k, r⟫)
    · simp only [← hθ, A, B, Av, inner_sub_left, real_inner_smul_left, add_zero, cos_add_pi_div_two, sin_add_pi_div_two, cos_sub, sin_sub]
      linear_combination (⟪g, w⟫ ^ 2 + q ^ 2 * ⟪k, w⟫ ^ 2) * sin_sq_add_cos_sq θ + (⟪g', w⟫ ^ 2 + q' ^ 2 * ⟪k, w⟫ ^ 2) * sin_sq_add_cos_sq θ'
    --> ⊢ e ^ 2 * ‖r‖ * ‖w‖ * (e ^ 2 * ‖r‖ * ‖w‖) + 2 * (e * ‖w‖ * (e * ‖w‖) * ((1 + ‖k‖) ^ 2 * m) + ‖k‖ * ‖w‖ * (e ^ 2 * ‖r‖ * ‖w‖ * 1 + e * ‖w‖ * (e * ‖r‖)) * |sin ⟪k, r⟫|) ≤ …
    · have : e ^ 2 * ‖r‖ ^ 2 + 4 * ‖k‖ * (‖r‖ * |sin ⟪k, r⟫|) ≤ 5 * (1 + ‖k‖) ^ 2 * m := by
        linarith [mul_le_mul_of_nonneg_left m4 k0, mul_nonneg k0 m0, mul_nonneg (sq_nonneg ‖k‖) m0]
      linear_combination mul_le_mul_of_nonneg_left this (sq_nonneg (e * ‖w‖))
  clear_value A B
  have E0 : 0 ≤ 7 * e ^ 2 * (1 + ‖k‖) ^ 2 * m := by positivity
  have fin := mul_le_mul_of_nonneg_left m1 (show 0 ≤ 42 * e ^ 2 * (1 + ‖k‖) ^ 2 by positivity)
  --> fin : 42 * e ^ 2 * (1 + ‖k‖) ^ 2 * (m * vd δ r ^ 3) ≤ 42 * e ^ 2 * (1 + ‖k‖) ^ 2 * (1 / R * (1 / ‖r‖) + nr R ‖r‖)
  have x := mul_le_mul_of_nonneg_left (abs_le.1 (d r)).2 (show 0 ≤ 3 * vd δ r ^ 5 by positivity)
  --> x : 3 * vd δ r ^ 5 * (⟪A, r⟫ ^ 2 + ⟪B, r⟫ ^ 2 - ⟪k, r⟫ ^ 2 * (q ^ 2 + q' ^ 2 - 2 * (q * q') * cos ⟪k, r⟫)) ≤ 3 * vd δ r ^ 5 * (‖r‖ ^ 2 * (7 * e ^ 2 * (1 + ‖k‖) ^ 2 * m))
  have y := mul_le_mul_of_nonneg_left (sum_le_sum (s := univ) fun a _ => (abs_le.1 (d (ee a))).1)
    (show 0 ≤ (‖r‖ ^ 2 + δ ^ 2) * vd δ r ^ 5 by positivity)
  --> y : (‖r‖ ^ 2 + δ ^ 2) * vd δ r ^ 5 * ∑ i, -(‖ee i‖ ^ 2 * (7 * e ^ 2 * (1 + ‖k‖) ^ 2 * m)) ≤ (‖r‖ ^ 2 + δ ^ 2) * vd δ r ^ 5 * ∑ i, (⟪A, ee i⟫ ^ 2 + ⟪B, ee i⟫ ^ 2 - ⟪k, ee i⟫ ^ 2 * (q ^ 2 + q' ^ 2 - 2 * (q * q') * cos ⟪k, r⟫))
  simp only [inner_ee, norm_ee, sum_sub_distrib, sum_add_distrib, ← sum_mul, ← norm3, sum_const, card_univ, Fintype.card_fin, nsmul_eq_mul, Nat.cast_ofNat] at y
  --> y : (‖r‖ ^ 2 + δ ^ 2) * vd δ r ^ 5 * (3 * -(1 ^ 2 * (7 * e ^ 2 * (1 + ‖k‖) ^ 2 * m))) ≤ (‖r‖ ^ 2 + δ ^ 2) * vd δ r ^ 5 * (‖A‖ ^ 2 + ‖B‖ ^ 2 - ‖k‖ ^ 2 * …)
  have z := mul_nonneg E0 (show 0 ≤ 3 * δ ^ 2 * vd δ r ^ 5 by positivity)
  --> z : 0 ≤ 7 * e ^ 2 * (1 + ‖k‖) ^ 2 * m * (3 * δ ^ 2 * vd δ r ^ 5)
  unfold Hs
  --> ⊢ (3 * ⟪A, r⟫ ^ 2 - (‖r‖ ^ 2 + δ ^ 2) * ‖A‖ ^ 2) * vd δ r ^ 5 + (3 * ⟪B, r⟫ ^ 2 - (‖r‖ ^ 2 + δ ^ 2) * ‖B‖ ^ 2) * vd δ r ^ 5 ≤ (3 * ⟪k, r⟫ ^ 2 - (‖r‖ ^ 2 + δ ^ 2) * ‖k‖ ^ 2) * vd δ r ^ 5 * … + …
  linear_combination x + y + z + fin + 42 * e ^ 2 * (1 + ‖k‖) ^ 2 * m * vd δ r ^ 3 * vd_sq hδ r

lemma Hs_back {e q θ : ℝ} {k g x : Space} (L1 : 1 ≤ L) (hx : x ∈ cube 0 L) (h1 : ‖g‖ ≤ e) :
    q ^ 2 * (∫ y in cube 0 L, Hs (L⁻¹ ^ 7) (x - y) k) - ((∫ y in cube 0 L, Hs (L⁻¹ ^ 7) (x - y) (Av k g q (θ + 0))) +
      ∫ y in cube 0 L, Hs (L⁻¹ ^ 7) (x - y) (Av k g q (θ + π / 2))) ≤ 40 * π * e ^ 2 * L := by
  have L0 : 0 < L := by linarith
  have hδ : 0 < L⁻¹ ^ 7 := by positivity
  have δ1 : (L⁻¹ ^ 7) ^ 3 ≤ L ^ 3 := by gcongr; /-> ⊢ L⁻¹ ^ 7 ≤ L -/ exact (pow_le_one₀ (by positivity) (inv_le_one_of_one_le₀ L1)).trans L1
  have l1 : -log ((L⁻¹ ^ 7) ^ 3) ≤ 21 * L := by simp only [log_pow, log_inv]; push_cast; /-> ⊢ -(3 * (7 * -log L)) ≤ 21 * L -/ linarith [log_le_self L0.le]
  generalize L⁻¹ ^ 7 = δ at *
  --> δ : ℝ;  hδ : 0 < δ;  δ1 : δ ^ 3 ≤ L ^ 3;  l1 : -log (δ ^ 3) ≤ 21 * L
  --> ⊢ (q ^ 2 * ∫ (y : Space) in cube 0 L, Hs δ (x - y) k) - ((∫ (y : Space) in cube 0 L, Hs δ (x - y) (Av k g q (θ + 0))) + ∫ (y : Space) in cube 0 L, Hs δ (x - y) (Av k g q (θ + π / 2))) ≤ 40 * π * e ^ 2 * L
  have l2 : log ((2 * L) ^ 3 + δ ^ 3) ≤ 9 * L := (log_le_log (y := (3 * L) ^ 3) (by positivity) (by linarith [pow_pos L0 3])).trans (by
    --> ⊢ log ((3 * L) ^ 3) ≤ 9 * L
    rw [log_pow]; push_cast; /-> ⊢ 3 * log (3 * L) ≤ 9 * L -/ linarith [log_le_self (x := 3 * L) (by positivity)])
  have c (a : Space) := cube_has (f := fun y => Hs δ (x - y) a) ((Hs_cont hδ).comp (f := fun y => (x - y, a)) (by fun_prop)) L
  --> c : ∀ (a : Space), HasInt (volume.restrict (cube 0 L)) (fun y => Hs δ (x - y) a) (∫ (y : Space) in cube 0 L, Hs δ (x - y) a)
  have I := ((c k).mul (q ^ 2)).sub ((c (Av k g q (θ + 0))).add (c (Av k g q (θ + π / 2))))
  --> I : HasInt (volume.restrict (cube 0 L)) (fun x_1 => q ^ 2 * Hs δ (x - x_1) k - (Hs δ (x - x_1) (Av k g q (θ + 0)) + Hs δ (x - x_1) (Av k g q (θ + π / 2)))) ((q ^ 2 * ∫ (y : Space) in cube 0 L, Hs δ (x - y) k) - ((∫ (y : Space) in cube 0 L, Hs δ (x - y) (Av k g q (θ + 0))) + ∫ (y : Space) in cube 0 L, Hs δ (x - y) (Av k g q (θ + π / 2))))
  rw [← I.2]
  --> ⊢ ∫ (x_1 : Space) in cube 0 L, (fun x_2 => q ^ 2 * Hs δ (x - x_2) k - (Hs δ (x - x_2) (Av k g q (θ + 0)) + Hs δ (x - x_2) (Av k g q (θ + π / 2)))) x_1 ≤ 40 * π * e ^ 2 * L
  refine (cube_shell (f := fun y => e ^ 2 * (1 / (y ^ 3 + δ ^ 3))) hx I.1 (fun y hy =>
    (((hasDerivAt_pow 3 y).add_const (δ ^ 3)).log (by positivity)).const_mul (e ^ 2 / 3))
    (fun y hy => ⟨by positivity, by push_cast; ring⟩) fun y _ => ?_).trans ?_
  --> y : Space;  x✝ : 0 < ‖x - y‖
  --> ⊢ q ^ 2 * Hs δ (x - y) k - (Hs δ (x - y) (Av k g q (θ + 0)) + Hs δ (x - y) (Av k g q (θ + π / 2))) ≤ e ^ 2 * (1 / (‖x - y‖ ^ 3 + δ ^ 3))
  · generalize x - y = r
    --> r : Space
    --> ⊢ q ^ 2 * Hs δ r k - (Hs δ r (Av k g q (θ + 0)) + Hs δ r (Av k g q (θ + π / 2))) ≤ e ^ 2 * (1 / (‖r‖ ^ 3 + δ ^ 3))
    have v0 := vd_pos hδ r
    --> v0 : 0 < vd δ r
    have d (w : Space) : ⟪Av k g q (θ + 0), w⟫ ^ 2 + ⟪Av k g q (θ + π / 2), w⟫ ^ 2 = q ^ 2 * ⟪k, w⟫ ^ 2 + ⟪g, w⟫ ^ 2 := by
      simp only [Av, inner_sub_left, real_inner_smul_left, add_zero, cos_add_pi_div_two, sin_add_pi_div_two]
      --> ⊢ (cos θ * ⟪g, w⟫ - q * sin θ * ⟪k, w⟫) ^ 2 + (-sin θ * ⟪g, w⟫ - q * cos θ * ⟪k, w⟫) ^ 2 = q ^ 2 * ⟪k, w⟫ ^ 2 + ⟪g, w⟫ ^ 2
      linear_combination (⟪g, w⟫ ^ 2 + q ^ 2 * ⟪k, w⟫ ^ 2) * sin_sq_add_cos_sq θ
    have n := sum_congr (s₁ := univ) rfl fun a _ => d (ee a)
    --> n : ∑ a, (⟪Av k g q (θ + 0), ee a⟫ ^ 2 + ⟪Av k g q (θ + π / 2), ee a⟫ ^ 2) = ∑ a, (q ^ 2 * ⟪k, ee a⟫ ^ 2 + ⟪g, ee a⟫ ^ 2)
    simp only [inner_ee, sum_add_distrib, ← mul_sum, ← norm3] at n
    --> n : ‖Av k g q (θ + 0)‖ ^ 2 + ‖Av k g q (θ + π / 2)‖ ^ 2 = q ^ 2 * ‖k‖ ^ 2 + ‖g‖ ^ 2
    have : ‖g‖ ^ 2 * ((‖r‖ ^ 2 + δ ^ 2) * vd δ r ^ 2 * vd δ r ^ 3) ≤ e ^ 2 * (1 / (‖r‖ ^ 3 + δ ^ 3)) := by
      gcongr ?_ ^ 2 * ?_
      --> ⊢ (‖r‖ ^ 2 + δ ^ 2) * vd δ r ^ 2 * vd δ r ^ 3 ≤ 1 / (‖r‖ ^ 3 + δ ^ 3)
      rw [vd_sq hδ, le_div_iff₀ (by positivity)]
      --> ⊢ 1 * vd δ r ^ 3 * (‖r‖ ^ 3 + δ ^ 3) ≤ 1
      linarith [vd_sq hδ r, mul_le_mul_of_nonneg_left (vd_le hδ r).1 (sq_nonneg (‖r‖ * vd δ r)),
        mul_le_mul_of_nonneg_left (vd_le hδ r).2 (sq_nonneg (δ * vd δ r))]
    have p : 0 ≤ 3 * ⟪g, r⟫ ^ 2 * vd δ r ^ 5 := by positivity
    unfold Hs
    --> ⊢ q ^ 2 * ((3 * ⟪k, r⟫ ^ 2 - (‖r‖ ^ 2 + δ ^ 2) * ‖k‖ ^ 2) * vd δ r ^ 5) - ((3 * ⟪Av k g q (θ + 0), r⟫ ^ 2 - (‖r‖ ^ 2 + δ ^ 2) * ‖Av k g q (θ + 0)‖ ^ 2) * vd δ r ^ 5 + (3 * ⟪Av k g q (θ + π / 2), r⟫ ^ 2 - (‖r‖ ^ 2 + δ ^ 2) * ‖Av k g q (θ + π / 2)‖ ^ 2) * vd δ r ^ 5) ≤ e ^ 2 * (1 / (‖r‖ ^ 3 + δ ^ 3))
    linear_combination this + p + vd δ r ^ 5 * ((‖r‖ ^ 2 + δ ^ 2) * n - 3 * d r)
  --> ⊢ 4 * π * (e ^ 2 / 3 * log ((2 * L) ^ 3 + δ ^ 3) - e ^ 2 / 3 * log (0 ^ 3 + δ ^ 3)) ≤ 40 * π * e ^ 2 * L
  · rw [zero_pow three_ne_zero, zero_add]
    --> ⊢ 4 * π * (e ^ 2 / 3 * log ((2 * L) ^ 3 + δ ^ 3) - e ^ 2 / 3 * log (δ ^ 3)) ≤ 40 * π * e ^ 2 * L
    linear_combination mul_le_mul_of_nonneg_left (add_le_add l1 l2) (show 0 ≤ 4 * π * e ^ 2 / 3 by positivity)

lemma cut_lip {χ : Sm Space} (h : Van (cube 0 1) χ) : ∃ C, 1 ≤ C ∧ ∀ ε : ℝ, 0 ≤ ε → ∀ x y, ‖ε • vec (grad χ) (ε • x)‖ ≤ ε * C ∧
    ‖ε • vec (grad χ) (ε • x) - ε • vec (grad χ) (ε • y)‖ ≤ (ε * C) ^ 2 * ‖x - y‖ ∧ |χ (ε • x) - χ (ε • y)| ≤ ε * C * ‖x - y‖ := by
  have K := cube_compact 0 1
  --> K : IsCompact (cube 0 1)
  have s : HasCompactSupport (vec (grad χ)) := .intro K fun x hx => by simp [vec, grad, h.D K _ x hx]
  have c : ContDiff ℝ ∞ (vec (grad χ)) := by unfold vec; /-> ⊢ ContDiff ℝ ∞ fun x => ∑ a, (grad χ a) x • ee a -/ fun_prop
  obtain ⟨A, hA⟩ := c.continuous.bounded_above_of_compact_support s
  --> A : ℝ;  hA : ∀ (x : Space), ‖vec (grad χ) x‖ ≤ A
  obtain ⟨B, hB⟩ := c.lipschitzWith_of_hasCompactSupport s (by simp)
  --> B : NNReal;  hB : LipschitzWith B (vec (grad χ))
  obtain ⟨B', hB'⟩ := χ.cd.lipschitzWith_of_hasCompactSupport (h.cs K) (by simp)
  --> B' : NNReal;  hB' : LipschitzWith B' ⇑χ
  obtain ⟨C, c1, c2, c3, c4⟩ := ((eventually_ge_atTop (1 : ℝ)).and ((eventually_ge_atTop A).and
    ((eventually_ge_atTop (B : ℝ)).and (eventually_ge_atTop (B' : ℝ))))).exists
  --> C : ℝ;  c1 : 1 ≤ C;  c2 : A ≤ C;  c3 : ↑B ≤ C;  c4 : ↑B' ≤ C
  refine ⟨C, c1, fun ε e0 x y => ?_⟩
  --> ε : ℝ;  e0 : 0 ≤ ε;  x y : Space
  have a := (hB.norm_sub_le (ε • x) (ε • y)).trans (mul_le_mul_of_nonneg_right (show (B : ℝ) ≤ C ^ 2 by nlinarith) (norm_nonneg _))
  --> a : ‖vec (grad χ) (ε • x) - vec (grad χ) (ε • y)‖ ≤ C ^ 2 * ‖ε • x - ε • y‖
  have b := (hB'.norm_sub_le (ε • x) (ε • y)).trans (mul_le_mul_of_nonneg_right c4 (norm_nonneg _))
  --> b : ‖χ (ε • x) - χ (ε • y)‖ ≤ C * ‖ε • x - ε • y‖
  simp only [← smul_sub, norm_smul, Real.norm_eq_abs, abs_of_nonneg e0] at a b ⊢
  --> a : ‖vec (grad χ) (ε • x) - vec (grad χ) (ε • y)‖ ≤ C ^ 2 * (ε * ‖x - y‖)
  --> b : |χ (ε • x) - χ (ε • y)| ≤ C * (ε * ‖x - y‖)
  --> ⊢ ε * ‖vec (grad χ) (ε • x)‖ ≤ ε * C ∧ ε * ‖vec (grad χ) (ε • x) - vec (grad χ) (ε • y)‖ ≤ (ε * C) ^ 2 * ‖x - y‖ ∧ …
  exact ⟨by gcongr; exact (hA _).trans c2, by linarith [mul_le_mul_of_nonneg_left a e0], by linarith⟩

/-- The potential part of the third moment. -/
def Hm (L δ : ℝ) (q : Fin N → ℝ) (k : Space) (X : Cfg N) : ℝ :=
  1 / 2 * ∑ i, ∑ j, Hs δ (X i - X j) k * (q i ^ 2 + q j ^ 2 - 2 * (q i * q j) * cos ⟪k, X i - X j⟫) -
    rho * ∑ i, q i ^ 2 * ∫ y in cube 0 L, Hs δ (X i - y) k
lemma Ln_small {f : ℝ → ℝ} (h : Continuous f) {θ : ℝ} (h0 : f 0 < θ) : ∀ᶠ n in atTop, f (Ln n)⁻¹ ≤ θ :=
  ((h.tendsto 0).comp Ln_top.inv_tendsto_atTop).eventually_le_const h0
lemma coul_hess {χ : Sm Space} (h : Van (cube 0 1) χ) (h1 : ∀ x, 0 ≤ χ x ∧ χ x ≤ 1) {θ : ℝ} (hθ : 0 < θ) :
    ∀ᶠ n : ℕ in atTop, ∃ V : Sm (Cfg (n ^ 3)), ∀ X ∈ Box _ (Ln n), X.Injective →
      |coulomb n X - V X| ≤ (Ln n)⁻¹ ^ 7 * Hy X + θ * n ^ 3 ∧
      ∀ k, Hw χ (Ln n)⁻¹ k V X ≤ Hm (Ln n) ((Ln n)⁻¹ ^ 7) (wt χ (Ln n) X) k X + 3 * θ * (1 + ‖k‖) ^ 2 * Ctl n X := by
  obtain ⟨C, C1, hC⟩ := cut_lip h
  --> C : ℝ;  C1 : 1 ≤ C
  --> hC : ∀ (ε : ℝ), 0 ≤ ε → ∀ (x y : Space), ‖ε • vec (grad χ) (ε • x)‖ ≤ ε * C ∧ ‖ε • vec (grad χ) (ε • x) - ε • vec (grad χ) (ε • y)‖ ≤ (ε * C) ^ 2 * ‖x - y‖ ∧ |χ (ε • x) - χ (ε • y)| ≤ ε * C * ‖x - y‖
  obtain ⟨A, A0, hA⟩ := ctl_inv
  --> A : ℝ;  A0 : 0 < A
  --> hA : ∀ᶠ (n : ℕ) in atTop, ∀ (X : Cfg (n ^ 3)), Function.Injective X → ∑ i, ∑ j, 1 / ‖X i - X j‖ ≤ A * Ln n ^ 2 * Ctl n X
  obtain ⟨η, η0, η1, hη⟩ := small (f := fun η => 21 * C ^ 2 * η * A) (by fun_prop) (θ := θ) (by simpa) one_pos
  --> η : ℝ;  η0 : 0 < η;  η1 : η < 1;  hη : 21 * C ^ 2 * η * A < θ
  obtain ⟨B, B0, hB⟩ := ctl_nr η⁻¹
  --> B : ℝ;  B0 : 0 < B
  --> hB : ∀ᶠ (n : ℕ) in atTop, ∀ (X : Cfg (n ^ 3)), Function.Injective X → ∑ i, ∑ j, nr η⁻¹ ‖X i - X j‖ ≤ B * Ctl n X
  have r0 := rho_pos
  --> r0 : 0 < rho
  filter_upwards [hA, hB, ctl_vs, Ln_top.eventually_ge_atTop 1, Ln_small (f := fun e => (e * C) ^ 2) (by fun_prop) (θ := η) (by simpa),
    Ln_small (f := fun e => 21 * (e * C) ^ 2 * B) (by fun_prop) (θ := θ) (by simpa),
    Ln_small (f := fun e => 40 * π * rho * C ^ 2 * e) (by fun_prop) (θ := θ) (by simpa),
    Ln_small (f := fun e => 8 * π * rho * e ^ 6) (by fun_prop) (θ := θ) (by simpa)] with n hA hB hN L1 s1 s2 s3 s4
  --> n : ℕ
  --> hA : ∀ (X : Cfg (n ^ 3)), Function.Injective X → ∑ i, ∑ j, 1 / ‖X i - X j‖ ≤ A * Ln n ^ 2 * Ctl n X
  --> hB : ∀ (X : Cfg (n ^ 3)), Function.Injective X → ∑ i, ∑ j, nr η⁻¹ ‖X i - X j‖ ≤ B * Ctl n X
  --> hN : ∀ (X : Cfg (n ^ 3)), Function.Injective X → ↑n ^ 3 ≤ Ctl n X ∧ (PS fun i j => vs 1 ‖X i - X j‖) ≤ 2 * Ctl n X
  --> L1 : 1 ≤ Ln n;  s1 : ((Ln n)⁻¹ * C) ^ 2 ≤ η;  s2 : 21 * ((Ln n)⁻¹ * C) ^ 2 * B ≤ θ
  --> s3 : 40 * π * rho * C ^ 2 * (Ln n)⁻¹ ≤ θ;  s4 : 8 * π * rho * (Ln n)⁻¹ ^ 6 ≤ θ
  have e0 : 0 < (Ln n)⁻¹ := by positivity
  have eL : (Ln n)⁻¹ * Ln n = 1 := by field_simp
  obtain ⟨V, v1, v2⟩ := exists_smooth (N := n ^ 3) (pow_pos e0 7) n
  --> V : Sm (Cfg (n ^ 3))
  --> v1 : ∀ X ∈ Box (n ^ 3) (Ln n), Function.Injective X → |coulomb n X - V X| ≤ (Ln n)⁻¹ ^ 7 * (Hy X + 8 * π * rho * ↑(n ^ 3) * Ln n)
  --> v2 : ∀ (X A : Cfg (n ^ 3)), ((D A) ((D A) V)) X = 1 / 2 * ∑ i, ∑ j, Hs ((Ln n)⁻¹ ^ 7) (X i - X j) (A i - A j) + -rho * ∑ i, ∫ (y : Space) in cube 0 (Ln n), Hs ((Ln n)⁻¹ ^ 7) (X i - y) (A i)
  generalize Ln n = L at *
  --> L : ℝ
  --> hA : ∀ (X : Cfg (n ^ 3)), Function.Injective X → ∑ i, ∑ j, 1 / ‖X i - X j‖ ≤ A * L ^ 2 * Ctl n X
  --> L1 : 1 ≤ L;  s1 : (L⁻¹ * C) ^ 2 ≤ η;  s2 : 21 * (L⁻¹ * C) ^ 2 * B ≤ θ
  --> s3 : 40 * π * rho * C ^ 2 * L⁻¹ ≤ θ;  s4 : 8 * π * rho * L⁻¹ ^ 6 ≤ θ;  e0 : 0 < L⁻¹;  eL : L⁻¹ * L = 1
  --> v1 : ∀ X ∈ Box (n ^ 3) L, Function.Injective X → |coulomb n X - V X| ≤ L⁻¹ ^ 7 * (Hy X + 8 * π * rho * ↑(n ^ 3) * L)
  --> v2 : ∀ (X A : Cfg (n ^ 3)), ((D A) ((D A) V)) X = 1 / 2 * ∑ i, ∑ j, Hs (L⁻¹ ^ 7) (X i - X j) (A i - A j) + -rho * ∑ i, ∫ (y : Space) in cube 0 L, Hs (L⁻¹ ^ 7) (X i - y) (A i)
  --> ⊢ ∃ V, ∀ X ∈ Box (n ^ 3) L, Function.Injective X → |coulomb n X - V X| ≤ L⁻¹ ^ 7 * Hy X + θ * ↑n ^ 3 ∧ ∀ (k : Space), Hw χ L⁻¹ k V X ≤ Hm L (L⁻¹ ^ 7) (wt χ L X) k X + 3 * θ * (1 + ‖k‖) ^ 2 * Ctl n X
  refine ⟨V, fun X hX hi => ⟨(v1 X hX hi).trans ?_, fun k => ?_⟩⟩
  --> X : Cfg (n ^ 3);  hX : X ∈ Box (n ^ 3) L;  hi : Function.Injective X
  --> ⊢ L⁻¹ ^ 7 * (Hy X + 8 * π * rho * ↑(n ^ 3) * L) ≤ L⁻¹ ^ 7 * Hy X + θ * ↑n ^ 3
  · push_cast
    --> ⊢ L⁻¹ ^ 7 * (Hy X + 8 * π * rho * ↑n ^ 3 * L) ≤ L⁻¹ ^ 7 * Hy X + θ * ↑n ^ 3
    linear_combination mul_le_mul_of_nonneg_left s4 (show (0 : ℝ) ≤ n ^ 3 by positivity) + 8 * π * rho * L⁻¹ ^ 6 * n ^ 3 * eL
  --> X : Cfg (n ^ 3);  hX : X ∈ Box (n ^ 3) L;  hi : Function.Injective X;  k : Space
  have c := hC L⁻¹ e0.le
  --> c : ∀ (x y : Space), ‖L⁻¹ • vec (grad χ) (L⁻¹ • x)‖ ≤ L⁻¹ * C ∧ ‖L⁻¹ • vec (grad χ) (L⁻¹ • x) - L⁻¹ • vec (grad χ) (L⁻¹ • y)‖ ≤ (L⁻¹ * C) ^ 2 * ‖x - y‖ ∧ |χ (L⁻¹ • x) - χ (L⁻¹ • y)| ≤ L⁻¹ * C * ‖x - y‖
  have p := sum_le_sum (s := univ) fun i _ => sum_le_sum (s := univ) fun j _ =>
    Hs_pair (R := η⁻¹) (pow_pos e0 7) ((one_le_inv₀ η0).2 η1.le) (by simpa using s1) ((abs_of_nonneg (h1 _).1).trans_le (h1 _).2)
      (c (X i) 0).1 (c (X j) 0).1 (c (X i) (X j)).2.1 (c (X i) (X j)).2.2 (inner_sub_right k _ _).symm
  have q := mul_le_mul_of_nonneg_left (sum_le_sum (s := univ) fun i _ =>
    Hs_back (q := χ (L⁻¹ • X i)) (θ := ⟪k, X i⟫) (k := k) L1 (hX i) (c (X i) 0).1) r0.le
  --> q : rho * ∑ i, ((χ (L⁻¹ • X i) ^ 2 * ∫ (y : Space) in cube 0 L, Hs (L⁻¹ ^ 7) (X i - y) k) - ((∫ (y : Space) in cube 0 L, Hs (L⁻¹ ^ 7) (X i - y) (Av k (L⁻¹ • vec (grad χ) (L⁻¹ • X i)) (χ (L⁻¹ • X i)) (⟪k, X i⟫ + 0))) + ∫ (y : Space) in cube 0 L, Hs (L⁻¹ ^ 7) (X i - y) (Av k (L⁻¹ • vec (grad χ) (L⁻¹ • X i)) (χ (L⁻¹ • X i)) (⟪k, X i⟫ + π / 2)))) ≤ rho * ∑ i, 40 * π * (L⁻¹ * C) ^ 2 * L
  have Z0 : 0 ≤ Ctl n X := le_trans (by positivity) (hN X hi).1
  have K1 : 1 ≤ (1 + ‖k‖) ^ 2 := one_le_pow₀ (by simp)
  simp only [Hw, v2, vf_wave, Hm, wt]
  generalize (1 + ‖k‖) ^ 2 = K at *
  --> K : ℝ;  K1 : 1 ≤ K  ⊢ (long)
  simp only [sum_add_distrib, sum_sub_distrib, ← mul_sum, sum_const, card_univ, Fintype.card_fin, nsmul_eq_mul, Nat.cast_pow, one_div η⁻¹, inv_inv] at p q
  --> q : rho * ((∑ x, χ (L⁻¹ • X x) ^ 2 * ∫ (y : Space) in cube 0 L, Hs (L⁻¹ ^ 7) (X x - y) k) - ((∑ x, ∫ (y : Space) in cube 0 L, Hs (L⁻¹ ^ 7) (X x - y) (Av k (L⁻¹ • vec (grad χ) (L⁻¹ • X x)) (χ (L⁻¹ • X x)) (⟪k, X x⟫ + 0))) + ∑ x, ∫ (y : Space) in cube 0 L, Hs (L⁻¹ ^ 7) (X x - y) (Av k (L⁻¹ • vec (grad χ) (L⁻¹ • X x)) (χ (L⁻¹ • X x)) (⟪k, X x⟫ + π / 2)))) ≤ rho * (40 * π * (L⁻¹ * C) ^ 2 * (↑n ^ 3 * L))
  --> ⊢ (long)
  have a := mul_le_mul_of_nonneg_left (hA X hi) (show 0 ≤ 21 * (L⁻¹ * C) ^ 2 * K * η by positivity)
  --> a : 21 * (L⁻¹ * C) ^ 2 * K * η * ∑ i, ∑ j, 1 / ‖X i - X j‖ ≤ 21 * (L⁻¹ * C) ^ 2 * K * η * (A * L ^ 2 * Ctl n X)
  --> ⊢ (long)
  have b := mul_le_mul_of_nonneg_left (hB X hi) (show 0 ≤ 21 * (L⁻¹ * C) ^ 2 * K by positivity)
  --> b : 21 * (L⁻¹ * C) ^ 2 * K * ∑ i, ∑ j, nr η⁻¹ ‖X i - X j‖ ≤ 21 * (L⁻¹ * C) ^ 2 * K * (B * Ctl n X)
  --> ⊢ (long)
  have d := mul_le_mul_of_nonneg_left (add_le_add hη.le s2) (show 0 ≤ K * Ctl n X by positivity)
  --> d : K * Ctl n X * (21 * C ^ 2 * η * A + 21 * (L⁻¹ * C) ^ 2 * B) ≤ K * Ctl n X * (θ + θ)  ⊢ (long)
  have f := mul_le_mul s3 ((hN X hi).1.trans (le_mul_of_one_le_left Z0 K1)) (by positivity) hθ.le
  --> f : 40 * π * rho * C ^ 2 * L⁻¹ * ↑n ^ 3 ≤ θ * (K * Ctl n X)  ⊢ (long)
  linear_combination 1 / 2 * p + q + a + b + d + f + (40 * π * rho * C ^ 2 * L⁻¹ * n ^ 3 + 21 * C ^ 2 * K * η * A * Ctl n X * (L⁻¹ * L + 1)) * eL

lemma pert_hess {χ F : Sm Space} {R : ℝ} (h : Van (cube 0 1) χ) (h1 : ∀ x, 0 ≤ χ x ∧ χ x ≤ 1) (hF : Van (Metric.closedBall 0 R) F) :
    ∃ C, 0 ≤ C ∧ ∀ᶠ n : ℕ in atTop, ∃ P : Sm (Cfg (n ^ 3)), (∀ X, P X = ∑ i, ∑ j, wt χ (Ln n) X i * wt χ (Ln n) X j * F (X i - X j)) ∧
      ∀ X, X.Injective → ∀ k, Hw χ (Ln n)⁻¹ k P X ≤ C * (1 + ‖k‖) ^ 2 * Ctl n X := by
  obtain ⟨C, C1, hC⟩ := cut_lip h
  --> C : ℝ;  C1 : 1 ≤ C
  --> hC : ∀ (ε : ℝ), 0 ≤ ε → ∀ (x y : Space), ‖ε • vec (grad χ) (ε • x)‖ ≤ ε * C ∧ ‖ε • vec (grad χ) (ε • x) - ε • vec (grad χ) (ε • y)‖ ≤ (ε * C) ^ 2 * ‖x - y‖ ∧ |χ (ε • x) - χ (ε • y)| ≤ ε * C * ‖x - y‖
  obtain ⟨B, B0, hB⟩ := ctl_nr R
  --> B : ℝ;  B0 : 0 < B
  --> hB : ∀ᶠ (n : ℕ) in atTop, ∀ (X : Cfg (n ^ 3)), Function.Injective X → ∑ i, ∑ j, nr R ‖X i - X j‖ ≤ B * Ctl n X
  obtain ⟨T, hT⟩ : ∃ T : Sm (Space × Space × Space), ∀ p, T p = χ p.1 * χ p.2.1 * F p.2.2 :=
    ⟨sm (fun p : Space × Space × Space => χ p.1 * χ p.2.1 * F p.2.2) (by fun_prop), fun _ => rfl⟩
  have K := (cube_compact 0 1).prod ((cube_compact 0 1).prod (isCompact_closedBall (0 : Space) R))
  --> K : IsCompact (cube 0 1 ×ˢ cube 0 1 ×ˢ Metric.closedBall 0 R)
  have v : Van (cube 0 1 ×ˢ cube 0 1 ×ˢ Metric.closedBall 0 R) T := fun p hp => by
    --> p : Space × Space × Space;  hp : p ∉ cube 0 1 ×ˢ cube 0 1 ×ˢ Metric.closedBall 0 R  ⊢ T p = 0
    simp only [Set.mem_prod, not_and_or] at hp
    --> hp : p.1 ∉ cube 0 1 ∨ p.2.1 ∉ cube 0 1 ∨ p.2.2 ∉ Metric.closedBall 0 R
    rcases hp with c | c | c <;> first | simp [hT, h _ c] | simp [hT, hF _ c]
  obtain ⟨A, hA⟩ := ((T.cd.fderiv_right (m := 1) (by decide)).continuous_fderiv (by simp)).bounded_above_of_compact_support (((v.cs K).fderiv ℝ).fderiv ℝ)
  --> A : ℝ;  hA : ∀ (x : Space × Space × Space), ‖fderiv ℝ (fderiv ℝ ⇑T) x‖ ≤ A
  have A0 : 0 ≤ A := (norm_nonneg (fderiv ℝ (fderiv ℝ T) 0)).trans (hA 0)
  have d (p w) (m : ℝ) (hw : ‖w‖ ≤ m) : D w (D w T) p ≤ A * m ^ 2 * nr R ‖p.2.2‖ := by
    have m0 := (norm_nonneg _).trans hw
    --> m0 : 0 ≤ m
    by_cases c : ‖p.2.2‖ ≤ R
    --> c : ‖p.2.2‖ ≤ R
    · rw [DD_apply]
      --> ⊢ ((fderiv ℝ (fderiv ℝ ⇑T) p) w) w ≤ A * m ^ 2 * nr R ‖p.2.2‖
      refine (le_abs_self _).trans (((fderiv ℝ (fderiv ℝ T) p).le_opNorm₂ w w).trans (le_trans ?_ (le_mul_of_one_le_right (by positivity) (nr_ge c))))
      --> ⊢ ‖fderiv ℝ (fderiv ℝ ⇑T) p‖ * ‖w‖ * ‖w‖ ≤ A * m ^ 2
      rw [sq, ← mul_assoc]; gcongr; /-> ⊢ ‖fderiv ℝ (fderiv ℝ ⇑T) p‖ ≤ A -/ exact hA _
    --> c : ¬‖p.2.2‖ ≤ R
    · rw [(v.D K w).D K w p fun k => c (by simpa using k.2.2), nr, if_neg c, mul_zero]
  refine ⟨8 * A * B, by positivity, ?_⟩
  --> ⊢ ∀ᶠ (n : ℕ) in atTop, ∃ P, … ∧ ∀ (X : Cfg (n ^ 3)), Function.Injective X → ∀ (k : Space), Hw χ (Ln n)⁻¹ k P X ≤ 8 * A * B * (1 + ‖k‖) ^ 2 * Ctl n X
  filter_upwards [hB, Ln_small (f := fun e => e * C) (by fun_prop) (θ := 1) (by simp)] with n hB e1
  --> n : ℕ;  hB : ∀ (X : Cfg (n ^ 3)), Function.Injective X → ∑ i, ∑ j, nr R ‖X i - X j‖ ≤ B * Ctl n X
  --> e1 : (Ln n)⁻¹ * C ≤ 1
  have e0 := inv_nonneg.2 (Ln_nonneg n)
  --> e0 : 0 ≤ (Ln n)⁻¹
  unfold wt; generalize (Ln n)⁻¹ = ε at *
  --> ε : ℝ;  e1 : ε * C ≤ 1;  e0 : 0 ≤ ε
  --> ⊢ ∃ P, (∀ (X : Cfg (n ^ 3)), P X = ∑ i, ∑ j, χ (ε • X i) * χ (ε • X j) * F (X i - X j)) ∧ ∀ (X : Cfg (n ^ 3)), Function.Injective X → ∀ (k : Space), Hw χ ε k P X ≤ 8 * A * B * (1 + ‖k‖) ^ 2 * Ctl n X
  obtain ⟨P, hP⟩ : ∃ P : Sm (Cfg (n ^ 3)), ∀ X, P X = ∑ i, ∑ j, T (ε • X i, ε • X j, X i - X j) :=
    ⟨sm (fun X : Cfg (n ^ 3) => ∑ i, ∑ j, T (ε • X i, ε • X j, X i - X j)) (by fun_prop), fun _ => rfl⟩
  refine ⟨P, fun X => by simp only [hP, hT], fun X hi k => ?_⟩
  --> X : Cfg (n ^ 3);  hi : Function.Injective X;  k : Space
  have b (W : Cfg (n ^ 3)) (hW : ∀ i, ‖W i‖ ≤ 1 + ‖k‖) : D W (D W P) X ≤ A * (2 * (1 + ‖k‖)) ^ 2 * (B * Ctl n X) := by
    have := Has2.sum univ fun i => Has2.sum univ fun j => T.has2 (ε • X i, ε • X j, X i - X j) (ε • W i, ε • W j, W i - W j)
    --> this : Has2 (fun t => ∑ i, ∑ i_1, T ((ε • X i, ε • X i_1, X i - X i_1) + t • (ε • W i, ε • W i_1, W i - W i_1))) (∑ i, ∑ i_1, ((D (ε • W i, ε • W i_1, W i - W i_1)) ((D (ε • W i, ε • W i_1, W i - W i_1)) T)) (ε • X i, ε • X i_1, X i - X i_1))
    rw [(P.has2 X W).unique (by
      --> ⊢ Has2 (fun t => P (X + t • W)) ?m.1309
      convert this using 2 with t
      --> t : ℝ
      --> ⊢ P (X + t • W) = ∑ i, ∑ i_1, T ((ε • X i, ε • X i_1, X i - X i_1) + t • (ε • W i, ε • W i_1, W i - W i_1))
      simp [hP, smul_comm ε t, smul_sub, add_sub_add_comm])]
    --> ⊢ ∑ i, ∑ i_1, ((D (ε • W i, ε • W i_1, W i - W i_1)) ((D (ε • W i, ε • W i_1, W i - W i_1)) T)) (ε • X i, ε • X i_1, X i - X i_1) ≤ …
    refine le_trans ?_ (mul_le_mul_of_nonneg_left (hB X hi) (by positivity))
    --> ⊢ … ≤ A * (2 * (1 + ‖k‖)) ^ 2 * ∑ i, ∑ j, nr R ‖X i - X j‖
    simp only [mul_sum]
    --> ⊢ … ≤ ∑ x, ∑ i, A * (2 * (1 + ‖k‖)) ^ 2 * nr R ‖X x - X i‖
    refine sum_le_sum fun i _ => sum_le_sum fun j _ => d _ _ _ ?_
    --> i : Fin (n ^ 3);  x✝¹ : i ∈ univ;  j : Fin (n ^ 3);  x✝ : j ∈ univ
    --> ⊢ ‖(ε • W i, ε • W j, W i - W j)‖ ≤ 2 * (1 + ‖k‖)
    have this (i : Fin (n ^ 3)) : ‖ε • W i‖ ≤ 2 * (1 + ‖k‖) := by
      rw [norm_smul, norm_of_nonneg e0]; /-> ⊢ ε * ‖W i‖ ≤ 2 * (1 + ‖k‖) -/ nlinarith [hW i, norm_nonneg (W i), show ε ≤ 1 by nlinarith]
    exact norm_prod_le_iff.2 ⟨this i, norm_prod_le_iff.2 ⟨this j, by linarith [norm_sub_le (W i) (W j), hW i, hW j]⟩⟩
  have w (φ) (i) : ‖vf (grad (wave χ ε k φ)) X i‖ ≤ 1 + ‖k‖ := by
    rw [vf_wave, Av]; refine (norm_sub_le _ _).trans ?_
    --> ⊢ ‖cos (⟪k, X i⟫ + φ) • ε • vec (grad χ) (ε • X i)‖ + ‖(χ (ε • X i) * sin (⟪k, X i⟫ + φ)) • k‖ ≤ 1 + ‖k‖
    rw [norm_smul (cos _), norm_smul _ k]
    --> ⊢ ‖cos (⟪k, X i⟫ + φ)‖ * ‖ε • vec (grad χ) (ε • X i)‖ + ‖χ (ε • X i) * sin (⟪k, X i⟫ + φ)‖ * ‖k‖ ≤ 1 + ‖k‖
    exact add_le_add (mul_le_one₀ (abs_cos_le_one _) (norm_nonneg _) ((hC ε e0 _ 0).1.trans e1)) (mul_le_of_le_one_left (norm_nonneg _)
      ((abs_mul_le ((abs_of_nonneg (h1 _).1).trans_le (h1 _).2) (abs_sin_le_one _)).trans (by simp)))
  unfold Hw; /-> ⊢ ((D (vf (grad (wave χ ε k 0)) X)) ((D (vf (grad (wave χ ε k 0)) X)) P)) X + ((D (vf (grad (wave χ ε k (π / 2))) X)) ((D (vf (grad (wave χ ε k (π / 2))) X)) P)) X ≤ 8 * A * B * (1 + ‖k‖) ^ 2 * Ctl n X -/ linarith [b _ (w 0), b _ (w (π / 2))]
end KEst
end Gas
end

noncomputable section
namespace Gas
open MeasureTheory Filter Topology Real Finset
open scoped ContDiff RealInnerProductSpace
/-! The Fourier transform of a state, and one-body operators. -/
section Four
open scoped SchwartzMap FourierTransform ComplexConjugate
open LineDeriv
variable {N : ℕ}
abbrev SS (N : ℕ) := 𝓢(Cfg N, ℂ)
lemma rin (z w : ℂ) : ⟪z, w⟫ = z.re * w.re + z.im * w.im := by simp [Complex.inner]; ring
lemma SS.bdd (f : SS N) : ∃ C, ∀ X, ‖f X‖ ≤ C := ⟨_, f.norm_le_seminorm ℝ⟩
lemma ip_int (f g : SS N) : Integrable fun X => ⟪f X, g X⟫ := by
  obtain ⟨C, h⟩ := SS.bdd g
  --> C : ℝ;  h : ∀ (X : Cfg N), ‖g X‖ ≤ C
  exact (f.integrable.norm.mul_const C).mono' (by fun_prop) (.of_forall fun X => (norm_inner_le_norm _ _).trans (by gcongr; /-> X : Cfg N  ⊢ ‖g X‖ ≤ C -/ exact h X))
def ip : SS N →ₗ[ℝ] SS N →ₗ[ℝ] ℝ := LinearMap.mk₂ ℝ (fun f g => ∫ X, ⟪f X, g X⟫)
  (fun f g h => by rw [← integral_add (ip_int _ _) (ip_int _ _)]; simp only [← inner_add_left]; /-> ⊢ ∫ (X : Cfg N), ⟪(f + g) X, h X⟫ = ∫ (a : Cfg N), ⟪f a + g a, h a⟫ -/ rfl)
  (fun c f g => by rw [smul_eq_mul, ← integral_const_mul]; simp only [← real_inner_smul_left]; /-> ⊢ ∫ (X : Cfg N), ⟪(c • f) X, g X⟫ = ∫ (a : Cfg N), ⟪c • f a, g a⟫ -/ rfl)
  (fun f g h => by rw [← integral_add (ip_int _ _) (ip_int _ _)]; simp only [← inner_add_right]; /-> ⊢ ∫ (X : Cfg N), ⟪f X, (g + h) X⟫ = ∫ (a : Cfg N), ⟪f a, g a + h a⟫ -/ rfl)
  (fun c f g => by rw [smul_eq_mul, ← integral_const_mul]; simp only [← real_inner_smul_right]; /-> ⊢ ∫ (X : Cfg N), ⟪f X, (c • g) X⟫ = ∫ (a : Cfg N), ⟪f a, c • g a⟫ -/ rfl)
lemma ip_eq (f g : SS N) : ip f g = ∫ X, ⟪f X, g X⟫ := rfl
lemma ip_has (f g : SS N) : HasInt volume (fun X => ⟪f X, g X⟫) (ip f g) := ⟨ip_int f g, rfl⟩
lemma ip_comm (f g : SS N) : ip f g = ip g f := by simp only [ip_eq, real_inner_comm]
lemma ip_nonneg (f : SS N) : 0 ≤ ip f f := (ip_has f f).nonneg fun _ => real_inner_self_nonneg
lemma ip_congr {f g f' g' : SS N} (h : ∀ X, ⟪f X, g X⟫ = ⟪f' X, g' X⟫) : ip f g = ip f' g' := by simp only [ip_eq, h]

def ch (t : ℝ) : ℂ := Complex.exp (-2 * π * Complex.I * t)
@[fun_prop] lemma ch_cont : Continuous ch := by unfold ch; /-> ⊢ Continuous fun t => Complex.exp (-2 * ↑π * Complex.I * ↑t) -/ fun_prop
lemma ch_add (s t : ℝ) : ch (s + t) = ch s * ch t := by simp only [ch, ← Complex.exp_add]; push_cast; /-> ⊢ Complex.exp (-2 * ↑π * Complex.I * (↑s + ↑t)) = Complex.exp (-2 * ↑π * Complex.I * ↑s + -2 * ↑π * Complex.I * ↑t) -/ ring_nf
@[simp] lemma ch_re (t : ℝ) : (ch t).re = cos (2 * π * t) := by simp [ch, Complex.exp_re]
@[simp] lemma ch_im (t : ℝ) : (ch t).im = -sin (2 * π * t) := by simp [ch, Complex.exp_im]
@[simp] lemma ch_norm (t : ℝ) : ‖ch t‖ = 1 := by simp [ch, Complex.norm_exp]
lemma fourier_ch {V : Type} [NormedAddCommGroup V] [InnerProductSpace ℝ V] [MeasurableSpace V] [BorelSpace V]
    [FiniteDimensional ℝ V] (f : 𝓢(V, ℂ)) (w : V) : 𝓕 f w = ∫ v, ch ⟪w, v⟫ * f v := by
  rw [SchwartzMap.fourier_coe, Real.fourier_eq']
  --> ⊢ ∫ (v : V), Complex.exp (↑(-2 * π * ⟪v, w⟫) * Complex.I) • f v = ∫ (v : V), ch ⟪w, v⟫ * f v
  congr 1; funext v; rw [ch, smul_eq_mul, real_inner_comm]; push_cast; /-> v : V  ⊢ Complex.exp (-2 * ↑π * ↑⟪w, v⟫ * Complex.I) * f v = Complex.exp (-2 * ↑π * Complex.I * ↑⟪w, v⟫) * f v -/ ring_nf

lemma exists_FT (N : ℕ) : ∃ (T : SS N ≃ₗ[ℂ] SS N) (c : ℂ), (∀ f P, T f P = c * ∫ X : Cfg N, ch (∑ i, ⟪P i, X i⟫) * f X) ∧
    (∀ f, ip (T f) (T f) = ip f f) ∧ ∀ (f : SS N) (v P : Cfg N), T (∂_{v} f) P = 2 * π * Complex.I * (∑ i, ⟪P i, v i⟫ : ℝ) * T f P := by
  let e : PiLp 2 (fun _ : Fin N => Space) ≃L[ℝ] Cfg N := PiLp.continuousLinearEquiv 2 ℝ _
  let A : SS N ≃ₗ[ℂ] 𝓢(PiLp 2 (fun _ : Fin N => Space), ℂ) := LinearEquiv.ofLinear
    (SchwartzMap.compCLMOfContinuousLinearEquiv ℂ e).toLinearMap (SchwartzMap.compCLMOfContinuousLinearEquiv ℂ e.symm).toLinearMap rfl rfl
  obtain ⟨c, c0, hc⟩ : ∃ c : ℝ, 0 < c ∧ ∀ {F : Type} [NormedAddCommGroup F] [NormedSpace ℝ F] (g : Cfg N → F),
      ∫ v, g (e v) = c • ∫ X, g X := by
    refine ⟨(Measure.map e volume).addHaarScalarFactor volume, Measure.addHaarScalarFactor_pos_of_isAddHaarMeasure _ _, fun g => ?_⟩
    --> F✝ : Type;  g : Cfg N → F✝
    --> ⊢ … = ↑((Measure.map (⇑e) volume).addHaarScalarFactor volume) • ∫ (X : Cfg N), g X
    rw [← NNReal.smul_def, ← integral_smul_nnreal_measure, ← Measure.isAddLeftInvariant_eq_smul]
    --> ⊢ ∫ (v : PiLp 2 fun x => Space), g (e v) = ∫ (x : Cfg N), g x ∂Measure.map (⇑e) volume
    exact (e.toHomeomorph.measurableEmbedding.integral_map g).symm
  refine ⟨(A.trans (FourierTransform.fourierEquiv ℂ _)).trans A.symm, c, fun f P => ?_, fun f => ?_, fun f v P => ?_⟩
  --> f : SS N;  P : Cfg N
  --> ⊢ ((A ≪≫ₗ FourierTransform.fourierEquiv ℂ 𝓢(PiLp 2 fun x => Space, ℂ) ≪≫ₗ A.symm) f) P = ↑c * …
  · exact (fourier_ch (A f) (e.symm P)).trans (hc fun X => ch (∑ i, ⟪P i, X i⟫) * f X)
  --> f : SS N
  --> ⊢ (ip ((A ≪≫ₗ FourierTransform.fourierEquiv ℂ 𝓢(PiLp 2 fun x => Space, ℂ) ≪≫ₗ A.symm) f)) ((A ≪≫ₗ FourierTransform.fourierEquiv ℂ 𝓢(PiLp 2 fun x => Space, ℂ) ≪≫ₗ A.symm) f) = (ip f) f
  · simp only [ip_eq, real_inner_self_eq_norm_sq]
    --> ⊢ ∫ (X : Cfg N), ‖… X‖ ^ 2 = ∫ (X : Cfg N), ‖f X‖ ^ 2
    refine smul_right_injective ℝ c0.ne' ?_
    --> ⊢ (fun x => c • x) (∫ (X : Cfg N), …) = (fun x => c • x) (∫ (X : Cfg N), ‖f X‖ ^ 2)
    simp only [← hc]; /-> ⊢ ∫ (v : PiLp 2 fun x => Space), ‖… (e v)‖ ^ 2 = ∫ (v : PiLp 2 fun x => Space), ‖f (e v)‖ ^ 2 -/ exact SchwartzMap.integral_norm_sq_fourier (A f)
  --> f : SS N;  v P : Cfg N
  --> ⊢ ((A ≪≫ₗ FourierTransform.fourierEquiv ℂ 𝓢(PiLp 2 fun x => Space, ℂ) ≪≫ₗ A.symm) (∂_{v} f)) P = … * ((A ≪≫ₗ FourierTransform.fourierEquiv ℂ 𝓢(PiLp 2 fun x => Space, ℂ) ≪≫ₗ A.symm) f) P
  · have : A (∂_{v} f) = ∂_{e.symm v} (A f) := by
      ext x
      --> x : PiLp 2 fun x => Space  ⊢ (A (∂_{v} f)) x = (∂_{e.symm v} (A f)) x
      change _ = fderiv ℝ (f ∘ e) x _
      --> ⊢ (A (∂_{v} f)) x = (fderiv ℝ (⇑f ∘ ⇑e) x) (e.symm v)
      rw [e.comp_right_fderiv]; /-> ⊢ (A (∂_{v} f)) x = (fderiv ℝ (⇑f) (e x) ∘SL ↑e) (e.symm v) -/ rfl
    --> this : A (∂_{v} f) = ∂_{e.symm v} (A f)
    change 𝓕 (A (∂_{v} f)) (e.symm P) = _ * 𝓕 (A f) (e.symm P)
    --> ⊢ (𝓕 (A (∂_{v} f))) (e.symm P) = 2 * ↑π * Complex.I * ↑(∑ i, ⟪P i, v i⟫) * (𝓕 (A f)) (e.symm P)
    rw [this, SchwartzMap.fourier_lineDerivOp_eq, smul_apply, SchwartzMap.smulLeftCLM_apply_apply (by fun_prop), mul_assoc (2 * π * Complex.I)]; /-> ⊢ (2 * ↑π * Complex.I) • ⟪e.symm P, e.symm v⟫ • (𝓕 (A f)) (e.symm P) = 2 * ↑π * Complex.I * (↑(∑ i, ⟪P i, v i⟫) * (𝓕 (A f)) (e.symm P)) -/ rfl
def FT : SS N ≃ₗ[ℂ] SS N := (exists_FT N).choose
lemma FT_eq (N : ℕ) : ∃ c : ℂ, ∀ (f : SS N) P, FT f P = c * ∫ X : Cfg N, ch (∑ i, ⟪P i, X i⟫) * f X :=
  (exists_FT N).choose_spec.imp fun _ h => h.1
lemma FT_ip (f g : SS N) : ip (FT f) (FT g) = ip f g := by
  have h : ∀ f : SS N, ip (FT f) (FT f) = ip f f := (exists_FT N).choose_spec.choose_spec.2.1
  have := h (f + g)
  --> this : (ip (FT (f + g))) (FT (f + g)) = (ip (f + g)) (f + g)
  simp only [map_add, LinearMap.add_apply, h, ip_comm g f, ip_comm (FT g) (FT f)] at this; /-> this : (ip f) f + (ip (FT f)) (FT g) + ((ip (FT f)) (FT g) + (ip g) g) = (ip f) f + (ip f) g + ((ip f) g + (ip g) g) -/ linarith
lemma FT_deriv (f : SS N) (i a) (P : Cfg N) : FT (∂_{(EE i a : Cfg N)} f) P = 2 * π * Complex.I * P i a * FT f P := by
  refine ((exists_FT N).choose_spec.choose_spec.2.2 f _ P).trans ?_
  --> ⊢ 2 * ↑π * Complex.I * ↑(∑ i_1, ⟪P i_1, EE i a i_1⟫) * (⋯.choose f) P = …
  rw [sum_eq_single_of_mem i (mem_univ _) fun j _ h => by simp [EE, h]]; /-> ⊢ 2 * ↑π * Complex.I * ↑⟪P i, EE i a i⟫ * (⋯.choose f) P = 2 * ↑π * Complex.I * ↑((P i).ofLp a) * (FT f) P -/ simp [EE, FT]
attribute [irreducible] FT

abbrev TG {E F : Type} [NormedAddCommGroup E] [NormedSpace ℝ E] [NormedAddCommGroup F] [NormedSpace ℝ F] (f : E → F) : Prop :=
  f.HasTemperateGrowth
lemma tg_exp {f : Space → ℝ} (h : TG f) (c : ℂ) (k : ∀ x, c.re * f x ≤ 0) : TG fun x => Complex.exp (c * f x) := by
  have o : IsOpen {y : ℝ | c.re * y < 1} := isOpen_lt (by fun_prop) continuous_const
  have d (n : ℕ) : iteratedDeriv n (fun y : ℝ => Complex.exp (c * y)) = fun y : ℝ => c ^ n * Complex.exp (c * y) := by
    induction n with
    --> ⊢ (iteratedDeriv 0 fun y => Complex.exp (c * ↑y)) = fun y => c ^ 0 * Complex.exp (c * ↑y)
    | zero => simp
    | succ n ih =>
      --> ih : (iteratedDeriv n fun y => Complex.exp (c * ↑y)) = fun y => c ^ n * Complex.exp (c * ↑y)
      --> ⊢ (iteratedDeriv (n + 1) fun y => Complex.exp (c * ↑y)) = fun y => c ^ (n + 1) * Complex.exp (c * ↑y)
      rw [iteratedDeriv_succ, ih]; funext y
      --> y : ℝ  ⊢ deriv (fun y => c ^ n * Complex.exp (c * ↑y)) y = c ^ (n + 1) * Complex.exp (c * ↑y)
      rw [((((hasDerivAt_id' y).ofReal_comp.const_mul c).cexp).const_mul _).deriv]; simp; /-> ⊢ c ^ n * (Complex.exp (c * ↑y) * c) = c ^ (n + 1) * Complex.exp (c * ↑y) -/ ring
  refine Function.HasTemperateGrowth.comp' (g := fun y : ℝ => Complex.exp (c * y)) (Set.range_subset_iff.2 fun x => (k x).trans_lt one_pos)
    o.uniqueDiffOn (contDiff_const.mul Complex.ofRealCLM.contDiff).cexp.contDiffOn (fun M => ⟨0, (1 + ‖c‖) ^ M * exp 1, by positivity, fun n hn x hx => ?_⟩) h
  --> M n : ℕ;  hn : n ≤ M;  x : ℝ;  hx : x ∈ {y | c.re * y < 1}
  --> ⊢ ‖iteratedFDerivWithin ℝ n (fun y => Complex.exp (c * ↑y)) {y | c.re * y < 1} x‖ ≤ (1 + ‖c‖) ^ M * rexp 1 * (1 + ‖x‖) ^ 0
  rw [iteratedFDerivWithin_of_isOpen n o hx, norm_iteratedFDeriv_eq_norm_iteratedDeriv, d]
  --> ⊢ ‖(fun y => c ^ n * Complex.exp (c * ↑y)) x‖ ≤ (1 + ‖c‖) ^ M * rexp 1 * (1 + ‖x‖) ^ 0
  simp only [norm_mul, norm_pow, Complex.norm_exp, pow_zero, mul_one]
  --> ⊢ ‖c‖ ^ n * rexp (c * ↑x).re ≤ (1 + ‖c‖) ^ M * rexp 1
  exact mul_le_mul ((pow_le_pow_left₀ (norm_nonneg c) (by simp) n).trans (pow_le_pow_right₀ (by simp) hn)) (exp_le_exp.2 (by simpa using le_of_lt hx)) (exp_pos _).le (by positivity)
lemma tg_ch (k : Space) : TG fun x : Space => ch ⟪k, x⟫ := tg_exp (Function.hasTemperateGrowth_inner_right k) _ (by simp)
lemma TG.cx {o : Space → ℝ} (h : TG o) : TG fun x => (o x : ℂ) := Function.Complex.hasTemperateGrowth_ofReal.comp h

abbrev Opr (N : ℕ) := Module.End ℂ (SS N)
def Mi (i : Fin N) (u : Space → ℂ) : Opr N := (SchwartzMap.smulLeftCLM ℂ fun X : Cfg N => u (X i)).toLinearMap
lemma Mi_apply {u : Space → ℂ} (h : TG u) (i : Fin N) (f X) : Mi i u f X = u (X i) * f X :=
  SchwartzMap.smulLeftCLM_apply_apply (h.comp (ContinuousLinearMap.proj (R := ℝ) (φ := fun _ : Fin N => Space) i).hasTemperateGrowth) f X
def Ei (i : Fin N) (k : Space) : Opr N := Mi i fun x => ch ⟪k, x⟫
def Ci (i : Fin N) (o : Space → ℝ) : Opr N := Mi i fun x => o x
def Fi (i : Fin N) (o : Space → ℝ) : Opr N := FT.symm.toLinearMap ∘ₗ Ci i o ∘ₗ FT.toLinearMap
lemma Ei_apply (i : Fin N) (k f X) : Ei i k f X = ch ⟪k, X i⟫ * f X := Mi_apply (tg_ch k) i f X
lemma Ci_apply {o : Space → ℝ} (h : TG o) (i : Fin N) (f X) : Ci i o f X = o (X i) * f X := Mi_apply h.cx i f X
lemma FT_Fi {o : Space → ℝ} (h : TG o) (i : Fin N) (f P) : FT (Fi i o f) P = o (P i) * FT f P := by simp [Fi, Ci_apply h]
def sg (i : Fin N) (k : Space) : Cfg N := Pi.single i k
@[fun_prop] lemma sg_cont (i : Fin N) : Continuous (sg i) := continuous_single (A := fun _ : Fin N => Space) i
@[simp] lemma sg_same (i : Fin N) (k) : sg i k i = k := by simp [sg]
lemma sg_ne {i j : Fin N} (h : j ≠ i) (k) : sg i k j = 0 := by simp [sg, h]
lemma sg_inner (i : Fin N) (k) (X : Cfg N) : ∑ j, ⟪sg i k j, X j⟫ = ⟪k, X i⟫ := by
  rw [sum_eq_single_of_mem i (mem_univ _) fun j _ h => by simp [sg_ne h]]; /-> ⊢ ⟪sg i k i, X i⟫ = ⟪k, X i⟫ -/ simp
lemma FT_Ei (i : Fin N) (k f P) : FT (Ei i k f) P = FT f (P + sg i k) := by
  obtain ⟨c, h⟩ := FT_eq N
  --> c : ℂ;  h : ∀ (f : SS N) (P : Cfg N), (FT f) P = c * ∫ (X : Cfg N), ch (∑ i, ⟪P i, X i⟫) * f X
  simp only [h, Ei_apply, Pi.add_apply, inner_add_left, sum_add_distrib, sg_inner, ch_add, mul_assoc]
def Test (o : Space → ℝ) : Prop := ContDiff ℝ ∞ o ∧ HasCompactSupport o
lemma Test.tg {o} (h : Test o) : TG o := h.2.hasTemperateGrowth h.1
lemma exists_schw {E : Type} [NormedAddCommGroup E] [NormedSpace ℝ E] {o : E → ℝ} (h : ContDiff ℝ ∞ o) (k : HasCompactSupport o) :
    ∃ f : 𝓢(E, ℂ), ∀ x, f x = o x :=
  ⟨(k.comp_left Complex.ofReal_zero).toSchwartzMap (Complex.ofRealCLM.contDiff.comp h), fun _ => rfl⟩
lemma Ci_Fi {i j : Fin N} (n : i ≠ j) {u o} (h : Test u) (k : TG o) : Commute (Ci i u) (Fi j o) := by
  obtain ⟨v, hv⟩ := exists_schw h.1 h.2
  --> v : 𝓢(Space, ℂ);  hv : ∀ (x : Space), v x = ↑(u x)
  obtain ⟨w, rfl⟩ : ∃ w : 𝓢(Space, ℂ), 𝓕 w = v := ⟨𝓕⁻ v, by simp⟩
  have e (f : SS N) (P) : FT (Ci i u f) P = ∫ q, w q * FT f (P + sg i q) := by
    obtain ⟨c, hc⟩ := FT_eq N
    --> c : ℂ;  hc : ∀ (f : SS N) (P : Cfg N), (FT f) P = c * ∫ (X : Cfg N), ch (∑ i, ⟪P i, X i⟫) * f X
    simp only [← FT_Ei]
    --> ⊢ (FT ((Ci i u) f)) P = ∫ (q : Space), w q * (FT ((Ei i q) f)) P
    simp only [hc, Ci_apply h.tg, Ei_apply, ← hv, fourier_ch, mul_left_comm _ c, integral_const_mul c]
    --> ⊢ c * ∫ (X : Cfg N), ch (∑ i, ⟪P i, X i⟫) * ((∫ (v : Space), ch ⟪X i, v⟫ * w v) * f X) = c * ∫ (a : Space), w a * ∫ (X : Cfg N), ch (∑ i, ⟪P i, X i⟫) * (ch ⟪a, X i⟫ * f X)
    congr 1
    --> ⊢ ∫ (X : Cfg N), ch (∑ i, ⟪P i, X i⟫) * ((∫ (v : Space), ch ⟪X i, v⟫ * w v) * f X) = ∫ (a : Space), w a * ∫ (X : Cfg N), ch (∑ i, ⟪P i, X i⟫) * (ch ⟪a, X i⟫ * f X)
    have := integral_integral_swap (f := fun (X : Cfg N) q => ch (∑ i, ⟪P i, X i⟫) * ch ⟪q, X i⟫ * (f X * w q)) (μ := volume) (ν := volume)
      ((f.integrable.mul_prod w.integrable).bdd_mul (c := 1) (Continuous.aestronglyMeasurable (by fun_prop)) (.of_forall fun _ => by simp))
    --> this : ∫ (x : Cfg N) (y : Space), ch (∑ i, ⟪P i, x i⟫) * ch ⟪y, x i⟫ * (f x * w y) = ∫ (y : Space) (x : Cfg N), ch (∑ i, ⟪P i, x i⟫) * ch ⟪y, x i⟫ * (f x * w y)
    simp only [← integral_const_mul, ← integral_mul_const]
    --> ⊢ ∫ (X : Cfg N) (a : Space), ch (∑ i, ⟪P i, X i⟫) * (ch ⟪X i, a⟫ * w a * f X) = ∫ (a : Space) (a_1 : Cfg N), w a * (ch (∑ i, ⟪P i, a_1 i⟫) * (ch ⟪a, a_1 i⟫ * f a_1))
    refine Eq.trans ?_ (this.trans ?_) <;> refine integral_congr_ae (.of_forall fun a => integral_congr_ae (.of_forall fun b => ?_))
    --> a : Cfg N;  b : Space
    --> ⊢ (fun a_1 => ch (∑ i, ⟪P i, a i⟫) * (ch ⟪a i, a_1⟫ * w a_1 * f a)) b = (fun y => ch (∑ i, ⟪P i, a i⟫) * ch ⟪y, a i⟫ * (f a * w y)) b
    · simp only [real_inner_comm b]; /-> ⊢ ch (∑ i, ⟪P i, a i⟫) * (ch ⟪b, a i⟫ * w b * f a) = ch (∑ i, ⟪P i, a i⟫) * ch ⟪b, a i⟫ * (f a * w b) -/ ring
    --> a : Space;  b : Cfg N
    --> ⊢ (fun x => ch (∑ i, ⟪P i, x i⟫) * ch ⟪a, x i⟫ * (f x * w a)) b = (fun a_1 => …) b
    · ring
  refine LinearMap.ext fun f => FT.injective (SchwartzMap.ext fun P => ?_)
  --> f : SS N;  P : Cfg N  ⊢ (FT ((Ci i u * Fi j o) f)) P = (FT ((Fi j o * Ci i u) f)) P
  simp only [Module.End.mul_apply, e, FT_Fi k, Pi.add_apply, sg_ne n.symm, add_zero, mul_left_comm (w _), integral_const_mul]

/-- `A` acts on particle `i`, and has the adjoint `B`. -/
inductive Loc (i : Fin N) : Opr N → Opr N → Prop
  | F {o} : TG o → Loc i (Fi i o) (Fi i o)
  | E k : Loc i (Ei i k) (Ei i (-k))
  | C {o} : Test o → Loc i (Ci i o) (Ci i o)
  | mul {A B A' B'} : Loc i A A' → Loc i B B' → Loc i (A * B) (B' * A')
  | add {A B A' B'} (s : ℝ) : Loc i A A' → Loc i B B' → Loc i (A + s • B) (A' + s • B')
lemma Loc.adj {i : Fin N} {A A'} (h : Loc i A A') (f g) : ip (A f) g = ip f (A' g) := by
  induction h generalizing f g with
  --> o✝ : Space → ℝ;  h : TG o✝  ⊢ (ip ((Fi i o✝) f)) g = (ip f) ((Fi i o✝) g)
  | F h => rw [← FT_ip, ← FT_ip f]; /-> ⊢ (ip (FT ((Fi i o✝) f))) (FT g) = (ip (FT f)) (FT ((Fi i o✝) g)) -/ exact ip_congr fun P => by simp only [FT_Fi h, rin]; simp; /-> P : Cfg N  ⊢ o✝ (P i) * ((FT f) P).re * ((FT g) P).re + o✝ (P i) * ((FT f) P).im * ((FT g) P).im = ((FT f) P).re * (o✝ (P i) * ((FT g) P).re) + ((FT f) P).im * (o✝ (P i) * ((FT g) P).im) -/ ring
  --> k : Space  ⊢ (ip ((Ei i k) f)) g = (ip f) ((Ei i (-k)) g)
  | E k => exact ip_congr fun P => by simp only [Ei_apply, rin]; simp; /-> P : Cfg N  ⊢ (cos (2 * π * ⟪k, P i⟫) * (f P).re + sin (2 * π * ⟪k, P i⟫) * (f P).im) * (g P).re + (cos (2 * π * ⟪k, P i⟫) * (f P).im + -(sin (2 * π * ⟪k, P i⟫) * (f P).re)) * (g P).im = (f P).re * (cos (2 * π * ⟪k, P i⟫) * (g P).re - sin (2 * π * ⟪k, P i⟫) * (g P).im) + (f P).im * (cos (2 * π * ⟪k, P i⟫) * (g P).im + sin (2 * π * ⟪k, P i⟫) * (g P).re) -/ ring
  --> o✝ : Space → ℝ;  h : Test o✝  ⊢ (ip ((Ci i o✝) f)) g = (ip f) ((Ci i o✝) g)
  | C h => exact ip_congr fun P => by simp only [Ci_apply h.tg, rin]; simp; /-> P : Cfg N  ⊢ o✝ (P i) * (f P).re * (g P).re + o✝ (P i) * (f P).im * (g P).im = (f P).re * (o✝ (P i) * (g P).re) + (f P).im * (o✝ (P i) * (g P).im) -/ ring
  --> a✝¹ : Loc i A✝ A'✝;  a✝ : Loc i B✝ B'✝;  a : ∀ (f g : SS N), (ip (A✝ f)) g = (ip f) (A'✝ g)
  --> b : ∀ (f g : SS N), (ip (B✝ f)) g = (ip f) (B'✝ g)  ⊢ (ip ((A✝ * B✝) f)) g = (ip f) ((B'✝ * A'✝) g)
  | mul _ _ a b => exact (a _ _).trans (b _ _)
  --> s : ℝ;  a✝¹ : Loc i A✝ A'✝;  a✝ : Loc i B✝ B'✝;  a : ∀ (f g : SS N), (ip (A✝ f)) g = (ip f) (A'✝ g)
  --> b : ∀ (f g : SS N), (ip (B✝ f)) g = (ip f) (B'✝ g)
  --> ⊢ (ip ((A✝ + s • B✝) f)) g = (ip f) ((A'✝ + s • B'✝) g)
  | add s _ _ a b => simp [a, b]
lemma Mi_comm (i j : Fin N) {u v} (h : TG u) (k : TG v) : Commute (Mi i u) (Mi j v) := by
  refine LinearMap.ext fun f => SchwartzMap.ext fun P => ?_
  --> f : SS N;  P : Cfg N  ⊢ ((Mi i u * Mi j v) f) P = ((Mi j v * Mi i u) f) P
  simp only [Module.End.mul_apply, Mi_apply h, Mi_apply k]; /-> ⊢ u (P i) * (v (P j) * f P) = v (P j) * (u (P i) * f P) -/ ring
lemma Loc.comm {i j : Fin N} (n : i ≠ j) {A A' B B'} (h : Loc i A A') (k : Loc j B B') : Commute A B := by
  have e {i j : Fin N} (n : i ≠ j) (k) {o} (h : TG o) : Commute (Ei i k) (Fi j o) :=
    LinearMap.ext fun f => FT.injective (SchwartzMap.ext fun P => by simp [FT_Ei, FT_Fi h, sg_ne n.symm])
  have r {j : Fin N} {B B' A} (k : Loc j B B') (a : ∀ o, TG o → Commute A (Fi j o)) (b : ∀ k, Commute A (Ei j k))
      (c : ∀ o, Test o → Commute A (Ci j o)) : Commute A B := by
    induction k with
    --> k : Loc j✝ B✝ B'✝;  o✝ : Space → ℝ;  h : TG o✝  ⊢ Commute A (Fi j o✝)
    | F h => exact a _ h
    --> k : Space  ⊢ Commute A (Ei j k)
    | E k => exact b k
    --> k : Loc j✝ B✝ B'✝;  o✝ : Space → ℝ;  h : Test o✝  ⊢ Commute A (Ci j o✝)
    | C h => exact c _ h
    --> h : Loc i A✝¹ A';  k : Loc j✝ B✝¹ B'✝¹;  a✝¹ : Loc j A✝ A'✝;  a✝ : Loc j B✝ B'✝;  a : Commute A A✝
    --> b : Commute A B✝  ⊢ Commute A (A✝ * B✝)
    | mul _ _ a b => exact a.mul_right b
    --> h : Loc i A✝¹ A';  k : Loc j✝ B✝¹ B'✝¹;  s : ℝ;  a✝¹ : Loc j A✝ A'✝;  a✝ : Loc j B✝ B'✝
    --> a : Commute A A✝;  b : Commute A B✝  ⊢ Commute A (A✝ + s • B✝)
    | add s _ _ a b => exact a.add_right (b.smul_right s)
  refine r k (fun o a => (r h (fun u b => ?_) (fun k => (e n k a).symm) fun u b => (Ci_Fi n b a).symm).symm)
    (fun k => (r h (fun _ => e n.symm k) (fun _ => Mi_comm _ _ (tg_ch _) (tg_ch _)) fun _ b => Mi_comm _ _ (tg_ch _) b.tg.cx).symm)
    fun o a => (r h (fun _ => Ci_Fi n.symm a) (fun _ => Mi_comm _ _ a.tg.cx (tg_ch _)) fun _ b => Mi_comm _ _ a.tg.cx b.tg.cx).symm
  --> o : Space → ℝ;  a : TG o;  u : Space → ℝ;  b : TG u  ⊢ Commute (Fi j o) (Fi i u)
  exact LinearMap.ext fun f => FT.injective (SchwartzMap.ext fun P => by simp only [Module.End.mul_apply, FT_Fi a, FT_Fi b]; /-> f : SS N;  P : Cfg N  ⊢ ↑(o (P j)) * (↑(u (P i)) * (FT f) P) = ↑(u (P i)) * (↑(o (P j)) * (FT f) P) -/ ring)

def ker (f g : Space → ℝ) (s : ℝ) (q p : Space) : ℝ := f q * g p + s * (g q * f p)
/-- The operator `U` between the momentum multipliers `f` and `g`, symmetrised with the sign `s`. -/
def Op (i : Fin N) (f g : Space → ℝ) (s : ℝ) (U : Opr N) : Opr N := Fi i f * U * Fi i g + s • (Fi i g * U * Fi i f)
lemma Loc.op {i : Fin N} {U U'} (h : Loc i U U') {f g} (a : TG f) (b : TG g) {s : ℝ} (hs : s * s = 1) :
    Loc i (Op i f g s U) (s • Op i f g s U') := by
  have := Loc.add s (((Loc.F a).mul h).mul (.F b)) (((Loc.F b).mul h).mul (.F a))
  --> this : Loc i (Fi i f * U * Fi i g + s • (Fi i g * U * Fi i f)) (Fi i g * (U' * Fi i f) + s • (Fi i f * (U' * Fi i g)))
  rwa [Op, Op, smul_add, smul_smul, hs, one_smul, add_comm (s • _), mul_assoc _ U', mul_assoc _ U']
lemma FT_Op (i : Fin N) {f g} (a : TG f) (b : TG g) (s k ψ P) :
    FT (Op i f g s (Ei i k) ψ) P = ker f g s (P i) (P i + k) • FT ψ (P + sg i k) := by
  have (φ : SS N) : FT (s • φ) = s • FT φ := FT.toLinearMap.map_smul_of_tower s φ
  simp [Op, this, FT_Fi a, FT_Fi b, FT_Ei, ker]; /-> ⊢ ↑(f (P i)) * (↑(g (P i + k)) * (FT ψ) (P + sg i k)) + ↑s * (↑(g (P i)) * (↑(f (P i + k)) * (FT ψ) (P + sg i k))) = (↑(f (P i)) * ↑(g (P i + k)) + ↑s * (↑(g (P i)) * ↑(f (P i + k)))) * (FT ψ) (P + sg i k) -/ ring
lemma Op_has (i j : Fin N) {f g f' g'} (a : TG f) (b : TG g) (a' : TG f') (b' : TG g') (s s' k φ ψ) :
    HasInt volume (fun P : Cfg N => ker f g s (P i - k) (P i) * ker f' g' s' ((P - sg i k) j) ((P - sg i k) j + k) *
      ⟪FT φ P, FT ψ (P + (sg j k - sg i k))⟫) (ip (Op i f g s (Ei i k) φ) (Op j f' g' s' (Ei j k) ψ)) := by
  rw [← FT_ip]
  --> ⊢ HasInt volume … ((ip (FT ((Op i f g s (Ei i k)) φ))) (FT ((Op j f' g' s' (Ei j k)) ψ)))
  refine HasInt.congr ⟨(ip_int (FT (Op i f g s (Ei i k) φ)) (FT (Op j f' g' s' (Ei j k) ψ))).comp_sub_right (sg i k), rfl⟩ (fun P => ?_)
    (integral_sub_right_eq_self _ (sg i k)).symm
  --> P : Cfg N
  --> ⊢ … = ⟪(FT ((Op i f g s (Ei i k)) φ)) (P - sg i k), (FT ((Op j f' g' s' (Ei j k)) ψ)) (P - sg i k)⟫
  simp only [FT_Op _ a b, FT_Op _ a' b', real_inner_smul_left, real_inner_smul_right, sub_add_cancel, Pi.sub_apply, sg_same,
    show P - sg i k + sg j k = P + (sg j k - sg i k) by abel]; /-> ⊢ ker f g s (P i - k) (P i) * ker f' g' s' (P j - sg i k j) (P j - sg i k j + k) * … = ker f' g' s' (P j - sg i k j) (P j - sg i k j + k) * (ker f g s (P i - k) (P i) * ⟪(FT φ) P, (FT ψ) (P + (sg j k - sg i k))⟫) -/ ring
lemma Op_one (i : Fin N) {f g f' g'} (a : TG f) (b : TG g) (a' : TG f') (b' : TG g') (s s' k φ ψ) :
    HasInt volume (fun P : Cfg N => ker f g s (P i - k) (P i) * ker f' g' s' (P i - k) (P i) * ⟪FT φ P, FT ψ P⟫)
      (ip (Op i f g s (Ei i k) φ) (Op i f' g' s' (Ei i k) ψ)) := by
  simpa only [Pi.sub_apply, sg_same, sub_add_cancel, sub_self, add_zero] using Op_has i i a b a' b' s s' k φ ψ

/-- An integral over configurations is an integral over parallel planes. -/
lemma lines {h : Cfg N → ℝ} {u : Space → ℝ} {a b : ℝ} (hh : HasInt volume h a) (hu : HasInt volume u b) (j : Fin N)
    {d : Space → Cfg N} (hd : Continuous d) (e : ∀ k, d k j = k) : HasInt volume (fun P : Cfg N => u (P j) * ∫ k, h (P + d k)) (a * b) := by
  have m1 : MeasurePreserving (fun p : Cfg N × Space => (p.1, p.1 j - p.2)) (volume.prod volume) (volume.prod volume) :=
    (MeasurePreserving.id volume).skew_product (g := fun (P : Cfg N) k => P j - k) (by fun_prop) (.of_forall fun P => Measure.map_sub_left_eq_self _ _)
  have m2 : MeasurePreserving (fun p : Space × Cfg N => (p.1, p.2 + d p.1)) (volume.prod volume) (volume.prod volume) :=
    (MeasurePreserving.id volume).skew_product (g := fun k (P : Cfg N) => P + d k) (by fun_prop) (.of_forall fun k => map_add_right_eq_self _ _)
  have m := m1.comp (Measure.measurePreserving_swap.comp (m2.comp Measure.measurePreserving_swap))
  --> m : MeasurePreserving ((fun p => (p.1, p.1 j - p.2)) ∘ Prod.swap ∘ (fun p => (p.1, p.2 + d p.1)) ∘ Prod.swap) (volume.prod volume) (volume.prod volume)
  have i := hh.1.mul_prod hu.1
  --> i : Integrable (fun z => h z.1 * u z.2) (volume.prod volume)
  have i' := m.integrable_comp_of_integrable i
  --> i' : Integrable ((fun z => h z.1 * u z.2) ∘ (fun p => (p.1, p.1 j - p.2)) ∘ Prod.swap ∘ (fun p => (p.1, p.2 + d p.1)) ∘ Prod.swap) (volume.prod volume)
  refine HasInt.congr ⟨i'.integral_prod_left, (integral_prod _ i').symm⟩ (fun P => ?_) ?_
  --> P : Cfg N
  --> ⊢ … = ∫ (y : Space), ((fun z => h z.1 * u z.2) ∘ (fun p => (p.1, p.1 j - p.2)) ∘ Prod.swap ∘ (fun p => (p.1, p.2 + d p.1)) ∘ Prod.swap) (P, y)
  · simp [e, integral_mul_const]; /-> ⊢ u (P j) * ∫ (k : Space), h (P + d k) = (∫ (k : Space), h (P + d k)) * u (P j) -/ ring
  --> ⊢ a * b = ∫ (z : Cfg N × Space), ((fun z => h z.1 * u z.2) ∘ (fun p => (p.1, p.1 j - p.2)) ∘ Prod.swap ∘ (fun p => (p.1, p.2 + d p.1)) ∘ Prod.swap) z ∂volume.prod volume
  · rw [← hh.2, ← hu.2, ← integral_prod_mul]
    --> ⊢ ∫ (z : Cfg N × Space), h z.1 * u z.2 ∂volume.prod volume = …
    conv_lhs => rw [← m.map_eq]
    --> ⊢ ∫ (z : Cfg N × Space), h z.1 * u z.2 ∂Measure.map ((fun p => (p.1, p.1 j - p.2)) ∘ …) (volume.prod volume) = ∫ (z : Cfg N × Space), ((fun z => h z.1 * u z.2) ∘ (fun p => (p.1, p.1 j - p.2)) ∘ Prod.swap ∘ (fun p => (p.1, p.2 + d p.1)) ∘ Prod.swap) z ∂volume.prod volume
    exact integral_map m.aemeasurable (by rw [m.map_eq]; /-> ⊢ AEStronglyMeasurable (fun z => h z.1 * u z.2) (volume.prod volume) -/ exact i.1)

structure Orb (o : Space → ℝ) : Prop where
  tg : TG o
  int : Integrable o
  bdd : ∃ C, ∀ p, |o p| * (1 + ‖p‖) ≤ C
lemma TG.cont {o : Space → ℝ} (h : TG o) : Continuous o := h.1.continuous
lemma Orb.le {o} (h : Orb o) : ∃ C, ∀ p, |o p| ≤ C :=
  h.bdd.imp fun C h p => (le_mul_of_one_le_right (abs_nonneg _) (by simp)).trans (h p)
lemma FT_anti {up : ℕ} {ψ : SS N} (h : Anti up ψ) : Anti up (FT ψ) := fun i j a b P => by
  --> ⊢ (FT ψ) (P ∘ ⇑(Equiv.swap i j)) = -(FT ψ) P
  obtain ⟨c, hc⟩ := FT_eq N
  --> c : ℂ;  hc : ∀ (f : SS N) (P : Cfg N), (FT f) P = c * ∫ (X : Cfg N), ch (∑ i, ⟪P i, X i⟫) * f X
  have := ((volume_measurePreserving_piCongrLeft (fun _ : Fin N => Space) (Equiv.swap i j)).symm).integral_comp'
    fun X => ch (∑ l, ⟪(P ∘ Equiv.swap i j) l, X l⟫) * ψ X
  --> this : ∫ (x : Fin N → Space), ch (∑ l, ⟪(P ∘ ⇑(Equiv.swap i j)) l, (MeasurableEquiv.piCongrLeft (fun x => Space) (Equiv.swap i j)).symm x l⟫) * ψ ((MeasurableEquiv.piCongrLeft (fun x => Space) (Equiv.swap i j)).symm x) = ∫ (y : Fin N → Space), ch (∑ l, ⟪(P ∘ ⇑(Equiv.swap i j)) l, y l⟫) * ψ y
  rw [hc, hc, ← this, ← mul_neg, ← integral_neg]
  --> ⊢ c * ∫ (x : Fin N → Space), ch (∑ l, ⟪(P ∘ ⇑(Equiv.swap i j)) l, (MeasurableEquiv.piCongrLeft (fun x => Space) (Equiv.swap i j)).symm x l⟫) * ψ ((MeasurableEquiv.piCongrLeft (fun x => Space) (Equiv.swap i j)).symm x) = c * ∫ (a : Cfg N), -(ch (∑ i, ⟪P i, a i⟫) * ψ a)
  congr 2; funext X
  --> X : Fin N → Space
  --> ⊢ ch (∑ l, ⟪(P ∘ ⇑(Equiv.swap i j)) l, … X l⟫) * ψ (… X) = -(ch (∑ i, ⟪P i, X i⟫) * ψ X)
  rw [← mul_neg, ← h i j a b, ← Equiv.sum_comp (Equiv.swap i j) fun l => ⟪P l, X l⟫]; /-> ⊢ … = ch (∑ i_1, ⟪P ((Equiv.swap i j) i_1), X ((Equiv.swap i j) i_1)⟫) * ψ (X ∘ ⇑(Equiv.swap i j)) -/ rfl

/-- The exclusion principle: two electrons of one spin contribute negatively to the square of a rank-two operator. -/
lemma exclusion {up : ℕ} {ψ : SS N} (h : Anti up ψ) {i j : Fin N} (n : i ≠ j) (sp : i.val < up ↔ j.val < up) {f g} (a : Orb f) (b : Orb g)
    {s : ℝ} (hs : s * s = 1) : ∃ v, HasInt volume (fun k => ip (Op i f g s (Ei i k) ψ) (Op j f g s (Ei j k) ψ)) v ∧ v ≤ 0 := by
  obtain ⟨d, hd⟩ : ∃ d : Space → Cfg N, ∀ k, sg j k - sg i k = d k := ⟨_, fun _ => rfl⟩
  have dc : Continuous d := by rw [← funext hd]; /-> ⊢ Continuous fun x => sg j x - sg i x -/ fun_prop
  have dj (k) : d k j = k := by simp [← hd, sg_ne n.symm]
  have di (k) : d k i = -k := by simp [← hd, sg_ne n]
  have da (k l) : d k + d l = d (k + l) := by simp only [← hd, sg, Pi.single_add]; /-> ⊢ Pi.single j k - Pi.single i k + (Pi.single j l - Pi.single i l) = Pi.single j k + Pi.single j l - (Pi.single i k + Pi.single i l) -/ abel
  let Φ (u v : Space → ℝ) (P : Cfg N) : ℂ := (u (P i) * v (P j)) • FT ψ P
  let A (u v : Space → ℝ) (P : Cfg N) : ℂ := ∫ k, Φ u v (P + d k)
  have sw (u v P) : A u v P = -A v u P := by
    simp only [A]; rw [← integral_neg, ← integral_sub_left_eq_self _ volume (P i - P j)]
    --> ⊢ ∫ (x : Space), Φ u v (P + d (P i - P j - x)) = ∫ (a : Space), -Φ v u (P + d a)
    congr 1; funext k
    --> k : Space  ⊢ Φ u v (P + d (P i - P j - k)) = -Φ v u (P + d k)
    have : P + d (P i - P j - k) = (P + d k) ∘ Equiv.swap i j := by
      funext l
      --> l : Fin N  ⊢ (P + d (P i - P j - k)) l = ((P + d k) ∘ ⇑(Equiv.swap i j)) l
      by_cases x : l = i
      --> x : l = i
      · subst x; simp [di, dj]; /-> n : l ≠ j;  sp : ↑l < up ↔ ↑j < up;  hd : ∀ (k : Space), sg j k - sg l k = d k;  di : ∀ (k : Space), d k l = -k  ⊢ P l + (k - (P l - P j)) = P j + k -/ abel
      --> x : ¬l = i
      by_cases y : l = j
      --> y : l = j
      · subst y; simp [di, dj]; /-> n : i ≠ l;  sp : ↑i < up ↔ ↑l < up;  hd : ∀ (k : Space), sg l k - sg i k = d k;  dj : ∀ (k : Space), d k l = k  ⊢ P l + (P i - P l - k) = P i + -k -/ abel
      --> y : ¬l = j
      simp [Equiv.swap_apply_of_ne_of_ne x y, ← hd, sg_ne x, sg_ne y]
    simp only [Φ, this, FT_anti h i j n sp, Function.comp_apply, Equiv.swap_apply_left, Equiv.swap_apply_right, smul_neg, mul_comm]
  have key {u v u' v'} (x : Orb u) (y : Orb v) (x' : Orb u') (y' : Orb v') :
      HasInt volume (fun k => ∫ P, ⟪Φ u v P, Φ u' v' (P + d k)⟫) (∫ P, ⟪Φ u v P, A u' v' P⟫) ∧ Integrable (fun P => ⟪Φ u v P, A u' v' P⟫) ∧
      ∀ k, Integrable fun P => ⟪Φ u v P, Φ u' v' (P + d k)⟫ := by
    have c {u v} (x : Orb u) (y : Orb v) : Continuous (Φ u v) := by have := x.tg.cont; have := y.tg.cont; /-> this✝ : Continuous u;  this : Continuous v -/ fun_prop
    have c1 := c x y; have c2 := c x' y'
    --> c1 : Continuous (Φ u v);  c2 : Continuous (Φ u' v')
    obtain ⟨_, b1⟩ := x.le; obtain ⟨_, b2⟩ := y.le; obtain ⟨B, b3⟩ := x'.le; obtain ⟨B', b4⟩ := y'.le; obtain ⟨C, b5⟩ := SS.bdd (FT ψ)
    --> b1 : ∀ (p : Space), |u p| ≤ w✝¹;  b2 : ∀ (p : Space), |v p| ≤ w✝;  B : ℝ
    --> b3 : ∀ (p : Space), |u' p| ≤ B;  B' : ℝ;  b4 : ∀ (p : Space), |v' p| ≤ B';  C : ℝ
    --> b5 : ∀ (X : Cfg N), ‖(FT ψ) X‖ ≤ C
    have I : Integrable (Φ u v) := (FT ψ).integrable.bdd_smul (φ := fun P : Cfg N => u (P i) * v (P j)) _
      (by have := x.tg.cont; have := y.tg.cont; fun_prop) (.of_forall fun P => (abs_mul _ _).trans_le (mul_le_mul (b1 _) (b2 _) (abs_nonneg _) ((abs_nonneg _).trans (b1 0))))
    have B0 := (abs_nonneg _).trans (b3 0); have C0 := (norm_nonneg _).trans (b5 0)
    --> B0 : 0 ≤ B;  C0 : 0 ≤ C
    have bd (P k) : ‖Φ u' v' (P + d k)‖ ≤ B * |v' (P j + k)| * C := by
      simp only [Φ, norm_smul, norm_mul, Real.norm_eq_abs, Pi.add_apply, dj]; gcongr; /-> ⊢ |u' (P i + d k i)| ≤ B -/ exacts [b3 _, b5 _]
    have w := (y'.int.abs.const_mul B).mul_const C
    --> w : Integrable (fun x => B * |v' x| * C) volume
    have m : MeasurePreserving (fun p : Cfg N × Space => (p.1, p.1 j + p.2)) (volume.prod volume) (volume.prod volume) :=
      (MeasurePreserving.id volume).skew_product (g := fun (P : Cfg N) k => P j + k) (by fun_prop) (.of_forall fun P => map_add_left_eq_self _ _)
    simp only [A]; clear_value A Φ
    --> ⊢ HasInt volume … (∫ (P : Cfg N), ⟪Φ u v P, ∫ (k : Space), Φ u' v' (P + d k)⟫) ∧ Integrable (fun P => ⟪Φ u v P, ∫ (k : Space), Φ u' v' (P + d k)⟫) volume ∧ …
    refine and_assoc.1 ⟨HasInt.swap (((m.comp Measure.measurePreserving_swap).integrable_comp_of_integrable (I.norm.mul_prod w)).mono'
      (Continuous.aestronglyMeasurable (by fun_prop)) (.of_forall fun p => (norm_inner_le_norm _ _).trans (mul_le_mul_of_nonneg_left (bd _ _) (norm_nonneg _)))) fun P => ?_,
      fun k => (I.norm.mul_const (B * B' * C)).mono' (Continuous.aestronglyMeasurable (by fun_prop)) (.of_forall fun P => (norm_inner_le_norm _ _).trans
        (mul_le_mul_of_nonneg_left ((bd _ _).trans (by gcongr; exact b4 _)) (norm_nonneg _)))⟩
    --> P : Cfg N
    --> ⊢ HasInt volume (fun x => ⟪Φ u v P, Φ u' v' (P + d x)⟫) ⟪Φ u v P, ∫ (k : Space), Φ u' v' (P + d k)⟫
    have J : Integrable fun k => Φ u' v' (P + d k) := (w.comp_add_left (P j)).mono' (by fun_prop) (.of_forall (bd P))
    exact ⟨J.const_inner _, integral_inner J _⟩
  have pos {u v} (x : Orb u) (y : Orb v) : 0 ≤ ∫ P, ⟪Φ u v P, A u v P⟫ := by
    refine nonneg_of_mul_nonneg_left ((lines (hasInt (key x y x y).2.1) (gs_int one_pos) j dc dj).nonneg fun P => mul_nonneg (gs_pos _ _).le ?_) (by unfold gn; /-> ⊢ 0 < √(π / 1) ^ 3 -/ positivity)
    --> P : Cfg N  ⊢ 0 ≤ ∫ (k : Space), ⟪Φ u v (P + d k), A u v (P + d k)⟫
    have inv (k) : A u v (P + d k) = A u v P := by
      simp only [A, add_assoc, da]; /-> ⊢ ∫ (k_1 : Space), Φ u v (P + d (k + k_1)) = ∫ (k : Space), Φ u v (P + d k) -/ exact integral_add_left_eq_self (fun k => Φ u v (P + d k)) k
    simp only [inv, real_inner_comm (A u v P)]
    --> ⊢ 0 ≤ ∫ (k : Space), ⟪A u v P, Φ u v (P + d k)⟫
    by_cases J : Integrable fun k => Φ u v (P + d k)
    --> J : Integrable (fun k => Φ u v (P + d k)) volume
    · rw [integral_inner J]; /-> ⊢ 0 ≤ ⟪A u v P, ∫ (x : Space), Φ u v (P + d x)⟫ -/ exact real_inner_self_nonneg
    --> J : ¬Integrable (fun k => Φ u v (P + d k)) volume
    · simp only [A, integral_undef J, inner_zero_left, integral_zero, le_refl]
  have sw' (u v u' v') : ∫ P, ⟪Φ u v P, A u' v' P⟫ = -∫ P, ⟪Φ u v P, A v' u' P⟫ := by
    rw [← integral_neg]; congr 1; funext P; /-> P : Cfg N  ⊢ ⟪Φ u v P, A u' v' P⟫ = -⟪Φ u v P, A v' u' P⟫ -/ rw [← inner_neg_right, ← sw]
  refine ⟨_, (((key a b b a).1.add (key b a a b).1).add (((key a a b b).1.add (key b b a a).1).mul s)).congr (fun k => ?_) rfl, ?_⟩
  --> k : Space
  --> ⊢ … = ((∫ (P : Cfg N), ⟪Φ f g P, Φ g f (P + d k)⟫) + ∫ (P : Cfg N), ⟪Φ g f P, Φ f g (P + d k)⟫) + s * ((∫ (P : Cfg N), ⟪Φ f f P, Φ g g (P + d k)⟫) + ∫ (P : Cfg N), ⟪Φ g g P, Φ f f (P + d k)⟫)
  · rw [← (Op_has i j a.tg b.tg a.tg b.tg s s k ψ ψ).2, ← (((hasInt ((key a b b a).2.2 k)).add (hasInt ((key b a a b).2.2 k))).add
      (((hasInt ((key a a b b).2.2 k)).add (hasInt ((key b b a a).2.2 k))).mul s)).2]
    --> ⊢ ∫ (x : Cfg N), (fun P => ker f g s (P i - k) (P i) * ker f g s ((P - sg i k) j) ((P - sg i k) j + k) * ⟪(FT ψ) P, (FT ψ) (P + (sg j k - sg i k))⟫) x = ∫ (x : Cfg N), (fun x => ⟪Φ f g x, Φ g f (x + d k)⟫ + ⟪Φ g f x, Φ f g (x + d k)⟫ + s * (⟪Φ f f x, Φ g g (x + d k)⟫ + ⟪Φ g g x, Φ f f (x + d k)⟫)) x ∂volume
    congr 1; funext P
    --> P : Cfg N
    --> ⊢ (fun P => ker f g s (P i - k) (P i) * ker f g s ((P - sg i k) j) ((P - sg i k) j + k) * ⟪(FT ψ) P, (FT ψ) (P + (sg j k - sg i k))⟫) P = (fun x => ⟪Φ f g x, Φ g f (x + d k)⟫ + ⟪Φ g f x, Φ f g (x + d k)⟫ + s * (⟪Φ f f x, Φ g g (x + d k)⟫ + ⟪Φ g g x, Φ f f (x + d k)⟫)) P
    simp only [Φ, ker, hd, real_inner_smul_left, real_inner_smul_right, Pi.add_apply, Pi.sub_apply, di, dj, sg_ne n.symm, sub_zero, ← sub_eq_add_neg]
    rcases mul_self_eq_one_iff.1 hs with rfl | rfl <;> ring
  --> ⊢ ((∫ (P : Cfg N), ⟪Φ f g P, A g f P⟫) + ∫ (P : Cfg N), ⟪Φ g f P, A f g P⟫) + s * ((∫ (P : Cfg N), ⟪Φ f f P, A g g P⟫) + ∫ (P : Cfg N), ⟪Φ g g P, A f f P⟫) ≤ 0
  · rw [show ∫ P, ⟪Φ f f P, A g g P⟫ = 0 by linarith [sw' f f g g], show ∫ P, ⟪Φ g g P, A f f P⟫ = 0 by linarith [sw' g g f f]]
    --> ⊢ ((∫ (P : Cfg N), ⟪Φ f g P, A g f P⟫) + ∫ (P : Cfg N), ⟪Φ g f P, A f g P⟫) + s * (0 + 0) ≤ 0
    linarith [sw' f g g f, sw' g f f g, pos a b, pos b a]
end Four
end Gas
end

noncomputable section
namespace Gas
open MeasureTheory Filter Topology Real Finset
open scoped ContDiff RealInnerProductSpace
/-! The momentum distribution: its moments, and at most one electron of each spin per state. -/
section Pauli
open scoped SchwartzMap FourierTransform
open LineDeriv Function
variable {N up : ℕ} {L : ℝ} {f g h : Sm (Cfg N)} {ψ φ : SS N}
/-- `φ` has the real part `g` and the imaginary part `h`. -/
def Rp (φ : SS N) (g h : Sm (Cfg N)) : Prop := ∀ X, (φ X).re = g X ∧ (φ X).im = h X
lemma Van.rp (v : Van (Box N L) f) : ∃ ψ, Rp ψ f 0 :=
  (exists_schw f.cd (v.cs (Box_compact N L))).imp fun _ h X => by simp [h]
lemma Rp.deriv (r : Rp φ g h) (v : Cfg N) : Rp (∂_{v} φ) (D v g) (D v h) := fun X => by
  --> ⊢ ((∂_{v} φ) X).re = ((D v) g) X ∧ ((∂_{v} φ) X).im = ((D v) h) X
  have d := (φ.differentiableAt (x := X)).hasFDerivAt
  --> d : HasFDerivAt (⇑φ) (fderiv ℝ (⇑φ) X) X
  simp only [D_apply, ← funext fun X => (r X).1, ← funext fun X => (r X).2]
  --> ⊢ ((∂_{v} φ) X).re = (fderiv ℝ (fun X => (φ X).re) X) v ∧ ((∂_{v} φ) X).im = (fderiv ℝ (fun X => (φ X).im) X) v
  exact ⟨(congrArg (· v) (Complex.reCLM.hasFDerivAt.comp X d).fderiv).symm, (congrArg (· v) (Complex.imCLM.hasFDerivAt.comp X d).fderiv).symm⟩
lemma Rp.ip (r : Rp φ g h) (a : Van (Box N L) g) (b : Van (Box N L) h) : Gas.ip φ φ = IB L (g * g) + IB L (h * h) := by
  rw [← (((a.mul g).has (Box_compact N L)).add ((b.mul h).has (Box_compact N L))).2, ip_eq]
  --> ⊢ ∫ (X : Cfg N), ⟪φ X, φ X⟫ = ∫ (x : Cfg N), (fun x => (g * g) x + (h * h) x) x
  simp only [rin, (r _).1, (r _).2, Sm.mul_apply]
lemma Rp.anti (r : Rp ψ f 0) (a : Anti up f) : Anti up ψ := fun i j x y X =>
  Complex.ext (by simp [(r _).1, a i j x y]) (by simp [(r _).2])
lemma Rp.one (r : Rp ψ f 0) (s : St L up f) : Gas.ip ψ ψ = 1 := by simp [r.ip s.van fun _ _ => rfl, s.one]
/-- The sum of `g` over the momenta of the electrons has the mean `v`. -/
def HasNu (ψ : SS N) (g : Space → ℝ) (v : ℝ) : Prop := HasInt volume (fun P : Cfg N => ∑ i, g (P i) * ⟪FT ψ P, FT ψ P⟫) v
lemma HasNu.add {g h a b} (x : HasNu ψ g a) (y : HasNu ψ h b) : HasNu ψ (fun p => g p + h p) (a + b) :=
  (HasInt.add x y).congr (fun _ => by simp only [add_mul, sum_add_distrib]) rfl
lemma HasNu.mul {g a} (x : HasNu ψ g a) (c : ℝ) : HasNu ψ (fun p => c * g p) (c * a) :=
  (HasInt.mul x c).congr (fun _ => by simp only [mul_sum, mul_assoc]) rfl
lemma HasNu.le {g h a b} (x : HasNu ψ g a) (y : HasNu ψ h b) (e : ∀ p, g p ≤ h p) : a ≤ b :=
  HasInt.le x y fun _ => sum_le_sum fun _ _ => mul_le_mul_of_nonneg_right (e _) real_inner_self_nonneg
def ke (p : Space) : ℝ := 2 * π ^ 2 * ‖p‖ ^ 2
lemma tg_ke : TG ke := by unfold ke TG; /-> ⊢ HasTemperateGrowth fun p => 2 * π ^ 2 * ‖p‖ ^ 2 -/ fun_prop
lemma nu_one (r : Rp ψ f 0) (s : St L up f) : HasNu ψ (fun _ => 1) N :=
  (HasInt.sum univ fun (_ : Fin N) _ => ip_has (FT ψ) (FT ψ)).congr (fun _ => by simp only [one_mul]) (by simp [FT_ip, r.one s])
lemma nu_ke (r : Rp ψ f 0) (v : Van (Box N L) f) : HasNu ψ ke (kinetic f) := by
  refine ((HasInt.sum univ fun i _ => HasInt.sum univ fun a _ => ip_has (FT (∂_{(EE i a : Cfg N)} ψ)) (FT (∂_{(EE i a : Cfg N)} ψ))).mul (1 / 2)).congr (fun P => ?_) ?_
  --> P : Cfg N
  --> ⊢ ∑ i, ke (P i) * ⟪(FT ψ) P, (FT ψ) P⟫ = 1 / 2 * ∑ i, ∑ i_1, ⟪(FT (∂_{EE i i_1} ψ)) P, (FT (∂_{EE i i_1} ψ)) P⟫
  · simp only [ke, norm3, mul_sum, sum_mul, FT_deriv, rin]
    --> ⊢ ∑ x, ∑ i, 2 * π ^ 2 * (P x).ofLp i ^ 2 * (((FT ψ) P).re * ((FT ψ) P).re + ((FT ψ) P).im * ((FT ψ) P).im) = ∑ x, ∑ i, 1 / 2 * ((2 * ↑π * Complex.I * ↑((P x).ofLp i) * (FT ψ) P).re * (2 * ↑π * Complex.I * ↑((P x).ofLp i) * (FT ψ) P).re + (2 * ↑π * Complex.I * ↑((P x).ofLp i) * (FT ψ) P).im * (2 * ↑π * Complex.I * ↑((P x).ofLp i) * (FT ψ) P).im)
    exact sum_congr rfl fun _ _ => sum_congr rfl fun _ _ => by simp; /-> x✝³ : Fin N;  x✝² : x✝³ ∈ univ;  x✝¹ : Fin 3;  x✝ : x✝¹ ∈ univ  ⊢ 2 * π ^ 2 * (P x✝³).ofLp x✝¹ ^ 2 * … = 2⁻¹ * (2 * π * (P x✝³).ofLp x✝¹ * ((FT ψ) P).im * (2 * π * (P x✝³).ofLp x✝¹ * ((FT ψ) P).im) + 2 * π * (P x✝³).ofLp x✝¹ * ((FT ψ) P).re * (2 * π * (P x✝³).ofLp x✝¹ * ((FT ψ) P).re)) -/ ring
  --> ⊢ kinetic ⇑f = 1 / 2 * ∑ i, ∑ i_1, (ip (FT (∂_{EE i i_1} ψ))) (FT (∂_{EE i i_1} ψ))
  · simp [FT_ip, v.kinetic, fun w => (r.deriv w).ip (v.D (Box_compact N L) w) (by simp [Van])]

lemma add_sg (X : Cfg N) (i k) : X + sg i k = update X i (X i + k) := by
  funext j; /-> j : Fin N  ⊢ (X + sg i k) j = update X i (X i + k) j -/ by_cases h : j = i <;> simp [sg, h]
lemma lines_eq {u v : Cfg N → ℝ} {a b : ℝ} (x : HasInt volume u a) (y : HasInt volume v b) (i : Fin N)
    (e : ∀ X, ∫ z, u (update X i z) = ∫ z, v (update X i z)) : a = b := by
  refine mul_right_cancel₀ (show gn 1 ≠ 0 by unfold gn; positivity) ?_
  --> ⊢ a * gn 1 = b * gn 1
  rw [← (lines x (gs_int one_pos) i (sg_cont i) (sg_same i)).2, ← (lines y (gs_int one_pos) i (sg_cont i) (sg_same i)).2]
  --> ⊢ ∫ (x : Cfg N), (fun P => gs 1 (P i) * ∫ (k : Space), u (P + sg i k)) x = ∫ (x : Cfg N), (fun P => gs 1 (P i) * ∫ (k : Space), v (P + sg i k)) x
  congr 1; funext X
  --> X : Cfg N
  --> ⊢ (fun P => gs 1 (P i) * ∫ (k : Space), u (P + sg i k)) X = (fun P => gs 1 (P i) * ∫ (k : Space), v (P + sg i k)) X
  simp only [add_sg]
  --> ⊢ gs 1 (X i) * ∫ (k : Space), u (update X i (X i + k)) = gs 1 (X i) * ∫ (k : Space), v (update X i (X i + k))
  rw [integral_add_left_eq_self (fun z => u (update X i z)), integral_add_left_eq_self (fun z => v (update X i z)), e]

lemma pauli (s : St L up f) {e : Space → ℝ} (he : Continuous e) : ∃ n : Fin N → ℝ,
    (∀ i, HasInt volume (fun X : Cfg N => f X * (e (X i) * ∫ z in cube 0 L, e z * f (update X i z))) (n i)) ∧
    ∑ i, n i ≤ 2 * ∫ z in cube 0 L, e z * e z := by
  obtain ⟨A, hA⟩ : ∃ A : Fin N → Cfg N → ℝ, ∀ i X, ∫ z in cube 0 L, e z * f (update X i z) = A i X := ⟨_, fun _ _ => rfl⟩
  have c0 : 0 ≤ ∫ z in cube 0 L, e z * e z := integral_nonneg fun _ => mul_self_nonneg _
  simp only [hA]
  --> ⊢ ∃ n, (∀ (i : Fin N), HasInt volume (fun X => f X * (e (X i) * A i X)) (n i)) ∧ …
  have cA (i) : Continuous (A i) := by
    rw [← funext (hA i)]; /-> ⊢ Continuous fun x => ∫ (z : Space) in cube 0 L, e z * f (update x i z) -/ exact continuous_parametric_integral_of_continuous (by fun_prop) (cube_compact _ _)
  have uA (i X z) : A i (update X i z) = A i X := by simp [← hA]
  let v (i : Fin N) (X : Cfg N) := (cube 0 L).indicator e (X i) * A i X
  have vB (i) : v i = (Box N L).indicator fun X => e (X i) * A i X := by
    funext X
    --> X : Cfg N  ⊢ v i X = (Box N L).indicator (fun X => e (X i) * A i X) X
    by_cases c : X ∈ Box N L
    --> c : X ∈ Box N L
    · simp [v, c, c i]
    --> c : X ∉ Box N L
    obtain ⟨j, hj⟩ := not_forall.1 c
    --> j : Fin N;  hj : X j ∉ cube 0 L
    by_cases d : j = i
    --> d : j = i
    · simp [v, c, d ▸ hj]
    --> d : ¬j = i
    · simp [v, c, ← hA, fun z => s.van (update X i z) fun k => hj (by simpa [d] using k j)]
  have fv (i X) : f X * (e (X i) * A i X) = f X * v i X := by
    by_cases c : X ∈ Box N L <;> simp [vB, c, s.van X]
  have I1 (i) : Integrable fun X => f X * v i X := by
    simp only [← fv]; /-> ⊢ Integrable (fun X => f X * (e (X i) * A i X)) volume -/ exact Continuous.integrable_of_hasCompactSupport (by fun_prop) (s.van.cs (Box_compact N L)).mul_right
  have I2 (i j) : Integrable fun X => v j X * v i X := by
    simp only [vB, ← Set.indicator_mul]
    --> ⊢ Integrable ((Box N L).indicator fun i_1 => e (i_1 j) * A j i_1 * (e (i_1 i) * A i i_1)) volume
    exact (ContinuousOn.integrableOn_compact (Box_compact N L) (by fun_prop)).integrable_indicator (Box_compact N L).measurableSet
  have li (u : Cfg N → ℝ) (i X) : ∫ z, u (update X i z) * v i (update X i z) = (∫ z in cube 0 L, e z * u (update X i z)) * A i X := by
    rw [← integral_indicator (cube_meas _ _), ← integral_mul_const]
    --> ⊢ … = ∫ (a : Space), (cube 0 L).indicator (fun z => e z * u (update X i z)) a * A i X ∂volume
    congr 1; funext z
    --> z : Space
    --> ⊢ u (update X i z) * v i (update X i z) = (cube 0 L).indicator (fun z => e z * u (update X i z)) z * A i X
    by_cases c : z ∈ cube 0 L <;> simp [v, uA, c]; /-> c : z ∈ cube 0 L  ⊢ u (update X i z) * (e z * A i X) = e z * u (update X i z) * A i X -/ ring
  have vv (i j : Fin N) (sp : i.val < up ↔ j.val < up) :
      ∫ X, v j X * v i X = if i = j then (∫ z in cube 0 L, e z * e z) * ∫ X, f X * v i X else 0 := by
    split_ifs with c
    --> c : i = j
    --> ⊢ ∫ (X : Cfg N), v j X * v i X = (∫ (z : Space) in cube 0 L, e z * e z) * ∫ (X : Cfg N), f X * v i X
    · subst c
      --> sp : ↑i < up ↔ ↑i < up
      --> ⊢ ∫ (X : Cfg N), v i X * v i X = (∫ (z : Space) in cube 0 L, e z * e z) * ∫ (X : Cfg N), f X * v i X
      refine lines_eq (hasInt (I2 i i)) ((hasInt (I1 i)).mul _) i fun X => ?_
      --> X : Fin N → Space
      --> ⊢ ∫ (z : Space), v i (update X i z) * v i (update X i z) = ∫ (z : Space), … * (f (update X i z) * v i (update X i z))
      rw [integral_const_mul, li, li, hA, ← mul_assoc, ← integral_mul_const (A i X) fun z => e z * e z]
      --> ⊢ (∫ (z : Space) in cube 0 L, e z * v i (update X i z)) * A i X = (∫ (a : Space) in cube 0 L, e a * e a * A i X) * A i X
      congr 1; /-> ⊢ ∫ (z : Space) in cube 0 L, e z * v i (update X i z) = ∫ (a : Space) in cube 0 L, e a * e a * A i X -/ exact setIntegral_congr_fun (cube_meas _ _) fun z hz => by simp [v, hz, uA, mul_assoc]
    --> c : ¬i = j  ⊢ ∫ (X : Cfg N), v j X * v i X = 0
    refine lines_eq (hasInt (I2 i j)) .zero i fun X => ?_
    --> X : Fin N → Space  ⊢ ∫ (z : Space), v j (update X i z) * v i (update X i z) = ∫ (z : Space), 0
    have k := integral_integral_swap (μ := volume.restrict (cube 0 L)) (ν := volume.restrict (cube 0 L))
      (f := fun z w => e z * (e w * f (update (update X i z) j w))) (by
        --> ⊢ Integrable (uncurry fun z w => e z * (e w * f (update (update X i z) j w))) ((volume.restrict (cube 0 L)).prod (volume.restrict (cube 0 L)))
        rw [Measure.prod_restrict]; /-> ⊢ Integrable … ((volume.prod volume).restrict (cube 0 L ×ˢ cube 0 L)) -/ exact ContinuousOn.integrableOn_compact ((cube_compact _ _).prod (cube_compact _ _)) (Continuous.continuousOn (by fun_prop)))
    --> k : ∫ (x : Space) (y : Space) in cube 0 L, e x * (e y * f (update (update X i x) j y)) = ∫ (y : Space) (x : Space) in cube 0 L, e x * (e y * f (update (update X i x) j y))
    have a (z w) : e z * (e w * f (update (update X i z) j w)) = -(e w * (e z * f (update (update X i w) j z))) := by
      rw [mul_left_comm, ← mul_neg, ← mul_neg, ← s.anti i j c sp]
      --> ⊢ e w * (e z * f (update (update X i z) j w)) = e w * (e z * f (update (update X i w) j z ∘ ⇑(Equiv.swap i j)))
      congr 3; funext l; simp only [comp_apply, update_apply, Equiv.swap_apply_def]; /-> l : Fin N  ⊢ (if l = j then w else if l = i then z else X l) = if (if l = i then j else if l = j then i else l) = j then z else if (if l = i then j else if l = j then i else l) = i then w else X (if l = i then j else if l = j then i else l) -/ split_ifs <;> simp_all
    conv_rhs at k => arg 2; ext w; arg 2; ext z; rw [a]
    --> k : … = ∫ (w : Space) (z : Space) in cube 0 L, -(e w * (e z * f (update (update X i w) j z)))
    simp only [integral_neg, integral_const_mul, hA] at k
    --> k : ∫ (x : Space) in cube 0 L, e x * A j (update X i x) = -∫ (x : Space) in cube 0 L, e x * A j (update X i x)
    rw [li]; simp only [v, update_of_ne (Ne.symm c), mul_left_comm (e _), integral_const_mul, self_eq_neg.1 k]; /-> ⊢ (cube 0 L).indicator e (X j) * 0 * A i X = ∫ (z : Space), 0 -/ simp
  refine ⟨fun i => ∫ X, f X * v i X, fun i => by simp only [fv]; exact hasInt (I1 i), ?_⟩
  --> ⊢ ∑ i, (fun i => ∫ (X : Cfg N), f X * v i X) i ≤ 2 * ∫ (z : Space) in cube 0 L, e z * e z
  generalize (∫ z in cube 0 L, e z * e z) = c at *
  --> c : ℝ;  c0 : 0 ≤ c
  --> vv : ∀ (i j : Fin N), (↑i < up ↔ ↑j < up) → ∫ (X : Cfg N), v j X * v i X = if i = j then c * ∫ (X : Cfg N), f X * v i X else 0
  --> ⊢ ∑ i, (fun i => ∫ (X : Cfg N), f X * v i X) i ≤ 2 * c
  have key (t : Finset (Fin N)) (ht : ∀ i ∈ t, ∀ j ∈ t, (i.val < up ↔ j.val < up)) : ∑ i ∈ t, ∫ X, f X * v i X ≤ c := by
    by_contra! b
    --> b : c < ∑ i ∈ t, ∫ (X : Cfg N), f X * v i X  ⊢ False
    generalize hn : ∑ i ∈ t, ∫ X, f X * v i X = n at b
    --> n : ℝ;  hn : ∑ i ∈ t, ∫ (X : Cfg N), f X * v i X = n;  b : c < n
    have := (((((s.van.mul f).has (Box_compact N L)).mul (n ^ 2)).sub ((HasInt.sum t fun i _ => hasInt (I1 i)).mul (2 * n))).add
      (HasInt.sum t fun i hi => HasInt.sum t fun j hj => ⟨I2 i j, vv i j (ht i hi j hj)⟩)).nonneg fun X => by
      --> X : Cfg N
      --> ⊢ 0 ≤ n ^ 2 * (f * f) X - 2 * n * ∑ i ∈ t, f X * v i X + ∑ i ∈ t, ∑ i_1 ∈ t, v i_1 X * v i X
      simp only [← sum_mul, ← mul_sum, Sm.mul_apply]; /-> ⊢ 0 ≤ n ^ 2 * (f X * f X) - 2 * n * (f X * ∑ i ∈ t, v i X) + (∑ i ∈ t, v i X) * ∑ i ∈ t, v i X -/ linarith [sq_nonneg (n * f X - ∑ i ∈ t, v i X)]
    --> this : 0 ≤ (n ^ 2 * (II ⋯) (f * f) - 2 * n * ∑ i ∈ t, ∫ (x : Cfg N), f x * v i x) + ∑ i ∈ t, ∑ i_1 ∈ t, if i = i_1 then c * ∫ (X : Cfg N), f X * v i X else 0
    simp +contextual only [sum_ite_eq, if_true, ← mul_sum, hn, show II (Box_compact N L) (f * f) = 1 from s.one] at this
    --> this : 0 ≤ n ^ 2 * 1 - 2 * n * n + c * n
    nlinarith
  rw [← sum_filter_add_sum_filter_not univ fun i : Fin N => i.val < up, two_mul]
  --> ⊢ (∑ x with ↑x < up, ∫ (X : Cfg N), f X * v x X) + ∑ x with ¬↑x < up, ∫ (X : Cfg N), f X * v x X ≤ c + c
  exact add_le_add (key _ (by simp +contextual)) (key _ fun i a j b => iff_of_false (mem_filter.1 a).2 (mem_filter.1 b).2)

lemma pauli_wave (s : St L up f) (L0 : 0 ≤ L) (p : Space) :
    ∃ v, HasInt volume (fun k => cos (2 * π * ⟪p, k⟫) * ∑ i, ∫ X, f X * f (X + sg i k)) v ∧ v ≤ 2 * L ^ 3 := by
  obtain ⟨a, ha, a'⟩ := pauli s (e := fun z => cos (2 * π * ⟪p, z⟫)) (by fun_prop)
  --> a : Fin N → ℝ
  --> ha : ∀ (i : Fin N), HasInt volume (fun X => f X * (cos (2 * π * ⟪p, X i⟫) * ∫ (z : Space) in cube 0 L, cos (2 * π * ⟪p, z⟫) * f (update X i z))) (a i)
  --> a' : ∑ i, a i ≤ 2 * ∫ (z : Space) in cube 0 L, cos (2 * π * ⟪p, z⟫) * cos (2 * π * ⟪p, z⟫)
  obtain ⟨b, hb, b'⟩ := pauli s (e := fun z => sin (2 * π * ⟪p, z⟫)) (by fun_prop)
  --> b : Fin N → ℝ
  --> hb : ∀ (i : Fin N), HasInt volume (fun X => f X * (sin (2 * π * ⟪p, X i⟫) * ∫ (z : Space) in cube 0 L, sin (2 * π * ⟪p, z⟫) * f (update X i z))) (b i)
  --> b' : ∑ i, b i ≤ 2 * ∫ (z : Space) in cube 0 L, sin (2 * π * ⟪p, z⟫) * sin (2 * π * ⟪p, z⟫)
  refine ⟨∑ i, (a i + b i), ?_, ?_⟩
  --> ⊢ HasInt volume (fun k => cos (2 * π * ⟪p, k⟫) * ∑ i, ∫ (X : Cfg N), f X * f (X + sg i k)) (∑ i, (a i + b i))
  · simp only [mul_sum, ← integral_const_mul]
    --> ⊢ HasInt volume (fun k => ∑ x, ∫ (a : Cfg N), cos (2 * π * ⟪p, k⟫) * (f a * f (a + sg x k))) (∑ i, (a i + b i))
    refine HasInt.sum _ fun i _ => ?_
    --> i : Fin N;  x✝ : i ∈ univ
    --> ⊢ HasInt volume (fun k => ∫ (a : Cfg N), cos (2 * π * ⟪p, k⟫) * (f a * f (a + sg i k))) (a i + b i)
    rw [← ((ha i).add (hb i)).2]
    --> ⊢ HasInt volume … (∫ (x : Cfg N), (fun x => f x * (cos (2 * π * ⟪p, x i⟫) * ∫ (z : Space) in cube 0 L, cos (2 * π * ⟪p, z⟫) * f (update x i z)) + f x * (sin (2 * π * ⟪p, x i⟫) * ∫ (z : Space) in cube 0 L, sin (2 * π * ⟪p, z⟫) * f (update x i z))) x)
    refine (HasInt.swap (Continuous.integrable_of_hasCompactSupport (by fun_prop) (.intro
      (((Box_compact N L).prod (cube_compact 0 L)).image (f := fun q => (q.2 - q.1 i, q.1)) (by fun_prop)) fun q hq => ?_)) fun X => ?_).1
    --> q : Space × Cfg N;  hq : q ∉ (fun q => (q.2 - q.1 i, q.1)) '' Box N L ×ˢ cube 0 L
    --> ⊢ uncurry (fun k a => cos (2 * π * ⟪p, k⟫) * (f a * f (a + sg i k))) q = 0
    · by_cases c : q.2 ∈ Box N L
      --> c : q.2 ∈ Box N L
      · simp [uncurry, s.van (q.2 + sg i q.1) fun k => hq ⟨(q.2, _), ⟨c, k i⟩, by simp⟩]
      --> c : q.2 ∉ Box N L
      · simp [uncurry, s.van _ c]
    --> X : Cfg N
    --> ⊢ HasInt volume (fun x => cos (2 * π * ⟪p, x⟫) * (f X * f (X + sg i x))) (f X * (cos (2 * π * ⟪p, X i⟫) * ∫ (z : Space) in cube 0 L, cos (2 * π * ⟪p, z⟫) * f (update X i z)) + f X * (sin (2 * π * ⟪p, X i⟫) * ∫ (z : Space) in cube 0 L, sin (2 * π * ⟪p, z⟫) * f (update X i z)))
    have := (((cube_has (f := fun z => cos (2 * π * ⟪p, z⟫) * f (update X i z)) (by fun_prop) L).mul (f X * cos (2 * π * ⟪p, X i⟫))).add
      ((cube_has (f := fun z => sin (2 * π * ⟪p, z⟫) * f (update X i z)) (by fun_prop) L).mul (f X * sin (2 * π * ⟪p, X i⟫)))).ind (cube_meas _ _)
    --> this : HasInt volume ((cube 0 L).indicator fun x => f X * cos (2 * π * ⟪p, X i⟫) * (cos (2 * π * ⟪p, x⟫) * f (update X i x)) + f X * sin (2 * π * ⟪p, X i⟫) * (sin (2 * π * ⟪p, x⟫) * f (update X i x))) ((f X * cos (2 * π * ⟪p, X i⟫) * ∫ (y : Space) in cube 0 L, cos (2 * π * ⟪p, y⟫) * f (update X i y)) + f X * sin (2 * π * ⟪p, X i⟫) * ∫ (y : Space) in cube 0 L, sin (2 * π * ⟪p, y⟫) * f (update X i y))
    refine HasInt.congr ⟨this.1.comp_add_left (X i), (integral_add_left_eq_self _ _).trans this.2⟩ (fun k => ?_) (by ring)
    --> k : Space
    --> ⊢ cos (2 * π * ⟪p, k⟫) * (f X * f (X + sg i k)) = (cube 0 L).indicator (fun x => f X * cos (2 * π * ⟪p, X i⟫) * (cos (2 * π * ⟪p, x⟫) * f (update X i x)) + f X * sin (2 * π * ⟪p, X i⟫) * (sin (2 * π * ⟪p, x⟫) * f (update X i x))) (X i + k)
    rw [add_sg]
    --> ⊢ cos (2 * π * ⟪p, k⟫) * (f X * f (update X i (X i + k))) = …
    by_cases c : X i + k ∈ cube 0 L
    --> c : X i + k ∈ cube 0 L
    · rw [Set.indicator_of_mem c, show 2 * π * ⟪p, k⟫ = 2 * π * ⟪p, X i + k⟫ - 2 * π * ⟪p, X i⟫ by rw [inner_add_right]; ring, cos_sub]; /-> ⊢ (cos (2 * π * ⟪p, X i + k⟫) * cos (2 * π * ⟪p, X i⟫) + sin (2 * π * ⟪p, X i + k⟫) * sin (2 * π * ⟪p, X i⟫)) * (f X * f (update X i (X i + k))) = f X * cos (2 * π * ⟪p, X i⟫) * (cos (2 * π * ⟪p, X i + k⟫) * f (update X i (X i + k))) + f X * sin (2 * π * ⟪p, X i⟫) * (sin (2 * π * ⟪p, X i + k⟫) * f (update X i (X i + k))) -/ ring
    --> c : X i + k ∉ cube 0 L
    · simp [c, s.van (update X i (X i + k)) fun k => c (by simpa using k i)]
  --> ⊢ ∑ i, (a i + b i) ≤ 2 * L ^ 3
  · rw [sum_add_distrib]; refine (add_le_add a' b').trans ?_
    --> ⊢ (2 * ∫ (z : Space) in cube 0 L, cos (2 * π * ⟪p, z⟫) * cos (2 * π * ⟪p, z⟫)) + 2 * ∫ (z : Space) in cube 0 L, sin (2 * π * ⟪p, z⟫) * sin (2 * π * ⟪p, z⟫) ≤ 2 * L ^ 3
    rw [← mul_add, ← integral_add (cube_has (by fun_prop) L).1 (cube_has (by fun_prop) L).1]
    --> ⊢ 2 * ∫ (a : Space) in cube 0 L, cos (2 * π * ⟪p, a⟫) * cos (2 * π * ⟪p, a⟫) + sin (2 * π * ⟪p, a⟫) * sin (2 * π * ⟪p, a⟫) ≤ 2 * L ^ 3
    simp [← sq, cube_vol L0]

lemma nu_cos (r : Rp ψ f 0) (k : Space) : HasNu ψ (fun p => cos (2 * π * ⟪p, k⟫)) (∑ i, ∫ X, f X * f (X + sg i k)) := by
  refine HasInt.sum _ fun i _ => (ip_has (FT ψ) (FT (SchwartzMap.compSubConstCLM ℂ (-sg i k) ψ))).congr (fun P => ?_) ?_
  --> i : Fin N;  x✝ : i ∈ univ;  P : Cfg N
  --> ⊢ (fun p => cos (2 * π * ⟪p, k⟫)) (P i) * ⟪(FT ψ) P, (FT ψ) P⟫ = ⟪(FT ψ) P, (FT ((SchwartzMap.compSubConstCLM ℂ (-sg i k)) ψ)) P⟫
  · have : FT (SchwartzMap.compSubConstCLM ℂ (-sg i k) ψ) P = ch (-⟪P i, k⟫) * FT ψ P := by
      obtain ⟨c, hc⟩ := FT_eq N
      --> c : ℂ;  hc : ∀ (f : SS N) (P : Cfg N), (FT f) P = c * ∫ (X : Cfg N), ch (∑ i, ⟪P i, X i⟫) * f X
      rw [hc, hc, mul_left_comm, ← integral_const_mul (ch _), ← integral_sub_right_eq_self _ (sg i k)]
      --> ⊢ c * ∫ (x : Cfg N), ch (∑ i_1, ⟪P i_1, (x - sg i k) i_1⟫) * … (x - sg i k) ∂volume = c * ∫ (a : Cfg N), ch (-⟪P i, k⟫) * (ch (∑ i, ⟪P i, a i⟫) * ψ a)
      congr 2; funext X
      --> X : Cfg N
      --> ⊢ ch (∑ i_1, ⟪P i_1, (X - sg i k) i_1⟫) * … (X - sg i k) = ch (-⟪P i, k⟫) * (ch (∑ i, ⟪P i, X i⟫) * ψ X)
      simp only [Pi.sub_apply, inner_sub_right, sum_sub_distrib, real_inner_comm (sg _ _ _), sg_inner]
      --> ⊢ ch (∑ x, ⟪P x, X x⟫ - ⟪k, P i⟫) * … = …
      rw [← mul_assoc, ← ch_add, neg_add_eq_sub, real_inner_comm k]; /-> ⊢ … = ch (∑ i, ⟪P i, X i⟫ - ⟪k, P i⟫) * ψ X -/ simp
    rw [this]; simp only [rin]; simp; /-> ⊢ cos (2 * π * ⟪P i, k⟫) * (((FT ψ) P).re * ((FT ψ) P).re + ((FT ψ) P).im * ((FT ψ) P).im) = ((FT ψ) P).re * (cos (2 * π * ⟪P i, k⟫) * ((FT ψ) P).re - sin (2 * π * ⟪P i, k⟫) * ((FT ψ) P).im) + ((FT ψ) P).im * (cos (2 * π * ⟪P i, k⟫) * ((FT ψ) P).im + sin (2 * π * ⟪P i, k⟫) * ((FT ψ) P).re) -/ ring
  --> i : Fin N;  x✝ : i ∈ univ
  --> ⊢ ∫ (X : Cfg N), f X * f (X + sg i k) = (ip (FT ψ)) (FT ((SchwartzMap.compSubConstCLM ℂ (-sg i k)) ψ))
  · rw [FT_ip, ip_eq]; simp only [rin]; /-> ⊢ ∫ (X : Cfg N), f X * f (X + sg i k) = ∫ (X : Cfg N), (ψ X).re * (… X).re + (ψ X).im * (((SchwartzMap.compSubConstCLM ℂ (-sg i k)) ψ) X).im -/ simp [(r _).1, (r _).2]

lemma nu_test (r : Rp ψ f 0) (s : St L up f) (L0 : 0 ≤ L) {m : Space → ℝ} (hm : Test m) (m0 : ∀ p, 0 ≤ m p) :
    ∃ v, HasNu ψ (fun p => 1 / 2 * (m p + m (-p))) v ∧ v ≤ 2 * L ^ 3 * ∫ p, m p := by
  obtain ⟨u, hu⟩ := exists_schw hm.1 hm.2
  --> u : 𝓢(Space, ℂ);  hu : ∀ (x : Space), u x = ↑(m x)
  have mc := hm.1.continuous
  --> mc : Continuous m
  have mi : Integrable m := mc.integrable_of_hasCompactSupport hm.2
  have F (u : 𝓢(Space, ℂ)) (p) : HasInt volume (fun k => (ch ⟪p, k⟫ * u k).re) (𝓕 u p).re := by
    have i : Integrable fun k => ch ⟪p, k⟫ * u k := u.integrable.bdd_mul (c := 1) (by fun_prop) (.of_forall fun _ => by simp)
    rw [fourier_ch]; /-> ⊢ HasInt volume (fun k => (ch ⟪p, k⟫ * u k).re) (∫ (v : Space), ch ⟪p, v⟫ * u v).re -/ exact ⟨i.re, integral_re i⟩
  have inv (p) : 𝓕 (𝓕 u) p = u (-p) := by
    conv_rhs => rw [← FourierTransform.fourierInv_fourier_eq (F := 𝓢(Space, ℂ)) u, SchwartzMap.fourierInv_apply_eq]
    --> ⊢ (𝓕 (𝓕 u)) p = ((SchwartzMap.compCLMOfContinuousLinearEquiv ℂ ↑(LinearIsometryEquiv.neg ℝ)) (𝓕 (𝓕 u))) (-p)
    simp
  obtain ⟨w, wc, wi, w1, w2⟩ : ∃ w : Space → ℝ, Continuous w ∧ Integrable w ∧ (∀ k, ∫ p, m p * cos (2 * π * ⟪p, k⟫) = w k) ∧
      ∀ p, HasInt volume (fun k => w k * cos (2 * π * ⟪p, k⟫)) (1 / 2 * (m p + m (-p))) :=
    ⟨fun k => (𝓕 u k).re, by fun_prop, (𝓕 u).integrable.re, fun k => by simpa [hu, mul_comm (m _), real_inner_comm k] using (F u k).2,
      fun p => (((F (𝓕 u) (-p)).add (F (𝓕 u) p)).mul (1 / 2)).congr (fun k => by simp; ring) (by simp [inv, hu])⟩
  have a := HasInt.fubini (f := fun k (P : Cfg N) => ∑ i, ⟪FT ψ P, FT ψ P⟫ * (w k * cos (2 * π * ⟪P i, k⟫))) (Continuous.measurable (by fun_prop))
    wi.abs ((ip_int (FT ψ) (FT ψ)).abs.const_mul N) (fun k P => (abs_sum_le_sum_abs _ _).trans ((sum_le_card_nsmul _ _ (|⟪FT ψ P, FT ψ P⟫| * (|w k| * 1)) fun i _ => by
      --> k : Space;  P : Cfg N;  i : Fin N;  x✝ : i ∈ univ
      --> ⊢ |⟪(FT ψ) P, (FT ψ) P⟫ * (w k * cos (2 * π * ⟪P i, k⟫))| ≤ |⟪(FT ψ) P, (FT ψ) P⟫| * (|w k| * 1)
      simp only [abs_mul]; gcongr; exact abs_cos_le_one _).trans_eq (by simp; ring))) fun P => HasInt.sum univ fun i _ => (w2 (P i)).mul _
  --> a : HasInt volume (fun x => ∫ (y : Cfg N), ∑ i, ⟪(FT ψ) y, (FT ψ) y⟫ * (w x * cos (2 * π * ⟪y i, x⟫)) ∂volume) (∫ (y : Cfg N), ∑ i, ⟪(FT ψ) y, (FT ψ) y⟫ * (1 / 2 * (m (y i) + m (-y i))) ∂volume) ∧ Integrable (fun P => ∑ i, ⟪(FT ψ) P, (FT ψ) P⟫ * (1 / 2 * (m (P i) + m (-P i)))) volume
  refine ⟨_, (hasInt a.2).congr (fun P => by simp only [mul_comm ⟪FT ψ P, FT ψ P⟫]) rfl, ?_⟩
  --> ⊢ ∫ (x : Cfg N), ∑ i, ⟪(FT ψ) x, (FT ψ) x⟫ * (1 / 2 * (m (x i) + m (-x i))) ∂volume ≤ 2 * L ^ 3 * ∫ (p : Space), m p
  choose v hv hv' using pauli_wave s L0
  --> v : Space → ℝ
  --> hv : ∀ (p : Space), HasInt volume (fun k => cos (2 * π * ⟪p, k⟫) * ∑ i, ∫ (X : Cfg N), f X * f (X + sg i k)) (v p)
  --> hv' : ∀ (p : Space), v p ≤ 2 * L ^ 3
  have e := fun k => (nu_cos r k).2
  --> e : ∀ (k : Space), ∫ (x : Cfg N), (fun P => ∑ i, (fun p => cos (2 * π * ⟪p, k⟫)) (P i) * ⟪(FT ψ) P, (FT ψ) P⟫) x = ∑ i, ∫ (X : Cfg N), f X * f (X + sg i k)
  obtain ⟨C, hC⟩ : ∃ C : Space → ℝ, ∀ k, ∑ i, ∫ X, f X * f (X + sg i k) = C k := ⟨_, fun _ => rfl⟩
  simp only [hC] at e hv
  --> e : ∀ (k : Space), ∫ (x : Cfg N), ∑ x_1, cos (2 * π * ⟪x x_1, k⟫) * ⟪(FT ψ) x, (FT ψ) x⟫ = C k
  --> hv : ∀ (p : Space), HasInt volume (fun k => cos (2 * π * ⟪p, k⟫) * C k) (v p)
  have Ci : Integrable C := by simpa using (hv 0).1
  have b := HasInt.swap (f := fun k p => cos (2 * π * ⟪p, k⟫) * (C k * m p)) (v := fun p => m p * v p)
    ((Ci.mul_prod mi).bdd_mul (c := 1) (Continuous.aestronglyMeasurable (by fun_prop)) (.of_forall fun _ => abs_cos_le_one _))
    fun p => ((hv p).mul (m p)).congr (fun _ => by ring) rfl
  --> b : HasInt volume (fun x => ∫ (y : Space), cos (2 * π * ⟪y, x⟫) * (C x * m y) ∂volume) (∫ (y : Space), m y * v y ∂volume) ∧ Integrable (fun p => m p * v p) volume
  refine (a.1.le b.1 fun k => le_of_eq ?_).trans ((hasInt b.2).le ((hasInt mi).mul _) fun p => by nlinarith [m0 p, hv' p])
  --> k : Space
  --> ⊢ ∫ (y : Cfg N), ∑ i, ⟪(FT ψ) y, (FT ψ) y⟫ * (w k * cos (2 * π * ⟪y i, k⟫)) ∂volume = ∫ (y : Space), cos (2 * π * ⟪y, k⟫) * (C k * m y) ∂volume
  trans w k * C k
  --> ⊢ ∫ (y : Cfg N), ∑ i, ⟪(FT ψ) y, (FT ψ) y⟫ * (w k * cos (2 * π * ⟪y i, k⟫)) ∂volume = w k * C k
  · rw [← e, ← integral_const_mul]; congr 1; funext P; rw [mul_sum]; /-> P : Cfg N  ⊢ ∑ i, ⟪(FT ψ) P, (FT ψ) P⟫ * (w k * cos (2 * π * ⟪P i, k⟫)) = ∑ i, w k * (cos (2 * π * ⟪P i, k⟫) * ⟪(FT ψ) P, (FT ψ) P⟫) -/ exact sum_congr rfl fun _ _ => by ring
  --> ⊢ w k * C k = ∫ (y : Space), cos (2 * π * ⟪y, k⟫) * (C k * m y) ∂volume
  · rw [← w1, ← integral_mul_const]; congr 1; funext p; /-> p : Space  ⊢ m p * cos (2 * π * ⟪p, k⟫) * C k = cos (2 * π * ⟪p, k⟫) * (C k * m p) -/ ring

lemma smooth_below {m : Space → ℝ} (h : Continuous m) {θ : ℝ} (hθ : 0 < θ) :
    ∃ g : Space → ℝ, ContDiff ℝ ∞ g ∧ ∀ p, 0 ≤ g p ∧ g p ≤ max (m p) 0 ∧ m p ≤ g p + θ := by
  obtain ⟨u, hu, d, -⟩ := h.exists_contDiff_approx ⊤ (ε := fun _ => θ / 3) continuous_const fun _ => by positivity
  --> u : Space → ℝ;  hu : ContDiff ℝ ∞ u;  d : ∀ (x : Space), dist (u x) (m x) < θ / 3
  refine ⟨fun p => (u p - θ / 3) * smoothTransition ((u p - θ / 3) / (θ / 3)),
    (hu.sub contDiff_const).mul (smoothTransition.contDiff.comp ((hu.sub contDiff_const).div_const _)), fun p => ?_⟩
  --> p : Space
  --> ⊢ 0 ≤ (fun p => (u p - θ / 3) * ((u p - θ / 3) / (θ / 3)).smoothTransition) p ∧ (fun p => (u p - θ / 3) * ((u p - θ / 3) / (θ / 3)).smoothTransition) p ≤ max (m p) 0 ∧ m p ≤ (fun p => (u p - θ / 3) * ((u p - θ / 3) / (θ / 3)).smoothTransition) p + θ
  have e := abs_lt.1 (show |u p - m p| < θ / 3 from d p)
  --> e : -(θ / 3) < u p - m p ∧ u p - m p < θ / 3
  beta_reduce
  --> ⊢ 0 ≤ … ∧ … ≤ max (m p) 0 ∧ m p ≤ … + θ
  rcases le_total (u p - θ / 3) 0 with c | c
  --> c : u p - θ / 3 ≤ 0
  · rw [smoothTransition.zero_of_nonpos (div_nonpos_of_nonpos_of_nonneg c (by positivity))]; simp; /-> ⊢ m p ≤ θ -/ linarith
  --> c : 0 ≤ u p - θ / 3
  have p0 := mul_nonneg c (smoothTransition.nonneg ((u p - θ / 3) / (θ / 3)))
  --> p0 : 0 ≤ (u p - θ / 3) * ((u p - θ / 3) / (θ / 3)).smoothTransition
  refine ⟨p0, le_max_of_le_left ((mul_le_of_le_one_right c (smoothTransition.le_one _)).trans (by linarith)), ?_⟩
  --> ⊢ m p ≤ (u p - θ / 3) * ((u p - θ / 3) / (θ / 3)).smoothTransition + θ
  rcases le_total (u p - θ / 3) (θ / 3) with k | k
  --> k : u p - θ / 3 ≤ θ / 3
  · linarith
  --> k : θ / 3 ≤ u p - θ / 3
  · rw [smoothTransition.one_of_one_le ((one_le_div (by positivity)).2 k)]; /-> ⊢ m p ≤ (u p - θ / 3) * 1 + θ -/ linarith

/-- The bathtub principle. -/
theorem bathtub (r : Rp ψ f 0) (s : St L up f) (L0 : 0 ≤ L) {e m : Space → ℝ} {v I R : ℝ} (he : Continuous e) (ev : ∀ p, e (-p) = e p) (hv : HasNu ψ e v)
    (hm : HasInt volume m I) (h : ∀ p, max (e p) 0 ≤ m p) (hR : ∀ p, R ≤ ‖p‖ → e p ≤ 0) : v ≤ 2 * L ^ 3 * I := by
  refine le_of_forall_pos_le_add fun θ hθ => ?_
  --> θ : ℝ;  hθ : 0 < θ  ⊢ v ≤ 2 * L ^ 3 * I + θ
  obtain ⟨η, η0, -, hη⟩ := small (f := fun η => η * N) (by fun_prop) (θ := θ) (by simpa) one_pos
  --> η : ℝ;  η0 : 0 < η;  hη : η * ↑N < θ
  obtain ⟨g, hg, k⟩ := smooth_below he η0
  --> g : Space → ℝ;  hg : ContDiff ℝ ∞ g;  k : ∀ (p : Space), 0 ≤ g p ∧ g p ≤ max (e p) 0 ∧ e p ≤ g p + η
  have t : Test g := ⟨hg, .intro (isCompact_closedBall 0 R) fun p hp =>
    le_antisymm ((k p).2.1.trans (max_le (hR p (le_of_lt (by simpa using hp))) le_rfl)) (k p).1⟩
  obtain ⟨w, a, b⟩ := nu_test r s L0 t fun p => (k p).1
  --> w : ℝ;  a : HasNu ψ (fun p => 1 / 2 * (g p + g (-p))) w;  b : w ≤ 2 * L ^ 3 * ∫ (p : Space), g p
  have c := (hasInt (hg.continuous.integrable_of_hasCompactSupport t.2)).le hm fun p => (k p).2.1.trans (h p)
  --> c : ∫ (x : Space), g x ∂volume ≤ I
  have := hv.le (a.add ((nu_one r s).mul η)) fun p => by linarith [(k p).2.2, (k (-p)).2.2, ev p]
  --> this : v ≤ w + η * ↑N
  linarith [mul_le_mul_of_nonneg_left c (show 0 ≤ 2 * L ^ 3 by positivity)]
end Pauli
end Gas
end

noncomputable section
namespace Gas
open MeasureTheory Filter Topology Real Finset
open scoped ContDiff RealInnerProductSpace
/-! The uncertainty relations between the density, the current and particle-hole operators. -/
section GIneq
open scoped SchwartzMap ComplexConjugate
open LineDeriv
variable {N up : ℕ} {L : ℝ} {f : Sm (Cfg N)} {ψ : SS N} {o : ℕ → ℕ → Space → ℝ} {u : Space → ℝ}
/-- The orbitals, with the density and the current in place 0. -/
def ob (o : ℕ → ℕ → Space → ℝ) (s : ℕ) : ℕ → Space → ℝ
  | 0 => if s = 2 then ke else fun _ => if s = 1 then 1 / 2 else 1
  | a + 1 => o s a
def KX (o : ℕ → ℕ → Space → ℝ) (a : ℕ) := ker (ob o 0 a) (ob o 1 a) 1
def KY (o : ℕ → ℕ → Space → ℝ) (a : ℕ) := ker (ob o 2 a) (ob o 3 a) (-1)
def XO (o : ℕ → ℕ → Space → ℝ) (i : Fin N) (a : ℕ) := Op i (ob o 0 a) (ob o 1 a) 1
def YO (o : ℕ → ℕ → Space → ℝ) (i : Fin N) (a : ℕ) := Op i (ob o 2 a) (ob o 3 a) (-1)
def Uo (u : Space → ℝ) (i : Fin N) (a : ℕ) (k : Space) : Opr N := if a = 0 then Ei i k * Ci i u else Ei i k
lemma KX0 (q p) : KX o 0 q p = 1 := by norm_num [KX, ker, ob]
lemma KY0 (q p) : KY o 0 q p = ke q - ke p := by simp [KY, ker, ob]; /-> ⊢ ke q + -ke p = ke q - ke p -/ ring
def PSDk (R : ℕ) (W l : ℝ) (Z : ℕ → ℕ → ℝ) : Prop := ∀ x y : ℕ → ℝ, 0 ≤ W * (x 0 * x 0) + l * (y 0 * y 0) +
  ∑ a ∈ range R, (x (a + 1) * x (a + 1) + y (a + 1) * y (a + 1)) + 2 * ∑ a ∈ range (R + 1), ∑ b ∈ range (R + 1), Z a b * (x a * y b)
lemma PSDk.vec {R W l Z} (h : PSDk R W l Z) (x y : ℕ → SS N) : 0 ≤ W * ip (x 0) (x 0) + l * ip (y 0) (y 0) +
    ∑ a ∈ range R, (ip (x (a + 1)) (x (a + 1)) + ip (y (a + 1)) (y (a + 1))) +
    2 * ∑ a ∈ range (R + 1), ∑ b ∈ range (R + 1), Z a b * ip (x a) (y b) := by
  refine (((((ip_has _ _).mul W).add ((ip_has _ _).mul l)).add (HasInt.sum _ fun a _ => (ip_has _ _).add (ip_has _ _))).add
    ((HasInt.sum _ fun a _ => HasInt.sum _ fun b _ => (ip_has _ _).mul _).mul 2)).nonneg fun X => ?_
  --> X : Cfg N
  --> ⊢ 0 ≤ W * ⟪(x 0) X, (x 0) X⟫ + l * ⟪(y 0) X, (y 0) X⟫ + ∑ i ∈ range R, (⟪(x (i + 1)) X, (x (i + 1)) X⟫ + ⟪(y (i + 1)) X, (y (i + 1)) X⟫) + 2 * ∑ i ∈ range (R + 1), ∑ i_1 ∈ range (R + 1), Z i i_1 * ⟪(x i) X, (y i_1) X⟫
  have := add_nonneg (h (fun a => (x a X).re) fun a => (y a X).re) (h (fun a => (x a X).im) fun a => (y a X).im)
  simp only [rin, mul_add, sum_add_distrib] at this ⊢; linarith
lemma mult_bound {m : Cfg N → ℝ} {a b : SS N} {v M e : ℝ} (h : HasInt volume (fun P => m P * ⟪FT a P, FT b P⟫) v) (hm : ∀ P, |m P| ≤ M)
    (e0 : 0 < e) (ha : ip a a ≤ 1) (hb : ip b b ≤ e ^ 2) : |v| ≤ M * e := by
  have M0 := (abs_nonneg _).trans (hm 0)
  --> M0 : 0 ≤ M
  rw [← h.2]
  --> ⊢ |∫ (x : Cfg N), (fun P => m P * ⟪(FT a) P, (FT b) P⟫) x| ≤ M * e
  refine abs_integral_le_integral_abs.trans (((hasInt h.1.abs).le ((((ip_has (FT a) (FT a)).mul (e / 2)).add ((ip_has (FT b) (FT b)).mul (1 / (2 * e)))).mul M)
    fun P => abs_mul_le (hm P) ((abs_real_inner_le_norm _ _).trans ?_)).trans ?_)
  --> P : Cfg N
  --> ⊢ ‖(FT a) P‖ * ‖(FT b) P‖ ≤ e / 2 * ⟪(FT a) P, (FT a) P⟫ + 1 / (2 * e) * ⟪(FT b) P, (FT b) P⟫
  · simp only [real_inner_self_eq_norm_sq]; field_simp; /-> ⊢ ‖(FT a) P‖ * ‖(FT b) P‖ * e * 2 ≤ ‖(FT a) P‖ ^ 2 * e ^ 2 + ‖(FT b) P‖ ^ 2 -/ linarith [sq_nonneg (e * ‖FT a P‖ - ‖FT b P‖)]
  --> ⊢ M * (e / 2 * (ip (FT a)) (FT a) + 1 / (2 * e) * (ip (FT b)) (FT b)) ≤ M * e
  · rw [FT_ip, FT_ip]; gcongr; field_simp; /-> ⊢ e ^ 2 * (ip a) a + (ip b) b ≤ e ^ 2 * 2 -/ nlinarith [sq_nonneg e]

variable (ho : ∀ s a, Orb (o s a))
include ho
lemma tg_ob (s a) : TG (ob o s a) := by
  cases a
  --> ⊢ TG (ob o s 0)
  · rw [ob]; split; /-> h✝ : s = 2  ⊢ TG ke -/ exacts [tg_ke, .const _]
  --> ⊢ TG (ob o s (n✝ + 1))
  · exact (ho _ _).tg
lemma ker_decay (s t a) (σ : ℝ) : ∃ C, 0 ≤ C ∧ ∀ q p, |ker (o s a) (o t a) σ q p| * (1 + ‖p‖) ≤ C := by
  obtain ⟨_, a1⟩ := (ho s a).le; obtain ⟨_, a2⟩ := (ho s a).bdd; obtain ⟨_, b1⟩ := (ho t a).le; obtain ⟨_, b2⟩ := (ho t a).bdd
  --> a1 : ∀ (p : Space), |o s a p| ≤ w✝³;  a2 : ∀ (p : Space), |o s a p| * (1 + ‖p‖) ≤ w✝²
  --> b1 : ∀ (p : Space), |o t a p| ≤ w✝¹;  b2 : ∀ (p : Space), |o t a p| * (1 + ‖p‖) ≤ w✝
  have e (x : ℝ) (p : Space) : |x| * (1 + ‖p‖) = |x * (1 + ‖p‖)| := by rw [abs_mul, abs_of_nonneg (a := 1 + ‖p‖) (by positivity)]
  simp only [e] at a2 b2 ⊢
  --> a2 : ∀ (p : Space), |o s a p * (1 + ‖p‖)| ≤ w✝²;  b2 : ∀ (p : Space), |o t a p * (1 + ‖p‖)| ≤ w✝
  --> ⊢ ∃ C, 0 ≤ C ∧ ∀ (q p : Space), |ker (o s a) (o t a) σ q p * (1 + ‖p‖)| ≤ C
  have k (q p) := abs_add_le' (abs_mul_le (a1 q) (b2 p)) (abs_mul_le (le_refl |σ|) (abs_mul_le (b1 q) (a2 p)))
  --> k : ∀ (q p : Space), |o s a q * (o t a p * (1 + ‖p‖)) + σ * (o t a q * (o s a p * (1 + ‖p‖)))| ≤ w✝³ * w✝ + |σ| * (w✝¹ * w✝²)
  exact ⟨_, (abs_nonneg _).trans (k 0 0), fun q p => abs_conv (k q p) (by unfold ker; ring) le_rfl⟩
lemma KX_le (a) : ∃ C, ∀ q p, |KX o a q p| ≤ C := by
  cases a
  --> ⊢ ∃ C, ∀ (q p : Space), |KX o 0 q p| ≤ C
  · exact ⟨1, by simp [KX0]⟩
  --> ⊢ ∃ C, ∀ (q p : Space), |KX o (n✝ + 1) q p| ≤ C
  · exact (ker_decay ho 0 1 _ 1).imp fun C h q p => (le_mul_of_one_le_right (abs_nonneg _) (by simp)).trans (h.2 q p)
lemma KY_le (a) : ∃ C, ∀ q p, |KY o (a + 1) q p| ≤ C :=
  (ker_decay ho 2 3 a (-1)).imp fun C h q p => (le_mul_of_one_le_right (abs_nonneg _) (by simp)).trans (h.2 q p)
lemma KY_lin (b) : ∃ C, 0 ≤ C ∧ ∀ k p, |KY o b (p - k) p| ≤ C * (1 + ‖k‖) ^ 2 * (1 + ‖p‖) := by
  rcases b with _ | b
  --> ⊢ ∃ C, 0 ≤ C ∧ ∀ (k p : Space), |KY o 0 (p - k) p| ≤ C * (1 + ‖k‖) ^ 2 * (1 + ‖p‖)
  · refine ⟨2 * π ^ 2, by positivity, fun k p => ?_⟩
    --> k p : Space  ⊢ |KY o 0 (p - k) p| ≤ 2 * π ^ 2 * (1 + ‖k‖) ^ 2 * (1 + ‖p‖)
    rw [KY0, ke, ke, ← mul_sub, mul_assoc (2 * π ^ 2)]
    --> ⊢ |2 * π ^ 2 * (‖p - k‖ ^ 2 - ‖p‖ ^ 2)| ≤ 2 * π ^ 2 * ((1 + ‖k‖) ^ 2 * (1 + ‖p‖))
    refine abs_mul_le (abs_of_pos (by positivity)).le (abs_conv (abs_sub_le' (abs_sq ‖k‖).le (abs_mul_le abs_two.le (abs_real_inner_le_norm p k)))
      (by rw [norm_sub_sq_real]; ring) ?_)
    --> ⊢ ‖k‖ ^ 2 + 2 * (‖p‖ * ‖k‖) ≤ (1 + ‖k‖) ^ 2 * (1 + ‖p‖)
    linarith [show 0 ≤ 1 + 2 * ‖k‖ + ‖p‖ + ‖p‖ * ‖k‖ ^ 2 by positivity]
  --> ⊢ ∃ C, 0 ≤ C ∧ ∀ (k p : Space), |KY o (b + 1) (p - k) p| ≤ C * (1 + ‖k‖) ^ 2 * (1 + ‖p‖)
  · obtain ⟨C, h⟩ := KY_le ho b
    --> C : ℝ;  h : ∀ (q p : Space), |KY o (b + 1) q p| ≤ C
    have C0 := (abs_nonneg _).trans (h 0 0)
    --> C0 : 0 ≤ C
    exact ⟨C, C0, fun k p => (h _ _).trans ((le_mul_of_one_le_right C0 (one_le_pow₀ (by simp))).trans (le_mul_of_one_le_right (by positivity) (by simp)))⟩
lemma KXY_le (a b) : ∃ C, ∀ k p, |KX o a (p - k) p * KY o b (p - k) p + KX o a (p - -k) p * KY o b (p - -k) p| ≤ C * (1 + ‖k‖) ^ 2 := by
  by_cases z : a = 0 ∧ b = 0
  --> z : a = 0 ∧ b = 0
  · refine ⟨4 * π ^ 2, fun k p => abs_conv (abs_of_nonneg (a := 4 * π ^ 2 * ‖k‖ ^ 2) (by positivity)).le ?_ (by gcongr; /-> k p : Space  ⊢ ‖k‖ ≤ 1 + ‖k‖ -/ simp)⟩
    --> k p : Space
    --> ⊢ KX o a (p - k) p * KY o b (p - k) p + KX o a (p - -k) p * KY o b (p - -k) p = 4 * π ^ 2 * ‖k‖ ^ 2
    simp only [z.1, z.2, KX0, KY0, ke, norm_sub_sq_real, inner_neg_right, norm_neg]; /-> ⊢ 1 * (2 * π ^ 2 * (‖p‖ ^ 2 - 2 * ⟪p, k⟫ + ‖k‖ ^ 2) - 2 * π ^ 2 * ‖p‖ ^ 2) + 1 * (2 * π ^ 2 * (‖p‖ ^ 2 - 2 * -⟪p, k⟫ + ‖k‖ ^ 2) - 2 * π ^ 2 * ‖p‖ ^ 2) = 4 * π ^ 2 * ‖k‖ ^ 2 -/ ring
  --> z : ¬(a = 0 ∧ b = 0)
  suffices ∃ C, ∀ k p, |KX o a (p - k) p * KY o b (p - k) p| ≤ C * (1 + ‖k‖) ^ 2 by
    --> this : ∃ C, ∀ (k p : Space), |KX o a (p - k) p * KY o b (p - k) p| ≤ C * (1 + ‖k‖) ^ 2
    obtain ⟨C, h⟩ := this
    --> C : ℝ;  h : ∀ (k p : Space), |KX o a (p - k) p * KY o b (p - k) p| ≤ C * (1 + ‖k‖) ^ 2
    exact ⟨2 * C, fun k p => (abs_add_le' (h k p) (h (-k) p)).trans (by rw [norm_neg]; /-> k p : Space  ⊢ C * (1 + ‖k‖) ^ 2 + C * (1 + ‖k‖) ^ 2 ≤ 2 * C * (1 + ‖k‖) ^ 2 -/ linarith)⟩
  rcases a with _ | a
  --> z : ¬(0 = 0 ∧ b = 0)
  --> ⊢ ∃ C, ∀ (k p : Space), |KX o 0 (p - k) p * KY o b (p - k) p| ≤ C * (1 + ‖k‖) ^ 2
  · rcases b with _ | b
    --> z : ¬(0 = 0 ∧ 0 = 0)
    --> ⊢ ∃ C, ∀ (k p : Space), |KX o 0 (p - k) p * KY o 0 (p - k) p| ≤ C * (1 + ‖k‖) ^ 2
    · simp at z
    --> z : ¬(0 = 0 ∧ b + 1 = 0)
    --> ⊢ ∃ C, ∀ (k p : Space), |KX o 0 (p - k) p * KY o (b + 1) (p - k) p| ≤ C * (1 + ‖k‖) ^ 2
    obtain ⟨C, h⟩ := KY_le ho b
    --> C : ℝ;  h : ∀ (q p : Space), |KY o (b + 1) q p| ≤ C
    exact ⟨C, fun k p => by rw [KX0, one_mul]; /-> k p : Space  ⊢ |KY o (b + 1) (p - k) p| ≤ C * (1 + ‖k‖) ^ 2 -/ exact (h _ _).trans (le_mul_of_one_le_right ((abs_nonneg _).trans (h 0 0)) (one_le_pow₀ (by simp)))⟩
  --> z : ¬(a + 1 = 0 ∧ b = 0)
  --> ⊢ ∃ C, ∀ (k p : Space), |KX o (a + 1) (p - k) p * KY o b (p - k) p| ≤ C * (1 + ‖k‖) ^ 2
  obtain ⟨A, A0, hA⟩ := ker_decay ho 0 1 a 1
  --> A : ℝ;  A0 : 0 ≤ A;  hA : ∀ (q p : Space), |ker (o 0 a) (o 1 a) 1 q p| * (1 + ‖p‖) ≤ A
  obtain ⟨B, B0, hB⟩ := KY_lin ho b
  --> B : ℝ;  B0 : 0 ≤ B;  hB : ∀ (k p : Space), |KY o b (p - k) p| ≤ B * (1 + ‖k‖) ^ 2 * (1 + ‖p‖)
  refine ⟨A * B, fun k p => (abs_mul_le (le_refl |ker (o 0 a) (o 1 a) 1 (p - k) p|) (hB k p)).trans ?_⟩
  --> k p : Space
  --> ⊢ |ker (o 0 a) (o 1 a) 1 (p - k) p| * (B * (1 + ‖k‖) ^ 2 * (1 + ‖p‖)) ≤ A * B * (1 + ‖k‖) ^ 2
  linarith [mul_le_mul_of_nonneg_left (hA (p - k) p) (show 0 ≤ B * (1 + ‖k‖) ^ 2 by positivity)]

lemma cut_error (a b) : ∀ᶠ C in atTop, ∀ N (i : Fin N) (ψ : SS N) u k e, 0 < e → ip ψ ψ ≤ 1 → ip (Ci i u ψ) (Ci i u ψ) ≤ 1 →
    ip (Ci i u ψ - ψ) (Ci i u ψ - ψ) ≤ e ^ 2 → ∀ r, r = Fi i ke (Ci i u ψ) - Ci i u (Fi i ke ψ) → ip r r ≤ e ^ 2 →
    |ip (XO o i a (Uo u i a k) ψ) (YO o i b (Uo u i b k) ψ) + ip (XO o i a (Uo u i a (-k)) ψ) (YO o i b (Uo u i b (-k)) ψ) -
      (ip (XO o i a (Ei i k) ψ) (YO o i b (Ei i k) ψ) + ip (XO o i a (Ei i (-k)) ψ) (YO o i b (Ei i (-k)) ψ))| ≤ C * (1 + ‖k‖) ^ 2 * e := by
  obtain ⟨A, hA⟩ := KXY_le ho a b
  --> A : ℝ
  --> hA : ∀ (k p : Space), |KX o a (p - k) p * KY o b (p - k) p + KX o a (p - -k) p * KY o b (p - -k) p| ≤ A * (1 + ‖k‖) ^ 2
  obtain ⟨B, hB⟩ := KX_le ho a
  --> B : ℝ;  hB : ∀ (q p : Space), |KX o a q p| ≤ B
  filter_upwards [eventually_ge_atTop (2 * A + 2 * B)] with C hC N i ψ u k e e0 n1 n2 n3 r hr n4
  --> C : ℝ;  hC : 2 * A + 2 * B ≤ C;  N : ℕ;  i : Fin N;  ψ : SS N;  u : Space → ℝ;  k : Space;  e : ℝ
  --> e0 : 0 < e;  n1 : (ip ψ) ψ ≤ 1;  n2 : (ip ((Ci i u) ψ)) ((Ci i u) ψ) ≤ 1
  --> n3 : (ip ((Ci i u) ψ - ψ)) ((Ci i u) ψ - ψ) ≤ e ^ 2;  r : SS N
  --> hr : r = (Fi i ke) ((Ci i u) ψ) - (Ci i u) ((Fi i ke) ψ);  n4 : (ip r) r ≤ e ^ 2
  have t := tg_ob ho
  --> t : ∀ (s a : ℕ), TG (ob o s a)
  have Fc (c : ℝ) (φ : SS N) : Fi i (fun _ => c) φ = c • φ := FT.injective (SchwartzMap.ext fun P => by
    --> c : ℝ;  φ : SS N;  P : Cfg N  ⊢ (FT ((Fi i fun x => c) φ)) P = (FT (c • φ)) P
    rw [FT_Fi (.const c), show FT (c • φ) = c • FT φ from FT.toLinearMap.map_smul_of_tower c φ]; /-> ⊢ ↑c * (FT φ) P = (c • FT φ) P -/ simp)
  --> Fc : ∀ (c : ℝ) (φ : SS N), (Fi i fun x => c) φ = c • φ
  obtain ⟨x, x1, x2, x3⟩ : ∃ x, ip x x ≤ 1 ∧ ip (x - ψ) (x - ψ) ≤ e ^ 2 ∧ ∀ k, XO o i a (Uo u i a k) ψ = XO o i a (Ei i k) x := by
    by_cases z : a = 0
    --> z : a = 0
    · exact ⟨_, n2, n3, fun k => by simp [z, XO, Op, Uo, ob, Fc]⟩
    --> z : ¬a = 0
    · exact ⟨ψ, n1, by simp [sq_nonneg], by simp [Uo, z]⟩
  obtain ⟨y, w, y1, y2, y3⟩ : ∃ y w, ip w w ≤ e ^ 2 ∧ ip (y - ψ) (y - ψ) ≤ e ^ 2 ∧ ∀ k, YO o i b (Uo u i b k) ψ = YO o i b (Ei i k) y + Ei i k w := by
    by_cases z : b = 0
    --> z : b = 0
    · exact ⟨_, r, n4, n3, fun k => by simp [z, YO, Op, Uo, ob, Fc, hr]; /-> ⊢ (Fi i ke) ((Ei i k) ((Ci i u) ψ)) + -(Ei i k) ((Ci i u) ((Fi i ke) ψ)) = (Fi i ke) ((Ei i k) ((Ci i u) ψ)) + -(Ei i k) ((Fi i ke) ((Ci i u) ψ)) + ((Ei i k) ((Fi i ke) ((Ci i u) ψ)) - (Ei i k) ((Ci i u) ((Fi i ke) ψ))) -/ abel⟩
    --> z : ¬b = 0
    · exact ⟨ψ, 0, by simp [sq_nonneg], by simp [sq_nonneg], by simp [Uo, z]⟩
  have m (k x y) := Op_one i (t 0 a) (t 1 a) (t 2 b) (t 3 b) 1 (-1) k x y
  --> m : ∀ (k : Space) (x y : SS N), HasInt volume (fun P => ker (ob o 0 a) (ob o 1 a) 1 (P i - k) (P i) * ker (ob o 2 b) (ob o 3 b) (-1) (P i - k) (P i) * ⟪(FT x) P, (FT y) P⟫) ((ip ((Op i (ob o 0 a) (ob o 1 a) 1 (Ei i k)) x)) ((Op i (ob o 2 b) (ob o 3 b) (-1) (Ei i k)) y))
  have p := mult_bound (((m k x (y - ψ)).add (m (-k) x (y - ψ))).congr (fun P => add_mul _ _ _) rfl) (fun P => hA k (P i)) e0 x1 y2
  --> p : |(ip ((Op i (ob o 0 a) (ob o 1 a) 1 (Ei i k)) x)) ((Op i (ob o 2 b) (ob o 3 b) (-1) (Ei i k)) (y - ψ)) + (ip ((Op i (ob o 0 a) (ob o 1 a) 1 (Ei i (-k))) x)) ((Op i (ob o 2 b) (ob o 3 b) (-1) (Ei i (-k))) (y - ψ))| ≤ A * (1 + ‖k‖) ^ 2 * e
  have q := mult_bound (((m k (x - ψ) ψ).add (m (-k) (x - ψ) ψ)).congr (fun P => by rw [add_mul, real_inner_comm]; rfl) rfl) (fun P => hA k (P i)) e0 n1 x2
  --> q : |(ip ((Op i (ob o 0 a) (ob o 1 a) 1 (Ei i k)) (x - ψ))) ((Op i (ob o 2 b) (ob o 3 b) (-1) (Ei i k)) ψ) + (ip ((Op i (ob o 0 a) (ob o 1 a) 1 (Ei i (-k))) (x - ψ))) ((Op i (ob o 2 b) (ob o 3 b) (-1) (Ei i (-k))) ψ)| ≤ A * (1 + ‖k‖) ^ 2 * e
  have s (k) : |ip (XO o i a (Ei i k) x) (Ei i k w)| ≤ B * e := by
    rw [ip_comm, (Loc.E k).adj, ip_comm, ← FT_ip]
    --> ⊢ |(ip (FT ((Ei i (-k)) ((XO o i a (Ei i k)) x)))) (FT w)| ≤ B * e
    refine mult_bound ((ip_has _ _).congr (fun P => ?_) rfl) (fun P => hB (P i - k) (P i)) e0 x1 y1
    --> P : Cfg N
    --> ⊢ KX o a (P i - k) (P i) * ⟪(FT x) P, (FT w) P⟫ = ⟪(FT ((Ei i (-k)) ((XO o i a (Ei i k)) x))) P, (FT w) P⟫
    rw [FT_Ei, XO, FT_Op i (t _ _) (t _ _), real_inner_smul_left]
    --> ⊢ … = ker (ob o 0 a) (ob o 1 a) 1 ((P + sg i (-k)) i) ((P + sg i (-k)) i + k) * ⟪(FT x) (P + sg i (-k) + sg i k), (FT w) P⟫
    simp only [sg, Pi.single_neg, ← sub_eq_add_neg, sub_add_cancel, Pi.sub_apply, Pi.single_eq_same, KX]
  refine abs_conv (abs_add_le' (abs_add_le' p q) (abs_add_le' (s k) (s (-k)))) ?_ ?_
  · simp only [x3, y3]; simp only [XO, YO, map_add, map_sub, LinearMap.sub_apply]; ring
  --> ⊢ A * (1 + ‖k‖) ^ 2 * e + A * (1 + ‖k‖) ^ 2 * e + (B * e + B * e) ≤ C * (1 + ‖k‖) ^ 2 * e
  · have B0 := (abs_nonneg _).trans (hB 0 0)
    --> B0 : 0 ≤ B
    linarith [mul_le_mul_of_nonneg_left hC (show 0 ≤ (1 + ‖k‖) ^ 2 * e by positivity),
      le_mul_of_one_le_right (mul_nonneg B0 e0.le) (one_le_pow₀ (n := 2) (show 1 ≤ 1 + ‖k‖ by simp))]

lemma cross_sum (hu : Test u) (ψ : SS N) (a b k) (c : ℂ) {σ : Fin N → ℝ} (hσ : ∀ i, σ i * σ i = 1) :
    ip (∑ i, σ i • XO o i a (Uo u i a k) ψ - c • ψ) (∑ i, σ i • YO o i b (Uo u i b k) ψ) +
    ip (∑ i, σ i • XO o i a (Uo u i a (-k)) ψ - conj c • ψ) (∑ i, σ i • YO o i b (Uo u i b (-k)) ψ) =
    ∑ i, (ip (XO o i a (Uo u i a k) ψ) (YO o i b (Uo u i b k) ψ) + ip (XO o i a (Uo u i a (-k)) ψ) (YO o i b (Uo u i b (-k)) ψ)) := by
  have U (i : Fin N) (a k) : Loc i (Uo u i a k) (Uo u i a (-k)) := by
    unfold Uo; split
    --> h✝ : a = 0  ⊢ Loc i (Ei i k * Ci i u) (Ei i (-k) * Ci i u)
    · rw [show Ei i (-k) * Ci i u = _ from Mi_comm i i (tg_ch _) hu.tg.cx]; /-> ⊢ Loc i (Ei i k * Ci i u) ((Mi i fun x => ↑(u x)) * Mi i fun x => ch ⟪-k, x⟫) -/ exact (Loc.E k).mul (.C hu)
    --> h✝ : ¬a = 0  ⊢ Loc i (Ei i k) (Ei i (-k))
    · exact .E k
  have X (i : Fin N) (k) : Loc i (XO o i a (Uo u i a k)) ((1 : ℝ) • XO o i a (Uo u i a (-k))) := (U i a k).op (tg_ob ho _ _) (tg_ob ho _ _) (by simp)
  have Y (i : Fin N) (k) : Loc i (YO o i b (Uo u i b k)) ((-1 : ℝ) • YO o i b (Uo u i b (-k))) := (U i b k).op (tg_ob ho _ _) (tg_ob ho _ _) (by simp)
  simp only [map_sum, map_smul, ← sum_add_distrib]
  --> ⊢ ∑ x, (σ x • … ((YO o x b (Uo u x b k)) ψ) + σ x • … ((YO o x b (Uo u x b (-k))) ψ)) = …
  refine sum_congr rfl fun j _ => ?_
  --> j : Fin N;  x✝ : j ∈ univ
  --> ⊢ σ j • … ((YO o j b (Uo u j b k)) ψ) + σ j • … ((YO o j b (Uo u j b (-k))) ψ) = (ip ((XO o j a (Uo u j a k)) ψ)) ((YO o j b (Uo u j b k)) ψ) + (ip ((XO o j a (Uo u j a (-k))) ψ)) ((YO o j b (Uo u j b (-k))) ψ)
  have z : ip (c • ψ) (YO o j b (Uo u j b k) ψ) = -ip (conj c • ψ) (YO o j b (Uo u j b (-k)) ψ) := by
    rw [ip_comm, (Y j k).adj, neg_one_smul, LinearMap.neg_apply, map_neg, map_smul]
    --> ⊢ -(ip ψ) (c • (YO o j b (Uo u j b (-k))) ψ) = -(ip ((starRingEnd ℂ) c • ψ)) ((YO o j b (Uo u j b (-k))) ψ)
    exact congrArg _ (ip_congr fun P => by simp only [rin]; simp; /-> P : Cfg N  ⊢ (ψ P).re * (c.re * (((YO o j b (Uo u j b (-k))) ψ) P).re - c.im * (((YO o j b (Uo u j b (-k))) ψ) P).im) + (ψ P).im * (c.re * (((YO o j b (Uo u j b (-k))) ψ) P).im + c.im * (((YO o j b (Uo u j b (-k))) ψ) P).re) = (c.re * (ψ P).re + c.im * (ψ P).im) * (((YO o j b (Uo u j b (-k))) ψ) P).re + (c.re * (ψ P).im + -(c.im * (ψ P).re)) * (((YO o j b (Uo u j b (-k))) ψ) P).im -/ ring)
  have w : ∑ i, σ i * (ip (XO o i a (Uo u i a k) ψ) (YO o j b (Uo u j b k) ψ) + ip (XO o i a (Uo u i a (-k)) ψ) (YO o j b (Uo u j b (-k)) ψ)) = _ :=
    sum_eq_single_of_mem j (mem_univ _) fun i _ n => by
      --> i : Fin N;  x✝ : i ∈ univ;  n : i ≠ j
      --> ⊢ σ i * ((ip ((XO o i a (Uo u i a k)) ψ)) ((YO o j b (Uo u j b k)) ψ) + (ip ((XO o i a (Uo u i a (-k))) ψ)) ((YO o j b (Uo u j b (-k))) ψ)) = 0
      rw [(X i k).adj, one_smul, ← Module.End.mul_apply, (X i (-k)).comm n (Y j k), Module.End.mul_apply, ip_comm, (Y j k).adj]; /-> ⊢ σ i * ((ip ((XO o i a (Uo u i a (-k))) ψ)) ((-1 • YO o j b (Uo u j b (-k))) ψ) + …) = 0 -/ simp
  --> w : ∑ i, σ i * ((ip ((XO o i a (Uo u i a k)) ψ)) ((YO o j b (Uo u j b k)) ψ) + (ip ((XO o i a (Uo u i a (-k))) ψ)) ((YO o j b (Uo u j b (-k))) ψ)) = σ j * ((ip ((XO o j a (Uo u j a k)) ψ)) ((YO o j b (Uo u j b k)) ψ) + (ip ((XO o j a (Uo u j a (-k))) ψ)) ((YO o j b (Uo u j b (-k))) ψ))
  simp only [mul_add, sum_add_distrib] at w
  --> w : ∑ x, σ x * (ip ((XO o x a (Uo u x a k)) ψ)) ((YO o j b (Uo u j b k)) ψ) + ∑ x, σ x * (ip ((XO o x a (Uo u x a (-k))) ψ)) ((YO o j b (Uo u j b (-k))) ψ) = σ j * … + σ j * …
  simp only [map_sub, map_sum, LinearMap.sub_apply, LinearMap.sum_apply, z, ip.map_smul, LinearMap.smul_apply, smul_eq_mul]
  --> ⊢ σ j * (∑ x, σ x * (ip ((XO o x a (Uo u x a k)) ψ)) ((YO o j b (Uo u j b k)) ψ) - -(ip ((starRingEnd ℂ) c • ψ)) ((YO o j b (Uo u j b (-k))) ψ)) + σ j * (∑ x, σ x * (ip ((XO o x a (Uo u x a (-k))) ψ)) ((YO o j b (Uo u j b (-k))) ψ) - (ip ((starRingEnd ℂ) c • ψ)) ((YO o j b (Uo u j b (-k))) ψ)) = …
  linear_combination σ j * w + (ip (XO o j a (Uo u j a k) ψ) (YO o j b (Uo u j b k) ψ) + ip (XO o j a (Uo u j a (-k)) ψ) (YO o j b (Uo u j b (-k)) ψ)) * hσ j

def Off (up : ℕ) (v : Fin N → SS N) : ℝ := PS fun i j => if (i.val < up ↔ j.val < up) then ip (v i) (v j) else 0
def Hk (o : ℕ → ℕ → Space → ℝ) (R up : ℕ) (Z : ℕ → ℕ → ℝ) (ψ : SS N) (k : Space) : ℝ :=
  ∑ a ∈ range R, (Off up (fun i => XO o i (a + 1) (Ei i k) ψ) + Off up fun i => YO o i (a + 1) (Ei i k) ψ) +
  (∑ a ∈ range R, (∑ i, ip (XO o i (a + 1) (Ei i k) ψ) (XO o i (a + 1) (Ei i k) ψ) + ∑ i, ip (YO o i (a + 1) (Ei i k) ψ) (YO o i (a + 1) (Ei i k) ψ) +
    ∑ i, ip (XO o i (a + 1) (Ei i k) ψ) (YO o i (a + 1) (Ei i k) ψ)) +
  ∑ a ∈ range (R + 1), ∑ b ∈ range (R + 1), Z a b * ∑ i, ip (XO o i a (Ei i k) ψ) (YO o i b (Ei i k) ψ))
lemma G_point {R W l Z} (h : PSDk R W l Z) (hu : Test u) (up) (ψ : SS N) (k) (c : ℂ) {e : Fin N → ℝ}
    (he : ∀ a ∈ range (R + 1), ∀ b ∈ range (R + 1), ∀ i,
      |ip (XO o i a (Uo u i a k) ψ) (YO o i b (Uo u i b k) ψ) + ip (XO o i a (Uo u i a (-k)) ψ) (YO o i b (Uo u i b (-k)) ψ) -
      (ip (XO o i a (Ei i k) ψ) (YO o i b (Ei i k) ψ) + ip (XO o i a (Ei i (-k)) ψ) (YO o i b (Ei i (-k)) ψ))| ≤ e i)
    {x x' y y'} (hx : x = ∑ i, XO o i 0 (Uo u i 0 k) ψ - c • ψ) (hx' : x' = ∑ i, XO o i 0 (Uo u i 0 (-k)) ψ - conj c • ψ)
    (hy : y = ∑ i, YO o i 0 (Uo u i 0 k) ψ) (hy' : y' = ∑ i, YO o i 0 (Uo u i 0 (-k)) ψ) :
    0 ≤ W * (ip x x + ip x' x') / 2 + l * (ip y y + ip y' y') / 2 +
      (Hk o R up Z ψ k + Hk o R up Z ψ (-k) + (∑ a ∈ range (R + 1), ∑ b ∈ range (R + 1), |Z a b|) * ∑ i, e i) := by
  let σ (i : Fin N) : ℝ := if i.val < up then 1 else -1
  have sp (v : Fin N → SS N) : ip (∑ i, v i) (∑ i, v i) + ip (∑ i, σ i • v i) (∑ i, σ i • v i) = 2 * (Off up v + ∑ i, ip (v i) (v i)) := by
    have := sum_PS fun i j : Fin N => if (i.val < up ↔ j.val < up) then ip (v i) (v j) else 0
    --> this : (∑ i, ∑ j, if ↑i < up ↔ ↑j < up then (ip (v i)) (v j) else 0) = (PS fun i j => if ↑i < up ↔ ↑j < up then (ip (v i)) (v j) else 0) + ∑ i, if ↑i < up ↔ ↑i < up then (ip (v i)) (v i) else 0
    simp only [iff_self, if_true] at this
    --> this : … = … + ∑ x, (ip (v x)) (v x)
    rw [Off, ← this]
    --> ⊢ … = 2 * ∑ i, ∑ j, if ↑i < up ↔ ↑j < up then (ip (v i)) (v j) else 0
    simp only [map_sum, LinearMap.sum_apply, mul_sum, ← sum_add_distrib]
    --> ⊢ ∑ x, ∑ x_1, ((ip (v x_1)) (v x) + (ip (σ x_1 • v x_1)) (σ x • v x)) = ∑ x, ∑ i, 2 * if ↑x < up ↔ ↑i < up then (ip (v x)) (v i) else 0
    refine sum_congr rfl fun i _ => sum_congr rfl fun j _ => ?_
    --> i : Fin N;  x✝¹ : i ∈ univ;  j : Fin N;  x✝ : j ∈ univ
    --> ⊢ (ip (v j)) (v i) + (ip (σ j • v j)) (σ i • v i) = 2 * if ↑i < up ↔ ↑j < up then (ip (v i)) (v j) else 0
    by_cases a : i.val < up <;> by_cases b : j.val < up <;> simp [σ, a, b, ip_comm (v j) (v i), two_mul]
  have p (k) (c : ℂ) := h.vec (fun a => ∑ i, XO o i a (Uo u i a k) ψ - (if a = 0 then c else 0) • ψ) fun a => ∑ i, YO o i a (Uo u i a k) ψ
  have cr (a b c) := cross_sum ho hu ψ a b k c (σ := fun _ => 1) (by simp)
  --> cr : ∀ (a b : ℕ) (c : ℂ), (ip (∑ i, 1 • (XO o i a (Uo u i a k)) ψ - c • ψ)) (∑ i, 1 • (YO o i b (Uo u i b k)) ψ) + (ip (∑ i, 1 • (XO o i a (Uo u i a (-k))) ψ - (starRingEnd ℂ) c • ψ)) (∑ i, 1 • (YO o i b (Uo u i b (-k))) ψ) = ∑ i, ((ip ((XO o i a (Uo u i a k)) ψ)) ((YO o i b (Uo u i b k)) ψ) + (ip ((XO o i a (Uo u i a (-k))) ψ)) ((YO o i b (Uo u i b (-k))) ψ))
  simp only [one_smul] at cr
  --> cr : ∀ (a b : ℕ) (c : ℂ), (ip (∑ x, (XO o x a (Uo u x a k)) ψ - c • ψ)) (∑ x, (YO o x b (Uo u x b k)) ψ) + (ip (∑ x, (XO o x a (Uo u x a (-k))) ψ - (starRingEnd ℂ) c • ψ)) (∑ x, (YO o x b (Uo u x b (-k))) ψ) = …
  have U (i : Fin N) (a k) : Uo u i (a + 1) k = Ei i k := if_neg (by simp)
  have q := sum_le_sum fun a ha => sum_le_sum fun b hb => (le_abs_self _).trans
    (abs_mul_le (le_refl |Z a b|) ((abs_sum_le_sum_abs _ univ).trans (sum_le_sum fun i _ => he a ha b hb i)))
  conv_lhs at q => arg 2; ext a; arg 2; ext b; rw [sum_sub_distrib, ← cr a b (if a = 0 then c else 0), apply_ite conj, map_zero]
  have s := sum_nonneg (s := range R) fun a _ => add_nonneg (ip_nonneg (∑ i, σ i • XO o i (a + 1) (Ei i k) ψ + ∑ i, σ i • YO o i (a + 1) (Ei i k) ψ))
    (ip_nonneg (∑ i, σ i • XO o i (a + 1) (Ei i (-k)) ψ + ∑ i, σ i • YO o i (a + 1) (Ei i (-k)) ψ))
  have t := sum_congr (s₁ := range R) rfl fun a _ => cross_sum ho hu ψ (a + 1) (a + 1) k 0 (σ := σ) fun i => by simp only [σ]; /-> a : ℕ;  x✝ : a ∈ range R;  i : Fin N  ⊢ ((if ↑i < up then 1 else -1) * if ↑i < up then 1 else -1) = 1 -/ split <;> simp
  have ex (a b : SS N) : ip (a + b) (a + b) = ip a a + ip b b + 2 * ip a b := by simp only [map_add, LinearMap.add_apply, ip_comm b a]; /-> ⊢ (ip a) a + (ip a) b + ((ip a) b + (ip b) b) = (ip a) a + (ip b) b + 2 * (ip a) b -/ ring
  have p1 := p k c; have p2 := p (-k) (conj c)
  simp only [if_true, ← hx, ← hx', ← hy, ← hy', Nat.succ_ne_zero, if_false, map_zero, zero_smul, sub_zero, U] at p1 p2 t
  --> p1 : 0 ≤ W * (ip x) x + l * (ip y) y + ∑ x ∈ range R, ((ip (∑ x_1, (XO o x_1 (x + 1) (Ei x_1 k)) ψ)) (∑ x_1, (XO o x_1 (x + 1) (Ei x_1 k)) ψ) + (ip (∑ x_1, (YO o x_1 (x + 1) (Ei x_1 k)) ψ)) (∑ x_1, (YO o x_1 (x + 1) (Ei x_1 k)) ψ)) + 2 * ∑ a ∈ range (R + 1), ∑ b ∈ range (R + 1), Z a b * (ip (∑ i, (XO o i a (Uo u i a k)) ψ - (if a = 0 then c else 0) • ψ)) (∑ i, (YO o i b (Uo u i b k)) ψ)
  --> t : ∑ x ∈ range R, ((ip (∑ x_1, σ x_1 • (XO o x_1 (x + 1) (Ei x_1 k)) ψ)) (∑ x_1, σ x_1 • (YO o x_1 (x + 1) (Ei x_1 k)) ψ) + (ip (∑ x_1, σ x_1 • (XO o x_1 (x + 1) (Ei x_1 (-k))) ψ)) (∑ x_1, σ x_1 • (YO o x_1 (x + 1) (Ei x_1 (-k))) ψ)) = ∑ x ∈ range R, ∑ x_1, ((ip ((XO o x_1 (x + 1) (Ei x_1 k)) ψ)) ((YO o x_1 (x + 1) (Ei x_1 k)) ψ) + (ip ((XO o x_1 (x + 1) (Ei x_1 (-k))) ψ)) ((YO o x_1 (x + 1) (Ei x_1 (-k))) ψ))
  simp only [ex, eq_sub_of_add_eq' (sp _)] at s
  simp only [Hk, mul_add, mul_sub, sum_add_distrib, sum_sub_distrib, ← mul_sum _ _ (2 : ℝ), ← sum_mul] at p1 p2 q s t ⊢
  --> p1 : 0 ≤ W * (ip x) x + l * (ip y) y + (∑ x ∈ range R, … + ∑ x ∈ range R, …) + …
  --> t : ∑ x ∈ range R, … + ∑ x ∈ range R, … = ∑ x ∈ range R, ∑ x_1, … + ∑ x ∈ range R, ∑ x_1, …  ⊢ (long)
  linarith

/-- The integral of `H` is the mean of the one-body function `∫ k, g k p`. -/
def Rep (ψ : SS N) (H : Space → ℝ) (g : Space → Space → ℝ) : Prop :=
  ∃ v c, HasInt volume H v ∧ (∀ p, HasInt volume (g · p) (c p)) ∧ HasNu ψ c v
omit ho in
lemma Rep.add {H g H' g'} (a : Rep ψ H g) (b : Rep ψ H' g') : Rep ψ (fun k => H k + H' k) fun k p => g k p + g' k p := by
  obtain ⟨_, _, a1, a2, a3⟩ := a; obtain ⟨_, _, b1, b2, b3⟩ := b
  --> w✝³ : ℝ;  a1 : HasInt volume H w✝³;  a2 : ∀ (p : Space), HasInt volume (fun x => g x p) (w✝² p)
  --> a3 : HasNu ψ w✝² w✝³;  w✝¹ : ℝ;  b1 : HasInt volume H' w✝¹
  --> b2 : ∀ (p : Space), HasInt volume (fun x => g' x p) (w✝ p);  b3 : HasNu ψ w✝ w✝¹
  exact ⟨_, _, a1.add b1, fun p => (a2 p).add (b2 p), a3.add b3⟩
omit ho in
lemma Rep.sum {H : ℕ → Space → ℝ} {g : ℕ → Space → Space → ℝ} (n) (a : ∀ i, Rep ψ (H i) (g i)) :
    Rep ψ (fun k => ∑ i ∈ range n, H i k) fun k p => ∑ i ∈ range n, g i k p := by
  induction n with
  --> ⊢ Rep ψ (fun k => ∑ i ∈ range 0, H i k) fun k p => ∑ i ∈ range 0, g i k p
  | zero => exact ⟨0, fun _ => 0, .zero, fun _ => .zero, by simpa [HasNu] using HasInt.zero⟩
  --> ih : Rep ψ (fun k => ∑ i ∈ range n, H i k) fun k p => ∑ i ∈ range n, g i k p
  --> ⊢ Rep ψ (fun k => ∑ i ∈ range (n + 1), H i k) fun k p => ∑ i ∈ range (n + 1), g i k p
  | succ n ih => simpa only [sum_range_succ] using ih.add (a n)
omit ho in
lemma rep_of {H : Fin N → Space → ℝ} {g : Space → Space → ℝ} {C : ℝ} (hc : Continuous fun q : Space × Space => g q.1 q.2)
    (hb : ∀ p, ∃ w, HasInt volume w ((1 + ‖p‖) * C) ∧ ∀ k, |g k p| ≤ w k)
    (h : ∀ i k, HasInt volume (fun P : Cfg N => g k (P i) * ⟪FT ψ P, FT ψ P⟫) (H i k)) : Rep ψ (fun k => ∑ i, H i k) g := by
  choose w w1 w2 using hb
  --> w : Space → Space → ℝ;  w1 : ∀ (p : Space), HasInt volume (w p) ((1 + ‖p‖) * C)
  --> w2 : ∀ (p k : Space), |g k p| ≤ w p k
  have I (p) : Integrable (g · p) := (w1 p).1.mono' (by fun_prop) (.of_forall (w2 p))
  have J (i : Fin N) : Integrable (Function.uncurry fun k (P : Cfg N) => g k (P i) * ⟪FT ψ P, FT ψ P⟫) (volume.prod volume) := by
    have m : Continuous (Function.uncurry fun k (P : Cfg N) => g k (P i) * ⟪FT ψ P, FT ψ P⟫) := by fun_prop
    refine (integrable_prod_iff' m.aestronglyMeasurable).2 ⟨.of_forall fun P => (I (P i)).mul_const ⟪FT ψ P, FT ψ P⟫, ?_⟩
    --> ⊢ Integrable (fun y => ∫ (x : Space), ‖Function.uncurry (fun k P => g k (P i) * ⟪(FT ψ) P, (FT ψ) P⟫) (x, y)‖ ∂volume) volume
    obtain ⟨B, hB⟩ := SS.bdd (FT ψ)
    --> B : ℝ;  hB : ∀ (X : Cfg N), ‖(FT ψ) X‖ ≤ B
    have C0 : 0 ≤ C := by simpa using (w1 0).nonneg fun k => (abs_nonneg _).trans (w2 0 k)
    refine (((FT ψ).integrable.norm.add ((FT ψ).integrable_pow_mul volume 1)).const_mul (C * B)).mono'
      m.norm.stronglyMeasurable.integral_prod_left'.aestronglyMeasurable (.of_forall fun P => ?_)
    --> P : Cfg N
    --> ⊢ ‖∫ (x : Space), ‖Function.uncurry … (x, P)‖ ∂volume‖ ≤ C * B * ((fun a => ‖(FT ψ) a‖) + fun x => ‖x‖ ^ 1 * ‖(FT ψ) x‖) P
    rw [norm_of_nonneg (integral_nonneg fun _ => norm_nonneg _)]
    --> ⊢ ∫ (x : Space), ‖Function.uncurry (fun k P => g k (P i) * ⟪(FT ψ) P, (FT ψ) P⟫) (x, P)‖ ∂volume ≤ C * B * ((fun a => ‖(FT ψ) a‖) + fun x => ‖x‖ ^ 1 * ‖(FT ψ) x‖) P
    simp only [Function.uncurry, norm_mul, integral_mul_const, real_inner_self_eq_norm_mul_norm, norm_norm, Pi.add_apply]
    --> ⊢ (∫ (a : Space), ‖g a (P i)‖ ∂volume) * (‖(FT ψ) P‖ * ‖(FT ψ) P‖) ≤ C * B * (‖(FT ψ) P‖ + ‖P‖ ^ 1 * ‖(FT ψ) P‖)
    calc _ ≤ (1 + ‖P‖) * C * (‖FT ψ P‖ * B) := by
          gcongr; /-> ⊢ ∫ (a : Space), ‖g a (P i)‖ ∂volume ≤ (1 + ‖P‖) * C -/ exacts [((hasInt (I _).abs).le (w1 _) (w2 _)).trans (by gcongr; exact norm_le_pi_norm P i), hB P]
      _ = _ := by ring
  have K (i) := HasInt.swap (J i) (v := fun P => (∫ k, g k (P i)) * ⟪FT ψ P, FT ψ P⟫) fun P => ⟨(I (P i)).mul_const _, integral_mul_const _ _⟩
  --> K : ∀ (i : Fin N), HasInt volume (fun x => ∫ (y : Cfg N), g x (y i) * ⟪(FT ψ) y, (FT ψ) y⟫ ∂volume) (∫ (y : Cfg N), (∫ (k : Space), g k (y i)) * ⟪(FT ψ) y, (FT ψ) y⟫ ∂volume) ∧ Integrable (fun P => (∫ (k : Space), g k (P i)) * ⟪(FT ψ) P, (FT ψ) P⟫) volume
  exact ⟨_, _, HasInt.sum _ fun i _ => (K i).1.congr (fun k => (h i k).2.symm) rfl, fun p => hasInt (I p), HasInt.sum _ fun i _ => hasInt (K i).2⟩
lemma rep_self (ψ : SS N) (s t s' t' a) (σ σ' : ℝ) :
    Rep ψ (fun k => ∑ i, ip (Op i (o s a) (o t a) σ (Ei i k) ψ) (Op i (o s' a) (o t' a) σ' (Ei i k) ψ))
      fun k p => ker (o s a) (o t a) σ (p - k) p * ker (o s' a) (o t' a) σ' (p - k) p := by
  obtain ⟨A, hA⟩ := (ho s a).le; obtain ⟨B, hB⟩ := (ho t a).le; obtain ⟨C, C0, hC⟩ := ker_decay ho s' t' a σ'
  --> A : ℝ;  hA : ∀ (p : Space), |o s a p| ≤ A;  B : ℝ;  hB : ∀ (p : Space), |o t a p| ≤ B;  C : ℝ
  --> C0 : 0 ≤ C;  hC : ∀ (q p : Space), |ker (o s' a) (o t' a) σ' q p| * (1 + ‖p‖) ≤ C
  have c (s a) := (ho s a).tg.cont
  --> c : ∀ (s a : ℕ), Continuous (o s a)
  have I := ((((hasInt (ho s a).int.abs).mul B).add ((hasInt (ho t a).int.abs).mul (|σ| * A))).mul C)
  --> I : HasInt volume (fun x => C * (B * |o s a x| + |σ| * A * |o t a x|)) (C * ((B * ∫ (x : Space), |o s a x|) + |σ| * A * ∫ (x : Space), |o t a x|))
  refine rep_of (by unfold ker; fun_prop) (fun p => ⟨_, (I.refl p).mul _, fun k => ?_⟩)
    fun i k => Op_one i (ho _ _).tg (ho _ _).tg (ho _ _).tg (ho _ _).tg _ _ k ψ ψ
  --> p k : Space  ⊢ |…| ≤ (1 + ‖p‖) * (C * (B * |o s a (p - k)| + |σ| * A * |o t a (p - k)|))
  refine (abs_mul_le (abs_add_le' (abs_mul_le le_rfl (hB p)) (abs_mul_le le_rfl (abs_mul_le le_rfl (hA p)))) (b := C * (1 + ‖p‖)) ?_).trans_eq (by ring)
  --> ⊢ |ker (o s' a) (o t' a) σ' (p - k) p| ≤ C * (1 + ‖p‖)
  nlinarith [hC (p - k) p, norm_nonneg p, abs_nonneg (ker (o s' a) (o t' a) σ' (p - k) p)]
/-- A continuous function that decays faster than every power. -/
def Rapid (z : Space → ℝ) : Prop := Continuous z ∧ ∀ (m : ℕ) (c : ℝ), Integrable fun k => z k * (1 + c * ‖k‖) ^ m
omit ho in
lemma Rapid.two {z} (h : Rapid z) : Integrable fun k => |z k| * (1 + ‖k‖) ^ 2 := by simpa using (h.2 2 1).abs
lemma rep_cross (ψ : SS N) (a b) {z} (hz : Rapid z) : Rep ψ (fun k => z k * ∑ i, ip (XO o i a (Ei i k) ψ) (YO o i b (Ei i k) ψ))
    fun k p => z k * (KX o a (p - k) p * KY o b (p - k) p) := by
  obtain ⟨A, hA⟩ := KX_le ho a; obtain ⟨B, -, hB⟩ := KY_lin ho b
  --> A : ℝ;  hA : ∀ (q p : Space), |KX o a q p| ≤ A;  B : ℝ
  --> hB : ∀ (k p : Space), |KY o b (p - k) p| ≤ B * (1 + ‖k‖) ^ 2 * (1 + ‖p‖)
  have t := tg_ob ho
  --> t : ∀ (s a : ℕ), TG (ob o s a)
  have c (s a) := (t s a).cont
  --> c : ∀ (s a : ℕ), Continuous (ob o s a)
  have := hz.1
  --> this : Continuous z
  simp only [mul_sum]
  --> ⊢ Rep ψ (fun k => ∑ i, z k * …) …
  exact rep_of (by unfold KX KY ker; fun_prop) (fun p => ⟨_, ((hasInt hz.two).mul (A * B)).mul _, fun k =>
    (abs_mul_le le_rfl (abs_mul_le (hA _ _) (hB k p))).trans_eq (by ring)⟩)
    fun i k => ((Op_one i (t _ _) (t _ _) (t _ _) (t _ _) _ _ k ψ ψ).mul (z k)).congr (fun P => mul_assoc _ _ _) rfl
def cG (o : ℕ → ℕ → Space → ℝ) (R : ℕ) (Z : ℕ → ℕ → ℝ) (q p : Space) : ℝ :=
  ∑ a ∈ range R, (KX o (a + 1) q p * KX o (a + 1) q p + KY o (a + 1) q p * KY o (a + 1) q p + KX o (a + 1) q p * KY o (a + 1) q p) +
    ∑ a ∈ range (R + 1), ∑ b ∈ range (R + 1), Z a b * (KX o a q p * KY o b q p)
lemma Hk_int (R) (ha : Anti up ψ) {Z : ℕ → ℕ → Space → ℝ} (hZ : ∀ a b, Rapid (Z a b)) {c : Space → ℝ}
    (hc : ∀ p, HasInt volume (fun k => cG o R (Z · · k) (p - k) p) (c p)) :
    ∃ v w, HasNu ψ c v ∧ HasInt volume (fun k => Hk o R up (Z · · k) ψ k) w ∧ w ≤ v := by
  obtain ⟨v, c', h1, h2, h3⟩ := (Rep.sum R fun a => ((rep_self ho ψ 0 1 0 1 a 1 1).add (rep_self ho ψ 2 3 2 3 a (-1) (-1))).add
    (rep_self ho ψ 0 1 2 3 a 1 (-1))).add (Rep.sum (R + 1) fun a => Rep.sum (R + 1) fun b => rep_cross ho ψ a b (hZ a b))
  --> v : ℝ;  c' : Space → ℝ
  --> h2 : ∀ (p : Space), HasInt volume (fun x => (fun k p => ∑ i ∈ range R, (ker (o 0 i) (o 1 i) 1 (p - k) p * ker (o 0 i) (o 1 i) 1 (p - k) p + ker (o 2 i) (o 3 i) (-1) (p - k) p * ker (o 2 i) (o 3 i) (-1) (p - k) p + ker (o 0 i) (o 1 i) 1 (p - k) p * ker (o 2 i) (o 3 i) (-1) (p - k) p) + ∑ i ∈ range (R + 1), ∑ i_1 ∈ range (R + 1), Z i i_1 k * (KX o i (p - k) p * KY o i_1 (p - k) p)) x p) (c' p)
  --> h3 : HasNu ψ c' v
  obtain rfl : c = c' := funext fun p => (hc p).2.symm.trans (h2 p).2
  have off (s t) (σ : ℝ) (hσ : σ * σ = 1) (a) : ∃ w, HasInt volume (fun k => Off up fun i => Op i (o s a) (o t a) σ (Ei i k) ψ) w ∧ w ≤ 0 := by
    unfold Off PS
    --> ⊢ ∃ w, HasInt volume (fun k => ∑ i, ∑ j ∈ univ.erase i, (fun i j => if ↑i < up ↔ ↑j < up then (ip ((fun i => (Op i (o s a) (o t a) σ (Ei i k)) ψ) i)) ((fun i => (Op i (o s a) (o t a) σ (Ei i k)) ψ) j) else 0) i j) w ∧ w ≤ 0
    choose! w w1 w2 using fun i j n sp => exclusion ha (i := i) (j := j) n sp (ho s a) (ho t a) hσ
    --> w : Fin N → Fin N → ℝ
    --> w1 : ∀ (i j : Fin N), i ≠ j → (↑i < up ↔ ↑j < up) → HasInt volume (fun k => (ip ((Op i (o s a) (o t a) σ (Ei i k)) ψ)) ((Op j (o s a) (o t a) σ (Ei j k)) ψ)) (w i j)
    --> w2 : ∀ (i j : Fin N), i ≠ j → (↑i < up ↔ ↑j < up) → w i j ≤ 0
    refine ⟨∑ i, ∑ j ∈ univ.erase i, if (i.val < up ↔ j.val < up) then w i j else 0, HasInt.sum _ fun i _ => HasInt.sum _ fun j hj => ?_,
      sum_nonpos fun i _ => sum_nonpos fun j hj => ?_⟩ <;> have n := (ne_of_mem_erase hj).symm <;> beta_reduce <;> split_ifs with c
    --> hc : ∀ (p : Space), HasInt volume (fun k => cG o R (fun x1 x2 => Z x1 x2 k) (p - k) p) (c✝ p)
    --> h2 : ∀ (p : Space), HasInt volume … (c✝ p);  h3 : HasNu ψ c✝ v;  i : Fin N;  x✝ : i ∈ univ;  j : Fin N
    --> hj : j ∈ univ.erase i;  n : i ≠ j;  c : ↑i < up ↔ ↑j < up
    --> ⊢ HasInt volume (fun k => (ip ((Op i (o s a) (o t a) σ (Ei i k)) ψ)) ((Op j (o s a) (o t a) σ (Ei j k)) ψ)) (w i j)
    exacts [w1 i j n c, .zero, w2 i j n c, le_rfl]
  choose x x1 x2 using off 0 1 1 (by simp)
  --> x : ℕ → ℝ
  --> x1 : ∀ (a : ℕ), HasInt volume (fun k => Off up fun i => (Op i (o 0 a) (o 1 a) 1 (Ei i k)) ψ) (x a)
  --> x2 : ∀ (a : ℕ), x a ≤ 0
  choose y y1 y2 using off 2 3 (-1) (by simp)
  --> y : ℕ → ℝ
  --> y1 : ∀ (a : ℕ), HasInt volume (fun k => Off up fun i => (Op i (o 2 a) (o 3 a) (-1) (Ei i k)) ψ) (y a)
  --> y2 : ∀ (a : ℕ), y a ≤ 0
  exact ⟨v, _, h3, (HasInt.sum _ fun a _ => (x1 a).add (y1 a)).add h1, add_le_of_nonpos_left (sum_nonpos fun a _ => add_nonpos (x2 a) (y2 a))⟩
end GIneq
end Gas
end

noncomputable section
namespace Gas
open MeasureTheory Filter Topology Real Finset
open scoped ContDiff RealInnerProductSpace
/-! The uncertainty relations in terms of the structure factor and the current. -/
section GTot
open scoped SchwartzMap ComplexConjugate
open LineDeriv
variable {N up : ℕ} {L : ℝ} {f g h : Sm (Cfg N)} {ψ : SS N} {o : ℕ → ℕ → Space → ℝ}
def Ti (i : Fin N) (g : Sm (Cfg N)) : Sm (Cfg N) := (-1 / 2 : ℝ) • ∑ a, D (EE i a) (D (EE i a) g)
lemma FT_smul (c : ℝ) (φ : SS N) : FT (c • φ) = c • FT φ := FT.toLinearMap.map_smul_of_tower c φ
lemma Fi_const (i : Fin N) (c : ℝ) (φ : SS N) : Fi i (fun _ => c) φ = c • φ :=
  FT.injective (SchwartzMap.ext fun P => by rw [FT_Fi (.const c), FT_smul]; simp)
lemma Rp.ke (r : Rp ψ g h) (i : Fin N) : Rp (Fi i ke ψ) (Ti i g) (Ti i h) := by
  have : Fi i Gas.ke ψ = (-1 / 2 : ℝ) • ∑ a, ∂_{(EE i a : Cfg N)} (∂_{(EE i a : Cfg N)} ψ) := FT.injective (SchwartzMap.ext fun P => by
    --> P : Cfg N  ⊢ (FT ((Fi i Gas.ke) ψ)) P = (FT ((-1 / 2) • ∑ a, ∂_{EE i a} (∂_{EE i a} ψ))) P
    rw [FT_Fi tg_ke, FT_smul]
    --> ⊢ ↑(Gas.ke (P i)) * (FT ψ) P = ((-1 / 2) • FT (∑ a, ∂_{EE i a} (∂_{EE i a} ψ))) P
    simp [Fin.sum_univ_three, FT_deriv, Gas.ke, norm3]; ring_nf; /-> ⊢ ↑π ^ 2 * ↑((P i).ofLp 0) ^ 2 * (FT ψ) P * 2 + ↑π ^ 2 * ↑((P i).ofLp 1) ^ 2 * (FT ψ) P * 2 + ↑π ^ 2 * ↑((P i).ofLp 2) ^ 2 * (FT ψ) P * 2 = -(↑π ^ 2 * ↑((P i).ofLp 0) ^ 2 * (FT ψ) P * Complex.I ^ 2 * 2) - ↑π ^ 2 * ↑((P i).ofLp 1) ^ 2 * (FT ψ) P * Complex.I ^ 2 * 2 - ↑π ^ 2 * ↑((P i).ofLp 2) ^ 2 * (FT ψ) P * Complex.I ^ 2 * 2 -/ simp)
  --> this : (Fi i Gas.ke) ψ = (-1 / 2) • ∑ a, ∂_{EE i a} (∂_{EE i a} ψ)
  intro X
  --> X : Cfg N  ⊢ (((Fi i Gas.ke) ψ) X).re = (Ti i g) X ∧ (((Fi i Gas.ke) ψ) X).im = (Ti i h) X
  simp [this, Ti, Fin.sum_univ_three, fun v => ((r.deriv v).deriv v X).1, fun v => ((r.deriv v).deriv v X).2]
lemma Ti_mul (i : Fin N) (U : Sm Space) (f X) : Ti i (lift i U * f) X = U (X i) * Ti i f X - Ji i (grad U) f X := by
  simp [Ti, D_mul, D_lift, Ji_apply, grad, Fin.sum_univ_three]; ring
lemma Ji_le {U : Sm Space} {M : ℝ} (h1 : ∀ a x, |DL [a] U x| ≤ M) (h2 : ∀ a x, |DL [a, a] U x| ≤ M) (s : St L up f) :
    ∑ i, IB L (Ji i (grad U) f * Ji i (grad U) f) ≤ 25 * M ^ 2 * (N + 2 * kinetic f) := by
  refine (sum_le_sum fun i _ => II_mono (Box_compact N L) (g := (25 * M ^ 2) • (f * f + ∑ a, D (EE i a) f * D (EE i a) f)) fun X _ => ?_).trans_eq ?_
  --> i : Fin N;  x✝¹ : i ∈ univ;  X : Cfg N;  x✝ : X ∈ Box N L
  --> ⊢ (Ji i (grad U) f * Ji i (grad U) f) X ≤ ((25 * M ^ 2) • (f * f + ∑ a, (D (EE i a)) f * (D (EE i a)) f)) X
  · simp only [Sm.mul_apply, Sm.smul_apply, Sm.add_apply, Sm.sum_apply]
    --> ⊢ (Ji i (grad U) f) X * (Ji i (grad U) f) X ≤ 25 * M ^ 2 * (f X * f X + ∑ i_1, ((D (EE i i_1)) f) X * ((D (EE i i_1)) f) X)
    have p : 0 ≤ ∑ a, D (EE i a) f X * D (EE i a) f X := sum_nonneg fun _ _ => mul_self_nonneg _
    have q (a) := single_le_sum (f := fun a => D (EE i a) f X * D (EE i a) f X) (fun _ _ => mul_self_nonneg _) (mem_univ a)
    --> q : ∀ (a : Fin 3), ((D (EE i a)) f) X * ((D (EE i a)) f) X ≤ ∑ x, ((D (EE i x)) f) X * ((D (EE i x)) f) X
    generalize ∑ a, D (EE i a) f X * D (EE i a) f X = z at *
    --> z : ℝ;  p : 0 ≤ z;  q : ∀ (a : Fin 3), ((D (EE i a)) f) X * ((D (EE i a)) f) X ≤ z
    --> ⊢ (Ji i (grad U) f) X * (Ji i (grad U) f) X ≤ 25 * M ^ 2 * (f X * f X + z)
    have z0 := mul_self_nonneg (f X)
    --> z0 : 0 ≤ f X * f X
    have b : |Ji i (grad U) f X| ≤ ∑ a : Fin 3, (M * √(f X * f X + z) + 1 / 2 * (M * √(f X * f X + z))) := by
      rw [Ji_apply]
      --> ⊢ |∑ a, ((grad U a) (X i) * ((D (EE i a)) f) X + 1 / 2 * (((D (ee a)) (grad U a)) (X i) * f X))| ≤ …
      exact (abs_sum_le_sum_abs _ _).trans (sum_le_sum fun a _ => abs_add_le' (abs_mul_le (h1 a _) (abs_le_sqrt (by linarith [q a])))
        (abs_mul_le (by norm_num) (abs_mul_le (h2 a _) (abs_le_sqrt (by linarith)))))
    have := (le_abs_self _).trans (abs_mul_le b b)
    --> this : (Ji i (grad U) f) X * (Ji i (grad U) f) X ≤ (∑ a, (M * √(f X * f X + z) + 1 / 2 * (M * √(f X * f X + z)))) * ∑ a, (M * √(f X * f X + z) + 1 / 2 * (M * √(f X * f X + z)))
    rw [Fin.sum_univ_three] at this
    --> this : … ≤ (M * √(f X * f X + z) + 1 / 2 * (M * √(f X * f X + z)) + … + …) * (M * √(f X * f X + z) + 1 / 2 * (M * √(f X * f X + z)) + (M * √(f X * f X + z) + 1 / 2 * (M * √(f X * f X + z))) + (M * √(f X * f X + z) + 1 / 2 * (M * √(f X * f X + z))))
    linear_combination this + 25 * M ^ 2 * sq_sqrt (add_nonneg z0 p) + 19 / 4 * sq_nonneg (M * √(f X * f X + z))
  --> ⊢ ∑ i, (II ⋯) ((25 * M ^ 2) • (f * f + ∑ a, (D (EE i a)) f * (D (EE i a)) f)) = 25 * M ^ 2 * (↑N + 2 * kinetic ⇑f)
  · simp [← mul_sum, sum_add_distrib, show II (Box_compact N L) (f * f) = 1 from s.one, s.van.kinetic]; /-> ⊢ ↑N * (25 * M ^ 2) + 25 * M ^ 2 * ∑ i, ∑ x, (II ⋯) ((D (EE i x)) f * (D (EE i x)) f) = 25 * M ^ 2 * (↑N + ∑ i, ∑ a, (IB L) ((D (EE i a)) f * (D (EE i a)) f)) -/ ring
lemma Gjj_nonneg (L χ ε k) (f : Sm (Cfg N)) : 0 ≤ Gjj L χ ε k f := add_nonneg (IB_sq _) (IB_sq _)
lemma Gjj_le {χ : Sm Space} (h : Van (cube 0 1) χ) {ε : ℝ} (e0 : 0 ≤ ε) (e1 : ε ≤ 1) (N : ℕ) (T : ℝ) :
    ∃ C, ∀ f : Sm (Cfg N), St L up f → kinetic f ≤ T → ∀ k, Gjj L χ ε k f ≤ C * (1 + ‖k‖) ^ 4 := by
  obtain ⟨C, C0, hC⟩ := ((eventually_ge_atTop 0).and (eventually_all.2 fun a => (wave_jet [a] h).and (wave_jet [a, a] h))).exists
  --> C : ℝ;  C0 : 0 ≤ C
  refine ⟨50 * N * C ^ 2 * (N + 2 * T), fun f s hT k => ?_⟩
  --> f : Sm (Cfg N);  s : St L up f;  hT : kinetic ⇑f ≤ T;  k : Space
  --> ⊢ Gjj L χ ε k f ≤ 50 * ↑N * C ^ 2 * (↑N + 2 * T) * (1 + ‖k‖) ^ 4
  have b (φ) : IB L (Jw χ ε k φ f * Jw χ ε k φ f) ≤ N * (25 * (C * (1 + ‖k‖) ^ 2) ^ 2 * (N + 2 * T)) := by
    refine (II_mono _ (g := (N : ℝ) • ∑ i, Ji i (grad (wave χ ε k φ)) f * Ji i (grad (wave χ ε k φ)) f) fun X _ => ?_).trans ?_
    --> X : Cfg N;  x✝ : X ∈ Box N L
    --> ⊢ (Jw χ ε k φ f * Jw χ ε k φ f) X ≤ (↑N • ∑ i, Ji i (grad (wave χ ε k φ)) f * Ji i (grad (wave χ ε k φ)) f) X
    · simpa [Jw, JJ, sq] using sq_sum_le_card_mul_sum_sq (s := univ) (f := fun i => Ji i (grad (wave χ ε k φ)) f X)
    --> ⊢ (II ⋯) (↑N • ∑ i, Ji i (grad (wave χ ε k φ)) f * Ji i (grad (wave χ ε k φ)) f) ≤ …
    rw [map_smul, map_sum, smul_eq_mul]; gcongr _ * ?_
    --> ⊢ ∑ x, (II ⋯) (Ji x (grad (wave χ ε k φ)) f * Ji x (grad (wave χ ε k φ)) f) ≤ 25 * (C * (1 + ‖k‖) ^ 2) ^ 2 * (↑N + 2 * T)
    exact (Ji_le (M := C * (1 + ‖k‖) ^ 2) (fun a x => ((hC a).1 ε e0 e1 k φ x).1.trans (by gcongr <;> simp))
      (fun a x => ((hC a).2 ε e0 e1 k φ x).1) s).trans (by gcongr)
  unfold Gjj; /-> ⊢ (IB L) (Jw χ ε k 0 f * Jw χ ε k 0 f) + (IB L) (Jw χ ε k (π / 2) f * Jw χ ε k (π / 2) f) ≤ … -/ linarith [b 0, b (π / 2)]

theorem G_total (ho : ∀ s a, Orb (o s a)) {R} {Z : ℕ → ℕ → Space → ℝ} (hZ : ∀ a b, Rapid (Z a b)) (ev : ∀ a b k, Z a b (-k) = Z a b k)
    {W l c : Space → ℝ} (hp : ∀ k, PSDk R (W k) (l k) (Z · · k)) (hc : ∀ p, HasInt volume (fun k => cG o R (Z · · k) (p - k) p) (c p)) :
    ∃ C, 0 ≤ C ∧ ∀ χ : Sm Space, Van (cube 0 1) χ → (∀ x, 0 ≤ χ x ∧ χ x ≤ 1) → ∃ A, 0 ≤ A ∧ ∀ N L up (f : Sm (Cfg N)) ψ (t : ℝ), 1 ≤ L → 0 < t →
    St L up f → Rp ψ f 0 → ∃ v G w, HasNu ψ c v ∧ HasInt volume G w ∧
      w ≤ 2 * v + C * (t * N + t⁻¹ * (∫ X, ∑ i, (1 - wt χ L X i) ∂pm f + L⁻¹ ^ 2 * A * (N + 2 * kinetic f))) ∧
      ∀ k, 0 ≤ W k * ∫ X, En L (fun r => cos (2 * π * ⟪k, r⟫)) (wt χ L X) X ∂pm f + l k * Gjj L χ L⁻¹ ((2 * π) • k) f + G k := by
  obtain ⟨C, C0, hC⟩ := ((eventually_ge_atTop 0).and ((range (R + 1)).eventually_all.2 fun a _ => (range (R + 1)).eventually_all.2 fun b _ => cut_error ho a b)).exists
  --> C : ℝ;  C0 : 0 ≤ C
  obtain ⟨I, hI⟩ : ∃ I, HasInt volume (fun k => ∑ a ∈ range (R + 1), ∑ b ∈ range (R + 1), |Z a b k| * (1 + ‖k‖) ^ 2) I :=
    ⟨_, HasInt.sum _ fun a _ => HasInt.sum _ fun b _ => hasInt (hZ a b).two⟩
  have I0 := hI.nonneg fun _ => by positivity
  --> I0 : 0 ≤ I
  refine ⟨C * I, by positivity, fun χ hχ h1 => ?_⟩
  --> χ : Sm Space;  hχ : Van (cube 0 1) χ;  h1 : ∀ (x : Space), 0 ≤ χ x ∧ χ x ≤ 1
  --> ⊢ ∃ A, 0 ≤ A ∧ ∀ (N : ℕ) (L : ℝ) (up : ℕ) (f : Sm (Cfg N)) (ψ : SS N) (t : ℝ), 1 ≤ L → 0 < t → St L up f → Rp ψ f 0 → ∃ v G w, HasNu ψ c v ∧ HasInt volume G w ∧ w ≤ 2 * v + C * I * … ∧ …
  have K := cube_compact 0 1
  --> K : IsCompact (cube 0 1)
  obtain ⟨A, hA⟩ := (eventually_all.2 fun a => (wave_jet [] (hχ.D K (ee a))).and (wave_jet [a] (hχ.D K (ee a)))).exists
  --> A : ℝ
  refine ⟨25 * A ^ 2, by positivity, fun N L up f ψ t L1 t0 s r => ?_⟩
  --> N : ℕ;  L : ℝ;  up : ℕ;  f : Sm (Cfg N);  ψ : SS N;  t : ℝ;  L1 : 1 ≤ L;  t0 : 0 < t;  s : St L up f
  --> r : Rp ψ f 0
  --> ⊢ ∃ v G w, HasNu ψ c v ∧ HasInt volume G w ∧ w ≤ 2 * v + C * I * (t * ↑N + t⁻¹ * (… + L⁻¹ ^ 2 * (25 * A ^ 2) * (↑N + 2 * kinetic ⇑f))) ∧ …
  have e0 : 0 < L⁻¹ := by positivity
  have e1 := inv_le_one_of_one_le₀ L1
  --> e1 : L⁻¹ ≤ 1
  unfold wt; generalize L⁻¹ = ε at *
  --> ε : ℝ;  e0 : 0 < ε;  e1 : ε ≤ 1
  --> ⊢ ∃ v G w, HasNu ψ c v ∧ HasInt volume G w ∧ w ≤ 2 * v + C * I * (t * ↑N + t⁻¹ * (∫ (X : Cfg N), ∑ i, (1 - χ (ε • X i)) ∂pm f + ε ^ 2 * (25 * A ^ 2) * (↑N + 2 * kinetic ⇑f))) ∧ ∀ (k : Space), 0 ≤ W k * ∫ (X : Cfg N), En L (fun r => cos (2 * π * ⟪k, r⟫)) (fun i => χ (ε • X i)) X ∂pm f + l k * Gjj L χ ε ((2 * π) • k) f + G k
  obtain ⟨u, hu, eu⟩ : ∃ u, Test u ∧ ∀ x, u x = χ (ε • x) :=
    ⟨fun x => χ (ε • x), ⟨by fun_prop, (hχ.cs K).comp_smul e0.ne'⟩, fun _ => rfl⟩
  obtain ⟨v, w, hv, hw, wv⟩ := Hk_int ho R (r.anti s.anti) hZ hc
  --> v w : ℝ;  hv : HasNu ψ c v;  hw : HasInt volume (fun k => Hk o R up (fun x1 x2 => Z x1 x2 k) ψ k) w
  --> wv : w ≤ v
  let d (i : Fin N) := Ci i u ψ - ψ
  let q (i : Fin N) := Fi i ke (Ci i u ψ) - Ci i u (Fi i ke ψ)
  obtain ⟨e, he⟩ : ∃ e : Fin N → ℝ, ∀ i, e i = t + t⁻¹ * (ip (d i) (d i) + ip (q i) (q i)) := ⟨_, fun _ => rfl⟩
  have r1 (X) := (r X).1; have r2 (X) := (r X).2
  --> r1 : ∀ (X : Cfg N), (ψ X).re = f X;  r2 : ∀ (X : Cfg N), (ψ X).im = 0 X
  have r3 (i X) := (r.ke i X).1
  --> r3 : ∀ (i : Fin N) (X : Cfg N), (((Fi i ke) ψ) X).re = (Ti i f) X
  have r4 (i X) : (Fi i ke ψ X).im = 0 := by simp [(r.ke i X).2, Ti]
  refine ⟨v, _, _, hv, (hw.add ⟨hw.1.comp_neg, (integral_neg_eq_self _ _).trans hw.2⟩).add (hI.mul (C * ∑ i, e i)), ?_, fun k => ?_⟩
  --> ⊢ w + w + (C * ∑ i, e i) * I ≤ …
  · have a : ∑ i, ip (d i) (d i) ≤ ∫ X, ∑ i, (1 - χ (ε • X i)) ∂pm f :=
      (HasInt.sum _ fun i _ => ip_has _ _).le (pm_has.1 (s.van.cont (by fun_prop))) fun X => by
        --> X : Cfg N  ⊢ ∑ i, ⟪(d i) X, (d i) X⟫ ≤ (∑ i, (1 - χ (ε • X i))) * f X ^ 2
        rw [sum_mul]; refine sum_le_sum fun i _ => ?_
        --> i : Fin N;  x✝ : i ∈ univ  ⊢ ⟪(d i) X, (d i) X⟫ ≤ (1 - χ (ε • X i)) * f X ^ 2
        rw [rin]; simp [d, Ci_apply hu.tg, r1, r2, eu]
        --> ⊢ (χ (ε • X i) * f X - f X) * (χ (ε • X i) * f X - f X) ≤ (1 - χ (ε • X i)) * f X ^ 2
        linarith [mul_nonneg (mul_nonneg (h1 (ε • X i)).1 (sub_nonneg.2 (h1 (ε • X i)).2)) (sq_nonneg (f X))]
    have b : ∑ i, ip (q i) (q i) ≤ 25 * (ε * A) ^ 2 * (N + 2 * kinetic f) := by
      refine le_of_eq_of_le (sum_congr rfl fun i _ => ?_) (Ji_le (U := wave χ ε 0 0) (fun a x => ?_) (fun a x => ?_) s)
      --> i : Fin N;  x✝ : i ∈ univ
      --> ⊢ (ip (q i)) (q i) = (IB L) (Ji i (grad (wave χ ε 0 0)) f * Ji i (grad (wave χ ε 0 0)) f)
      · have x : Rp (Ci i u ψ) (lift i (wave χ ε 0 0) * f) 0 := fun X => by simp [Ci_apply hu.tg, r1, r2, eu]
        have y : Rp (q i) (-Ji i (grad (wave χ ε 0 0)) f) 0 := fun X => by
          --> X : Cfg N  ⊢ ((q i) X).re = (-Ji i (grad (wave χ ε 0 0)) f) X ∧ ((q i) X).im = 0 X
          simp [q, Ci_apply hu.tg, (x.ke i X).1, (x.ke i X).2, r3, r4, Ti_mul, eu]; /-> ⊢ (Ti i 0) X = 0 -/ simp [Ti]
        simpa using y.ip (L := L) (fun X hX => by simp [Ji_apply, s.van X hX, s.van.D (Box_compact N L) _ X hX]) fun _ _ => rfl
      --> a : Fin 3;  x : Space  ⊢ |(DL [a] (wave χ ε 0 0)) x| ≤ ε * A
      · simpa [DL, D_wave] using abs_mul_le (abs_of_pos e0).le ((hA a).1 ε e0.le e1 0 0 x).1
      --> a : Fin 3;  x : Space  ⊢ |(DL [a, a] (wave χ ε 0 0)) x| ≤ ε * A
      · simpa [DL, D_wave] using abs_mul_le (abs_of_pos e0).le ((hA a).2 ε e0.le e1 0 0 x).1
    simp only [he, sum_add_distrib, ← mul_sum, sum_const, card_univ, Fintype.card_fin, nsmul_eq_mul]
    --> ⊢ w + w + C * (↑N * t + t⁻¹ * (∑ x, (ip (d x)) (d x) + ∑ x, (ip (q x)) (q x))) * I ≤ …
    linear_combination 2 * wv + mul_le_mul_of_nonneg_left (add_le_add a b) (show 0 ≤ C * I * t⁻¹ by positivity)
  --> k : Space
  --> ⊢ 0 ≤ … + (Hk o R up (fun x1 x2 => Z x1 x2 k) ψ k + Hk o R up (fun x1 x2 => Z x1 x2 (-k)) ψ (-k) + (C * ∑ i, e i) * ∑ a ∈ range (R + 1), ∑ b ∈ range (R + 1), |Z a b k| * (1 + ‖k‖) ^ 2)
  have ee (i) : 0 < e i ∧ ip (d i) (d i) ≤ e i ^ 2 ∧ ip (q i) (q i) ≤ e i ^ 2 := by
    have a := ip_nonneg (d i); have b := ip_nonneg (q i)
    --> a : 0 ≤ (ip (d i)) (d i);  b : 0 ≤ (ip (q i)) (q i)
    have c := four_mul_le_sq_add t (t⁻¹ * (ip (d i) (d i) + ip (q i) (q i)))
    --> hc : ∀ (p : Space), HasInt volume (fun k => cG o R (fun x1 x2 => Z x1 x2 k) (p - k) p) (c✝ p)
    --> hv : HasNu ψ c✝ v
    --> c : 4 * t * (t⁻¹ * ((ip (d i)) (d i) + (ip (q i)) (q i))) ≤ (t + t⁻¹ * ((ip (d i)) (d i) + (ip (q i)) (q i))) ^ 2
    rw [mul_assoc, mul_inv_cancel_left₀ t0.ne'] at c
    --> c : 4 * ((ip (d i)) (d i) + (ip (q i)) (q i)) ≤ (t + t⁻¹ * ((ip (d i)) (d i) + (ip (q i)) (q i))) ^ 2
    rw [he]; /-> ⊢ 0 < t + t⁻¹ * ((ip (d i)) (d i) + (ip (q i)) (q i)) ∧ (ip (d i)) (d i) ≤ (t + t⁻¹ * ((ip (d i)) (d i) + (ip (q i)) (q i))) ^ 2 ∧ (ip (q i)) (q i) ≤ (t + t⁻¹ * ((ip (d i)) (d i) + (ip (q i)) (q i))) ^ 2 -/ exact ⟨by positivity, by linarith, by linarith⟩
  have n (i) : ip (Ci i u ψ) (Ci i u ψ) ≤ 1 := ((ip_has _ _).le (ip_has ψ ψ) fun X => by
    --> i : Fin N;  X : Cfg N  ⊢ ⟪((Ci i u) ψ) X, ((Ci i u) ψ) X⟫ ≤ ⟪ψ X, ψ X⟫
    simp only [real_inner_self_eq_norm_sq, Ci_apply hu.tg, norm_mul, eu]; gcongr
    --> ⊢ ‖↑(χ (ε • X i))‖ * ‖ψ X‖ ≤ ‖ψ X‖
    exact mul_le_of_le_one_left (norm_nonneg _) (by simpa [abs_of_nonneg (h1 _).1] using (h1 _).2)).trans (r.one s).le
  have key := G_point ho (hp k) hu up ψ k ⟨rho * ∫ y in cube 0 L, cos (2 * π * ⟪k, y⟫), -(rho * ∫ y in cube 0 L, sin (2 * π * ⟪k, y⟫))⟩
    (fun a ha b hb i => hC a ha b hb N i ψ u k (e i) (ee i).1 (r.one s).le (n i) (ee i).2.1 (q i) rfl (ee i).2.2) rfl rfl rfl rfl
  have x0 (i : Fin N) (k X) : XO o i 0 (Uo u i 0 k) ψ X = χ (ε • X i) * ch ⟪k, X i⟫ * ψ X := by
    simp [XO, Op, Uo, ob, Fi_const, Ei_apply, Ci_apply hu.tg, eu]; /-> ⊢ 2⁻¹ * (ch ⟪k, X i⟫ * (↑(χ (ε • X i)) * ψ X)) + 2⁻¹ * (ch ⟪k, X i⟫ * (↑(χ (ε • X i)) * ψ X)) = ↑(χ (ε • X i)) * ch ⟪k, X i⟫ * ψ X -/ ring
  have x (k' : Space) (z : ℂ) (hz : ∀ X : Cfg N, Complex.normSq (∑ i, χ (ε • X i) * ch ⟪k', X i⟫ - z) = En L (fun r => cos (2 * π * ⟪k, r⟫)) (fun i => χ (ε • X i)) X) :
      ip (∑ i, XO o i 0 (Uo u i 0 k') ψ - z • ψ) (∑ i, XO o i 0 (Uo u i 0 k') ψ - z • ψ) =
      ∫ X, En L (fun r => cos (2 * π * ⟪k, r⟫)) (fun i => χ (ε • X i)) X ∂pm f := by
    rw [pm_int, ip_eq]; congr 1; funext X
    --> X : Cfg N  ⊢ ⟪… X, … X⟫ = … * f X ^ 2
    rw [← hz, real_inner_self_eq_norm_sq, Complex.sq_norm, show f X ^ 2 = Complex.normSq (ψ X) by simp [Complex.normSq_apply, r1, r2, sq], ← map_mul]
    --> ⊢ Complex.normSq (… X) = Complex.normSq ((∑ i, ↑(χ (ε • X i)) * ch ⟪k', X i⟫ - z) * ψ X)
    simp [x0, sub_mul, sum_mul]
  have y (σ : ℝ) (hσ : σ = 1 ∨ σ = -1) : ip (∑ i, YO o i 0 (Uo u i 0 (σ • k)) ψ) (∑ i, YO o i 0 (Uo u i 0 (σ • k)) ψ) = Gjj L χ ε ((2 * π) • k) f := by
    have a (i) : Rp (Ei i (σ • k) (Ci i u ψ)) (lift i (wave χ ε ((2 * π) • k) 0) * f) (σ • (lift i (wave χ ε ((2 * π) • k) (π / 2)) * f)) := fun X => by
      --> i : Fin N;  X : Cfg N
      --> ⊢ (((Ei i (σ • k)) ((Ci i u) ψ)) X).re = (lift i (wave χ ε ((2 * π) • k) 0) * f) X ∧ (((Ei i (σ • k)) ((Ci i u) ψ)) X).im = (σ • (lift i (wave χ ε ((2 * π) • k) (π / 2)) * f)) X
      rcases hσ with rfl | rfl <;> simp [Ei_apply, Ci_apply hu.tg, r1, r2, eu, real_inner_smul_left, cos_add_pi_div_two] <;> constructor <;> ring
    have ts (i : Fin N) (g) : Ti i (σ • g) = σ • Ti i g := by simp only [Ti, map_smul, ← smul_sum]; /-> ⊢ (-1 / 2) • σ • ∑ x, (D (EE i x)) ((D (EE i x)) g) = σ • (-1 / 2) • ∑ x, (D (EE i x)) ((D (EE i x)) g) -/ exact smul_comm _ _ _
    have b : Rp (∑ i, YO o i 0 (Uo u i 0 (σ • k)) ψ) ((-1 : ℝ) • Jw χ ε ((2 * π) • k) 0 f) ((-σ) • Jw χ ε ((2 * π) • k) (π / 2) f) := fun X => by
      --> X : Cfg N
      --> ⊢ (… X).re = (-1 • Jw χ ε ((2 * π) • k) 0 f) X ∧ (… X).im = (-σ • Jw χ ε ((2 * π) • k) (π / 2) f) X
      simp only [_root_.sum_apply, Complex.re_sum, Complex.im_sum, Jw, JJ, smul_sum, Sm.sum_apply]
      --> ⊢ ∑ i, (((YO o i 0 (Uo u i 0 (σ • k))) ψ) X).re = ∑ i, (-1 • Ji i (grad (wave χ ε ((2 * π) • k) 0)) f) X ∧ ∑ i, (((YO o i 0 (Uo u i 0 (σ • k))) ψ) X).im = ∑ i, (-σ • Ji i (grad (wave χ ε ((2 * π) • k) (π / 2))) f) X
      constructor <;> refine sum_congr rfl fun i _ => ?_ <;>
        simp [YO, Op, Uo, ob, Fi_const, ((a i).ke i X).1, ((a i).ke i X).2, ts, Ti_mul, Ei_apply, Ci_apply hu.tg, r3, r4, eu, real_inner_smul_left, cos_add_pi_div_two] <;>
        rcases hσ with rfl | rfl <;> simp <;> ring
    rw [b.ip (L := L) (fun X hX => by simp [Jw, s.van.JJ _ X hX]) fun X hX => by simp [Jw, s.van.JJ _ X hX]]
    --> ⊢ (IB L) (-1 • Jw χ ε ((2 * π) • k) 0 f * -1 • Jw χ ε ((2 * π) • k) 0 f) + (IB L) (-σ • Jw χ ε ((2 * π) • k) (π / 2) f * -σ • Jw χ ε ((2 * π) • k) (π / 2) f) = Gjj L χ ε ((2 * π) • k) f
    rcases hσ with rfl | rfl <;> simp [Gjj]
  have y1 := y 1 (.inl rfl); have y2 := y (-1) (.inr rfl)
  --> y1 : (ip (∑ i, (YO o i 0 (Uo u i 0 (1 • k))) ψ)) (∑ i, (YO o i 0 (Uo u i 0 (1 • k))) ψ) = Gjj L χ ε ((2 * π) • k) f
  --> y2 : (ip (∑ i, (YO o i 0 (Uo u i 0 (-1 • k))) ψ)) (∑ i, (YO o i 0 (Uo u i 0 (-1 • k))) ψ) = Gjj L χ ε ((2 * π) • k) f
  rw [one_smul] at y1; rw [neg_one_smul] at y2
  --> y1 : (ip (∑ i, (YO o i 0 (Uo u i 0 k)) ψ)) (∑ i, (YO o i 0 (Uo u i 0 k)) ψ) = Gjj L χ ε ((2 * π) • k) f
  --> y2 : (ip (∑ i, (YO o i 0 (Uo u i 0 (-k))) ψ)) (∑ i, (YO o i 0 (Uo u i 0 (-k))) ψ) = Gjj L χ ε ((2 * π) • k) f
  rw [y1, y2, x k _ fun X => by rw [En_cos]; simp [Complex.normSq_apply]; ring, x (-k) _ fun X => by rw [En_cos]; simp [Complex.normSq_apply]; ring, ← mul_sum] at key
  simp only [ev, ← sum_mul]
  --> ⊢ 0 ≤ … + (… + Hk o R up (fun x1 x2 => Z x1 x2 k) ψ (-k) + (C * ∑ i, e i) * ((∑ i ∈ range (R + 1), ∑ i_1 ∈ range (R + 1), |Z i i_1 k|) * (1 + ‖k‖) ^ 2))
  linarith
end GTot
end Gas
end

noncomputable section
namespace Gas
open MeasureTheory Filter Topology Real Finset
open scoped ContDiff RealInnerProductSpace
/-! The third-moment inequality, integrated over wave vectors. -/
section KTot
variable {N up J : ℕ} {L δ a : ℝ} {κ : ℕ → ℝ}
def GS (J : ℕ) (c κ : ℕ → ℝ) (k : Space) : ℝ := ∑ j ∈ range J, c j * gs (κ j) k
@[fun_prop] lemma GS_cont (J c κ) : Continuous (GS J c κ) := by unfold GS; /-> ⊢ Continuous fun k => ∑ j ∈ range J, c j * gs (κ j) k -/ fun_prop
lemma GS_int (hκ : ∀ j < J, 0 < κ j) (c : ℕ → ℝ) {F : Space → ℝ} {v : ℝ → ℝ} (h : ∀ a, 0 < a → HasInt volume (fun k => gs a k * F k) (v a)) :
    HasInt volume (fun k => GS J c κ k * F k) (∑ j ∈ range J, c j * v (κ j)) :=
  (HasInt.sum _ fun j hj => (h _ (hκ j (mem_range.1 hj))).mul (c j)).congr (fun k => by simp only [GS, sum_mul, mul_assoc]) rfl
lemma GS_rapid (hκ : ∀ j < J, 0 < κ j) (c : ℕ → ℝ) : Rapid (GS J c κ) :=
  ⟨GS_cont _ _ _, fun m b => (GS_int hκ c fun _ h => hasInt (gs_poly h m b)).1⟩
lemma gs_iso (h : 0 < a) (w : Space) : HasInt volume (fun k => gs a k * (‖k‖ ^ 2 * ⟪k, w⟫ ^ 2)) (5 / (4 * a ^ 2) * gn a * ‖w‖ ^ 2) := by
  have f := (gs_step h (gs_two h)).mul (‖w‖ ^ 2)
  --> f : HasInt volume (fun x => ‖w‖ ^ 2 * (gs a x * ‖x‖ ^ (2 + 2))) (‖w‖ ^ 2 * ((↑2 + 3) / (2 * a) * (3 / (2 * a) * gn a)))
  have i : Integrable fun k => gs a k * (‖k‖ ^ 2 * ⟪k, w⟫ ^ 2) := f.1.mono' (by fun_prop) (.of_forall fun k =>
    abs_conv (abs_mul_le (abs_of_pos (gs_pos a k)).le (abs_mul_le (abs_sq ‖k‖).le (abs_mul_le (abs_real_inner_le_norm k w) (abs_real_inner_le_norm k w)))) (by ring) (le_of_eq (by ring)))
  have e (b) : HasInt volume (fun k => gs a k * (‖k‖ ^ 2 * (‖w‖ * k b) ^ 2)) (∫ k, gs a k * (‖k‖ ^ 2 * ⟪k, w⟫ ^ 2)) := by
    obtain ⟨T, hT⟩ : ∃ T : Space ≃ₗᵢ[ℝ] Space, T (‖w‖ • ee b) = w := ⟨_, Submodule.reflection_sub (by simp [norm_smul])⟩
    refine HasInt.congr ⟨T.measurePreserving.integrable_comp_of_integrable i, T.measurePreserving.integral_comp T.toHomeomorph.measurableEmbedding
      fun k => gs a k * (‖k‖ ^ 2 * ⟪k, w⟫ ^ 2)⟩ (fun k => ?_) rfl
    --> k : Space
    --> ⊢ gs a k * (‖k‖ ^ 2 * (‖w‖ * k.ofLp b) ^ 2) = ((fun k => gs a k * (‖k‖ ^ 2 * ⟪k, w⟫ ^ 2)) ∘ ⇑T) k
    have := T.inner_map_map k (‖w‖ • ee b); rw [hT] at this
    --> this : ⟪T k, w⟫ = ⟪k, ‖w‖ • ee b⟫
    simp [this, gs, real_inner_smul_right]
  have := (HasInt.sum univ fun b _ => e b).2.symm.trans (f.congr (fun k => by simp only [mul_pow, ← mul_sum, ← norm3]; ring) rfl).2
  --> this : ∑ i, ∫ (k : Space), gs a k * (‖k‖ ^ 2 * ⟪k, w⟫ ^ 2) = ‖w‖ ^ 2 * ((↑2 + 3) / (2 * a) * (3 / (2 * a) * gn a))
  rw [Fin.sum_univ_three] at this; push_cast at this
  --> this : ((∫ (k : Space), gs a k * (‖k‖ ^ 2 * ⟪k, w⟫ ^ 2)) + …) + ∫ (k : Space), gs a k * (‖k‖ ^ 2 * ⟪k, w⟫ ^ 2) = ‖w‖ ^ 2 * ((2 + 3) / (2 * a) * (3 / (2 * a) * gn a))
  exact ⟨i, by linear_combination this / 3⟩
lemma norm_k (k : Space) : ‖(2 * π) • k‖ = 2 * π * ‖k‖ := by rw [norm_smul, norm_of_nonneg two_pi_pos.le]
lemma Tk_gs (h : 0 < a) {f : Sm (Cfg N)} (v : Van (Box N L) f) :
    HasInt volume (fun k => gs a k * (3 * ‖(2 * π) • k‖ ^ 2 * Tk L f ((2 * π) • k))) (30 * π ^ 4 * gn a / a ^ 2 * (4 * kinetic f)) := by
  have w (i) : HasInt (volume.restrict (Box N L)) (fun X => ‖gr f i X‖ ^ 2) (∑ a, IB L (D (EE i a) f * D (EE i a) f)) :=
    (HasInt.sum univ fun a _ => II_has _ _).congr (fun X => by rw [norm3]; simp only [gr, sum_ee, sq, Sm.mul_apply]) rfl
  have I (i) := (HasInt.fubini (f := fun k X => gs a k * (‖k‖ ^ 2 * ⟪k, gr f i X⟫ ^ 2)) (Continuous.measurable (by unfold gr; fun_prop)) (gs_pow h 4).1 (w i).1
    (fun k X => abs_conv (abs_mul_le (abs_of_pos (gs_pos a k)).le (abs_mul_le (abs_sq ‖k‖).le (abs_mul_le (abs_real_inner_le_norm k (gr f i X))
      (abs_real_inner_le_norm k (gr f i X))))) (by ring) (le_of_eq (by ring))) fun X => gs_iso h _).1
  --> I : ∀ (i : Fin N), HasInt volume (fun x => ∫ (y : Cfg N) in Box N L, gs a x * (‖x‖ ^ 2 * ⟪x, gr f i y⟫ ^ 2) ∂volume) (∫ (y : Cfg N) in Box N L, 5 / (4 * a ^ 2) * gn a * ‖gr f i y‖ ^ 2 ∂volume)
  refine ((HasInt.sum univ fun i _ => I i).mul (48 * π ^ 4)).congr (fun k => ?_) ?_
  --> k : Space
  --> ⊢ … = 48 * π ^ 4 * ∑ i, ∫ (y : Cfg N) in Box N L, gs a k * (‖k‖ ^ 2 * ⟪k, gr f i y⟫ ^ 2) ∂volume
  · simp only [Tk, norm_k, real_inner_smul_left, mul_pow, integral_const_mul, ← mul_sum]; /-> ⊢ gs a k * (3 * (2 ^ 2 * π ^ 2 * ‖k‖ ^ 2) * (2 ^ 2 * π ^ 2 * ∑ i, ∫ (a : Cfg N) in Box N L, ⟪k, gr f i a⟫ ^ 2)) = 48 * π ^ 4 * (gs a k * (‖k‖ ^ 2 * ∑ i, ∫ (a : Cfg N) in Box N L, ⟪k, gr f i a⟫ ^ 2 ∂volume)) -/ ring
  --> ⊢ 30 * π ^ 4 * gn a / a ^ 2 * (4 * kinetic ⇑f) = 48 * π ^ 4 * ∑ i, ∫ (y : Cfg N) in Box N L, 5 / (4 * a ^ 2) * gn a * ‖gr f i y‖ ^ 2 ∂volume
  · simp only [integral_const_mul, (w _).2, ← mul_sum, v.kinetic]; /-> ⊢ 30 * π ^ 4 * gn a / a ^ 2 * (4 * (1 / 2 * ∑ i, ∑ a, (IB L) ((D (EE i a)) f * (D (EE i a)) f))) = 48 * π ^ 4 * (5 / (4 * a ^ 2) * gn a * ∑ i, ∑ a, (IB L) ((D (EE i a)) f * (D (EE i a)) f)) -/ ring
lemma Hs_le (hδ : 0 < δ) (r k : Space) : |Hs δ r k| ≤ ‖k‖ ^ 2 * (4 * δ⁻¹ ^ 3) := by
  have v := vd_pos hδ r
  --> v : 0 < vd δ r
  have : vd δ r ≤ δ⁻¹ := by field_simp; /-> ⊢ vd δ r * δ ≤ 1 -/ linarith [(vd_le hδ r).2]
  refine abs_conv (abs_mul_le (abs_sub_le' (abs_mul_le (abs_of_pos three_pos).le (abs_mul_le (abs_real_inner_le_norm k r) (abs_real_inner_le_norm k r)))
    (abs_of_nonneg (a := (‖r‖ ^ 2 + δ ^ 2) * ‖k‖ ^ 2) (by positivity)).le) (abs_of_pos (pow_pos v 5)).le) (by unfold Hs; /-> ⊢ (3 * ⟪k, r⟫ ^ 2 - (‖r‖ ^ 2 + δ ^ 2) * ‖k‖ ^ 2) * vd δ r ^ 5 = (3 * (⟪k, r⟫ * ⟪k, r⟫) - (‖r‖ ^ 2 + δ ^ 2) * ‖k‖ ^ 2) * vd δ r ^ 5 -/ ring)
    (le_trans ?_ (show ‖k‖ ^ 2 * (4 * vd δ r ^ 3) ≤ _ by gcongr))
  --> ⊢ (3 * (‖k‖ * ‖r‖ * (‖k‖ * ‖r‖)) + (‖r‖ ^ 2 + δ ^ 2) * ‖k‖ ^ 2) * vd δ r ^ 5 ≤ ‖k‖ ^ 2 * (4 * vd δ r ^ 3)
  have p : 0 ≤ 3 * δ ^ 2 * ‖k‖ ^ 2 * vd δ r ^ 5 := by positivity
  linear_combination 4 * ‖k‖ ^ 2 * vd δ r ^ 3 * vd_sq hδ r + p
lemma Hs_gs (h : 0 < a) (δ r s) : HasInt volume (fun k => gs a k * (Hs δ r ((2 * π) • k) * cos ⟪(2 * π) • k, s⟫))
    (-(2 * π ^ 2 * gn a / a) * gs (π ^ 2 / a) s * (3 * δ ^ 2 * vd δ r ^ 5 + 2 * π ^ 2 / a * Hs δ r s)) := by
  refine ((((gs_cos2 h s r).mul 3).sub ((HasInt.sum univ fun b _ => gs_cos2 h s (ee b)).mul (‖r‖ ^ 2 + δ ^ 2))).mul (4 * π ^ 2 * vd δ r ^ 5)).congr (fun k => ?_) ?_
  --> k : Space
  --> ⊢ … = 4 * π ^ 2 * vd δ r ^ 5 * (3 * (gs a k * ⟪k, r⟫ ^ 2 * cos (2 * π * ⟪k, s⟫)) - (‖r‖ ^ 2 + δ ^ 2) * ∑ i, gs a k * ⟪k, ee i⟫ ^ 2 * cos (2 * π * ⟪k, s⟫))
  · simp only [Hs, norm_k, real_inner_smul_left, mul_pow, norm3 k, inner_ee, Fin.sum_univ_three]; /-> ⊢ gs a k * ((3 * (2 ^ 2 * π ^ 2 * ⟪k, r⟫ ^ 2) - (‖r‖ ^ 2 + δ ^ 2) * (2 ^ 2 * π ^ 2 * (k.ofLp 0 ^ 2 + k.ofLp 1 ^ 2 + k.ofLp 2 ^ 2))) * vd δ r ^ 5 * cos (2 * π * ⟪k, s⟫)) = 4 * π ^ 2 * vd δ r ^ 5 * (… - (‖r‖ ^ 2 + δ ^ 2) * (gs a k * k.ofLp 0 ^ 2 * cos (2 * π * ⟪k, s⟫) + gs a k * k.ofLp 1 ^ 2 * cos (2 * π * ⟪k, s⟫) + gs a k * k.ofLp 2 ^ 2 * cos (2 * π * ⟪k, s⟫))) -/ ring
  --> ⊢ … * … = 4 * π ^ 2 * vd δ r ^ 5 * (3 * (gn a * gs (π ^ 2 / a) s * (‖r‖ ^ 2 / (2 * a) - π ^ 2 * ⟪s, r⟫ ^ 2 / a ^ 2)) - (‖r‖ ^ 2 + δ ^ 2) * ∑ i, gn a * gs (π ^ 2 / a) s * (‖ee i‖ ^ 2 / (2 * a) - π ^ 2 * ⟪s, ee i⟫ ^ 2 / a ^ 2))
  · simp only [Hs, norm3 s, inner_ee, norm_ee, Fin.sum_univ_three]; ring
@[fun_prop] lemma Hs_cont' {T : Type} [TopologicalSpace T] {r k : T → Space} (hδ : 0 < δ) (a : Continuous r) (b : Continuous k) :
    Continuous fun t => Hs δ (r t) (k t) := (Hs_cont hδ).comp (f := fun t => (r t, k t)) (a.prodMk b)
def Yl (L δ : ℝ) (q : Fin N → ℝ) (X : Cfg N) : ℝ := rho * ∑ i, q i ^ 2 * (∫ y in cube 0 L, 3 * δ ^ 2 * vd δ (X i - y) ^ 5) -
  1 / 2 * ∑ i, ∑ j, 3 * δ ^ 2 * vd δ (X i - X j) ^ 5 * (q i - q j) ^ 2
lemma Yl_le (hδ : 0 < δ) {q : Fin N → ℝ} (hq : ∀ i, |q i| ≤ 1) {X} (hX : X ∈ Box N L) : Yl L δ q X ≤ 4 * π * rho * N := by
  have v := vd_pos hδ
  --> v : ∀ (r : Space), 0 < vd δ r
  have c := (vd_cd hδ).continuous
  --> c : Continuous (vd δ)
  have b (i) : ∫ y in cube 0 L, 3 * δ ^ 2 * vd δ (X i - y) ^ 5 ≤ 4 * π * 1 := by
    have L0 : 0 ≤ L := (hX i 0).1.trans (hX i 0).2
    refine (cube_shell (f := fun y => 3 * δ ^ 2 * (√(y ^ 2 + δ ^ 2))⁻¹ ^ 5) (F := fun y => (y / √(y ^ 2 + δ ^ 2)) ^ 3) (hX i) (cube_has (f := fun y => 3 * δ ^ 2 * vd δ (X i - y) ^ 5) (by fun_prop) L).1
      (fun y _ => ?_) (fun y _ => ⟨?_, rfl⟩) fun _ _ => le_rfl).trans ?_
    --> y : ℝ;  x✝ : 0 ≤ y
    --> ⊢ HasDerivAt (fun y => (y / √(y ^ 2 + δ ^ 2)) ^ 3) (y ^ 2 * (3 * δ ^ 2 * (√(y ^ 2 + δ ^ 2))⁻¹ ^ 5)) y
    · refine (((hasDerivAt_id' y).fun_div (((hasDerivAt_pow 2 y).add_const (δ ^ 2)).sqrt (by positivity)) (by positivity)).fun_pow 3).congr_deriv ?_
      --> ⊢ ↑3 * (y / √(y ^ 2 + δ ^ 2)) ^ (3 - 1) * ((1 * √(y ^ 2 + δ ^ 2) - y * (↑2 * y ^ (2 - 1) / (2 * √(y ^ 2 + δ ^ 2)))) / √(y ^ 2 + δ ^ 2) ^ 2) = y ^ 2 * …
      push_cast; field_simp; rw [sq_sqrt (by positivity)]; /-> ⊢ y ^ 2 * (y ^ 2 + δ ^ 2 - y ^ 2) = y ^ 2 * δ ^ 2 -/ ring
    --> y : ℝ;  x✝ : 0 < y  ⊢ 0 ≤ y ^ 2 * (3 * δ ^ 2 * (√(y ^ 2 + δ ^ 2))⁻¹ ^ 5)
    · positivity
    --> ⊢ 4 * π * ((2 * L / √((2 * L) ^ 2 + δ ^ 2)) ^ 3 - (0 / √(0 ^ 2 + δ ^ 2)) ^ 3) ≤ 4 * π * 1
    · gcongr; /-> ⊢ (2 * L / √((2 * L) ^ 2 + δ ^ 2)) ^ 3 - (0 / √(0 ^ 2 + δ ^ 2)) ^ 3 ≤ 1 -/ simpa using pow_le_one₀ (n := 3) (a := 2 * L / √((2 * L) ^ 2 + δ ^ 2)) (by positivity) (div_le_one_of_le₀ (le_sqrt_of_sq_le (by nlinarith)) (sqrt_nonneg _))
  refine (sub_le_self _ (mul_nonneg one_half_pos.le (sum_nonneg fun i _ => sum_nonneg fun j _ => by have := v (X i - X j); positivity))).trans
    ((mul_le_mul_of_nonneg_left (sum_le_sum fun i _ => (mul_le_mul_of_nonneg_left (b i) (sq_nonneg _)).trans
      (mul_le_of_le_one_left (by positivity) ((sq_le_one_iff_abs_le_one _).2 (hq i)))) rho_pos.le).trans_eq (by simp; /-> ⊢ rho * (↑N * (4 * π)) = 4 * π * rho * ↑N -/ ring))
lemma Hm_gs (h : 0 < a) : ∃ C, ∀ N L δ (q : Fin N → ℝ) X, 0 < δ → (∀ i, |q i| ≤ 1) → ∃ e, (Function.Injective X → |e| ≤ C * (δ * Hy X)) ∧
    HasInt volume (fun k => gs a k * Hm L δ q ((2 * π) • k) X) (2 * π ^ 2 * gn a / a * Yl L δ q X +
      4 * PS (fun i j => q i * q j * (2 * π ^ 4 * gn a / a ^ 2 * gs (π ^ 2 / a) (X i - X j) / ‖X i - X j‖)) + e) := by
  refine ⟨|2 * π ^ 2 * gn a / a| * (25 * π ^ 2 / a), fun N L δ q X hδ hq => ?_⟩
  --> N : ℕ;  L δ : ℝ;  q : Fin N → ℝ;  X : Fin N → Space;  hδ : 0 < δ;  hq : ∀ (i : Fin N), |q i| ≤ 1
  --> ⊢ ∃ e, (Function.Injective X → |e| ≤ |2 * π ^ 2 * gn a / a| * (25 * π ^ 2 / a) * (δ * Hy X)) ∧ …
  have z (r) : HasInt volume (fun k => gs a k * Hs δ r ((2 * π) • k)) (-(2 * π ^ 2 * gn a / a) * (3 * δ ^ 2 * vd δ r ^ 5)) :=
    (Hs_gs h δ r 0).congr (by simp) (by simp [Hs])
  have bk (x : Space) := (HasInt.fubini (ν := volume.restrict (cube 0 L)) (f := fun k y => gs a k * Hs δ (x - y) ((2 * π) • k))
    (Continuous.measurable (by fun_prop (disch := assumption))) (gs_two h).1 (integrable_const (16 * π ^ 2 * δ⁻¹ ^ 3))
    (fun k y => (abs_mul_le (abs_of_pos (gs_pos a k)).le (Hs_le hδ _ _)).trans_eq (by rw [norm_k]; ring)) fun y => z _).1
  --> bk : ∀ (x : Space), HasInt volume (fun x_1 => ∫ (y : Space) in cube 0 L, gs a x_1 * Hs δ (x - y) ((2 * π) • x_1)) (∫ (y : Space) in cube 0 L, -(2 * π ^ 2 * gn a / a) * (3 * δ ^ 2 * vd δ (x - y) ^ 5))
  let E (r : Space) := 2 * π ^ 2 * gn a / a * (3 * δ ^ 2 * vd δ r ^ 5 * (gs (π ^ 2 / a) r - 1) + 2 * π ^ 2 / a * (gs (π ^ 2 / a) r * (Hs δ r r - 2 / ‖r‖)))
  refine ⟨∑ i, ∑ j, q i * q j * E (X i - X j), fun _ => ?_, (((HasInt.sum univ fun i _ => HasInt.sum univ fun j _ => ((z (X i - X j)).mul (q i ^ 2 + q j ^ 2)).sub
    ((Hs_gs h δ (X i - X j) (X i - X j)).mul (2 * (q i * q j)))).mul (1 / 2)).sub ((HasInt.sum univ fun i _ => (bk (X i)).mul (q i ^ 2)).mul rho)).congr (fun k => ?_) ?_⟩
  --> x✝ : Function.Injective X
  --> ⊢ |∑ i, ∑ j, q i * q j * E (X i - X j)| ≤ |2 * π ^ 2 * gn a / a| * (25 * π ^ 2 / a) * (δ * Hy X)
  · simp only [Hy, mul_sum]
    --> ⊢ … ≤ ∑ x, ∑ i, … * (δ * (1 / ‖X x - X i‖ ^ 2))
    refine (abs_sum_le_sum_abs _ _).trans (sum_le_sum fun i _ => (abs_sum_le_sum_abs _ _).trans (sum_le_sum fun j _ => ?_))
    --> i : Fin N;  x✝¹ : i ∈ univ;  j : Fin N;  x✝ : j ∈ univ
    --> ⊢ |q i * q j * E (X i - X j)| ≤ |2 * π ^ 2 * gn a / a| * (25 * π ^ 2 / a) * (δ * (1 / ‖X i - X j‖ ^ 2))
    generalize X i - X j = r
    --> r : Space  ⊢ |q i * q j * E r| ≤ |2 * π ^ 2 * gn a / a| * (25 * π ^ 2 / a) * (δ * (1 / ‖r‖ ^ 2))
    by_cases r0 : r = 0
    --> r0 : r = 0
    · simp [r0, E, Hs]
    --> r0 : ¬r = 0
    replace r0 := norm_pos_iff.2 r0
    --> r0 : 0 < ‖r‖
    have v := vd_pos hδ r; obtain ⟨x1, y1⟩ := vd_le hδ r
    --> v : 0 < vd δ r;  x1 : ‖r‖ * vd δ r ≤ 1;  y1 : δ * vd δ r ≤ 1
    have x0 := (mul_pos r0 v).le
    --> x0 : 0 ≤ ‖r‖ * vd δ r
    have p : δ * (δ * vd δ r * (‖r‖ * vd δ r) ^ 4) ≤ δ := mul_le_of_le_one_right hδ.le (mul_le_one₀ y1 (by positivity) (pow_le_one₀ x0 x1))
    have b1 : |3 * δ ^ 2 * vd δ r ^ 5 * (gs (π ^ 2 / a) r - 1)| ≤ 3 * π ^ 2 / a * (δ / ‖r‖ ^ 2) := by
      refine (abs_mul_le (abs_of_pos (by positivity)).le (b := π ^ 2 / a * ‖r‖ ^ 2) ?_).trans ?_
      --> ⊢ |gs (π ^ 2 / a) r - 1| ≤ π ^ 2 / a * ‖r‖ ^ 2
      · rw [abs_of_nonpos (sub_nonpos.2 (gs_le (by positivity) _)), gs]; /-> ⊢ -(rexp (-(π ^ 2 / a) * ‖r‖ ^ 2) - 1) ≤ π ^ 2 / a * ‖r‖ ^ 2 -/ linarith [add_one_le_exp (-(π ^ 2 / a) * ‖r‖ ^ 2)]
      --> ⊢ 3 * δ ^ 2 * vd δ r ^ 5 * (π ^ 2 / a * ‖r‖ ^ 2) ≤ 3 * π ^ 2 / a * (δ / ‖r‖ ^ 2)
      · exact le_trans (le_of_eq (by field_simp)) (mul_le_mul_of_nonneg_left (div_le_div_of_nonneg_right p (sq_nonneg ‖r‖)) (by positivity))
    have b2 : |Hs δ r r - 2 / ‖r‖| ≤ 11 * δ / ‖r‖ ^ 2 := by
      have u := one_add_mul_sub_le_pow (a := ‖r‖ * vd δ r) (by linarith) 5
      --> u : 1 + ↑5 * (‖r‖ * vd δ r - 1) ≤ (‖r‖ * vd δ r) ^ 5
      have w := sub_nonneg.2 (pow_le_one₀ (n := 5) x0 x1)
      --> w : 0 ≤ 1 - (‖r‖ * vd δ r) ^ 5
      rw [show Hs δ r r - 2 / ‖r‖ = -((2 * ‖r‖ * (1 - (‖r‖ * vd δ r) ^ 5) + δ * (δ * vd δ r * (‖r‖ * vd δ r) ^ 4)) / ‖r‖ ^ 2) by
        rw [Hs, real_inner_self_eq_norm_sq]; field_simp; ring, abs_neg, abs_of_nonneg (by positivity)]
      --> ⊢ (2 * ‖r‖ * (1 - (‖r‖ * vd δ r) ^ 5) + δ * (δ * vd δ r * (‖r‖ * vd δ r) ^ 4)) / ‖r‖ ^ 2 ≤ 11 * δ / ‖r‖ ^ 2
      gcongr; push_cast at u; /-> u : 1 + 5 * (‖r‖ * vd δ r - 1) ≤ (‖r‖ * vd δ r) ^ 5  ⊢ 2 * ‖r‖ * (1 - (‖r‖ * vd δ r) ^ 5) + δ * (δ * vd δ r * (‖r‖ * vd δ r) ^ 4) ≤ 11 * δ -/ linarith [vd_gap hδ r, mul_le_mul_of_nonneg_left u r0.le]
    exact (abs_mul_le (abs_mul_le (hq i) (hq j)) (abs_mul_le le_rfl (abs_add_le' b1 (abs_mul_le (abs_of_pos (by positivity)).le
      (abs_mul_le ((abs_of_pos (gs_pos _ _)).trans_le (gs_le (by positivity) _)) b2))))).trans_eq (by ring)
  --> k : Space
  --> ⊢ gs a k * Hm L δ q ((2 * π) • k) X = 1 / 2 * ∑ i, ∑ i_1, ((q i ^ 2 + q i_1 ^ 2) * (gs a k * Hs δ (X i - X i_1) ((2 * π) • k)) - 2 * (q i * q i_1) * (gs a k * (Hs δ (X i - X i_1) ((2 * π) • k) * cos ⟪(2 * π) • k, X i - X i_1⟫))) - rho * ∑ i, q i ^ 2 * ∫ (y : Space) in cube 0 L, gs a k * Hs δ (X i - y) ((2 * π) • k)
  · simp only [Hm, mul_sub (gs a k), mul_sum, integral_const_mul]
    congr 1 <;> (repeat refine sum_congr rfl fun _ _ => ?_) <;> ring
  · rw [eq_sub_of_add_eq (sum_PS _).symm]
    simp only [sub_self, norm_zero, div_zero, mul_zero, sum_const_zero, sub_zero, Yl, integral_const_mul (-(2 * π ^ 2 * gn a / a))]
    have e (A B C D : Fin N → Fin N → ℝ) (m u v : ℝ) (h : ∀ i j, -m / 2 * A i j + 4 * B i j + C i j = 1 / 2 * D i j) (k : m * u = -v) :
        m * (u - 1 / 2 * ∑ i, ∑ j, A i j) + 4 * ∑ i, ∑ j, B i j + ∑ i, ∑ j, C i j = 1 / 2 * ∑ i, ∑ j, D i j - v := by
      have := sum_congr (s₁ := univ) rfl fun i _ => sum_congr (s₁ := univ) rfl fun j _ => h i j
      --> this : ∑ i, ∑ j, (-m / 2 * A i j + 4 * B i j + C i j) = ∑ i, ∑ j, 1 / 2 * D i j
      simp only [sum_add_distrib, ← mul_sum] at this; /-> this : -m / 2 * ∑ i, ∑ i_1, A i i_1 + 4 * ∑ i, ∑ i_1, B i i_1 + ∑ x, ∑ x_1, C x x_1 = 1 / 2 * ∑ i, ∑ i_1, D i i_1 -/ linarith
    refine e _ _ _ _ _ _ _ (fun i j => by simp only [E]; ring) ?_
    --> ⊢ 2 * π ^ 2 * gn a / a * (rho * ∑ i, q i ^ 2 * ∫ (y : Space) in cube 0 L, 3 * δ ^ 2 * vd δ (X i - y) ^ 5) = -(rho * ∑ x, q x ^ 2 * (-(2 * π ^ 2 * gn a / a) * ∫ (a : Space) in cube 0 L, 3 * δ ^ 2 * vd δ (X x - a) ^ 5))
    simp only [mul_left_comm (q _ ^ 2), ← mul_sum]; /-> ⊢ … = -(rho * (-(2 * π ^ 2 * gn a / a) * ∑ i, q i ^ 2 * ∫ (a : Space) in cube 0 L, 3 * δ ^ 2 * vd δ (X i - a) ^ 5)) -/ ring

def G2 (J : ℕ) (c κ : ℕ → ℝ) := GS J (fun j => c j * (2 * π ^ 4 * gn (κ j) / κ j ^ 2)) fun j => π ^ 2 / κ j
def KT (J : ℕ) (c κ : ℕ → ℝ) := ∑ j ∈ range J, c j * (30 * π ^ 4 * gn (κ j) / κ j ^ 2)
def K0 (J : ℕ) (A B κ : ℕ → ℝ) := ∑ j ∈ range J, B j * (3 * π ^ 2 * gn (κ j) / (2 * κ j)) +
  ∑ j ∈ range J, A j * (105 * π ^ 6 * gn (κ j) / (2 * κ j ^ 3)) + π * rho * ∑ j ∈ range J, A j * (2 * π ^ 2 * gn (κ j) / κ j)
lemma Hm_GS (hκ : ∀ j < J, 0 < κ j) {A} (hA : ∀ k, 0 ≤ GS J A κ k) : ∃ C, 0 ≤ C ∧ ∀ N L δ (q : Fin N → ℝ) X, 0 < δ → (∀ i, |q i| ≤ 1) → ∃ v,
    HasInt volume (fun k => GS J A κ k * Hm L δ q ((2 * π) • k) X) v ∧ (X ∈ Box N L → X.Injective →
    v ≤ (∑ j ∈ range J, A j * (2 * π ^ 2 * gn (κ j) / κ j)) * (4 * π * rho * N) +
      4 * PS (fun i j => q i * q j * (G2 J A κ (X i - X j) / ‖X i - X j‖)) + C * (δ * Hy X)) := by
  choose! C hC using fun a (h : 0 < a) => Hm_gs h
  --> C : ℝ → ℝ
  --> hC : ∀ (a : ℝ), 0 < a → ∀ (N : ℕ) (L δ : ℝ) (q : Fin N → ℝ) (X : Fin N → Space), 0 < δ → (∀ (i : Fin N), |q i| ≤ 1) → ∃ e, (Function.Injective X → |e| ≤ C a * (δ * Hy X)) ∧ HasInt volume (fun k => gs a k * Hm L δ q ((2 * π) • k) X) ((2 * π ^ 2 * gn a / a * Yl L δ q X + 4 * PS fun i j => q i * q j * (2 * π ^ 4 * gn a / a ^ 2 * gs (π ^ 2 / a) (X i - X j) / ‖X i - X j‖)) + e)
  refine ⟨∑ j ∈ range J, |A j| * |C (κ j)|, by positivity, fun N L δ q X hδ hq => ?_⟩
  --> N : ℕ;  L δ : ℝ;  q : Fin N → ℝ;  X : Cfg N;  hδ : 0 < δ;  hq : ∀ (i : Fin N), |q i| ≤ 1
  --> ⊢ ∃ v, … ∧ (X ∈ Box N L → Function.Injective X → v ≤ … + (∑ j ∈ range J, |A j| * |C (κ j)|) * (δ * Hy X))
  choose! e e1 e2 using fun a (h : 0 < a) => hC a h N L δ q X hδ hq
  --> e : ℝ → ℝ;  e1 : ∀ (a : ℝ), 0 < a → Function.Injective X → |e a| ≤ C a * (δ * Hy X)
  --> e2 : ∀ (a : ℝ), 0 < a → HasInt volume (fun k => gs a k * Hm L δ q ((2 * π) • k) X) ((2 * π ^ 2 * gn a / a * Yl L δ q X + 4 * PS fun i j => q i * q j * (2 * π ^ 4 * gn a / a ^ 2 * gs (π ^ 2 / a) (X i - X j) / ‖X i - X j‖)) + e a)
  refine ⟨_, GS_int hκ A e2, fun hX hi => ?_⟩
  --> hX : X ∈ Box N L;  hi : Function.Injective X
  --> ⊢ ∑ j ∈ range J, A j * ((2 * π ^ 2 * gn (κ j) / κ j * Yl L δ q X + 4 * PS fun i j_1 => q i * q j_1 * (2 * π ^ 4 * gn (κ j) / κ j ^ 2 * gs (π ^ 2 / κ j) (X i - X j_1) / ‖X i - X j_1‖)) + e (κ j)) ≤ …
  simp only [mul_add, sum_add_distrib]
  --> ⊢ ∑ x ∈ range J, A x * (2 * π ^ 2 * gn (κ x) / κ x * Yl L δ q X) + ∑ x ∈ range J, A x * (4 * PS fun i j => q i * q j * (2 * π ^ 4 * gn (κ x) / κ x ^ 2 * gs (π ^ 2 / κ x) (X i - X j) / ‖X i - X j‖)) + ∑ x ∈ range J, A x * e (κ x) ≤ …
  refine add_le_add (add_le_add ?_ (le_of_eq ?_)) ?_
  --> ⊢ ∑ x ∈ range J, A x * (2 * π ^ 2 * gn (κ x) / κ x * Yl L δ q X) ≤ (∑ j ∈ range J, A j * (2 * π ^ 2 * gn (κ j) / κ j)) * (4 * π * rho * ↑N)
  · simp only [← mul_assoc _ _ (Yl _ _ _ _), ← sum_mul]
    --> ⊢ (∑ i ∈ range J, A i * (2 * π ^ 2 * gn (κ i) / κ i)) * Yl L δ q X ≤ …
    refine mul_le_mul_of_nonneg_left (Yl_le hδ hq hX) ((GS_int hκ A (F := fun k => 4 * π ^ 2 / 3 * ‖k‖ ^ 2) (v := fun a => 2 * π ^ 2 * gn a / a)
      fun a h => ((gs_two h).mul (4 * π ^ 2 / 3)).congr (fun _ => by ring) (by ring)).nonneg fun k => mul_nonneg (hA k) (by positivity))
  --> ⊢ ∑ x ∈ range J, A x * (4 * PS fun i j => q i * q j * (2 * π ^ 4 * gn (κ x) / κ x ^ 2 * gs (π ^ 2 / κ x) (X i - X j) / ‖X i - X j‖)) = 4 * PS fun i j => q i * q j * (G2 J A κ (X i - X j) / ‖X i - X j‖)
  · simp only [PS, G2, GS, mul_sum, sum_div]
    --> ⊢ ∑ x ∈ range J, ∑ x_1, ∑ i ∈ univ.erase x_1, A x * (4 * (q x_1 * q i * (2 * π ^ 4 * gn (κ x) / κ x ^ 2 * gs (π ^ 2 / κ x) (X x_1 - X i) / ‖X x_1 - X i‖))) = ∑ x, ∑ x_1 ∈ univ.erase x, ∑ i ∈ range J, 4 * (q x * q x_1 * (A i * (2 * π ^ 4 * gn (κ i) / κ i ^ 2) * gs (π ^ 2 / κ i) (X x - X x_1) / ‖X x - X x_1‖))
    rw [sum_comm]; refine sum_congr rfl fun _ _ => ?_
    --> x✝¹ : Fin N;  x✝ : x✝¹ ∈ univ
    --> ⊢ ∑ x ∈ range J, ∑ i ∈ univ.erase x✝¹, A x * (4 * (q x✝¹ * q i * (2 * π ^ 4 * gn (κ x) / κ x ^ 2 * gs (π ^ 2 / κ x) (X x✝¹ - X i) / ‖X x✝¹ - X i‖))) = ∑ x ∈ univ.erase x✝¹, ∑ i ∈ range J, 4 * (q x✝¹ * q x * (… * gs (π ^ 2 / κ i) (X x✝¹ - X x) / ‖X x✝¹ - X x‖))
    rw [sum_comm]; /-> ⊢ ∑ y ∈ univ.erase x✝¹, ∑ x ∈ range J, A x * (4 * (q x✝¹ * q y * (2 * π ^ 4 * gn (κ x) / κ x ^ 2 * gs (π ^ 2 / κ x) (X x✝¹ - X y) / ‖X x✝¹ - X y‖))) = … -/ exact sum_congr rfl fun _ _ => sum_congr rfl fun _ _ => by ring
  --> ⊢ ∑ x ∈ range J, A x * e (κ x) ≤ (∑ j ∈ range J, |A j| * |C (κ j)|) * (δ * Hy X)
  · rw [sum_mul]; refine sum_le_sum fun j hj => (le_abs_self _).trans ((abs_mul_le le_rfl (e1 _ (hκ j (mem_range.1 hj)) hi)).trans ?_)
    --> j : ℕ;  hj : j ∈ range J  ⊢ |A j| * (C (κ j) * (δ * Hy X)) ≤ |A j| * |C (κ j)| * (δ * Hy X)
    have : 0 ≤ Hy X := by unfold Hy; /-> ⊢ 0 ≤ ∑ i, ∑ j, 1 / ‖X i - X j‖ ^ 2 -/ positivity
    rw [mul_assoc]; gcongr; /-> ⊢ C (κ j) ≤ |C (κ j)| -/ exact le_abs_self _
@[fun_prop] lemma wt_cont (χ L) (i : Fin N) : Continuous fun X => wt χ L X i := by unfold wt; /-> ⊢ Continuous fun X => χ (L⁻¹ • X i) -/ fun_prop
lemma Hm_cont (hδ : 0 < δ) (χ L) : Continuous fun p : Space × Cfg N => Hm L δ (wt χ L p.2) ((2 * π) • p.1) p.2 := by
  refine Continuous.sub (by unfold wt; fun_prop (disch := assumption)) (continuous_const.mul (continuous_finset_sum _ fun i _ =>
    Continuous.mul (by unfold wt; fun_prop) (continuous_parametric_integral_of_continuous (by fun_prop (disch := assumption)) (cube_compact _ _))))
lemma abs_sum_le {ι : Type} {s : Finset ι} {f g : ι → ℝ} (h : ∀ i, |f i| ≤ g i) : |∑ i ∈ s, f i| ≤ ∑ i ∈ s, g i :=
  (abs_sum_le_sum_abs _ _).trans (sum_le_sum fun i _ => h i)
lemma abs_cube {f : Space → ℝ} {C : ℝ} (h : ∀ y, |f y| ≤ C) : |∫ y in cube 0 L, f y| ≤ C * volume.real (cube 0 L) :=
  norm_setIntegral_le_of_norm_le_const (f := f) (cube_compact 0 L).measure_lt_top fun y _ => h y
lemma Hm_le (hδ : 0 < δ) (N L) : ∃ C, ∀ (q : Fin N → ℝ) k X, (∀ i, |q i| ≤ 1) → |Hm L δ q ((2 * π) • k) X| ≤ ‖k‖ ^ 2 * C := by
  refine ⟨16 * π ^ 2 * δ⁻¹ ^ 3 * (2 * N ^ 2 + rho * N * volume.real (cube 0 L)), fun q k X hq => ?_⟩
  --> q : Fin N → ℝ;  k : Space;  X : Cfg N;  hq : ∀ (i : Fin N), |q i| ≤ 1
  --> ⊢ |Hm L δ q ((2 * π) • k) X| ≤ ‖k‖ ^ 2 * (16 * π ^ 2 * δ⁻¹ ^ 3 * (2 * ↑N ^ 2 + rho * ↑N * volume.real (cube 0 L)))
  have s (i) : |q i ^ 2| ≤ 1 := by simpa using hq i
  refine (abs_sub_le' (abs_mul_le (abs_of_pos one_half_pos).le (abs_sum_le fun i => abs_sum_le fun j => abs_mul_le (Hs_le hδ _ _)
    (abs_sub_le' (abs_add_le' (s i) (s j)) (abs_mul_le (abs_mul_le abs_two.le (abs_mul_le (hq i) (hq j))) (abs_cos_le_one _)))))
    (abs_mul_le (abs_of_pos rho_pos).le (abs_sum_le fun i => abs_mul_le (s i) (abs_cube fun y => Hs_le hδ _ _)))).trans_eq ?_
  --> ⊢ 1 / 2 * ∑ i, ∑ i, ‖(2 * π) • k‖ ^ 2 * (4 * δ⁻¹ ^ 3) * (1 + 1 + 2 * (1 * 1) * 1) + rho * ∑ i, 1 * (‖(2 * π) • k‖ ^ 2 * (4 * δ⁻¹ ^ 3) * volume.real (cube 0 L)) = …
  simp only [sum_const, card_univ, Fintype.card_fin, nsmul_eq_mul, norm_k]; /-> ⊢ 1 / 2 * (↑N * (↑N * ((2 * π * ‖k‖) ^ 2 * (4 * δ⁻¹ ^ 3) * (1 + 1 + 2 * (1 * 1) * 1)))) + rho * (↑N * (1 * ((2 * π * ‖k‖) ^ 2 * (4 * δ⁻¹ ^ 3) * volume.real (cube 0 L)))) = … -/ ring

lemma fatou {S : Type} {P : S → Prop} {Q : S → ℝ} (U : S → Space → ℝ) {b : Space → ℝ} (hb : Integrable b)
    (hd : ∀ f, P f → Q f ≤ 1 → ∀ k, -U f k ≤ b k) (h : ∀ k ε, 0 < ε → ∃ δ > 0, ∀ f, P f → Q f ≤ δ → -U f k ≤ ε) :
    ∃ δ > 0, ∀ f, P f → Q f ≤ δ → ∀ G w, HasInt volume G w → (∀ k, U f k ≤ G k) → -1 ≤ w := by
  by_contra! c
  --> c : ∀ δ > 0, ∃ f, P f ∧ Q f ≤ δ ∧ ∃ G w, HasInt volume G w ∧ (∀ (k : Space), U f k ≤ G k) ∧ w < -1
  --> ⊢ False
  choose f p q G w i u l using fun m : ℕ => c (1 / (m + 1)) (by positivity)
  --> f : ℕ → S;  p : ∀ (m : ℕ), P (f m);  q : ∀ (m : ℕ), Q (f m) ≤ 1 / (↑m + 1);  G : ℕ → Space → ℝ
  --> w : ℕ → ℝ;  i : ∀ (m : ℕ), HasInt volume (G m) (w m);  u : ∀ (m : ℕ) (k : Space), U (f m) k ≤ G m k
  --> l : ∀ (m : ℕ), w m < -1
  have I (m) := (i m).1.neg_part
  --> I : ∀ (m : ℕ), Integrable (fun a => max (-G m a) 0) volume
  have t := tendsto_integral_of_dominated_convergence (f := fun _ => 0) _ (fun m => (I m).1) hb.abs (fun m => .of_forall fun k => by
    --> m : ℕ;  k : Space  ⊢ ‖max (-G m k) 0‖ ≤ |b k|
    rw [norm_of_nonneg (le_max_right _ _)]
    --> ⊢ max (-G m k) 0 ≤ |b k|
    exact max_le (by linarith [u m k, le_abs_self (b k), hd _ (p m) ((q m).trans (div_le_one_of_le₀ (by simp) (by positivity))) k]) (abs_nonneg _))
    (.of_forall fun k => tendsto_order.2 ⟨fun a h => .of_forall fun _ => lt_max_of_lt_right h, fun a a0 => by
      --> k : Space;  a : ℝ;  a0 : a > 0  ⊢ ∀ᶠ (b : ℕ) in atTop, max (-G b k) 0 < a
      obtain ⟨δ, δ0, hδ⟩ := h k _ (half_pos a0)
      --> δ : ℝ;  δ0 : δ > 0;  hδ : ∀ (f : S), P f → Q f ≤ δ → -U f k ≤ a / 2
      filter_upwards [tendsto_one_div_add_atTop_nhds_zero_nat.eventually_le_const δ0] with m hm
      --> m : ℕ;  hm : 1 / (↑m + 1) ≤ δ  ⊢ max (-G m k) 0 < a
      exact max_lt (by linarith [hδ _ (p m) ((q m).trans hm), u m k]) a0⟩)
  --> t : Tendsto (fun n => ∫ (a : Space), max (-G n a) 0) atTop (𝓝 (∫ (a : Space), 0))
  obtain ⟨m, hm⟩ := (t.eventually_le_const (u := 1) (by simp)).exists
  --> m : ℕ;  hm : ∫ (a : Space), max (-G m a) 0 ≤ 1
  linarith [l m, ((i m).mul (-1)).le (hasInt (I m)) (by simp)]

/-- The energy, shifted to be positive. -/
def Zf (n : ℕ) (f : Sm (Cfg (n ^ 3))) : ℝ := energy (coulomb n) f + C0 * n ^ 3
lemma zfacts {θ : ℝ} (hθ : 0 < θ) : ∀ᶠ n : ℕ in atTop, ∀ {up} {f : Sm (Cfg (n ^ 3))}, St (Ln n) up f →
    HasInt (pm f) (Ctl n) (Zf n f - kinetic f) ∧ n ^ 3 + kinetic f ≤ Zf n f ∧ 1 ≤ θ * Zf n f ∧ ∃ h, HasInt (pm f) Hy h ∧ (Ln n)⁻¹ ^ 7 * h ≤ θ * Zf n f := by
  filter_upwards [ctl_vs, Ln_top.eventually_gt_atTop 0, Ln_small (f := fun e => 8 * rho ^ 2 * e) (by fun_prop) (θ := θ) (by simpa),
    (((tendsto_pow_atTop three_ne_zero).comp tendsto_natCast_atTop_atTop).const_mul_atTop hθ).eventually_ge_atTop 1] with n hn L0 sm one up f s
  --> n : ℕ
  --> hn : ∀ (X : Cfg (n ^ 3)), Function.Injective X → ↑n ^ 3 ≤ Ctl n X ∧ (PS fun i j => vs 1 ‖X i - X j‖) ≤ 2 * Ctl n X
  --> L0 : 0 < Ln n;  sm : 8 * rho ^ 2 * (Ln n)⁻¹ ≤ θ;  one : 1 ≤ θ * ((fun x => x ^ 3) ∘ Nat.cast) n
  --> up : ℕ;  f : Sm (Cfg (n ^ 3));  s : St (Ln n) up f
  have := s.prob
  --> this : IsProbabilityMeasure (pm f)
  have a : HasInt (pm f) (Ctl n) (Zf n f - kinetic f) := (s.van.coulomb.add (.const _ (C0 * n ^ 3))).congr (fun _ => rfl) (by unfold Zf; /-> ⊢ energy (coulomb n) ⇑f + C0 * ↑n ^ 3 - kinetic ⇑f = energy (coulomb n) ⇑f - kinetic ⇑f + C0 * ↑n ^ 3 -/ ring)
  have b := s.van.le (.const _ _) a fun X _ h => (hn X h).1
  --> b : ↑n ^ 3 ≤ Zf n f - kinetic ⇑f
  have T0 := kinetic_nonneg f
  --> T0 : 0 ≤ kinetic ⇑f
  obtain ⟨h, h1, h2⟩ := hardy_all s.van
  --> h : ℝ;  h1 : HasInt (pm f) Hy h;  h2 : h ≤ ↑(n ^ 3) * (↑(n ^ 3) * (8 * kinetic ⇑f))
  refine ⟨a, by linarith, one.trans (by gcongr; simp; linarith), h, h1, (mul_le_mul_of_nonneg_left h2 (by positivity)).trans
    (le_of_eq_of_le ?_ (mul_le_mul sm (show kinetic f ≤ _ by linarith [pow_nonneg (n.cast_nonneg (α := ℝ)) 3]) T0 hθ.le))⟩
  --> ⊢ (Ln n)⁻¹ ^ 7 * (↑(n ^ 3) * (↑(n ^ 3) * (8 * kinetic ⇑f))) = 8 * rho ^ 2 * (Ln n)⁻¹ * kinetic ⇑f
  push_cast; rw [← rho_L]; /-> ⊢ (Ln n)⁻¹ ^ 7 * (rho * Ln n ^ 3 * (rho * Ln n ^ 3 * (8 * kinetic ⇑f))) = 8 * rho ^ 2 * (Ln n)⁻¹ * kinetic ⇑f -/ field_simp

/-- `V` is a potential whose ground energy is at least 0, and whose Hessian is close to that of the Coulomb energy. -/
def Near (n up : ℕ) (χ : Sm Space) (θ : ℝ) (V : Sm (Cfg (n ^ 3))) : Prop :=
  (∀ g : Sm (Cfg (n ^ 3)), Van (Box _ (Ln n)) g → Anti up g → 0 ≤ QB (Ln n) V g g) ∧ ∀ X ∈ Box _ (Ln n), X.Injective → ∀ k,
    Hw χ (Ln n)⁻¹ k V X ≤ Hm (Ln n) ((Ln n)⁻¹ ^ 7) (wt χ (Ln n) X) k X + θ * (1 + ‖k‖) ^ 2 * Ctl n X
theorem K_total (hκ : ∀ j < J, 0 < κ j) {A B l} (hl : Rapid l) (hp : ∀ k x y, 0 ≤ GS J B κ k * (x * x) + GS J A κ k * (y * y) + 2 * (l k * (x * y))) :
    ∃ C : ℝ, ∀ χ : Sm Space, Van (cube 0 1) χ → (∀ x, 0 ≤ χ x ∧ χ x ≤ 1) → ∀ θ, 0 < θ → ∀ᶠ n : ℕ in atTop, ∀ up V, Near n up χ θ V → ∃ δ > 0,
    ∀ f, St (Ln n) up f → QB (Ln n) V f f ≤ δ → ∀ G w, HasInt volume G w → (∀ k, 0 ≤ l k * Gjj (Ln n) χ (Ln n)⁻¹ ((2 * π) • k) f + G k) →
    ∀ P p, HasInt (pm f) P p → (∀ X ∈ Box _ (Ln n), X.Injective → PS (fun i j => wt χ (Ln n) X i * wt χ (Ln n) X j * (G2 J A κ (X i - X j) / ‖X i - X j‖)) ≤ P X) →
    0 ≤ w + p + K0 J A B κ * n ^ 3 + KT J A κ * kinetic f + C * θ * Zf n f := by
  have A0 (k) : 0 ≤ GS J A κ k := by simpa using hp k 0 1
  have B0 (k) : 0 ≤ GS J B κ k := by simpa using hp k 1 0
  obtain ⟨C, C0, hC⟩ := Hm_GS hκ A0
  --> C : ℝ;  C0 : 0 ≤ C
  --> hC : ∀ (N : ℕ) (L δ : ℝ) (q : Fin N → ℝ) (X : Cfg N), 0 < δ → (∀ (i : Fin N), |q i| ≤ 1) → ∃ v, HasInt volume (fun k => GS J A κ k * Hm L δ q ((2 * π) • k) X) v ∧ (X ∈ Box N L → Function.Injective X → v ≤ ((∑ j ∈ range J, A j * (2 * π ^ 2 * gn (κ j) / κ j)) * (4 * π * rho * ↑N) + 4 * PS fun i j => q i * q j * (G2 J A κ (X i - X j) / ‖X i - X j‖)) + C * (δ * Hy X))
  obtain ⟨I, hI⟩ : ∃ I, HasInt volume _ I := ⟨_, (hasInt ((GS_rapid hκ A).2 6 (2 * π))).add (hasInt ((GS_rapid hκ B).2 6 (2 * π)))⟩
  --> I : ℝ
  --> hI : HasInt volume (fun x => GS J A κ x * (1 + 2 * π * ‖x‖) ^ 6 + GS J B κ x * (1 + 2 * π * ‖x‖) ^ 6) I
  refine ⟨(C + 3 * I + 1) / 4, fun χ hχ h1 θ hθ => ?_⟩
  --> χ : Sm Space;  hχ : Van (cube 0 1) χ;  h1 : ∀ (x : Space), 0 ≤ χ x ∧ χ x ≤ 1;  θ : ℝ;  hθ : 0 < θ
  --> ⊢ ∀ᶠ (n : ℕ) in atTop, ∀ (up : ℕ) (V : Sm (Cfg (n ^ 3))), Near n up χ θ V → ∃ δ > 0, ∀ (f : Sm (Cfg (n ^ 3))), St (Ln n) up f → QB (Ln n) V f f ≤ δ → ∀ (G : Space → ℝ) (w : ℝ), HasInt volume G w → … → ∀ (P : Cfg (n ^ 3) → ℝ) (p : ℝ), HasInt (pm f) P p → … → 0 ≤ … + (C + 3 * I + 1) / 4 * θ * Zf n f
  obtain ⟨c, c0, hc⟩ := K_wave hχ h1
  --> c : ℝ;  c0 : 0 ≤ c
  filter_upwards [zfacts hθ, Ln_top.eventually_ge_atTop 1, Ln_small (f := fun e => e * c) (by fun_prop) (θ := θ) (by simpa)] with n hz L1 sm up V ⟨V0, V2⟩
  --> n : ℕ
  --> hz : ∀ {up : ℕ} {f : Sm (Cfg (n ^ 3))}, St (Ln n) up f → HasInt (pm f) (Ctl n) (Zf n f - kinetic ⇑f) ∧ ↑n ^ 3 + kinetic ⇑f ≤ Zf n f ∧ 1 ≤ θ * Zf n f ∧ ∃ h, HasInt (pm f) Hy h ∧ (Ln n)⁻¹ ^ 7 * h ≤ θ * Zf n f
  --> L1 : 1 ≤ Ln n;  sm : (Ln n)⁻¹ * c ≤ θ;  up : ℕ;  V : Sm (Cfg (n ^ 3))
  --> V0 : ∀ (g : Sm (Cfg (n ^ 3))), Van (Box (n ^ 3) (Ln n)) g → Anti up ⇑g → 0 ≤ QB (Ln n) V g g
  --> V2 : ∀ X ∈ Box (n ^ 3) (Ln n), Function.Injective X → ∀ (k : Space), Hw χ (Ln n)⁻¹ k V X ≤ Hm (Ln n) ((Ln n)⁻¹ ^ 7) (wt χ (Ln n) X) k X + θ * (1 + ‖k‖) ^ 2 * Ctl n X
  generalize Ln n = L at *
  --> L : ℝ
  --> hz : ∀ {up : ℕ} {f : Sm (Cfg (n ^ 3))}, St L up f → … ∧ ↑n ^ 3 + kinetic ⇑f ≤ Zf n f ∧ 1 ≤ θ * Zf n f ∧ ∃ h, HasInt (pm f) Hy h ∧ L⁻¹ ^ 7 * h ≤ θ * Zf n f
  --> L1 : 1 ≤ L;  sm : L⁻¹ * c ≤ θ
  --> V0 : ∀ (g : Sm (Cfg (n ^ 3))), Van (Box (n ^ 3) L) g → Anti up ⇑g → 0 ≤ QB L V g g
  --> V2 : ∀ X ∈ Box (n ^ 3) L, Function.Injective X → ∀ (k : Space), Hw χ L⁻¹ k V X ≤ Hm L (L⁻¹ ^ 7) (wt χ L X) k X + θ * (1 + ‖k‖) ^ 2 * Ctl n X
  --> ⊢ ∃ δ > 0, ∀ (f : Sm (Cfg (n ^ 3))), St L up f → QB L V f f ≤ δ → ∀ (G : Space → ℝ) (w : ℝ), HasInt volume G w → (∀ (k : Space), 0 ≤ l k * Gjj L χ L⁻¹ ((2 * π) • k) f + G k) → ∀ (P : Cfg (n ^ 3) → ℝ) (p : ℝ), HasInt (pm f) P p → (∀ X ∈ Box (n ^ 3) L, Function.Injective X → (PS fun i j => wt χ L X i * wt χ L X j * …) ≤ P X) → …
  have e0 : 0 < L⁻¹ := by positivity
  have hδ := pow_pos e0 7
  --> hδ : 0 < L⁻¹ ^ 7
  generalize L⁻¹ ^ 7 = d at *
  --> d : ℝ
  --> hz : ∀ {up : ℕ} {f : Sm (Cfg (n ^ 3))}, St L up f → … ∧ ↑n ^ 3 + kinetic ⇑f ≤ Zf n f ∧ 1 ≤ θ * Zf n f ∧ ∃ h, HasInt (pm f) Hy h ∧ d * h ≤ θ * Zf n f
  --> V2 : ∀ X ∈ Box (n ^ 3) L, Function.Injective X → ∀ (k : Space), Hw χ L⁻¹ k V X ≤ Hm L d (wt χ L X) k X + θ * (1 + ‖k‖) ^ 2 * Ctl n X
  --> hδ : 0 < d
  have hq (X : Cfg (n ^ 3)) (i) : |wt χ L X i| ≤ 1 := (abs_of_nonneg (h1 _).1).trans_le (h1 _).2
  obtain ⟨M, hM⟩ := Hm_le hδ (n ^ 3) L
  --> M : ℝ
  --> hM : ∀ (q : Fin (n ^ 3) → ℝ) (k : Space) (X : Cfg (n ^ 3)), (∀ (i : Fin (n ^ 3)), |q i| ≤ 1) → |Hm L d q ((2 * π) • k) X| ≤ ‖k‖ ^ 2 * M
  obtain ⟨b, hb⟩ := (Box_compact _ L).exists_bound_of_continuousOn V.cont.continuousOn
  --> b : ℝ;  hb : ∀ x ∈ Box (n ^ 3) L, ‖V x‖ ≤ b
  obtain ⟨g, hg⟩ := Gjj_le (L := L) (up := up) hχ e0.le (inv_le_one_of_one_le₀ L1) (n ^ 3) (1 + b)
  --> g : ℝ
  --> hg : ∀ (f : Sm (Cfg (n ^ 3))), St L up f → kinetic ⇑f ≤ 1 + b → ∀ (k : Space), Gjj L χ L⁻¹ k f ≤ g * (1 + ‖k‖) ^ 4
  have H {f : Sm (Cfg (n ^ 3))} (s : St L up f) (k : Space) := s.van.cont (g := fun X => Hm L d (wt χ L X) ((2 * π) • k) X) ((Hm_cont hδ χ L).comp (f := fun X => (k, X)) (by fun_prop))
  --> H : ∀ {f : Sm (Cfg (n ^ 3))}, St L up f → ∀ (k : Space), HasInt (pm f) (fun X => Hm L d (wt χ L X) ((2 * π) • k) X) (∫ (X : Cfg (n ^ 3)), Hm L d (wt χ L X) ((2 * π) • k) X ∂pm f)
  have A2 := (GS_int hκ A fun _ => gs_two).1
  --> A2 : Integrable (fun k => GS J A κ k * ‖k‖ ^ 2) volume
  refine (fatou (P := St L up) (Q := fun f => QB L V f f) (fun f k => GS J B κ k * (n ^ 3 * ‖(2 * π) • k‖ ^ 2 + 3 * θ * Zf n f * (1 + ‖(2 * π) • k‖) ^ 6) +
    GS J A κ k * (3 * ‖(2 * π) • k‖ ^ 2 * Tk L f ((2 * π) • k) + n ^ 3 * (‖(2 * π) • k‖ ^ 6 / 4) + 3 * θ * Zf n f * (1 + ‖(2 * π) • k‖) ^ 6) +
    GS J A κ k * (∫ X, Hm L d (wt χ L X) ((2 * π) • k) X ∂pm f) - 4 * l k * Gjj L χ L⁻¹ ((2 * π) • k) f)
    (((hasInt A2).mul M).add ((hasInt (hl.2 4 (2 * π)).abs).mul (4 * g))).1 (fun f s q k => ?_) fun k ε ε0 => ?_).imp
    fun δ ⟨δ0, h⟩ => ⟨δ0, fun f s q G w hG hw P p hP le => ?_⟩
  --> f : Sm (Cfg (n ^ 3));  s : St L up f;  q : QB L V f f ≤ 1;  k : Space
  --> ⊢ -(GS J B κ k * (↑n ^ 3 * ‖(2 * π) • k‖ ^ 2 + 3 * θ * Zf n f * (1 + ‖(2 * π) • k‖) ^ 6) + GS J A κ k * (3 * ‖(2 * π) • k‖ ^ 2 * Tk L f ((2 * π) • k) + ↑n ^ 3 * (‖(2 * π) • k‖ ^ 6 / 4) + 3 * θ * Zf n f * (1 + ‖(2 * π) • k‖) ^ 6) + GS J A κ k * ∫ (X : Cfg (n ^ 3)), Hm L d (wt χ L X) ((2 * π) • k) X ∂pm f - 4 * l k * Gjj L χ L⁻¹ ((2 * π) • k) f) ≤ M * (GS J A κ k * ‖k‖ ^ 2) + 4 * g * |l k * (1 + 2 * π * ‖k‖) ^ 4|
  · have := s.prob
    --> this : IsProbabilityMeasure (pm f)
    have T := s.van.le (.const _ (-b)) (s.van.pm V) fun X h _ => (abs_le.1 (hb X h)).1
    --> T : -b ≤ (IB L) (V * (f * f))
    have x := (le_abs_self _).trans (abs_mul_le (le_refl |l k|) ((abs_of_nonneg (Gjj_nonneg _ _ _ _ _)).trans_le (hg f s (by linarith [s.van.QB V]) ((2 * π) • k))))
    --> x : l k * Gjj L χ L⁻¹ ((2 * π) • k) f ≤ |l k| * (g * (1 + ‖(2 * π) • k‖) ^ 4)
    have y := mul_le_mul_of_nonneg_left ((HasInt.const _ _).le (H s k) fun X => (abs_le.1 (hM _ k X (hq X))).1) (A0 k)
    --> y : GS J A κ k * -(‖k‖ ^ 2 * M) ≤ GS J A κ k * ∫ (X : Cfg (n ^ 3)), Hm L d (wt χ L X) ((2 * π) • k) X ∂pm f
    have Z0 : 0 ≤ Zf n f := nonneg_of_mul_nonneg_right (zero_le_one.trans (hz s).2.2.1) hθ
    have T0 : 0 ≤ Tk L f ((2 * π) • k) := by unfold Tk; /-> ⊢ 0 ≤ ∑ i, ∫ (X : Cfg (n ^ 3)) in Box (n ^ 3) L, ⟪(2 * π) • k, gr f i X⟫ ^ 2 -/ positivity
    have := A0 k; have := B0 k
    --> this✝ : 0 ≤ GS J A κ k;  this : 0 ≤ GS J B κ k
    rw [neg_sub, sub_le_comm]; refine le_add_of_nonneg_of_le (by positivity) ?_
    --> ⊢ … - (M * (GS J A κ k * ‖k‖ ^ 2) + …) ≤ GS J A κ k * ∫ (X : Cfg (n ^ 3)), Hm L d (wt χ L X) ((2 * π) • k) X ∂pm f
    rw [norm_k] at x; rw [abs_mul, abs_of_nonneg (a := _ ^ 4) (by positivity)]; /-> x : l k * Gjj L χ L⁻¹ ((2 * π) • k) f ≤ |l k| * (g * (1 + 2 * π * ‖k‖) ^ 4)  ⊢ … - (M * (GS J A κ k * ‖k‖ ^ 2) + 4 * g * (|l k| * (1 + 2 * π * ‖k‖) ^ 4)) ≤ … -/ linarith
  --> k : Space;  ε : ℝ;  ε0 : 0 < ε
  --> ⊢ ∃ δ > 0, ∀ (f : Sm (Cfg (n ^ 3))), St L up f → QB L V f f ≤ δ → -(GS J B κ k * (↑n ^ 3 * ‖(2 * π) • k‖ ^ 2 + 3 * θ * Zf n f * (1 + ‖(2 * π) • k‖) ^ 6) + GS J A κ k * (3 * ‖(2 * π) • k‖ ^ 2 * Tk L f ((2 * π) • k) + ↑n ^ 3 * (‖(2 * π) • k‖ ^ 6 / 4) + 3 * θ * Zf n f * (1 + ‖(2 * π) • k‖) ^ 6) + GS J A κ k * ∫ (X : Cfg (n ^ 3)), Hm L d (wt χ L X) ((2 * π) • k) X ∂pm f - 4 * l k * Gjj L χ L⁻¹ ((2 * π) • k) f) ≤ ε
  · obtain ⟨η, η0, -, hη⟩ := small (f := fun η => GS J A κ k * η) (by fun_prop) (θ := ε) (by simpa) one_pos
    --> η : ℝ;  η0 : 0 < η;  hη : GS J A κ k * η < ε
    obtain ⟨t, t1, t2⟩ : ∃ t, l k = GS J A κ k * t ∧ GS J A κ k * t ^ 2 ≤ GS J B κ k := by
      have := discrim_le_zero (a := GS J A κ k) (b := 2 * l k) (c := GS J B κ k) fun y => by linarith [hp k 1 y]
      --> this : discrim (GS J A κ k) (2 * l k) (GS J B κ k) ≤ 0
      rw [discrim] at this
      --> this : (2 * l k) ^ 2 - 4 * GS J A κ k * GS J B κ k ≤ 0
      rcases (A0 k).eq_or_lt with z | z
      --> z : 0 = GS J A κ k
      · exact ⟨0, by rw [← z] at this; nlinarith, by simpa using B0 k⟩
      --> z : 0 < GS J A κ k
      · exact ⟨l k / GS J A κ k, by field_simp, by field_simp; /-> ⊢ l k ^ 2 ≤ GS J A κ k * GS J B κ k -/ linarith⟩
    refine (hc L L1 _ up V V0 ((2 * π) • k) t η η0).imp fun δ ⟨δ0, h⟩ => ⟨δ0, fun f s q => ?_⟩
    --> δ : ℝ;  δ0 : δ > 0;  f : Sm (Cfg (n ^ 3));  s : St L up f;  q : QB L V f f ≤ δ
    obtain ⟨z1, z2, -⟩ := hz s
    --> z1 : HasInt (pm f) (Ctl n) (Zf n f - kinetic ⇑f);  z2 : ↑n ^ 3 + kinetic ⇑f ≤ Zf n f
    have key := mul_le_mul_of_nonneg_left (h f s q _ _ ((H s k).add (z1.mul _)) fun X a b => V2 X a b _) (A0 k)
    --> key : GS J A κ k * (4 * t * Gjj L χ L⁻¹ ((2 * π) • k) f) ≤ GS J A κ k * (t ^ 2 * (↑(n ^ 3) * (‖(2 * π) • k‖ ^ 2 + L⁻¹ * c * (1 + ‖(2 * π) • k‖) ^ 6)) + (3 * ‖(2 * π) • k‖ ^ 2 * Tk L f ((2 * π) • k) + ↑(n ^ 3) * (‖(2 * π) • k‖ ^ 6 / 4) + L⁻¹ * c * (1 + ‖(2 * π) • k‖) ^ 6 * (↑(n ^ 3) + 2 * kinetic ⇑f) + (∫ (X : Cfg (n ^ 3)), Hm L d (wt χ L X) ((2 * π) • k) X ∂pm f + θ * (1 + ‖(2 * π) • k‖) ^ 2 * (Zf n f - kinetic ⇑f))) + η)
    have T0 := kinetic_nonneg f; have N0 := pow_nonneg (n.cast_nonneg (α := ℝ)) 3
    --> T0 : 0 ≤ kinetic ⇑f;  N0 : 0 ≤ ↑n ^ 3
    have Z0 : 0 ≤ Zf n f := by linarith
    have K1 : 1 ≤ 1 + ‖(2 * π) • k‖ := by simp
    generalize 1 + ‖(2 * π) • k‖ = K at *
    --> K : ℝ
    --> key : … ≤ GS J A κ k * (t ^ 2 * (↑(n ^ 3) * (‖(2 * π) • k‖ ^ 2 + L⁻¹ * c * K ^ 6)) + (… + L⁻¹ * c * K ^ 6 * (↑(n ^ 3) + 2 * kinetic ⇑f) + (… + θ * K ^ 2 * (Zf n f - kinetic ⇑f))) + η)
    --> K1 : 1 ≤ K
    --> ⊢ -(GS J B κ k * (↑n ^ 3 * ‖(2 * π) • k‖ ^ 2 + 3 * θ * Zf n f * K ^ 6) + GS J A κ k * (… + 3 * θ * Zf n f * K ^ 6) + … - …) ≤ ε
    have x : GS J A κ k * t ^ 2 * (n ^ 3 * ‖(2 * π) • k‖ ^ 2 + L⁻¹ * c * n ^ 3 * K ^ 6) ≤ GS J B κ k * (n ^ 3 * ‖(2 * π) • k‖ ^ 2 + 3 * θ * Zf n f * K ^ 6) := by
      have := B0 k; /-> this : 0 ≤ GS J B κ k -/ gcongr ?_ * (_ + ?_ * ?_ * _) <;> linarith
    have y : L⁻¹ * c * K ^ 6 * (n ^ 3 + 2 * kinetic f) + θ * K ^ 2 * (Zf n f - kinetic f) ≤ θ * K ^ 6 * (2 * Zf n f) + θ * K ^ 6 * Zf n f := by
      gcongr <;> linarith
    push_cast at key; rw [t1]
    --> key : … ≤ GS J A κ k * (t ^ 2 * (↑n ^ 3 * …) + (… + ↑n ^ 3 * (‖(2 * π) • k‖ ^ 6 / 4) + L⁻¹ * c * K ^ 6 * (↑n ^ 3 + 2 * kinetic ⇑f) + …) + η)
    --> ⊢ -(… - 4 * (GS J A κ k * t) * Gjj L χ L⁻¹ ((2 * π) • k) f) ≤ ε
    linear_combination key + x + mul_le_mul_of_nonneg_left y (A0 k) + hη.le
  --> δ : ℝ;  δ0 : δ > 0;  f : Sm (Cfg (n ^ 3));  s : St L up f;  q : QB L V f f ≤ δ;  G : Space → ℝ;  w : ℝ
  --> hG : HasInt volume G w;  hw : ∀ (k : Space), 0 ≤ l k * Gjj L χ L⁻¹ ((2 * π) • k) f + G k
  --> P : Cfg (n ^ 3) → ℝ;  p : ℝ;  hP : HasInt (pm f) P p
  --> le : ∀ X ∈ Box (n ^ 3) L, Function.Injective X → (PS fun i j => wt χ L X i * wt χ L X j * (G2 J A κ (X i - X j) / ‖X i - X j‖)) ≤ P X
  have := s.prob
  --> this : IsProbabilityMeasure (pm f)
  choose v v1 v2 using fun X => hC _ L d (wt χ L X) X hδ (hq X)
  --> v : Cfg (n ^ 3) → ℝ
  --> v1 : ∀ (X : Cfg (n ^ 3)), HasInt volume (fun k => GS J A κ k * Hm L d (wt χ L X) ((2 * π) • k) X) (v X)
  --> v2 : ∀ X ∈ Box (n ^ 3) L, Function.Injective X → v X ≤ ((∑ j ∈ range J, A j * (2 * π ^ 2 * gn (κ j) / κ j)) * (4 * π * rho * ↑(n ^ 3)) + 4 * PS fun i j => wt χ L X i * wt χ L X j * (G2 J A κ (X i - X j) / ‖X i - X j‖)) + C * (d * Hy X)
  obtain ⟨F, vi⟩ := HasInt.fubini (ν := pm f) (f := fun k X => GS J A κ k * Hm L d (wt χ L X) ((2 * π) • k) X)
    (((GS_cont J A κ).comp continuous_fst).mul (Hm_cont hδ χ L)).measurable A2 (integrable_const M)
    (fun k X => (abs_mul_le (abs_of_nonneg (A0 k)).le (hM _ k X (hq X))).trans_eq (by ring)) v1
  --> F : HasInt volume (fun x => ∫ (y : Cfg (n ^ 3)), GS J A κ x * Hm L d (wt χ L y) ((2 * π) • x) y ∂pm f) (∫ (y : Cfg (n ^ 3)), v y ∂pm f)
  --> vi : Integrable v (pm f)
  obtain ⟨-, -, z1, y, z2, z3⟩ := hz s
  --> z1 : 1 ≤ θ * Zf n f;  y : ℝ;  z2 : HasInt (pm f) Hy y;  z3 : d * y ≤ θ * Zf n f
  have vl := s.van.le (hasInt vi) (((HasInt.const _ _).add (hP.mul 4)).add ((z2.mul d).mul C)) fun X a b => (v2 X a b).trans
    (add_le_add (add_le_add le_rfl (by linarith [le X a b])) le_rfl)
  --> vl : ∫ (x : Cfg (n ^ 3)), v x ∂pm f ≤ (∑ j ∈ range J, A j * (2 * π ^ 2 * gn (κ j) / κ j)) * (4 * π * rho * ↑(n ^ 3)) + 4 * p + C * (d * y)
  have i1 := GS_int hκ B (F := fun k => π ^ 2 * ‖k‖ ^ 2) (v := fun a => 3 * π ^ 2 * gn a / (2 * a)) fun a h => ((gs_two h).mul (π ^ 2)).congr (fun _ => by ring) (by ring)
  --> i1 : HasInt volume (fun k => GS J B κ k * (π ^ 2 * ‖k‖ ^ 2)) (∑ j ∈ range J, B j * (3 * π ^ 2 * gn (κ j) / (2 * κ j)))
  have i2 := GS_int hκ A (F := fun k => 4 * π ^ 6 * ‖k‖ ^ 6) (v := fun a => 105 * π ^ 6 * gn a / (2 * a ^ 3)) fun a h => ((gs_six h).mul (4 * π ^ 6)).congr (fun _ => by ring) (by ring)
  --> i2 : HasInt volume (fun k => GS J A κ k * (4 * π ^ 6 * ‖k‖ ^ 6)) (∑ j ∈ range J, A j * (105 * π ^ 6 * gn (κ j) / (2 * κ j ^ 3)))
  have key := h f s q _ _ (((((hG.mul 4).add F).add ((i1.add i2).mul (4 * n ^ 3))).add (hI.mul (3 * θ * Zf n f))).add (GS_int hκ A fun a h => Tk_gs h s.van)) fun k => by
    --> k : Space  ⊢ (long)
    simp only [integral_const_mul, norm_k]; linear_combination 4 * hw k
  --> key : -1 ≤ 4 * w + ∫ (y : Cfg (n ^ 3)), v y ∂pm f + 4 * ↑n ^ 3 * (∑ j ∈ range J, B j * (3 * π ^ 2 * gn (κ j) / (2 * κ j)) + ∑ j ∈ range J, A j * (105 * π ^ 6 * gn (κ j) / (2 * κ j ^ 3))) + 3 * θ * Zf n f * I + ∑ j ∈ range J, A j * (30 * π ^ 4 * gn (κ j) / κ j ^ 2 * (4 * kinetic ⇑f))
  simp only [← mul_assoc _ _ (4 * kinetic f), ← sum_mul] at key
  --> key : -1 ≤ … + (∑ i ∈ range J, A i * (30 * π ^ 4 * gn (κ i) / κ i ^ 2)) * (4 * kinetic ⇑f)
  push_cast at vl; unfold K0 KT
  --> vl : ∫ (x : Cfg (n ^ 3)), v x ∂pm f ≤ … * (4 * π * rho * ↑n ^ 3) + 4 * p + C * (d * y)
  --> ⊢ 0 ≤ w + p + (∑ j ∈ range J, B j * (3 * π ^ 2 * gn (κ j) / (2 * κ j)) + ∑ j ∈ range J, A j * (105 * π ^ 6 * gn (κ j) / (2 * κ j ^ 3)) + π * rho * ∑ j ∈ range J, A j * (2 * π ^ 2 * gn (κ j) / κ j)) * ↑n ^ 3 + (∑ j ∈ range J, A j * (30 * π ^ 4 * gn (κ j) / κ j ^ 2)) * kinetic ⇑f + (C + 3 * I + 1) / 4 * θ * Zf n f
  linear_combination (key + vl + z1 + mul_le_mul_of_nonneg_left z3 C0) / 4
end KTot
end Gas
end

noncomputable section
namespace Gas
open MeasureTheory Filter Topology Real Finset
open scoped ContDiff RealInnerProductSpace
/-! The energy of a Slater determinant. -/
section Slater
open scoped ComplexConjugate
open Equiv
variable {N up : ℕ} {L : ℝ}
lemma rayleigh {V : Cfg N → ℝ} {E : ℝ} (h : ∀ f : Sm (Cfg N), St L up f → E ≤ energy V f) {f : Sm (Cfg N)}
    (v : Van (Box N L) f) (a : Anti up f) : E * IB L (f * f) ≤ energy V f := by
  have v' (c : ℝ) : Van (Box N L) (c • f) := fun X hX => by simp [v X hX]
  have e (c : ℝ) : energy V ⇑(c • f) = c ^ 2 * energy V f := by
    simp only [energy, (v' c).kinetic, v.kinetic, map_smul, smul_mul_smul_comm, smul_eq_mul, ← mul_sum, Sm.smul_apply, mul_pow,
      mul_left_comm (V _), integral_const_mul]; /-> ⊢ 1 / 2 * (c * c * ∑ i, ∑ i_1, (IB L) ((D (EE i i_1)) f * (D (EE i i_1)) f)) + c ^ 2 * ∫ (a : Fin N → Space), V a * f a ^ 2 = c ^ 2 * (1 / 2 * ∑ i, ∑ a, (IB L) ((D (EE i a)) f * (D (EE i a)) f) + ∫ (x : Fin N → Space), V x * f x ^ 2) -/ ring
  rcases (IB_sq (L := L) f).eq_or_lt with z | z
  --> z : 0 = (IB L) (f * f)
  · have I := (v.mul f).has (Box_compact N L)
    --> I : HasInt volume (⇑(f * f)) ((II ⋯) (f * f))
    have := ((f * f).cont.ae_eq_iff_eq volume continuous_zero).1 ((integral_eq_zero_iff_of_nonneg (fun X => mul_self_nonneg (f X)) I.1).1 (I.2.trans z.symm))
    --> this : ⇑(f * f) = 0
    have k : (0 : ℝ) • f = f := by ext X; /-> X : Cfg N  ⊢ (0 • f) X = f X -/ simpa [eq_comm] using congrFun this X
    have := e 0; rw [k] at this; rw [← z]; /-> this : energy V ⇑f = 0 ^ 2 * energy V ⇑f  ⊢ E * 0 ≤ energy V ⇑f -/ linarith
  --> z : 0 < (IB L) (f * f)
  have s := sq_sqrt (inv_pos.2 z).le
  --> s : √((IB L) (f * f))⁻¹ ^ 2 = ((IB L) (f * f))⁻¹
  have := h (√(IB L (f * f))⁻¹ • f) ⟨v' _, fun i j x y X => by simp [a i j x y], by
    --> ⊢ (IB L) (√((IB L) (f * f))⁻¹ • f * √((IB L) (f * f))⁻¹ • f) = 1
    rw [smul_mul_smul_comm, map_smul, ← sq, s, smul_eq_mul, inv_mul_cancel₀ z.ne']⟩
  --> this : E ≤ energy V ⇑(√((IB L) (f * f))⁻¹ • f)
  rwa [e, s, le_inv_mul_iff₀' z] at this

lemma two_body (ν : Measure Space) [SigmaFinite ν] {i j : Fin N} (n : i ≠ j) {w : Space × Space → ℂ} {g : Fin N → Space → ℂ}
    (hw : Integrable (fun p => w p * (g i p.1 * g j p.2)) (ν.prod ν)) (hg : ∀ l, Integrable (g l) ν) :
    HasInt (Measure.pi fun _ => ν) (fun X : Cfg N => (w (X i, X j) * ∏ l, g l (X l)).re)
      ((∫ p, w p * (g i p.1 * g j p.2) ∂ν.prod ν) * ∏ l : {l // ¬(l = i ∨ l = j)}, ∫ x, g l x ∂ν).re := by
  let e : Fin 2 ⊕ {l // ¬(l = i ∨ l = j)} ≃ Fin N := .ofBijective (Sum.elim ![i, j] Subtype.val)
    ⟨.sumElim (by simp [Function.Injective, n, n.symm]) Subtype.val_injective (by simp; grind), fun l => by simp; /-> l : Fin N  ⊢ (i = l ∨ j = l) ∨ ¬l = i ∧ ¬l = j -/ grind⟩
  let T := (MeasurableEquiv.piCongrLeft (fun _ => Space) e).symm.trans ((MeasurableEquiv.sumPiEquivProdPi _).trans
    (MeasurableEquiv.finTwoArrow.prodCongr (.refl _)))
  have hT : MeasurePreserving T (Measure.pi fun _ => ν) ((ν.prod ν).prod (Measure.pi fun _ => ν)) :=
    (((measurePreserving_finTwoArrow ν).prod (.id _)).comp (measurePreserving_sumPiEquivProdPi fun _ => ν)).comp
      (measurePreserving_piCongrLeft (fun _ => ν) e).symm
  --> hT : MeasurePreserving (⇑T) (Measure.pi fun x => ν) ((ν.prod ν).prod (Measure.pi fun x => ν))
  let F (p : (Space × Space) × ({l // ¬(l = i ∨ l = j)} → Space)) := w p.1 * (g i p.1.1 * g j p.1.2) * ∏ l, g l.1 (p.2 l)
  have I : Integrable F ((ν.prod ν).prod (Measure.pi fun _ => ν)) := by
    have a := Integrable.fintype_prod (f := fun l : {l // ¬(l = i ∨ l = j)} => g l.1) (μ := fun _ => ν) fun l => hg l.1
    --> a : Integrable (fun x => ∏ i_1, g (↑i_1) (x i_1)) (Measure.pi fun x => ν)
    have b := hw.mul_prod a
    --> b : Integrable (fun z => w z.1 * (g i z.1.1 * g j z.1.2) * ∏ i_1, g (↑i_1) (z.2 i_1)) ((ν.prod ν).prod (Measure.pi fun x => ν))
    exact b
  --> I : Integrable F ((ν.prod ν).prod (Measure.pi fun x => ν))
  have J := hT.integrable_comp_of_integrable I
  --> J : Integrable (F ∘ ⇑T) (Measure.pi fun x => ν)
  refine HasInt.congr ⟨J.re, integral_re J⟩ (fun X => ?_) (congrArg Complex.re ?_)
  --> X : Fin N → Space  ⊢ (w (X i, X j) * ∏ l, g l (X l)).re = RCLike.re ((F ∘ ⇑T) X)
  · rw [← e.prod_comp, Fintype.prod_sum_type, Fin.prod_univ_two, ← mul_assoc]; /-> ⊢ (w (X i, X j) * (g (e (Sum.inl 0)) (X (e (Sum.inl 0))) * g (e (Sum.inl 1)) (X (e (Sum.inl 1)))) * ∏ a₂, g (e (Sum.inr a₂)) (X (e (Sum.inr a₂)))).re = RCLike.re ((F ∘ ⇑T) X) -/ rfl
  --> ⊢ … * ∏ l, ∫ (x : Space), g (↑l) x ∂ν = ∫ (x : Fin N → Space), (F ∘ ⇑T) x ∂Measure.pi fun x => ν
  · rw [← integral_fintype_prod_eq_prod, ← integral_prod_mul]; /-> ⊢ ∫ (z : (Space × Space) × ({ l // ¬(l = i ∨ l = j) } → Space)), w z.1 * (g i z.1.1 * g j z.1.2) * ∏ i_1, g (↑i_1) (z.2 i_1) ∂(ν.prod ν).prod (Measure.pi fun l => ν) = … -/ exact (hT.integral_comp' F).symm

def sgn (up : ℕ) (σ : Perm (Fin N)) : ℝ := if ∀ i, (σ i).val < up ↔ i.val < up then (Perm.sign σ : ℤ) else 0
lemma sgn_swap {i j : Fin N} (n : i ≠ j) (sp : i.val < up ↔ j.val < up) (σ) : sgn up (σ * swap i j) = -sgn up σ := by
  have s (l) : (swap i j l).val < up ↔ l.val < up := by rw [swap_apply_def]; /-> ⊢ ↑(if l = i then j else if l = j then i else l) < up ↔ ↑l < up -/ split_ifs <;> simp_all
  have : (∀ l, ((σ * swap i j) l).val < up ↔ l.val < up) ↔ ∀ l, (σ l).val < up ↔ l.val < up :=
    (swap i j).forall_congr fun l => by rw [s]; /-> l : Fin N  ⊢ (↑((σ * swap i j) l) < up ↔ ↑l < up) ↔ (↑(σ ((swap i j) l)) < up ↔ ↑l < up) -/ rfl
  simp only [sgn, this]; /-> ⊢ (if ∀ (l : Fin N), ↑(σ l) < up ↔ ↑l < up then ↑↑(Perm.sign (σ * swap i j)) else 0) = -if ∀ (i : Fin N), ↑(σ i) < up ↔ ↑i < up then ↑↑(Perm.sign σ) else 0 -/ split_ifs <;> simp [n]
lemma sgn_mul {i j : Fin N} (n : i ≠ j) (σ) :
    sgn up σ * sgn up (σ * swap i j) = -(sgn up σ * sgn up σ) * if ((σ i).val < up ↔ (σ j).val < up) then 1 else 0 := by
  by_cases h : ∀ i, (σ i).val < up ↔ i.val < up
  --> h : ∀ (i : Fin N), ↑(σ i) < up ↔ ↑i < up
  · split_ifs with c
    --> c : ↑(σ i) < up ↔ ↑(σ j) < up  ⊢ sgn up σ * sgn up (σ * swap i j) = -(sgn up σ * sgn up σ) * 1
    · rw [sgn_swap n (by simpa only [h] using c)]; /-> ⊢ sgn up σ * -sgn up σ = -(sgn up σ * sgn up σ) * 1 -/ ring
    --> c : ¬(↑(σ i) < up ↔ ↑(σ j) < up)  ⊢ sgn up σ * sgn up (σ * swap i j) = -(sgn up σ * sgn up σ) * 0
    · rw [show sgn up (σ * swap i j) = 0 from if_neg fun k => c (by simpa [h] using k j)]; /-> ⊢ sgn up σ * 0 = -(sgn up σ * sgn up σ) * 0 -/ ring
  --> h : ¬∀ (i : Fin N), ↑(σ i) < up ↔ ↑i < up
  · rw [show sgn up σ = 0 from if_neg h]; /-> ⊢ 0 * sgn up (σ * swap i j) = -(0 * 0) * if ↑(σ i) < up ↔ ↑(σ j) < up then 1 else 0 -/ ring
def Sl (up : ℕ) (F : Fin N → Fin N → Space → ℂ) (X : Cfg N) : ℂ := ∑ σ : Perm (Fin N), sgn up σ * ∏ l, F l (σ l) (X l)
lemma Sl_sq (F : Fin N → Fin N → Space → ℂ) (X) (w : ℝ) : w * Complex.normSq (Sl up F X) =
    ∑ σ : Perm (Fin N), ∑ τ : Perm (Fin N), sgn up σ * sgn up τ * (w * ∏ l, conj (F l (σ l) (X l)) * F l (τ l) (X l)).re := by
  rw [← Complex.ofReal_re (w * _), Complex.ofReal_mul, Complex.normSq_eq_conj_mul_self, Sl, map_sum, sum_mul_sum]
  --> ⊢ (↑w * ∑ i, ∑ j, (starRingEnd ℂ) (↑(sgn up i) * ∏ l, F l (i l) (X l)) * (↑(sgn up j) * ∏ l, F l (j l) (X l))).re = …
  simp only [mul_sum, Complex.re_sum, ← Complex.re_ofReal_mul, map_mul, map_prod, Complex.conj_ofReal, prod_mul_distrib]
  --> ⊢ ∑ x, ∑ i, (↑w * ((↑(sgn up x) * ∏ x_1, (starRingEnd ℂ) (F x_1 (x x_1) (X x_1))) * …)).re = ∑ x, ∑ x_1, (↑(sgn up x * sgn up x_1) * (↑w * ((∏ x_2, (starRingEnd ℂ) (F x_2 (x x_2) (X x_2))) * ∏ x, F x (x_1 x) (X x)))).re
  exact sum_congr rfl fun _ _ => sum_congr rfl fun _ _ => by congr 1; push_cast; /-> x✝³ : Perm (Fin N);  x✝² : x✝³ ∈ univ;  x✝¹ : Perm (Fin N);  x✝ : x✝¹ ∈ univ  ⊢ ↑w * ((↑(sgn up x✝³) * ∏ x, (starRingEnd ℂ) (F x (x✝³ x) (X x))) * (↑(sgn up x✝¹) * ∏ l, F l (x✝¹ l) (X l))) = ↑(sgn up x✝³) * ↑(sgn up x✝¹) * (↑w * ((∏ x, (starRingEnd ℂ) (F x (x✝³ x) (X x))) * ∏ l, F l (x✝¹ l) (X l))) -/ ring
abbrev cm (L : ℝ) : Measure Space := volume.restrict (cube 0 L)
lemma cm_int {b : Space → ℝ} (hb : Integrable b (cm L)) {u : Space → ℂ} (hu : Continuous u) : Integrable (fun x => b x * u x) (cm L) :=
  IntegrableOn.mul_continuousOn hb.ofReal hu.continuousOn (cube_compact _ _)
lemma cm_two {F : Type} [NormedAddCommGroup F] [NormedSpace ℝ F] [SecondCountableTopology F] {u : Space × Space → F} (hu : Continuous u) (L : ℝ) :
    Integrable (fun p => (1 / ‖p.1 - p.2‖) • u p) ((cm L).prod (cm L)) := by
  have := (cube_integrable inv_loc L).2
  --> this : Integrable (fun p => 1 / ‖p.1 - p.2‖) ((volume.restrict (cube 0 L)).prod (volume.restrict (cube 0 L)))
  rw [Measure.prod_restrict] at this ⊢
  --> this : Integrable (fun p => 1 / ‖p.1 - p.2‖) ((volume.prod volume).restrict (cube 0 L ×ˢ cube 0 L))
  --> ⊢ Integrable (fun p => (1 / ‖p.1 - p.2‖) • u p) ((volume.prod volume).restrict (cube 0 L ×ˢ cube 0 L))
  exact IntegrableOn.smul_continuousOn this hu.continuousOn ((cube_compact _ _).prod (cube_compact _ _))
/-- The Coulomb integral of a function of two points of the cube. -/
def CI (L : ℝ) (u : Space → Space → ℝ) : ℝ := ∫ p, 1 / ‖p.1 - p.2‖ * u p.1 p.2 ∂(cm L).prod (cm L)
lemma CI_has (L : ℝ) (u : Space → Space → ℝ) (h : Continuous fun p : Space × Space => u p.1 p.2) :
    HasInt ((cm L).prod (cm L)) (fun p => 1 / ‖p.1 - p.2‖ * u p.1 p.2) (CI L u) := ⟨cm_two h L, rfl⟩

variable {φ : Fin N → Space → ℂ} (hc : ∀ a, Continuous (φ a))
  (on : ∀ a b : Fin N, (a.val < up ↔ b.val < up) → ∫ x, conj (φ a x) * φ b x ∂cm L = if a = b then 1 else 0)
include hc on
lemma Sl_zero {σ τ : Perm (Fin N)} {l} (h : σ l ≠ τ l) : sgn up σ * sgn up τ = 0 ∨ ∫ x, conj (φ (σ l) x) * φ (τ l) x ∂cm L = 0 := by
  unfold sgn; split_ifs with a b <;> simp
  --> a : ∀ (i : Fin N), ↑(σ i) < up ↔ ↑i < up;  b : ∀ (i : Fin N), ↑(τ i) < up ↔ ↑i < up
  --> ⊢ ∫ (x : Space), (starRingEnd ℂ) (φ (σ l) x) * φ (τ l) x ∂cm L = 0
  rw [on _ _ (by rw [a, b]), if_neg h]
lemma Sl_one {g : Fin N → Space → ℂ} (hg : ∀ a, Continuous (g a)) {b : Space → ℝ} (hb : Integrable b (cm L)) (i : Fin N) :
    HasInt (Measure.pi fun _ => cm L) (fun X => b (X i) * Complex.normSq (Sl up (fun l => if l = i then g else φ) X))
      (∑ σ : Perm (Fin N), sgn up σ * sgn up σ * ∫ x, b x * Complex.normSq (g (σ i) x) ∂cm L) := by
  simp only [Sl_sq]
  --> ⊢ HasInt (Measure.pi fun x => cm L) (fun X => ∑ σ, ∑ τ, sgn up σ * sgn up τ * (↑(b (X i)) * ∏ l, (starRingEnd ℂ) ((if l = i then g else φ) (σ l) (X l)) * (if l = i then g else φ) (τ l) (X l)).re) …
  refine HasInt.sum _ fun σ _ => ?_
  --> σ : Perm (Fin N);  x✝ : σ ∈ univ
  --> ⊢ HasInt (Measure.pi fun x => cm L) (fun X => …) (sgn up σ * sgn up σ * …)
  let G (τ : Perm (Fin N)) (l : Fin N) (x : Space) : ℂ := (if l = i then (b x : ℂ) else 1) *
    (conj ((if l = i then g else φ) (σ l) x) * (if l = i then g else φ) (τ l) x)
  have I (τ) := Integrable.fintype_prod (f := G τ) (μ := fun _ => cm L) fun l => by
    --> τ : Perm (Fin N);  l : Fin N  ⊢ Integrable (G τ l) (cm L)
    simp only [G]; split_ifs; /-> h✝ : l = i  ⊢ Integrable (fun x => ↑(b x) * ((starRingEnd ℂ) (g (σ l) x) * g (τ l) x)) (cm L) -/ exacts [cm_int hb (by fun_prop), cm_int (integrable_const 1) (by fun_prop)]
  --> I : ∀ (τ : Perm (Fin N)), Integrable (fun x => ∏ i, G τ i (x i)) (Measure.pi fun x => cm L)
  refine (HasInt.sum univ fun τ _ => HasInt.mul ⟨(I τ).re, integral_re (I τ)⟩ (sgn up σ * sgn up τ)).congr (fun X => ?_) ?_
  --> X : Fin N → Space  ⊢ … = ∑ i, sgn up σ * sgn up i * RCLike.re (∏ i_1, G i i_1 (X i_1))
  · simp only [G, prod_mul_distrib, prod_ite_eq', mem_univ, if_true]; /-> ⊢ ∑ x, sgn up σ * sgn up x * (↑(b (X i)) * ((∏ x, (starRingEnd ℂ) ((if x = i then g else φ) (σ x) (X x))) * ∏ x_1, (if x_1 = i then g else φ) (x x_1) (X x_1))).re = ∑ x, sgn up σ * sgn up x * RCLike.re (↑(b (X i)) * ((∏ x, (starRingEnd ℂ) ((if x = i then g else φ) (σ x) (X x))) * ∏ x_1, (if x_1 = i then g else φ) (x x_1) (X x_1))) -/ rfl
  --> ⊢ sgn up σ * sgn up σ * … = ∑ i, sgn up σ * sgn up i * RCLike.re (∫ (x : Fin N → Space), ∏ i_1, G i i_1 (x i_1) ∂Measure.pi fun x => cm L)
  simp only [integral_fintype_prod_eq_prod]
  --> ⊢ … = ∑ x, sgn up σ * sgn up x * RCLike.re (∏ i, ∫ (x_1 : Space), G x i x_1 ∂cm L)
  rw [sum_eq_single_of_mem σ (mem_univ _), prod_eq_single_of_mem i (mem_univ _) fun l _ h => by simp [G, h, on]]
  --> ⊢ … = sgn up σ * sgn up σ * RCLike.re (∫ (x : Space), G σ i x ∂cm L)
  · simp only [G, if_true, ← Complex.normSq_eq_conj_mul_self, ← Complex.ofReal_mul, integral_complex_ofReal]; /-> ⊢ … = sgn up σ * sgn up σ * RCLike.re ↑(∫ (x : Space), b x * Complex.normSq (g (σ i) x) ∂cm L) -/ rfl
  --> ⊢ ∀ b ∈ univ, b ≠ σ → sgn up σ * sgn up b * RCLike.re (∏ i, ∫ (x : Space), G b i x ∂cm L) = 0
  intro τ _ h
  --> τ : Perm (Fin N);  a✝ : τ ∈ univ;  h : τ ≠ σ
  --> ⊢ sgn up σ * sgn up τ * RCLike.re (∏ i, ∫ (x : Space), G τ i x ∂cm L) = 0
  obtain ⟨l, a, c⟩ : ∃ l, l ≠ i ∧ σ l ≠ τ l := by
    by_contra! k
    --> k : ∀ (l : Fin N), l ≠ i → σ l = τ l  ⊢ False
    refine h (Equiv.ext fun l => ?_)
    --> l : Fin N  ⊢ τ l = σ l
    obtain ⟨m, hm⟩ := σ.surjective (τ l)
    --> m : Fin N;  hm : σ m = τ l
    have := k m; have := k l; have := τ.injective (a₁ := m) (a₂ := l); /-> this✝¹ : m ≠ i → σ m = τ m;  this✝ : l ≠ i → σ l = τ l;  this : τ m = τ l → m = l -/ grind
  rcases Sl_zero hc on c with z | z
  --> z : sgn up σ * sgn up τ = 0
  · rw [z, zero_mul]
  --> z : ∫ (x : Space), (starRingEnd ℂ) (φ (σ l) x) * φ (τ l) x ∂cm L = 0
  · rw [prod_eq_zero (mem_univ l) (by simp [G, a, z])]; /-> ⊢ sgn up σ * sgn up τ * RCLike.re 0 = 0 -/ simp
lemma Sl_two {i j : Fin N} (n : i ≠ j) : HasInt (Measure.pi fun _ => cm L) (fun X => 1 / ‖X i - X j‖ * Complex.normSq (Sl up (fun _ => φ) X))
    (∑ σ : Perm (Fin N), sgn up σ * sgn up σ * CI L fun x y => Complex.normSq (φ (σ i) x) * Complex.normSq (φ (σ j) y) -
      (if ((σ i).val < up ↔ (σ j).val < up) then 1 else 0) * (conj (φ (σ i) x) * φ (σ j) x * (conj (φ (σ j) y) * φ (σ i) y)).re) := by
  simp only [Sl_sq]
  --> ⊢ HasInt (Measure.pi fun x => cm L) (fun X => ∑ σ, ∑ τ, sgn up σ * sgn up τ * (↑(1 / ‖X i - X j‖) * ∏ l, (starRingEnd ℂ) (φ (σ l) (X l)) * φ (τ l) (X l)).re) …
  refine HasInt.sum _ fun σ _ => ?_
  --> σ : Perm (Fin N);  x✝ : σ ∈ univ
  --> ⊢ HasInt (Measure.pi fun x => cm L) (fun X => …) (sgn up σ * sgn up σ * …)
  have I (a b c d) : Integrable (fun p : Space × Space => (1 / ‖p.1 - p.2‖ : ℝ) * (conj (φ a p.1) * φ b p.1 * (conj (φ c p.2) * φ d p.2))) ((cm L).prod (cm L)) :=
    cm_two (F := ℂ) (by fun_prop) L
  refine (HasInt.sum univ fun (τ : Perm (Fin N)) _ => (two_body (cm L) n (w := fun p => (1 / ‖p.1 - p.2‖ : ℝ)) (g := fun l x => conj (φ (σ l) x) * φ (τ l) x)
    (I _ _ _ _) fun l => ContinuousOn.integrableOn_compact (cube_compact _ _) (by fun_prop)).mul _).congr (fun _ => rfl) ?_
  --> ⊢ … = ∑ i_1, sgn up σ * sgn up i_1 * ((∫ (p : Space × Space), ↑(1 / ‖p.1 - p.2‖) * ((starRingEnd ℂ) (φ (σ i) p.1) * φ (i_1 i) p.1 * ((starRingEnd ℂ) (φ (σ j) p.2) * φ (i_1 j) p.2)) ∂(cm L).prod (cm L)) * ∏ l, ∫ (x : Space), (starRingEnd ℂ) (φ (σ ↑l) x) * φ (i_1 ↑l) x ∂cm L).re
  rw [sum_eq_add_of_mem σ (σ * swap i j) (mem_univ _) (mem_univ _) (by simpa using n), sgn_mul n,
    prod_eq_one fun l _ => by simp [on], prod_eq_one fun l _ => by simp [on, swap_apply_of_ne_of_ne (not_or.1 l.2).1 (not_or.1 l.2).2]]
  · have := (HasInt.sub ⟨(I (σ i) (σ i) (σ j) (σ j)).re, integral_re (I _ _ _ _)⟩ (HasInt.mul ⟨(I (σ i) (σ j) (σ j) (σ i)).re, integral_re (I _ _ _ _)⟩
      (if ((σ i).val < up ↔ (σ j).val < up) then 1 else 0))).2
    rw [CI, (integral_congr_ae (.of_forall fun p => ?_)).trans this]
    · simp only [Perm.mul_apply, swap_apply_left, swap_apply_right, mul_one, RCLike.re_to_complex]; ring
    --> p : Space × Space  ⊢ (long)
    · simp only [RCLike.re_to_complex, ← Complex.normSq_eq_conj_mul_self, Complex.re_ofReal_mul, Complex.ofReal_re]; ring
  --> ⊢ ∀ c ∈ univ, c ≠ σ ∧ c ≠ σ * swap i j → sgn up σ * sgn up c * ((∫ (p : Space × Space), ↑(1 / ‖p.1 - p.2‖) * ((starRingEnd ℂ) (φ (σ i) p.1) * φ (c i) p.1 * ((starRingEnd ℂ) (φ (σ j) p.2) * φ (c j) p.2)) ∂(cm L).prod (cm L)) * ∏ l, ∫ (x : Space), (starRingEnd ℂ) (φ (σ ↑l) x) * φ (c ↑l) x ∂cm L).re = 0
  intro τ _ h
  --> τ : Perm (Fin N);  a✝ : τ ∈ univ;  h : τ ≠ σ ∧ τ ≠ σ * swap i j
  --> ⊢ sgn up σ * sgn up τ * ((∫ (p : Space × Space), ↑(1 / ‖p.1 - p.2‖) * ((starRingEnd ℂ) (φ (σ i) p.1) * φ (τ i) p.1 * ((starRingEnd ℂ) (φ (σ j) p.2) * φ (τ j) p.2)) ∂(cm L).prod (cm L)) * ∏ l, ∫ (x : Space), (starRingEnd ℂ) (φ (σ ↑l) x) * φ (τ ↑l) x ∂cm L).re = 0
  obtain ⟨l, a, c⟩ : ∃ l, ¬(l = i ∨ l = j) ∧ σ l ≠ τ l := by
    by_contra! k
    --> k : ∀ (l : Fin N), l ≠ i ∧ l ≠ j → σ l = τ l  ⊢ False
    obtain ⟨a, ha⟩ := σ.surjective (τ i); obtain ⟨b, hb⟩ := σ.surjective (τ j)
    --> a : Fin N;  ha : σ a = τ i;  b : Fin N;  hb : σ b = τ j
    have inj (a b) := τ.injective (a₁ := a) (a₂ := b)
    --> inj : ∀ (a b : Fin N), τ a = τ b → a = b
    have := k a; have := k b; have := inj a i; have := inj b j; have := inj i j
    --> this✝³ : a ≠ i ∧ a ≠ j → σ a = τ a;  this✝² : b ≠ i ∧ b ≠ j → σ b = τ b;  this✝¹ : τ a = τ i → a = i
    --> this✝ : τ b = τ j → b = j;  this : τ i = τ j → i = j
    by_cases z : a = i
    --> z : a = i
    · exact h.1 (Equiv.ext fun l => by have := k l; clear I on h; /-> l : Fin N;  this : l ≠ i ∧ l ≠ j → σ l = τ l  ⊢ τ l = σ l -/ grind)
    --> z : ¬a = i
    · exact h.2 (Equiv.ext fun l => by have := k l; rw [Perm.mul_apply, swap_apply_def]; clear I on h; /-> l : Fin N;  this : l ≠ i ∧ l ≠ j → σ l = τ l  ⊢ τ l = σ (if l = i then j else if l = j then i else l) -/ grind)
  rcases Sl_zero hc on c with z | z
  --> z : sgn up σ * sgn up τ = 0
  · rw [z, zero_mul]
  --> z : ∫ (x : Space), (starRingEnd ℂ) (φ (σ l) x) * φ (τ l) x ∂cm L = 0
  · rw [prod_eq_zero (mem_univ ⟨l, a⟩) z]; /-> ⊢ sgn up σ * sgn up τ * (… * 0).re = 0 -/ simp
omit hc on

theorem slater {n : ℕ} (hs : ∀ a, ContDiff ℝ ∞ (φ a)) (hv : ∀ a, ∀ x ∉ cube 0 (Ln n), φ a x = 0) (i0 : Fin N)
    (on : ∀ a b : Fin N, (a.val < up ↔ b.val < up) → ∫ x, conj (φ a x) * φ b x ∂cm (Ln n) = if a = b then 1 else 0)
    {g : Fin 3 → Fin N → Space → ℂ} (hg : ∀ m a, Continuous (g m a)) (hd : ∀ m a x, HasDerivAt (fun t : ℝ => φ a (x + t • ee m)) (g m a x) 0)
    {E : ℝ} (hE : ∀ f : Sm (Cfg N), St (Ln n) up f → E ≤ energy (coulomb n) f) :
    2 * E ≤ ∑ m, ∑ a, ∫ x, Complex.normSq (g m a x) ∂cm (Ln n) +
      CI (Ln n) (fun x y => (∑ a, Complex.normSq (φ a x) - rho) * (∑ a, Complex.normSq (φ a y) - rho)) -
      CI (Ln n) fun x y => ∑ a : Fin N, ∑ b : Fin N, (if (a.val < up ↔ b.val < up) then 1 else 0) * (conj (φ a x) * φ b x * (conj (φ b y) * φ a y)).re := by
  have hc (a) := (hs a).continuous
  --> hc : ∀ (a : Fin N), Continuous (φ a)
  have ceq := coulomb_eq (N := N) n
  --> ceq : ∀ (X : Cfg N), coulomb n X = En (Ln n) (fun r => 1 / ‖r‖) (fun x => 1) X / 2
  have cint (f : Sm (Cfg N)) (v : Van (Box N (Ln n)) f) := pm_has.1 v.coulomb
  --> cint : ∀ (f : Sm (Cfg N)), Van (Box N (Ln n)) f → HasInt volume (fun X => coulomb n X * f X ^ 2) (energy (coulomb n) ⇑f - kinetic ⇑f)
  generalize Ln n = L at *
  --> L : ℝ;  hv : ∀ (a : Fin N), ∀ x ∉ cube 0 L, φ a x = 0
  --> on : ∀ (a b : Fin N), (↑a < up ↔ ↑b < up) → ∫ (x : Space), (starRingEnd ℂ) (φ a x) * φ b x ∂cm L = if a = b then 1 else 0
  --> hE : ∀ (f : Sm (Cfg N)), St L up f → E ≤ energy (coulomb n) ⇑f
  --> ceq : ∀ (X : Cfg N), coulomb n X = En L (fun r => 1 / ‖r‖) (fun x => 1) X / 2
  --> cint : ∀ (f : Sm (Cfg N)), Van (Box N L) f → …
  --> ⊢ 2 * E ≤ (∑ m, ∑ a, ∫ (x : Space), Complex.normSq (g m a x) ∂cm L + CI L …) - CI L …
  have K := Box_compact N L
  --> K : IsCompact (Box N L)
  have S : ContDiff ℝ ∞ (Sl up fun _ => φ) := ContDiff.sum fun σ _ => contDiff_const.mul (contDiff_prod fun l _ => by fun_prop)
  --> S : ContDiff ℝ ∞ (Sl up fun x => φ)
  have dS (i m X) : HasDerivAt (fun t : ℝ => Sl up (fun _ => φ) (X + t • EE i m)) (Sl up (fun l => if l = i then g m else φ) X) 0 := by
    refine HasDerivAt.fun_sum fun σ _ => HasDerivAt.const_mul _ ?_
    --> σ : Perm (Fin N);  x✝ : σ ∈ univ
    --> ⊢ HasDerivAt (fun t => ∏ l, (fun x => φ) l (σ l) ((X + t • EE i m) l)) (∏ l, (fun l => if l = i then g m else φ) l (σ l) (X l)) 0
    simp only [← mul_prod_erase univ _ (mem_univ i)]
    --> ⊢ HasDerivAt (fun t => φ (σ i) ((X + t • EE i m) i) * ∏ x ∈ univ.erase i, φ (σ x) ((X + t • EE i m) x)) ((if True then g m else φ) (σ i) (X i) * ∏ x ∈ univ.erase i, (if x = i then g m else φ) (σ x) (X x)) 0
    simp only [if_true]
    --> ⊢ HasDerivAt … (g m (σ i) (X i) * …) 0
    refine ((hd m (σ i) (X i)).mul_const _).congr_of_eventuallyEq (.of_forall fun t => ?_)
    --> t : ℝ  ⊢ … t = (fun y => φ (σ i) (X i + y • ee m) * …) t
    exact congrArg₂ (· * ·) (by simp [EE]) (prod_congr rfl fun l h => by simp [EE, ne_of_mem_erase h])
  --> dS : ∀ (i : Fin N) (m : Fin 3) (X : Cfg N), HasDerivAt (fun t => Sl up (fun x => φ) (X + t • EE i m)) (Sl up (fun l => if l = i then g m else φ) X) 0
  have part (T : ℂ →L[ℝ] ℝ) : ∃ v, 0 ≤ v ∧ HasInt (Measure.pi fun _ => cm L) (fun X => ∑ m, ∑ i, T (Sl up (fun l => if l = i then g m else φ) X) ^ 2 +
      (2 * coulomb n X - 2 * E) * T (Sl up (fun _ => φ) X) ^ 2) v := by
    obtain ⟨f, hf⟩ : ∃ f : Sm (Cfg N), ∀ X, f X = T (Sl up (fun _ => φ) X) := ⟨sm _ (T.contDiff.comp S), fun _ => rfl⟩
    --> f : Sm (Cfg N);  hf : ∀ (X : Cfg N), f X = T (Sl up (fun x => φ) X)
    have v : Van (Box N L) f := fun X hX => by
      --> X : Cfg N;  hX : X ∉ Box N L  ⊢ f X = 0
      obtain ⟨j, hj⟩ := not_forall.1 hX
      --> j : Fin N;  hj : X j ∉ cube 0 L
      rw [hf, Sl, sum_eq_zero fun σ _ => by rw [prod_eq_zero (mem_univ j) (hv _ _ hj), mul_zero], map_zero]
    have r := rayleigh hE v fun i j a b X => by
      --> i j : Fin N;  a : i ≠ j;  b : ↑i < up ↔ ↑j < up;  X : Fin N → Space  ⊢ f (X ∘ ⇑(swap i j)) = -f X
      rw [hf, hf, ← map_neg, Sl, Sl, ← sum_neg_distrib, ← Equiv.sum_comp (Equiv.mulRight (swap i j))]
      --> ⊢ T (∑ i_1, ↑(sgn up ((Equiv.mulRight (swap i j)) i_1)) * ∏ l, φ (((Equiv.mulRight (swap i j)) i_1) l) ((X ∘ ⇑(swap i j)) l)) = T (∑ x, -(↑(sgn up x) * ∏ l, φ (x l) (X l)))
      refine congrArg _ (sum_congr rfl fun σ _ => ?_)
      --> σ : Perm (Fin N);  x✝ : σ ∈ univ
      --> ⊢ ↑(sgn up ((Equiv.mulRight (swap i j)) σ)) * ∏ l, φ (((Equiv.mulRight (swap i j)) σ) l) ((X ∘ ⇑(swap i j)) l) = -(↑(sgn up σ) * ∏ l, φ (σ l) (X l))
      rw [coe_mulRight, sgn_swap a b, Complex.ofReal_neg, neg_mul, ← Equiv.prod_comp (swap i j) fun l => φ (σ l) (X l)]; /-> ⊢ -(↑(sgn up σ) * ∏ l, φ (((fun x => x * swap i j) σ) l) ((X ∘ ⇑(swap i j)) l)) = -(↑(sgn up σ) * ∏ i_1, φ (σ ((swap i j) i_1)) (X ((swap i j) i_1))) -/ rfl
    --> r : E * (IB L) (f * f) ≤ energy (coulomb n) ⇑f
    have d (i m X) : T (Sl up (fun l => if l = i then g m else φ) X) = D (EE i m) f X :=
      (D_eq f (by simp only [hf]; exact T.hasFDerivAt.comp_hasDerivAt _ (dS i m X))).symm
    rw [show (Measure.pi fun _ => cm L) = volume.restrict (Box N L) by rw [← Measure.restrict_pi_pi]; congr; ext; /-> x✝ : Fin N → Space  ⊢ (x✝ ∈ Set.univ.pi fun i => cube 0 L) ↔ x✝ ∈ Box N L -/ simp [Box]]
    --> ⊢ ∃ v, 0 ≤ v ∧ HasInt (volume.restrict (Box N L)) … v
    have c : HasInt (volume.restrict (Box N L)) _ _ := ⟨(cint f v).1.integrableOn,
      (setIntegral_eq_integral_of_forall_compl_eq_zero fun X hX => by simp [v X hX]).trans (cint f v).2⟩
    --> c : HasInt (volume.restrict (Box N L)) (fun X => coulomb n X * f X ^ 2) (energy (coulomb n) ⇑f - kinetic ⇑f)
    refine ⟨_, ?_, (((HasInt.sum univ fun i _ => HasInt.sum univ fun m _ => II_has K (D (EE i m) f * D (EE i m) f)).add (c.mul 2)).sub
      ((II_has K (f * f)).mul (2 * E))).congr (fun X => ?_) rfl⟩
    --> ⊢ 0 ≤ ∑ i, ∑ i_1, (II K) ((D (EE i i_1)) f * (D (EE i i_1)) f) + 2 * (energy (coulomb n) ⇑f - kinetic ⇑f) - 2 * E * (II K) (f * f)
    · linarith [v.kinetic]
    --> X : Cfg N
    --> ⊢ … = ∑ i, ∑ i_1, ((D (EE i i_1)) f * (D (EE i i_1)) f) X + 2 * (coulomb n X * f X ^ 2) - 2 * E * (f * f) X
    · rw [sum_comm]; simp only [d, ← hf, sq, Sm.mul_apply]; /-> ⊢ ∑ x, ∑ x_1, ((D (EE x x_1)) f) X * ((D (EE x x_1)) f) X + (2 * coulomb n X - 2 * E) * (f X * f X) = ∑ i, ∑ i_1, ((D (EE i i_1)) f) X * ((D (EE i i_1)) f) X + 2 * (coulomb n X * (f X * f X)) - 2 * E * (f X * f X) -/ ring
  --> part : ∀ (T : ℂ →L[ℝ] ℝ), ∃ v, 0 ≤ v ∧ HasInt (Measure.pi fun x => cm L) (fun X => ∑ m, ∑ i, T (Sl up (fun l => if l = i then g m else φ) X) ^ 2 + (2 * coulomb n X - 2 * E) * T (Sl up (fun x => φ) X) ^ 2) v
  obtain ⟨a, a0, ha⟩ := part Complex.reCLM; obtain ⟨b, b0, hb⟩ := part Complex.imCLM
  --> a : ℝ;  a0 : 0 ≤ a
  --> ha : HasInt (Measure.pi fun x => cm L) (fun X => ∑ m, ∑ i, Complex.reCLM (Sl up (fun l => if l = i then g m else φ) X) ^ 2 + (2 * coulomb n X - 2 * E) * Complex.reCLM (Sl up (fun x => φ) X) ^ 2) a
  --> b : ℝ;  b0 : 0 ≤ b
  --> hb : HasInt (Measure.pi fun x => cm L) (fun X => ∑ m, ∑ i, Complex.imCLM (Sl up (fun l => if l = i then g m else φ) X) ^ 2 + (2 * coulomb n X - 2 * E) * Complex.imCLM (Sl up (fun x => φ) X) ^ 2) b
  have B := (cube_integrable inv_loc L).2
  --> B : Integrable (fun p => 1 / ‖p.1 - p.2‖) ((volume.restrict (cube 0 L)).prod (volume.restrict (cube 0 L)))
  have one := Sl_one hc on hc (integrable_const 1) i0
  --> one : HasInt (Measure.pi fun x => cm L) (fun X => 1 * Complex.normSq (Sl up (fun l => if l = i0 then φ else φ) X)) (∑ σ, sgn up σ * sgn up σ * ∫ (x : Space), 1 * Complex.normSq (φ (σ i0) x) ∂cm L)
  have bk := Sl_one hc on hc B.integral_prod_left
  --> bk : ∀ (i : Fin N), HasInt (Measure.pi fun x => cm L) (fun X => (∫ (y : Space) in cube 0 L, 1 / ‖(X i, y).1 - (X i, y).2‖) * Complex.normSq (Sl up (fun l => if l = i then φ else φ) X)) (∑ σ, sgn up σ * sgn up σ * ∫ (x : Space), (∫ (y : Space) in cube 0 L, 1 / ‖(x, y).1 - (x, y).2‖) * Complex.normSq (φ (σ i) x) ∂cm L)
  have n1 (a) : ∫ x, Complex.normSq (φ a x) ∂cm L = 1 := by
    simpa [← Complex.normSq_eq_conj_mul_self, integral_complex_ofReal] using on a a .rfl
  simp only [ite_self, one_mul, n1] at one bk
  --> one : HasInt (Measure.pi fun x => cm L) (fun X => Complex.normSq (Sl up (fun l => φ) X)) (∑ x, sgn up x * sgn up x * 1)
  --> bk : ∀ (i : Fin N), HasInt (Measure.pi fun x => cm L) (fun X => (∫ (y : Space) in cube 0 L, 1 / ‖X i - y‖) * Complex.normSq (Sl up (fun l => φ) X)) (∑ x, sgn up x * sgn up x * ∫ (x_1 : Space), (∫ (y : Space) in cube 0 L, 1 / ‖x_1 - y‖) * Complex.normSq (φ (x i) x_1) ∂cm L)
  have key := (add_nonneg a0 b0).trans ((ha.add hb).le ((((HasInt.sum univ fun m _ => HasInt.sum univ fun i _ => Sl_one hc on (hg m) (integrable_const 1) i).add
    (HasInt.sum univ fun i _ => HasInt.sum (univ.erase i) fun j h => Sl_two hc on (ne_of_mem_erase h).symm)).sub
    ((HasInt.sum univ fun i _ => bk i).mul (2 * rho))).add (one.mul (rho ^ 2 * (∫ x in cube 0 L, ∫ y in cube 0 L, 1 / ‖x - y‖) - 2 * E))) fun X => by
      --> X : Fin N → Space  ⊢ (long)
      rw [ceq, En, sum_PS]
      simp only [PS, one_mul, sub_self, norm_zero, div_zero, sum_const_zero, ← sum_mul]
      simp only [Complex.normSq_apply, sum_add_distrib, sq, Complex.reCLM_apply, Complex.imCLM_apply]; linarith)
  obtain ⟨G, hG⟩ : ∃ G, ∑ σ : Perm (Fin N), sgn up σ * sgn up σ = G := ⟨_, rfl⟩
  have G0 : 0 < G := hG ▸ sum_pos' (fun _ _ => mul_self_nonneg _) ⟨1, mem_univ _, by simp [sgn]⟩
  have s1 (u : Fin N → ℝ) : ∑ i, ∑ σ : Perm (Fin N), sgn up σ * sgn up σ * u (σ i) = G * ∑ a, u a := by
    rw [sum_comm]; /-> ⊢ ∑ y, ∑ x, sgn up y * sgn up y * u (y x) = G * ∑ a, u a -/ simp only [← mul_sum, Equiv.sum_comp, ← sum_mul, hG]
  have s2 (u : Fin N → Fin N → ℝ) (z : ∀ a, u a a = 0) : ∑ i, ∑ j ∈ univ.erase i, ∑ σ : Perm (Fin N), sgn up σ * sgn up σ * u (σ i) (σ j) = G * ∑ a, ∑ b, u a b := by
    rw [← s1]; refine sum_congr rfl fun i _ => ?_
    --> i : Fin N;  x✝ : i ∈ univ
    --> ⊢ ∑ j ∈ univ.erase i, ∑ σ, sgn up σ * sgn up σ * u (σ i) (σ j) = ∑ σ, sgn up σ * sgn up σ * ∑ b, u (σ i) b
    rw [sum_erase _ (by simp [z]), sum_comm]; /-> ⊢ ∑ y, ∑ x, sgn up y * sgn up y * u (y i) (y x) = ∑ σ, sgn up σ * sgn up σ * ∑ b, u (σ i) b -/ simp only [← mul_sum, Equiv.sum_comp]
  rw [s2 (fun a b => CI L fun x y => Complex.normSq (φ a x) * Complex.normSq (φ b y) -
      (if (a.val < up ↔ b.val < up) then 1 else 0) * (conj (φ a x) * φ b x * (conj (φ b y) * φ a y)).re) fun a => by simp [← Complex.normSq_eq_conj_mul_self, CI],
    s1 fun a => ∫ x, (∫ y in cube 0 L, 1 / ‖x - y‖) * Complex.normSq (φ a x) ∂cm L,
    sum_congr rfl fun m _ => s1 fun a => ∫ x, 1 * Complex.normSq (g m a x) ∂cm L, ← mul_sum, ← sum_mul, hG] at key
  have nc := Complex.continuous_normSq
  --> nc : Continuous ⇑Complex.normSq
  have c1 (a) : HasInt ((cm L).prod (cm L)) (fun p => 1 / ‖p.1 - p.2‖ * Complex.normSq (φ a p.1)) (∫ x, (∫ y in cube 0 L, 1 / ‖x - y‖) * Complex.normSq (φ a x) ∂cm L) := by
    have := (CI_has L (fun x _ => Complex.normSq (φ a x)) (by fun_prop)).1
    --> this : Integrable (fun p => 1 / ‖p.1 - p.2‖ * Complex.normSq (φ a p.1)) ((cm L).prod (cm L))
    exact ⟨this, by rw [integral_prod _ this]; /-> ⊢ ∫ (x : Space), ∫ (y : Space), 1 / ‖(x, y).1 - (x, y).2‖ * Complex.normSq (φ a (x, y).1) ∂cm L ∂cm L = ∫ (x : Space), … ∂cm L -/ simp only [integral_mul_const]⟩
  have c2 := (HasInt.sum univ fun a _ => c1 a).mul rho
  --> c2 : HasInt ((cm L).prod (cm L)) (fun x => rho * ∑ i, 1 / ‖x.1 - x.2‖ * Complex.normSq (φ i x.1)) (rho * ∑ i, ∫ (x : Space), (∫ (y : Space) in cube 0 L, 1 / ‖x - y‖) * Complex.normSq (φ i x) ∂cm L)
  have fin := ((((HasInt.sum univ fun a _ => HasInt.sum univ fun b _ => CI_has L (fun x y => Complex.normSq (φ a x) * Complex.normSq (φ b y) -
      (if (a.val < up ↔ b.val < up) then 1 else 0) * (conj (φ a x) * φ b x * (conj (φ b y) * φ a y)).re) (by fun_prop)).sub c2).sub
      ⟨c2.1.swap, (integral_prod_swap _).trans c2.2⟩).add (HasInt.mul ⟨B, integral_prod _ B⟩ (rho ^ 2))).le
    ((CI_has L (fun x y => (∑ a, Complex.normSq (φ a x) - rho) * (∑ a, Complex.normSq (φ a y) - rho)) (by fun_prop)).sub
      (CI_has L (fun x y => ∑ a : Fin N, ∑ b : Fin N, (if (a.val < up ↔ b.val < up) then 1 else 0) * (conj (φ a x) * φ b x * (conj (φ b y) * φ a y)).re) (by fun_prop))) fun p => by
      --> p : Space × Space  ⊢ (long)
      simp only [Function.comp, Prod.swap, ← mul_sum, sum_sub_distrib, ← sum_mul, norm_sub_rev p.2]; linarith
  simp only [one_mul] at key fin
  refine le_of_mul_le_mul_left ?_ G0
  --> ⊢ G * (2 * E) ≤ G * (… - …)
  linear_combination key + mul_le_mul_of_nonneg_left fin G0.le
end Slater
end Gas
end

noncomputable section
namespace Gas
open MeasureTheory Filter Topology Real Finset
open scoped ContDiff RealInnerProductSpace
/-! The lowest energy is at most that of the Fermi sea. -/
section HF
open scoped ComplexConjugate
lemma ch_conj (t : ℝ) : conj (ch t) = ch (-t) := Complex.ext (by simp) (by simp)
lemma window1 : ∃ C, 0 ≤ C ∧ ∀ w l : ℝ, 0 < w → w ≤ l → ∃ θ : ℝ → ℝ, ContDiff ℝ ∞ θ ∧ (∀ t, |θ t| ≤ 1) ∧
    (∀ t ∉ Set.Icc 0 (l + w), θ t = 0) ∧ (∀ t ∈ Set.Icc w l, θ t = 1) ∧ (∀ s t, |θ s - θ t| ≤ C / w * |s - t|) ∧
    ∀ z : ℤ, ∫ t, (θ t : ℂ) ^ 2 * ch (l⁻¹ * z * t) = if z = 0 then (l : ℂ) else 0 := by
  obtain ⟨K, hK⟩ := (smoothTransition.contDiff (n := 1)).contDiffOn.exists_lipschitzOnWith (by simp) (convex_Icc (0 : ℝ) 1) isCompact_Icc
  --> K : NNReal;  hK : LipschitzOnWith K smoothTransition (Set.Icc 0 1)
  have lip (s t : ℝ) : |smoothTransition s - smoothTransition t| ≤ K * |s - t| := by
    rw [← smoothTransition.projIcc, ← smoothTransition.projIcc (x := t)]
    --> ⊢ |(↑(Set.projIcc 0 1 ⋯ s)).smoothTransition - (↑(Set.projIcc 0 1 ⋯ t)).smoothTransition| ≤ ↑K * |s - t|
    exact (hK.norm_sub_le (Subtype.prop _) (Subtype.prop _)).trans (by gcongr; /-> ⊢ ‖↑(Set.projIcc 0 1 ⋯ s) - ↑(Set.projIcc 0 1 ⋯ t)‖ ≤ |s - t| -/ exact Set.abs_projIcc_sub_projIcc _)
  refine ⟨π * K, by positivity, fun w l w0 wl => ?_⟩
  --> w l : ℝ;  w0 : 0 < w;  wl : w ≤ l
  --> ⊢ ∃ θ, ContDiff ℝ ∞ θ ∧ (∀ (t : ℝ), |θ t| ≤ 1) ∧ (∀ t ∉ Set.Icc 0 (l + w), θ t = 0) ∧ (∀ t ∈ Set.Icc w l, θ t = 1) ∧ (∀ (s t : ℝ), |θ s - θ t| ≤ π * ↑K / w * |s - t|) ∧ …
  have l0 := w0.trans_le wl
  --> l0 : 0 < l
  obtain ⟨θ, hθ⟩ : ∃ θ : ℝ → ℝ, ∀ t, θ t = sin (π / 2 * (smoothTransition (t / w) + smoothTransition ((t - l) / w))) := ⟨_, fun _ => rfl⟩
  have z {t : ℝ} (h : t ≤ 0) := smoothTransition.zero_of_nonpos (div_nonpos_of_nonpos_of_nonneg h w0.le)
  --> z : ∀ {t : ℝ}, t ≤ 0 → (t / w).smoothTransition = 0
  have o {t : ℝ} (h : w ≤ t) := smoothTransition.one_of_one_le ((one_le_div w0).2 h)
  --> o : ∀ {t : ℝ}, w ≤ t → (t / w).smoothTransition = 1
  have c : ContDiff ℝ ∞ θ := by have := smoothTransition.contDiff (n := ⊤); rw [funext hθ]; /-> this : ContDiff ℝ ∞ smoothTransition  ⊢ ContDiff ℝ ∞ fun x => sin (π / 2 * ((x / w).smoothTransition + ((x - l) / w).smoothTransition)) -/ fun_prop
  have v (t) (h : t ∉ Set.Icc 0 (l + w)) : θ t = 0 := by
    rcases not_and_or.1 h with h | h
    --> h : ¬0 ≤ t
    · rw [hθ, z (by linarith), z (by linarith)]; /-> ⊢ sin (π / 2 * (0 + 0)) = 0 -/ simp
    --> h : ¬t ≤ l + w
    · rw [hθ, o (by linarith), o (by linarith)]; /-> ⊢ sin (π / 2 * (1 + 1)) = 0 -/ norm_num
  have u (t) (h : t ∈ Set.Icc w l) : θ t = 1 := by rw [hθ, o h.1, z (by linarith [h.2])]; /-> ⊢ sin (π / 2 * (1 + 0)) = 1 -/ simp
  refine ⟨θ, c, fun t => hθ t ▸ abs_sin_le_one _, v, u, fun s t => ?_, fun m => ?_⟩
  --> s t : ℝ  ⊢ |θ s - θ t| ≤ π * ↑K / w * |s - t|
  · rw [hθ, hθ]
    --> ⊢ |sin (π / 2 * ((s / w).smoothTransition + ((s - l) / w).smoothTransition)) - sin (π / 2 * ((t / w).smoothTransition + ((t - l) / w).smoothTransition))| ≤ π * ↑K / w * |s - t|
    refine (abs_sin_sub_sin_le _ _).trans (abs_conv (abs_mul_le (abs_of_pos pi_div_two_pos).le (abs_add_le' (lip (s / w) (t / w)) (lip ((s - l) / w) ((t - l) / w)))) (by ring) (le_of_eq ?_))
    --> ⊢ π / 2 * (↑K * |s / w - t / w| + ↑K * |(s - l) / w - (t - l) / w|) = π * ↑K / w * |s - t|
    simp only [← sub_div, sub_sub_sub_cancel_right, abs_div, abs_of_pos w0]; /-> ⊢ π / 2 * (↑K * (|s - t| / w) + ↑K * (|s - t| / w)) = π * ↑K / w * |s - t| -/ ring
  --> m : ℤ  ⊢ ∫ (t : ℝ), ↑(θ t) ^ 2 * ch (l⁻¹ * ↑m * t) = if m = 0 then ↑l else 0
  have cc := c.continuous
  --> cc : Continuous θ
  have I (a b) : IntervalIntegrable (fun t => (θ t : ℂ) ^ 2 * ch (l⁻¹ * m * t)) volume a b := Continuous.intervalIntegrable (by fun_prop) _ _
  have per : ch (l⁻¹ * m * l) = 1 := by
    rw [show l⁻¹ * m * l = m by field_simp, ← Complex.exp_int_mul_two_pi_mul_I (-m), ch]; push_cast; /-> ⊢ Complex.exp (-2 * ↑π * Complex.I * ↑m) = Complex.exp (-↑m * (2 * ↑π * Complex.I)) -/ ring_nf
  rw [← setIntegral_eq_integral_of_forall_compl_eq_zero (s := Set.Icc 0 (l + w)) fun t h => by simp [v t h], integral_Icc_eq_integral_Ioc,
    ← intervalIntegral.integral_of_le (by linarith), ← intervalIntegral.integral_add_adjacent_intervals (I 0 l) (I _ _),
    ← intervalIntegral.integral_add_adjacent_intervals (I 0 w) (I _ _), add_right_comm]
  --> ⊢ ((∫ (x : ℝ) in 0..w, ↑(θ x) ^ 2 * ch (l⁻¹ * ↑m * x)) + ∫ (x : ℝ) in l..l + w, ↑(θ x) ^ 2 * ch (l⁻¹ * ↑m * x)) + ∫ (x : ℝ) in w..l, ↑(θ x) ^ 2 * ch (l⁻¹ * ↑m * x) = if m = 0 then ↑l else 0
  have sh := intervalIntegral.integral_comp_add_left (a := 0) (b := w) (fun t => (θ t : ℂ) ^ 2 * ch (l⁻¹ * m * t)) l
  --> sh : ∫ (x : ℝ) in 0..w, ↑(θ (l + x)) ^ 2 * ch (l⁻¹ * ↑m * (l + x)) = ∫ (x : ℝ) in l + 0..l + w, ↑(θ x) ^ 2 * ch (l⁻¹ * ↑m * x)
  rw [add_zero] at sh
  --> sh : … = ∫ (x : ℝ) in l..l + w, ↑(θ x) ^ 2 * ch (l⁻¹ * ↑m * x)
  rw [← sh, ← intervalIntegral.integral_add (I _ _) (Continuous.intervalIntegrable (by fun_prop) _ _),
    intervalIntegral.integral_congr (g := fun t => ch (l⁻¹ * m * t)) fun t ht => ?_,
    intervalIntegral.integral_congr (a := w) (g := fun t => ch (l⁻¹ * m * t)) fun t ht => by simp [u t (Set.uIcc_of_le wl ▸ ht)],
    intervalIntegral.integral_add_adjacent_intervals (Continuous.intervalIntegrable (by fun_prop) _ _) (Continuous.intervalIntegrable (by fun_prop) _ _)]
  --> ⊢ ∫ (x : ℝ) in 0..l, ch (l⁻¹ * ↑m * x) = if m = 0 then ↑l else 0
  · split_ifs with h
    --> h : m = 0  ⊢ ∫ (x : ℝ) in 0..l, ch (l⁻¹ * ↑m * x) = ↑l
    · simp [h, ch]
    --> h : ¬m = 0  ⊢ ∫ (x : ℝ) in 0..l, ch (l⁻¹ * ↑m * x) = 0
    simp only [ch, Complex.ofReal_mul (l⁻¹ * m), ← mul_assoc] at per ⊢
    --> per : Complex.exp (-2 * ↑π * Complex.I * ↑(l⁻¹ * ↑m) * ↑l) = 1
    --> ⊢ ∫ (x : ℝ) in 0..l, Complex.exp (-2 * ↑π * Complex.I * ↑(l⁻¹ * ↑m) * ↑x) = 0
    rw [integral_exp_mul_complex (by simp [h, l0.ne', pi_ne_zero]), per]; /-> ⊢ (1 - Complex.exp (-2 * ↑π * Complex.I * ↑(l⁻¹ * ↑m) * ↑0)) / (-2 * ↑π * Complex.I * ↑(l⁻¹ * ↑m)) = 0 -/ simp
  --> t : ℝ;  ht : t ∈ Set.uIcc 0 w
  --> ⊢ ↑(θ t) ^ 2 * ch (l⁻¹ * ↑m * t) + ↑(θ (l + t)) ^ 2 * ch (l⁻¹ * ↑m * (l + t)) = (fun t => ch (l⁻¹ * ↑m * t)) t
  rw [Set.uIcc_of_le w0.le] at ht
  --> ht : t ∈ Set.Icc 0 w
  simp only [mul_add (l⁻¹ * m), ch_add, per, hθ, add_sub_cancel_left]
  --> ⊢ ↑(sin (π / 2 * ((t / w).smoothTransition + ((t - l) / w).smoothTransition))) ^ 2 * ch (l⁻¹ * ↑m * t) + ↑(sin (π / 2 * (((l + t) / w).smoothTransition + (t / w).smoothTransition))) ^ 2 * (1 * ch (l⁻¹ * ↑m * t)) = ch (l⁻¹ * ↑m * t)
  rw [z (t := t - l) (by linarith [ht.2]), o (t := l + t) (by linarith [ht.1]), add_zero, mul_one_add, add_comm (π / 2), sin_add_pi_div_two, one_mul, ← add_mul]
  --> ⊢ (↑(sin (π / 2 * (t / w).smoothTransition)) ^ 2 + ↑(cos (π / 2 * (t / w).smoothTransition)) ^ 2) * ch (l⁻¹ * ↑m * t) = ch (l⁻¹ * ↑m * t)
  simp
def zv (z : Fin 3 → ℤ) : Space := WithLp.toLp 2 fun a => z a
lemma window3 : ∃ C, ∀ w l : ℝ, 0 < w → w ≤ l → ∃ T : Sm Space, Van (cube 0 (l + w)) T ∧ (∀ x, |T x| ≤ 1) ∧ (∀ x ∈ cube w l, T x = 1) ∧
    (∀ a x, |D (ee a) T x| ≤ C / w) ∧ ∀ z, ∫ x, (T x : ℂ) ^ 2 * ch ⟪l⁻¹ • zv z, x⟫ = if z = 0 then (l : ℂ) ^ 3 else 0 := by
  obtain ⟨C, C0, h⟩ := window1
  --> C : ℝ;  C0 : 0 ≤ C
  --> h : ∀ (w l : ℝ), 0 < w → w ≤ l → ∃ θ, ContDiff ℝ ∞ θ ∧ (∀ (t : ℝ), |θ t| ≤ 1) ∧ (∀ t ∉ Set.Icc 0 (l + w), θ t = 0) ∧ (∀ t ∈ Set.Icc w l, θ t = 1) ∧ (∀ (s t : ℝ), |θ s - θ t| ≤ C / w * |s - t|) ∧ ∀ (z : ℤ), ∫ (t : ℝ), ↑(θ t) ^ 2 * ch (l⁻¹ * ↑z * t) = if z = 0 then ↑l else 0
  refine ⟨3 * C, fun w l w0 wl => ?_⟩
  --> w l : ℝ;  w0 : 0 < w;  wl : w ≤ l
  --> ⊢ ∃ T, Van (cube 0 (l + w)) T ∧ (∀ (x : Space), |T x| ≤ 1) ∧ (∀ x ∈ cube w l, T x = 1) ∧ (∀ (a : Fin 3) (x : Space), |((D (ee a)) T) x| ≤ 3 * C / w) ∧ …
  obtain ⟨θ, c, b, v, u, lip, I⟩ := h w l w0 wl
  --> θ : ℝ → ℝ;  c : ContDiff ℝ ∞ θ;  b : ∀ (t : ℝ), |θ t| ≤ 1;  v : ∀ t ∉ Set.Icc 0 (l + w), θ t = 0
  --> u : ∀ t ∈ Set.Icc w l, θ t = 1;  lip : ∀ (s t : ℝ), |θ s - θ t| ≤ C / w * |s - t|
  --> I : ∀ (z : ℤ), ∫ (t : ℝ), ↑(θ t) ^ 2 * ch (l⁻¹ * ↑z * t) = if z = 0 then ↑l else 0
  obtain ⟨T, hT⟩ : ∃ T : Sm Space, ∀ x, T x = ∏ a, θ (x a) :=
    ⟨sm (fun x : Space => ∏ a, θ (x a)) (contDiff_prod fun a _ => c.comp (by fun_prop)), fun _ => rfl⟩
  refine ⟨T, fun x hx => ?_, fun x => ?_, fun x hx => ?_, fun a x => ?_, fun z => ?_⟩
  --> x : Space;  hx : x ∉ cube 0 (l + w)  ⊢ T x = 0
  · obtain ⟨a, ha⟩ := not_forall.1 hx; rw [hT]; /-> a : Fin 3;  ha : x.ofLp a ∉ Set.Icc 0 (l + w)  ⊢ ∏ a, θ (x.ofLp a) = 0 -/ exact prod_eq_zero (mem_univ a) (v _ ha)
  --> x : Space  ⊢ |T x| ≤ 1
  · rw [hT, abs_prod]; /-> ⊢ ∏ x_1, |θ (x.ofLp x_1)| ≤ 1 -/ exact prod_le_one (fun _ _ => abs_nonneg _) fun _ _ => b _
  --> x : Space;  hx : x ∈ cube w l  ⊢ T x = 1
  · rw [hT]; /-> ⊢ ∏ a, θ (x.ofLp a) = 1 -/ exact prod_eq_one fun a _ => u _ (hx a)
  --> a : Fin 3;  x : Space  ⊢ |((D (ee a)) T) x| ≤ 3 * C / w
  · refine ((fderiv ℝ T x).unit_le_opNorm _ (norm_ee a).le).trans (norm_fderiv_le_of_lip' ℝ (by positivity) (.of_forall fun y => ?_))
    --> y : Space  ⊢ ‖T y - T x‖ ≤ 3 * C / w * ‖y - x‖
    have d (a) := (lip (y a) (x a)).trans (mul_le_mul_of_nonneg_left (coord_le (y - x) a) (by positivity))
    --> d : ∀ (a : Fin 3), |θ (y.ofLp a) - θ (x.ofLp a)| ≤ C / w * ‖y - x‖
    exact abs_conv (abs_add_le' (abs_add_le' (abs_mul_le (d 0) (abs_mul_le (b (y 1)) (b (y 2)))) (abs_mul_le (d 1) (abs_mul_le (b (x 0)) (b (y 2)))))
      (abs_mul_le (d 2) (abs_mul_le (b (x 0)) (b (x 1))))) (by simp only [hT, Fin.prod_univ_three]; ring) (le_of_eq (by ring))
  --> z : Fin 3 → ℤ
  rw [← (PiLp.volume_preserving_toLp (Fin 3)).integral_comp (MeasurableEquiv.toLp 2 _).measurableEmbedding]
  --> ⊢ ∫ (x : Fin 3 → ℝ), ↑(T (WithLp.toLp 2 x)) ^ 2 * ch ⟪l⁻¹ • zv z, WithLp.toLp 2 x⟫ ∂volume = if z = 0 then ↑l ^ 3 else 0
  refine (integral_congr_ae (.of_forall fun x => ?_)).trans ((integral_fintype_prod_volume_eq_prod fun a t => (θ t : ℂ) ^ 2 * ch (l⁻¹ * z a * t)).trans ?_)
  --> x : Fin 3 → ℝ
  --> ⊢ ↑(T (WithLp.toLp 2 x)) ^ 2 * ch ⟪l⁻¹ • zv z, WithLp.toLp 2 x⟫ = ∏ i, ↑(θ (x i)) ^ 2 * ch (l⁻¹ * ↑(z i) * x i)
  · simp only [hT, inner3, Fin.prod_univ_three, Fin.sum_univ_three, ch_add, zv, PiLp.smul_apply, smul_eq_mul]; push_cast; /-> ⊢ (↑(θ (x 0)) * ↑(θ (x 1)) * ↑(θ (x 2))) ^ 2 * (ch (l⁻¹ * ↑(z 0) * x 0) * ch (l⁻¹ * ↑(z 1) * x 1) * ch (l⁻¹ * ↑(z 2) * x 2)) = ↑(θ (x 0)) ^ 2 * ch (l⁻¹ * ↑(z 0) * x 0) * (↑(θ (x 1)) ^ 2 * ch (l⁻¹ * ↑(z 1) * x 1)) * (↑(θ (x 2)) ^ 2 * ch (l⁻¹ * ↑(z 2) * x 2)) -/ ring
  --> ⊢ ∏ i, ∫ (x : ℝ), ↑(θ x) ^ 2 * ch (l⁻¹ * ↑(z i) * x) = if z = 0 then ↑l ^ 3 else 0
  · simp [I, prod_ite_zero, funext_iff]

lemma HasInt.conv {f g : Space → ℝ} {a b : ℝ} (h : HasInt volume f a) (k : HasInt volume g b) :
    HasInt (volume.prod volume) (fun p : Space × Space => f p.2 * g (p.1 - p.2)) (a * b) := by
  have I : Integrable (fun p : Space × Space => f p.2 * g (p.1 - p.2)) (volume.prod volume) := h.1.convolution_integrand (ContinuousLinearMap.mul ℝ ℝ) k.1
  refine ⟨I, ?_⟩
  --> ⊢ ∫ (x : Space × Space), (fun p => f p.2 * g (p.1 - p.2)) x ∂volume.prod volume = a * b
  rw [integral_prod_symm _ I]; /-> ⊢ ∫ (y : Space) (x : Space), f (x, y).2 * g ((x, y).1 - (x, y).2) = a * b -/ simp only [integral_const_mul, integral_sub_right_eq_self, k.2, integral_mul_const, h.2]
lemma CI_ind (L : ℝ) (u : Space → Space → ℝ) (h : Continuous fun p : Space × Space => u p.1 p.2) :
    HasInt (volume.prod volume) ((cube 0 L ×ˢ cube 0 L).indicator fun p => 1 / ‖p.1 - p.2‖ * u p.1 p.2) (CI L u) :=
  HasInt.ind (by rw [← Measure.prod_restrict]; exact CI_has L u h) ((cube_meas _ _).prod (cube_meas _ _))
def Xc (R : ℝ) (g : Space → ℝ) : ℝ := ∫ r in Metric.closedBall 0 R, 1 / ‖r‖ * g r ^ 2
lemma Xc_has (R : ℝ) {g : Space → ℝ} (h : Continuous g) : HasInt volume ((Metric.closedBall 0 R).indicator fun r => 1 / ‖r‖ * g r ^ 2) (Xc R g) :=
  (hasInt ((inv_loc.integrableOn_isCompact (isCompact_closedBall 0 R)).mul_continuousOn (h.fun_pow 2).continuousOn (isCompact_closedBall _ _))).ind measurableSet_closedBall
def RS (l : ℝ) (S : Finset (Fin 3 → ℤ)) (F : Space → ℝ) : ℝ := (∑ z ∈ S, F (l⁻¹ • zv z)) / l ^ 3

lemma trial : ∃ C, ∀ (n : ℕ) (w l R α : ℝ) (A B : Finset (Fin 3 → ℤ)) (N : ℕ), N = #A + #B → (N : ℝ) = n ^ 3 → 0 < N → 0 < w → 0 ≤ R → w + 2 * R ≤ l → l + w = Ln n → 0 < α →
    ∀ E, (∀ f : Sm (Cfg N), St (Ln n) #A f → E ≤ energy (coulomb n) f) → ∀ M S, M = N / l ^ 3 → S = M * ((l + w) ^ 3 - (l - w) ^ 3) →
    2 * E ≤ 3 * (C / w) ^ 2 * S + 4 * π ^ 2 * l ^ 3 * (RS l A (‖·‖ ^ 2) + RS l B (‖·‖ ^ 2)) + 2 * S * (M * (π / α ^ 2) + 2 * α / √π * (2 * S)) -
      (l - R - (w + R)) ^ 3 * (Xc R (fun r => RS l A fun p => cos (2 * π * ⟪p, r⟫)) + Xc R fun r => RS l B fun p => cos (2 * π * ⟪p, r⟫)) := by
  obtain ⟨C, hC⟩ := window3
  --> C : ℝ
  --> hC : ∀ (w l : ℝ), 0 < w → w ≤ l → ∃ T, Van (cube 0 (l + w)) T ∧ (∀ (x : Space), |T x| ≤ 1) ∧ (∀ x ∈ cube w l, T x = 1) ∧ (∀ (a : Fin 3) (x : Space), |((D (ee a)) T) x| ≤ C / w) ∧ ∀ (z : Fin 3 → ℤ), ∫ (x : Space), ↑(T x) ^ 2 * ch ⟪l⁻¹ • zv z, x⟫ = if z = 0 then ↑l ^ 3 else 0
  refine ⟨C, fun n w l R α A B N hN Nn N0 w0 R0 wl hL α0 E hE M S hM hS => ?_⟩
  --> n : ℕ;  w l R α : ℝ;  A B : Finset (Fin 3 → ℤ);  N : ℕ;  hN : N = #A + #B;  Nn : ↑N = ↑n ^ 3
  --> N0 : 0 < N;  w0 : 0 < w;  R0 : 0 ≤ R;  wl : w + 2 * R ≤ l;  hL : l + w = Ln n;  α0 : 0 < α;  E : ℝ
  --> hE : ∀ (f : Sm (Cfg N)), St (Ln n) (#A) f → E ≤ energy (coulomb n) ⇑f;  M S : ℝ;  hM : M = ↑N / l ^ 3
  --> hS : S = M * ((l + w) ^ 3 - (l - w) ^ 3)
  have l0 : 0 < l := by linarith
  obtain ⟨T, v, b, u, d, I⟩ := hC w l w0 (by linarith)
  --> T : Sm Space;  v : Van (cube 0 (l + w)) T;  b : ∀ (x : Space), |T x| ≤ 1;  u : ∀ x ∈ cube w l, T x = 1
  --> d : ∀ (a : Fin 3) (x : Space), |((D (ee a)) T) x| ≤ C / w
  --> I : ∀ (z : Fin 3 → ℤ), ∫ (x : Space), ↑(T x) ^ 2 * ch ⟪l⁻¹ • zv z, x⟫ = if z = 0 then ↑l ^ 3 else 0
  obtain ⟨z, zi, zA, zB⟩ : ∃ z : Fin N → Fin 3 → ℤ, (∀ a b : Fin N, (a.val < #A ↔ b.val < #A) → z b = z a → a = b) ∧
      (∀ F : _ → ℝ, ∑ a : Fin N, (if a.val < #A then F (z a) else 0) = ∑ y ∈ A, F y) ∧ ∀ F : _ → ℝ, ∑ a : Fin N, (if a.val < #A then 0 else F (z a)) = ∑ y ∈ B, F y := by
    subst hN
    --> Nn : ↑(#A + #B) = ↑n ^ 3;  N0 : 0 < #A + #B
    --> hE : ∀ (f : Sm (Cfg (#A + #B))), St (Ln n) (#A) f → E ≤ energy (coulomb n) ⇑f
    --> hM : M = ↑(#A + #B) / l ^ 3  ⊢ ∃ z, (∀ (a b : Fin (#A + #B)), …) ∧ …
    refine ⟨Fin.append (fun i => (A.equivFin.symm i).1) fun i => (B.equivFin.symm i).1, fun a b => ?_, fun F => ?_, fun F => ?_⟩
    --> a b : Fin (#A + #B)
    --> ⊢ (↑a < #A ↔ ↑b < #A) → Fin.append (fun i => ↑(A.equivFin.symm i)) (fun i => ↑(B.equivFin.symm i)) b = Fin.append (fun i => ↑(A.equivFin.symm i)) (fun i => ↑(B.equivFin.symm i)) a → a = b
    · induction a using Fin.addCases <;> induction b using Fin.addCases <;> simp +contextual
    --> F : (Fin 3 → ℤ) → ℝ
    --> ⊢ (∑ a, if ↑a < #A then F (Fin.append (fun i => ↑(A.equivFin.symm i)) (fun i => ↑(B.equivFin.symm i)) a) else 0) = ∑ y ∈ A, F y
    · rw [← sum_coe_sort A, ← A.equivFin.symm.sum_comp]; /-> ⊢ … = ∑ i, F ↑(A.equivFin.symm i) -/ simp [Fin.sum_univ_add]
    --> F : (Fin 3 → ℤ) → ℝ
    --> ⊢ (∑ a, if ↑a < #A then 0 else F (Fin.append (fun i => ↑(A.equivFin.symm i)) (fun i => ↑(B.equivFin.symm i)) a)) = ∑ y ∈ B, F y
    · rw [← sum_coe_sort B, ← B.equivFin.symm.sum_comp]; /-> ⊢ … = ∑ i, F ↑(B.equivFin.symm i) -/ simp [Fin.sum_univ_add]
  --> z : Fin N → Fin 3 → ℤ;  zi : ∀ (a b : Fin N), (↑a < #A ↔ ↑b < #A) → z b = z a → a = b
  --> zA : ∀ (F : (Fin 3 → ℤ) → ℝ), (∑ a, if ↑a < #A then F (z a) else 0) = ∑ y ∈ A, F y
  --> zB : ∀ (F : (Fin 3 → ℤ) → ℝ), (∑ a, if ↑a < #A then 0 else F (z a)) = ∑ y ∈ B, F y
  obtain ⟨c, hc⟩ : ∃ c : ℝ, c ^ 2 = (l ^ 3)⁻¹ := ⟨_, sq_sqrt (by positivity)⟩
  obtain ⟨p, hp⟩ : ∃ p : Fin N → Space, ∀ a, l⁻¹ • zv (z a) = p a := ⟨_, fun _ => rfl⟩
  obtain ⟨φ, hφ⟩ : ∃ φ : Fin N → Space → ℂ, ∀ a x, φ a x = (c * T x : ℝ) * ch ⟪p a, x⟫ := ⟨_, fun _ _ => rfl⟩
  have rL := rho_L n; rw [← hL, ← Nn] at rL
  --> rL : rho * (l + w) ^ 3 = ↑N
  have r0 := rho_pos
  --> r0 : 0 < rho
  have hs (a) : ContDiff ℝ ∞ (φ a) := by
    rw [funext (hφ a)]
    --> ⊢ ContDiff ℝ ∞ fun x => ↑(c * T x) * ch ⟪p a, x⟫
    exact (Complex.ofRealCLM.contDiff.comp (contDiff_const.mul T.cd)).mul (contDiff_const.mul (Complex.ofRealCLM.contDiff.comp (contDiff_const.inner ℝ contDiff_id))).cexp
  have cc (a) := (hs a).continuous
  --> cc : ∀ (a : Fin N), Continuous (φ a)
  have on (a b : Fin N) (h : a.val < #A ↔ b.val < #A) : ∫ x, conj (φ a x) * φ b x ∂cm (l + w) = if a = b then 1 else 0 := by
    rw [setIntegral_eq_integral_of_forall_compl_eq_zero fun x hx => by simp [hφ, v x hx]]
    --> ⊢ ∫ (x : Space), (starRingEnd ℂ) (φ a x) * φ b x ∂volume = if a = b then 1 else 0
    trans (c ^ 2 : ℝ) * ∫ x, (T x : ℂ) ^ 2 * ch ⟪l⁻¹ • zv (z b - z a), x⟫
    --> ⊢ … = ↑(c ^ 2) * ∫ (x : Space), ↑(T x) ^ 2 * ch ⟪l⁻¹ • zv (z b - z a), x⟫
    · rw [← integral_const_mul, show zv (z b - z a) = zv (z b) - zv (z a) by ext; simp [zv], smul_sub, hp, hp]; congr 1; funext x
      --> x : Space  ⊢ (starRingEnd ℂ) (φ a x) * φ b x = ↑(c ^ 2) * (↑(T x) ^ 2 * ch ⟪p b - p a, x⟫)
      rw [inner_sub_left, sub_eq_add_neg, ch_add, hφ, hφ, map_mul, ch_conj, Complex.conj_ofReal]; push_cast; /-> ⊢ ↑c * ↑(T x) * ch (-⟪p a, x⟫) * (↑c * ↑(T x) * ch ⟪p b, x⟫) = ↑c ^ 2 * (↑(T x) ^ 2 * (ch ⟪p b, x⟫ * ch (-⟪p a, x⟫))) -/ ring
    --> ⊢ ↑(c ^ 2) * ∫ (x : Space), ↑(T x) ^ 2 * ch ⟪l⁻¹ • zv (z b - z a), x⟫ = if a = b then 1 else 0
    · rw [I, hc]; by_cases e : a = b
      --> e : a = b  ⊢ (↑(l ^ 3)⁻¹ * if z b - z a = 0 then ↑l ^ 3 else 0) = if a = b then 1 else 0
      · simp [e, l0.ne']
      --> e : ¬a = b  ⊢ (↑(l ^ 3)⁻¹ * if z b - z a = 0 then ↑l ^ 3 else 0) = if a = b then 1 else 0
      · simp [e, sub_eq_zero, mt (zi a b h) e]
  have key := slater (φ := φ) hs (fun a x hx => by simp [hφ, v x (hL ▸ hx)]) ⟨0, N0⟩ (hL ▸ on)
    (g := fun m a x => c * (D (ee m) T x - (2 * π * p a m * T x : ℝ) * Complex.I) * ch ⟪p a, x⟫) (fun _ _ => by fun_prop) (fun m a x => by
      --> m : Fin 3;  a : Fin N;  x : Space
      --> ⊢ HasDerivAt (fun t => φ a (x + t • ee m)) (↑c * (↑(((D (ee m)) T) x) - ↑(2 * π * (p a).ofLp m * T x) * Complex.I) * ch ⟪p a, x⟫) 0
      simp only [hφ]
      --> ⊢ HasDerivAt (fun t => ↑(c * T (x + t • ee m)) * ch ⟪p a, x + t • ee m⟫) … 0
      refine (((T.curve (line_deriv x (ee m) 0)).const_mul c).ofReal_comp.fun_mul
        ((((hasDerivAt_const _ (p a)).inner ℝ (line_deriv x (ee m) 0)).ofReal_comp.const_mul _).cexp)).congr_deriv ?_
      --> ⊢ ↑(c * ((D (ee m)) T) (x + 0 • ee m)) * Complex.exp (-2 * ↑π * Complex.I * ↑⟪p a, x + 0 • ee m⟫) + ↑(c * T (x + 0 • ee m)) * (Complex.exp (-2 * ↑π * Complex.I * ↑⟪p a, x + 0 • ee m⟫) * (-2 * ↑π * Complex.I * ↑(⟪p a, ee m⟫ + ⟪0, x + 0 • ee m⟫))) = … * ch ⟪p a, x⟫
      simp [ch]; ring) hE
  --> key : 2 * E ≤ (∑ m, ∑ a, ∫ (x : Space), Complex.normSq (↑c * (↑(((D (ee m)) T) x) - ↑(2 * π * (p a).ofLp m * T x) * Complex.I) * ch ⟪p a, x⟫) ∂cm (Ln n) + CI (Ln n) fun x y => (∑ a, Complex.normSq (φ a x) - rho) * (∑ a, Complex.normSq (φ a y) - rho)) - CI (Ln n) fun x y => ∑ a, ∑ b, (if ↑a < #A ↔ ↑b < #A then 1 else 0) * ((starRingEnd ℂ) (φ a x) * φ b x * ((starRingEnd ℂ) (φ b y) * φ a y)).re
  have nc := Complex.continuous_normSq
  --> nc : Continuous ⇑Complex.normSq
  have n0 (t) : Complex.normSq (ch t) = 1 := by simp [Complex.normSq_eq_norm_sq]
  have n1 (a x) : Complex.normSq (φ a x) = c ^ 2 * T x ^ 2 := by simp [hφ, n0]; /-> ⊢ c * c * (T x * T x) = c ^ 2 * T x ^ 2 -/ ring
  have inn {x} (h : x ∈ cube w l) : x ∈ cube 0 (l + w) := cube_near (R := 0) h (by simp) (by linarith) (by linarith)
  have J1 := cube_ind (a := 0) (b := l + w) (by linarith)
  --> J1 : HasInt volume ((cube 0 (l + w)).indicator fun x => 1) ((l + w - 0) ^ 3)
  have J2 := J1.sub (cube_ind (a := w) (b := l) (by linarith))
  --> J2 : HasInt volume (fun x => (cube 0 (l + w)).indicator (fun x => 1) x - (cube w l).indicator (fun x => 1) x) ((l + w - 0) ^ 3 - (l - w) ^ 3)
  rw [← hL] at key
  --> key : 2 * E ≤ (∑ m, ∑ a, ∫ (x : Space), … ∂cm (l + w) + CI (l + w) …) - CI (l + w) …
  refine key.trans (sub_le_sub (add_le_add ?_ ?_) ?_) <;> clear key
  --> ⊢ ∑ m, ∑ a, ∫ (x : Space), Complex.normSq (↑c * (↑(((D (ee m)) T) x) - ↑(2 * π * (p a).ofLp m * T x) * Complex.I) * ch ⟪p a, x⟫) ∂cm (l + w) ≤ …
  · refine (sum_le_sum fun m _ => sum_le_sum fun a _ => ((cube_has (by fun_prop) _).ind (cube_meas _ _)).le ((J2.mul (c ^ 2 * (C / w) ^ 2)).add
      ((HasInt.ind (v := 1) ⟨(cube_has (f := fun x => Complex.normSq (φ a x)) (by fun_prop) (l + w)).1, ?_⟩ (cube_meas _ _)).mul (4 * π ^ 2 * p a m ^ 2))) fun x => ?_).trans_eq ?_
    --> m : Fin 3;  x✝¹ : m ∈ univ;  a : Fin N;  x✝ : a ∈ univ
    --> ⊢ ∫ (x : Space) in cube 0 (l + w), Complex.normSq (φ a x) = 1
    · simpa [← Complex.normSq_eq_conj_mul_self, integral_complex_ofReal] using on a a .rfl
    --> m : Fin 3;  x✝¹ : m ∈ univ;  a : Fin N;  x✝ : a ∈ univ;  x : Space
    --> ⊢ (cube 0 (l + w)).indicator (fun x => …) x ≤ c ^ 2 * (C / w) ^ 2 * ((cube 0 (l + w)).indicator (fun x => 1) x - (cube w l).indicator (fun x => 1) x) + 4 * π ^ 2 * (p a).ofLp m ^ 2 * (cube 0 (l + w)).indicator (fun x => Complex.normSq (φ a x)) x
    · by_cases h : x ∈ cube 0 (l + w)
      swap; /-> h : x ∉ cube 0 (l + w) -/ simp [h, mt inn h]
      --> h : x ∈ cube 0 (l + w)
      simp only [Set.indicator_of_mem h, n1, map_mul, n0]
      --> ⊢ Complex.normSq ↑c * Complex.normSq … * 1 ≤ c ^ 2 * (C / w) ^ 2 * (1 - (cube w l).indicator (fun x => 1) x) + 4 * π ^ 2 * (p a).ofLp m ^ 2 * (c ^ 2 * T x ^ 2)
      by_cases k : x ∈ cube w l
      --> k : x ∈ cube w l
      · have : IsLocalMax T x := .of_forall fun y => (le_abs_self _).trans ((b y).trans (u x k).ge)
        simp [k, D_apply, this.fderiv_eq_zero]; /-> ⊢ c * c * (2 * 2 * (π * π) * ((p a).ofLp m * (p a).ofLp m) * (T x * T x)) ≤ … -/ linarith
      --> k : x ∉ cube w l
      · simp [k, Complex.normSq_apply]
        --> ⊢ c * c * (((D (ee m)) T) x * ((D (ee m)) T) x + 2 * π * (p a).ofLp m * T x * (2 * π * (p a).ofLp m * T x)) ≤ c ^ 2 * (C / w) ^ 2 + …
        linarith [mul_le_mul_of_nonneg_left ((le_abs_self _).trans (abs_mul_le (d m x) (d m x))) (sq_nonneg c)]
    --> ⊢ ∑ i, ∑ i_1, (c ^ 2 * (C / w) ^ 2 * ((l + w - 0) ^ 3 - (l - w) ^ 3) + 4 * π ^ 2 * (p i_1).ofLp i ^ 2 * 1) = …
    · rw [sum_comm, RS, RS, ← add_div, ← zA, ← zB, ← sum_add_distrib, hS, hM, hc]
      --> ⊢ ∑ y, ∑ x, ((l ^ 3)⁻¹ * (C / w) ^ 2 * ((l + w - 0) ^ 3 - (l - w) ^ 3) + 4 * π ^ 2 * (p y).ofLp x ^ 2 * 1) = 3 * (C / w) ^ 2 * (↑N / l ^ 3 * ((l + w) ^ 3 - (l - w) ^ 3)) + 4 * π ^ 2 * l ^ 3 * ((∑ x, ((if ↑x < #A then ‖l⁻¹ • zv (z x)‖ ^ 2 else 0) + if ↑x < #A then 0 else ‖l⁻¹ • zv (z x)‖ ^ 2)) / l ^ 3)
      simp only [ite_add_ite, add_zero, zero_add, ite_self, hp]
      --> ⊢ ∑ x, ∑ x_1, (… + 4 * π ^ 2 * (p x).ofLp x_1 ^ 2 * 1) = … + 4 * π ^ 2 * l ^ 3 * ((∑ x, ‖p x‖ ^ 2) / l ^ 3)
      simp only [mul_one, sum_add_distrib, ← mul_sum, ← norm3]; simp; /-> ⊢ (l ^ 3)⁻¹ * (C / w) ^ 2 * (↑N * (3 * (l + w) ^ 3) - ↑N * (3 * (l - w) ^ 3)) + 4 * π ^ 2 * ∑ i, ‖p i‖ ^ 2 = … + 4 * π ^ 2 * l ^ 3 * ((∑ i, ‖p i‖ ^ 2) / l ^ 3) -/ field_simp
  --> ⊢ (CI (l + w) fun x y => (∑ a, Complex.normSq (φ a x) - rho) * (∑ a, Complex.normSq (φ a y) - rho)) ≤ …
  · have e (x) : ∑ a, Complex.normSq (φ a x) = M * T x ^ 2 := by simp [n1, hM, hc]; /-> ⊢ ↑N * ((l ^ 3)⁻¹ * T x ^ 2) = ↑N / l ^ 3 * T x ^ 2 -/ ring
    have Ml : M * l ^ 3 = N := by rw [hM]; /-> ⊢ ↑N / l ^ 3 * l ^ 3 = ↑N -/ field_simp
    have rM : rho ≤ M := le_of_mul_le_mul_right (a := l ^ 3) (by rw [Ml, ← rL]; gcongr; linarith) (by positivity)
    have M0 := r0.trans_le rM
    --> M0 : 0 < M
    obtain ⟨τ, s, hτ, s1, t0, t1⟩ : ∃ τ s, HasInt volume τ s ∧ s ≤ 2 * S ∧ (∀ x, 0 ≤ τ x) ∧ ∀ x ∈ cube 0 (l + w), |M * T x ^ 2 - rho| ≤ M ∧ |M * T x ^ 2 - rho| ≤ τ x := by
      refine ⟨_, _, (J1.mul (M - rho)).add (J2.mul M), ?_, fun x => ?_, fun x h => ?_⟩
      --> ⊢ (M - rho) * (l + w - 0) ^ 3 + M * ((l + w - 0) ^ 3 - (l - w) ^ 3) ≤ 2 * S
      · linarith [show M * (l - w) ^ 3 ≤ M * l ^ 3 by gcongr <;> linarith]
      --> x : Space
      --> ⊢ 0 ≤ (M - rho) * (cube 0 (l + w)).indicator (fun x => 1) x + M * ((cube 0 (l + w)).indicator (fun x => 1) x - (cube w l).indicator (fun x => 1) x)
      · by_cases k : x ∈ cube w l
        --> k : x ∈ cube w l
        · simp [k, inn k, rM]
        --> k : x ∉ cube w l
        · by_cases h : x ∈ cube 0 (l + w) <;> simp [h, k]; /-> h : x ∈ cube 0 (l + w)  ⊢ 0 ≤ M - rho + M -/ linarith
      --> x : Space;  h : x ∈ cube 0 (l + w)
      --> ⊢ |M * T x ^ 2 - rho| ≤ M ∧ |M * T x ^ 2 - rho| ≤ (M - rho) * (cube 0 (l + w)).indicator (fun x => 1) x + M * ((cube 0 (l + w)).indicator (fun x => 1) x - (cube w l).indicator (fun x => 1) x)
      have : |M * T x ^ 2 - rho| ≤ M := by rw [abs_le]; /-> ⊢ -M ≤ M * T x ^ 2 - rho ∧ M * T x ^ 2 - rho ≤ M -/ constructor <;> nlinarith [sq_nonneg (T x), (sq_le_one_iff_abs_le_one _).2 (b x)]
      refine ⟨this, ?_⟩
      --> ⊢ |M * T x ^ 2 - rho| ≤ (M - rho) * (cube 0 (l + w)).indicator (fun x => 1) x + M * ((cube 0 (l + w)).indicator (fun x => 1) x - (cube w l).indicator (fun x => 1) x)
      by_cases k : x ∈ cube w l
      --> k : x ∈ cube w l
      · simp [k, h, u x k, abs_of_nonneg (sub_nonneg.2 rM)]
      --> k : x ∉ cube w l
      · simp [k, h]; /-> ⊢ |M * T x ^ 2 - rho| ≤ M - rho + M -/ linarith
    have s0 := hτ.nonneg t0
    --> s0 : 0 ≤ s
    have V : HasInt volume (fun x : Space => |vs α ‖x‖|) (π / α ^ 2) := ⟨(vs_int α0).1.abs, (integral_congr_ae ((Measure.ae_ne volume 0).mono
      fun x hx => abs_of_nonneg (vs_nonneg α0 (norm_pos_iff.2 hx)))).trans (vs_int α0).2⟩
    simp only [e]
    --> ⊢ (CI (l + w) fun x y => (M * T x ^ 2 - rho) * (M * T y ^ 2 - rho)) ≤ …
    refine ((CI_ind _ _ (by fun_prop)).le ((hτ.conv (V.mul M)).add (HasInt.mul ⟨hτ.1.mul_prod hτ.1, integral_prod_mul τ τ⟩ (2 * α / √π))) fun q => ?_).trans ?_
    --> q : Space × Space
    --> ⊢ (cube 0 (l + w) ×ˢ cube 0 (l + w)).indicator (fun p => 1 / ‖p.1 - p.2‖ * ((M * T p.1 ^ 2 - rho) * (M * T p.2 ^ 2 - rho))) q ≤ τ q.2 * (M * |vs α ‖q.1 - q.2‖|) + 2 * α / √π * (τ q.1 * τ q.2)
    · have := t0 q.1; have := t0 q.2
      --> this✝ : 0 ≤ τ q.1;  this : 0 ≤ τ q.2
      refine Set.indicator_apply_le' (fun h => (le_abs_self _).trans ?_) fun _ => by positivity
      --> h : q ∈ cube 0 (l + w) ×ˢ cube 0 (l + w)
      --> ⊢ |1 / ‖q.1 - q.2‖ * ((M * T q.1 ^ 2 - rho) * (M * T q.2 ^ 2 - rho))| ≤ …
      have k : |1 / ‖q.1 - q.2‖| ≤ |vs α ‖q.1 - q.2‖| + 2 * α / √π := by
        rw [abs_of_nonneg (by positivity)]; /-> ⊢ 1 / ‖q.1 - q.2‖ ≤ |vs α ‖q.1 - q.2‖| + 2 * α / √π -/ exact sub_le_iff_le_add.1 ((sub_le_sub_left (vl_le α0 _) _).trans (le_abs_self _))
      refine (abs_mul_le k (abs_mul_le le_rfl (t1 _ h.2).2)).trans ?_
      --> ⊢ (|vs α ‖q.1 - q.2‖| + 2 * α / √π) * (|M * T q.1 ^ 2 - rho| * τ q.2) ≤ …
      linarith [mul_le_mul_of_nonneg_left (t1 _ h.1).1 (show 0 ≤ |vs α ‖q.1 - q.2‖| * τ q.2 by positivity),
        mul_le_mul_of_nonneg_left (t1 _ h.1).2 (show 0 ≤ 2 * α / √π * τ q.2 by positivity)]
    --> ⊢ s * (M * (π / α ^ 2)) + 2 * α / √π * ((∫ (x : Space), τ x ∂volume) * ∫ (y : Space), τ y ∂volume) ≤ …
    · rw [hτ.2]; have := s0.trans s1
      --> this : 0 ≤ 2 * S
      --> ⊢ s * (M * (π / α ^ 2)) + 2 * α / √π * (s * s) ≤ 2 * S * (M * (π / α ^ 2) + 2 * α / √π * (2 * S))
      exact le_trans (by linarith) (show s * (M * (π / α ^ 2) + 2 * α / √π * s) ≤ _ by gcongr)
  --> ⊢ … ≤ CI (l + w) fun x y => ∑ a, ∑ b, (if ↑a < #A ↔ ↑b < #A then 1 else 0) * ((starRingEnd ℂ) (φ a x) * φ b x * ((starRingEnd ℂ) (φ b y) * φ a y)).re
  · refine ((cube_ind (by linarith)).conv ((Xc_has R (by unfold RS; fun_prop)).add (Xc_has R (by unfold RS; fun_prop)))).le (CI_ind _ _ (by fun_prop)) fun ⟨x, y⟩ => ?_
    --> x✝ : Space × Space;  x y : Space  ⊢ (long)
    have e : ∑ a : Fin N, ∑ b : Fin N, (if (a.val < #A ↔ b.val < #A) then 1 else 0) * (conj (φ a x) * φ b x * (conj (φ b y) * φ a y)).re =
        Complex.normSq (∑ a : Fin N, if a.val < #A then φ a x * conj (φ a y) else 0) + Complex.normSq (∑ a : Fin N, if a.val < #A then 0 else φ a x * conj (φ a y)) := by
      simp only [Complex.normSq_apply, Complex.re_sum, Complex.im_sum, sum_mul_sum, ← sum_add_distrib]
      refine sum_congr rfl fun a _ => sum_congr rfl fun b _ => ?_
      --> a : Fin N;  x✝¹ : a ∈ univ;  b : Fin N;  x✝ : b ∈ univ  ⊢ (long)
      by_cases i : a.val < #A <;> by_cases j : b.val < #A <;> simp [i, j] <;> ring
    by_cases h : y ∈ cube (w + R) (l - R) ∧ ‖x - y‖ ≤ R
    --> h : y ∈ cube (w + R) (l - R) ∧ ‖x - y‖ ≤ R  ⊢ (long)
    · have hx : x ∈ cube w l := cube_near h.1 ((norm_sub_rev _ _).trans_le h.2) le_rfl (by simp)
      have hy : y ∈ cube w l := cube_near (R := R) h.1 (by simpa) le_rfl (by simp)
      have re (a) : (φ a x * conj (φ a y)).re = cos (2 * π * ⟪p a, x - y⟫) / l ^ 3 := by
        rw [div_eq_mul_inv, ← hc]; simp [hφ, u x hx, u y hy, inner_sub_right, mul_sub, cos_sub]; /-> ⊢ c * cos (2 * π * ⟪p a, x⟫) * (c * cos (2 * π * ⟪p a, y⟫)) + c * sin (2 * π * ⟪p a, x⟫) * (c * sin (2 * π * ⟪p a, y⟫)) = (cos (2 * π * ⟪p a, x⟫) * cos (2 * π * ⟪p a, y⟫) + sin (2 * π * ⟪p a, x⟫) * sin (2 * π * ⟪p a, y⟫)) * c ^ 2 -/ ring
      simp only [Set.indicator_of_mem h.1, Set.indicator_of_mem (mem_closedBall_zero_iff.2 h.2), Set.indicator_of_mem (Set.mk_mem_prod (inn hx) (inn hy)), e, one_mul, ← mul_add]
      --> ⊢ 1 / ‖x - y‖ * ((RS l A fun p => cos (2 * π * ⟪p, x - y⟫)) ^ 2 + (RS l B fun p => cos (2 * π * ⟪p, x - y⟫)) ^ 2) ≤ 1 / ‖x - y‖ * (Complex.normSq (∑ a, if ↑a < #A then φ a x * (starRingEnd ℂ) (φ a y) else 0) + Complex.normSq (∑ a, if ↑a < #A then 0 else φ a x * (starRingEnd ℂ) (φ a y)))
      gcongr <;> refine le_of_eq_of_le ?_ (Complex.re_sq_le_normSq _) <;>
        simp only [RS, sum_div, ← zA, ← zB, hp, Complex.re_sum, apply_ite Complex.re, re, Complex.zero_re, sq, ite_div, zero_div]
    --> h : ¬(y ∈ cube (w + R) (l - R) ∧ ‖x - y‖ ≤ R)  ⊢ (long)
    · refine le_trans (b := 0) ?_ (Set.indicator_apply_nonneg fun _ => ?_)
      --> ⊢ (cube (w + R) (l - R)).indicator (fun x => 1) (x, y).2 * ((Metric.closedBall 0 R).indicator (fun r => 1 / ‖r‖ * (RS l A fun p => cos (2 * π * ⟪p, r⟫)) ^ 2) ((x, y).1 - (x, y).2) + (Metric.closedBall 0 R).indicator (fun r => 1 / ‖r‖ * (RS l B fun p => cos (2 * π * ⟪p, r⟫)) ^ 2) ((x, y).1 - (x, y).2)) ≤ 0
      · rcases not_and_or.1 h with h | h <;> simp [h]
      --> x✝ : (x, y) ∈ cube 0 (l + w) ×ˢ cube 0 (l + w)
      --> ⊢ 0 ≤ 1 / ‖(x, y).1 - (x, y).2‖ * ∑ a, ∑ b, … * ((starRingEnd ℂ) (φ a (x, y).1) * φ b (x, y).1 * ((starRingEnd ℂ) (φ b (x, y).2) * φ a (x, y).2)).re
      · simp only [e, Complex.normSq_eq_norm_sq]; /-> ⊢ 0 ≤ 1 / ‖x - y‖ * (‖∑ a, if ↑a < #A then φ a x * (starRingEnd ℂ) (φ a y) else 0‖ ^ 2 + ‖∑ a, if ↑a < #A then 0 else φ a x * (starRingEnd ℂ) (φ a y)‖ ^ 2) -/ positivity

lemma lattice_ball {l : ℕ → ℝ} (hl : Tendsto l atTop atTop) (κ : ℝ) : ∃ A : ℕ → Finset (Fin 3 → ℤ),
    (∀ n, 0 < l n → ∀ z, z ∈ A n ↔ ‖(l n)⁻¹ • zv z‖ < κ) ∧
    ∀ F : Space → ℝ, Continuous F → Tendsto (fun n => RS (l n) (A n) F) atTop (𝓝 (∫ p in Metric.ball 0 κ, F p)) := by
  have ex (n) (h : 0 < l n) : ∃ A : Finset (Fin 3 → ℤ), ∀ z, z ∈ A ↔ ‖(l n)⁻¹ • zv z‖ < κ := by
    refine Set.Finite.exists_finset (s := {z | ‖(l n)⁻¹ • zv z‖ < κ}) ((Set.finite_Icc (fun _ => ⌈-(l n * κ)⌉) fun _ => ⌊l n * κ⌋).subset fun z hz => ?_)
    --> z : Fin 3 → ℤ;  hz : z ∈ {z | ‖(l n)⁻¹ • zv z‖ < κ}
    --> ⊢ z ∈ Set.Icc (fun x => ⌈-(l n * κ)⌉) fun x => ⌊l n * κ⌋
    have this (a : Fin 3) : |(z a : ℝ)| ≤ l n * κ := by simpa [zv, abs_of_pos h, inv_mul_le_iff₀ h] using (coord_le ((l n)⁻¹ • zv z) a).trans (le_of_lt hz)
    exact ⟨fun a => Int.ceil_le.2 (abs_le.1 (this a)).1, fun a => Int.le_floor.2 (abs_le.1 (this a)).2⟩
  choose! A hA using ex
  --> A : ℕ → Finset (Fin 3 → ℤ)
  --> hA : ∀ (n : ℕ), 0 < l n → ∀ (z : Fin 3 → ℤ), z ∈ A n ↔ ‖(l n)⁻¹ • zv z‖ < κ
  refine ⟨A, hA, fun F hF => ?_⟩
  --> F : Space → ℝ;  hF : Continuous F
  let fl (n : ℕ) (x : Space) : Fin 3 → ℤ := fun a => ⌊l n * x a⌋
  have mf (n) : Measurable (fl n) := measurable_pi_lambda _ fun a => Measurable.floor (by fun_prop)
  have near (n) (h : 0 < l n) (x) : ‖(l n)⁻¹ • zv (fl n x) - x‖ ≤ (l n)⁻¹ * 2 := by
    conv_lhs => arg 1; arg 2; rw [← inv_smul_smul₀ h.ne' x]
    --> ⊢ ‖(l n)⁻¹ • zv (fl n x) - (l n)⁻¹ • l n • x‖ ≤ (l n)⁻¹ * 2
    rw [← smul_sub, norm_smul, norm_of_nonneg (by positivity)]; gcongr
    --> ⊢ ‖zv (fl n x) - l n • x‖ ≤ 2
    have b (t : ℝ) : (⌊t⌋ - t) ^ 2 ≤ 1 := by nlinarith [Int.floor_le t, Int.lt_floor_add_one t]
    exact le_of_sq_le_sq ((norm3 _).trans_le ((sum_le_sum fun a _ => b (l n * x a)).trans (by norm_num))) two_pos.le
  obtain ⟨C, hC⟩ := (isCompact_closedBall 0 κ).exists_bound_of_continuousOn hF.continuousOn
  --> C : ℝ;  hC : ∀ x ∈ Metric.closedBall 0 κ, ‖F x‖ ≤ C
  let G (n : ℕ) (z : Fin 3 → ℤ) := (Metric.ball 0 κ).indicator F ((l n)⁻¹ • zv z)
  refine Tendsto.congr' ((hl.eventually_gt_atTop 0).mono fun n h => ?_) ((integral_indicator (f := F) (μ := volume) (measurableSet_ball (x := 0) (ε := κ))) ▸
    tendsto_integral_filter_of_dominated_convergence (F := fun n x => G n (fl n x)) _
    (.of_forall fun n => ((measurable_of_countable (G n)).comp (mf n)).aestronglyMeasurable) ((hl.eventually_ge_atTop 1).mono fun n h => .of_forall fun x => ?_)
    ((ball_ind 0 (R := |κ| + 2) (by positivity)).mul |C|).1 ?_)
  --> n : ℕ;  h : 0 < l n  ⊢ ∫ (a : Space), G n (fl n a) ∂volume = (fun n => RS (l n) (A n) F) n
  · refine ((HasInt.sum (A n) fun z _ => HasInt.mul (f := (fl n ⁻¹' {z}).indicator fun _ => 1) (a := (l n)⁻¹ ^ 3) ?_ (F ((l n)⁻¹ • zv z))).congr (fun x => ?_) ?_).2
    --> z : Fin 3 → ℤ;  x✝ : z ∈ A n  ⊢ HasInt volume ((fl n ⁻¹' {z}).indicator fun x => 1) ((l n)⁻¹ ^ 3)
    · have : volume (fl n ⁻¹' {z}) = ENNReal.ofReal (l n)⁻¹ ^ 3 := by
        rw [show fl n ⁻¹' {z} = WithLp.ofLp ⁻¹' Set.univ.pi fun a => Set.Ico (z a / l n) ((z a + 1) / l n) by
          ext x; /-> x : Space  ⊢ x ∈ fl n ⁻¹' {z} ↔ x ∈ WithLp.ofLp ⁻¹' Set.univ.pi fun a => Set.Ico (↑(z a) / l n) ((↑(z a) + 1) / l n) -/ simp [fl, funext_iff, Int.floor_eq_iff, div_le_iff₀' h, lt_div_iff₀' h],
          (PiLp.volume_preserving_ofLp (Fin 3)).measure_preimage (MeasurableSet.univ_pi fun _ => measurableSet_Ico).nullMeasurableSet, Real.volume_pi_Ico]
        --> ⊢ ∏ i, ENNReal.ofReal ((↑(z i) + 1) / l n - ↑(z i) / l n) = ENNReal.ofReal (l n)⁻¹ ^ 3
        simp [← sub_div]
      exact (hasInt_ind (mf n (measurableSet_singleton z)) (by simp [this])).congr (fun _ => rfl) (by simp [Measure.real, this, h.le])
    --> x : Space  ⊢ G n (fl n x) = ∑ i ∈ A n, F ((l n)⁻¹ • zv i) * (fl n ⁻¹' {i}).indicator (fun x => 1) x
    · simp [G, Set.indicator, hA n h]
    --> ⊢ (fun n => RS (l n) (A n) F) n = ∑ i ∈ A n, F ((l n)⁻¹ • zv i) * (l n)⁻¹ ^ 3
    · simp only [RS, ← sum_mul]; /-> ⊢ (∑ z ∈ A n, F ((l n)⁻¹ • zv z)) / l n ^ 3 = (∑ z ∈ A n, F ((l n)⁻¹ • zv z)) * (l n)⁻¹ ^ 3 -/ ring
  --> n : ℕ;  h : 1 ≤ l n;  x : Space
  --> ⊢ ‖G n (fl n x)‖ ≤ |C| * (Metric.ball 0 (|κ| + 2)).indicator (fun x => 1) x
  · by_cases c : ‖(l n)⁻¹ • zv (fl n x)‖ < κ
    --> c : ‖(l n)⁻¹ • zv (fl n x)‖ < κ
    · have : ‖x‖ < |κ| + 2 := by linarith [norm_le_insert ((l n)⁻¹ • zv (fl n x)) x, near n (by linarith) x, inv_le_one_of_one_le₀ h, le_abs_self κ]
      simpa [G, c, this] using (hC _ (mem_closedBall_zero_iff.2 c.le)).trans (le_abs_self C)
    --> c : ¬‖(l n)⁻¹ • zv (fl n x)‖ < κ
    · by_cases d : ‖x‖ < |κ| + 2 <;> simp [G, c, d]
  --> ⊢ ∀ᵐ (a : Space), Tendsto (fun n => G n (fl n a)) atTop (𝓝 ((Metric.ball 0 κ).indicator F a))
  · refine (measure_eq_zero_iff_ae_notMem.1 (Measure.addHaar_sphere volume (0 : Space) κ)).mono fun x hx => ?_
    --> x : Space;  hx : x ∉ Metric.sphere 0 κ
    --> ⊢ Tendsto (fun n => G n (fl n x)) atTop (𝓝 ((Metric.ball 0 κ).indicator F x))
    refine (hF.continuousOn.continuousAt_indicator (mt (Metric.frontier_ball_subset_sphere ·) hx)).tendsto.comp (f := fun n => (l n)⁻¹ • zv (fl n x)) ?_
    --> ⊢ Tendsto (fun n => (l n)⁻¹ • zv (fl n x)) atTop (𝓝 x)
    exact tendsto_sub_nhds_zero_iff.1 (squeeze_zero_norm' ((hl.eventually_gt_atTop 0).mono fun n h => near n h x) (by simpa using hl.inv_tendsto_atTop.mul_const 2))

lemma fermi_sea {l : ℕ → ℝ} (hl : Tendsto l atTop atTop) {κ : ℝ} (k0 : 0 < κ) {m : ℕ → ℕ}
    (hm : Tendsto (fun n => m n / l n ^ 3) atTop (𝓝 (4 * π / 3 * κ ^ 3))) : ∃ S : ℕ → Finset (Fin 3 → ℤ), (∀ᶠ n in atTop, #(S n) = m n) ∧
    ∀ F : Space → ℝ, Continuous F → Tendsto (fun n => RS (l n) (S n) F) atTop (𝓝 (∫ p in Metric.ball 0 κ, F p)) := by
  obtain ⟨A, hA, tA⟩ := lattice_ball hl κ
  --> A : ℕ → Finset (Fin 3 → ℤ)
  --> hA : ∀ (n : ℕ), 0 < l n → ∀ (z : Fin 3 → ℤ), z ∈ A n ↔ ‖(l n)⁻¹ • zv z‖ < κ
  --> tA : ∀ (F : Space → ℝ), Continuous F → Tendsto (fun n => RS (l n) (A n) F) atTop (𝓝 (∫ (p : Space) in Metric.ball 0 κ, F p))
  obtain ⟨B, hB, tB⟩ := lattice_ball hl (κ + 1)
  --> B : ℕ → Finset (Fin 3 → ℤ)
  --> hB : ∀ (n : ℕ), 0 < l n → ∀ (z : Fin 3 → ℤ), z ∈ B n ↔ ‖(l n)⁻¹ • zv z‖ < κ + 1
  --> tB : ∀ (F : Space → ℝ), Continuous F → Tendsto (fun n => RS (l n) (B n) F) atTop (𝓝 (∫ (p : Space) in Metric.ball 0 (κ + 1), F p))
  have a := tA _ (continuous_const (y := 1)); have b := tB _ (continuous_const (y := 1))
  --> a : Tendsto (fun n => RS (l n) (A n) fun x => 1) atTop (𝓝 (∫ (p : Space) in Metric.ball 0 κ, 1))
  --> b : Tendsto (fun n => RS (l n) (B n) fun x => 1) atTop (𝓝 (∫ (p : Space) in Metric.ball 0 (κ + 1), 1))
  simp only [RS, sum_const, nsmul_eq_mul, mul_one, setIntegral_const, smul_eq_mul] at a b
  --> a : Tendsto (fun n => ↑(#(A n)) / l n ^ 3) atTop (𝓝 (volume.real (Metric.ball 0 κ)))
  --> b : Tendsto (fun n => ↑(#(B n)) / l n ^ 3) atTop (𝓝 (volume.real (Metric.ball 0 (κ + 1))))
  rw [ball_vol _ (by positivity)] at a b
  --> a : Tendsto (fun n => ↑(#(A n)) / l n ^ 3) atTop (𝓝 (4 * π / 3 * κ ^ 3))
  --> b : Tendsto (fun n => ↑(#(B n)) / l n ^ 3) atTop (𝓝 (4 * π / 3 * (κ + 1) ^ 3))
  obtain ⟨S, hS⟩ : ∃ S : ℕ → Finset (Fin 3 → ℤ), ∀ᶠ n in atTop, #(S n) = m n ∧ A n ⊆ B n ∧ (S n ⊆ A n ∨ A n ⊆ S n ∧ S n ⊆ B n) := by
    refine Eventually.choice (r := fun n S => #S = m n ∧ A n ⊆ B n ∧ (S ⊆ A n ∨ A n ⊆ S ∧ S ⊆ B n)) ?_
    --> ⊢ ∀ᶠ (x : ℕ) in atTop, ∃ y, #y = m x ∧ A x ⊆ B x ∧ (y ⊆ A x ∨ A x ⊆ y ∧ y ⊆ B x)
    filter_upwards [hl.eventually_gt_atTop 0, hm.eventually_lt b (by gcongr; linarith)] with n l0 h
    --> n : ℕ;  l0 : 0 < l n;  h : ↑(m n) / l n ^ 3 < ↑(#(B n)) / l n ^ 3
    --> ⊢ ∃ y, #y = m n ∧ A n ⊆ B n ∧ (y ⊆ A n ∨ A n ⊆ y ∧ y ⊆ B n)
    have s : A n ⊆ B n := fun z hz => (hB n l0 z).2 (by linarith [(hA n l0 z).1 hz])
    rcases le_total (m n) #(A n) with c | c
    --> c : m n ≤ #(A n)
    · exact (exists_subset_card_eq c).imp fun _ h => ⟨h.2, s, .inl h.1⟩
    --> c : #(A n) ≤ m n
    · exact (exists_subsuperset_card_eq s c (mod_cast ((div_lt_div_iff_of_pos_right (by positivity)).1 h).le)).imp fun _ h => ⟨h.2.2, s, .inr ⟨h.1, h.2.1⟩⟩
  refine ⟨S, hS.mono fun _ h => h.1, fun F hF => (tA F hF).congr_dist ?_⟩
  --> F : Space → ℝ;  hF : Continuous F
  --> ⊢ Tendsto (fun x => dist (RS (l x) (A x) F) (RS (l x) (S x) F)) atTop (𝓝 0)
  obtain ⟨C, hC⟩ := (isCompact_closedBall 0 (κ + 1)).exists_bound_of_continuousOn hF.continuousOn
  --> C : ℝ;  hC : ∀ x ∈ Metric.closedBall 0 (κ + 1), ‖F x‖ ≤ C
  refine squeeze_zero' (.of_forall fun _ => dist_nonneg) ?_ (by simpa only [dist_self, zero_mul] using (a.dist hm).mul_const C)
  --> ⊢ ∀ᶠ (t : ℕ) in atTop, dist (RS (l t) (A t) F) (RS (l t) (S t) F) ≤ dist (↑(#(A t)) / l t ^ 3) (↑(m t) / l t ^ 3) * C
  filter_upwards [hl.eventually_gt_atTop 0, hS] with n l0 ⟨h1, h2, h3⟩
  --> n : ℕ;  l0 : 0 < l n;  h1 : #(S n) = m n;  h2 : A n ⊆ B n;  h3 : S n ⊆ A n ∨ A n ⊆ S n ∧ S n ⊆ B n
  --> ⊢ dist (RS (l n) (A n) F) (RS (l n) (S n) F) ≤ dist (↑(#(A n)) / l n ^ 3) (↑(m n) / l n ^ 3) * C
  have k {s t} (x : s ⊆ t) (y : t ⊆ B n) : dist (RS (l n) t F) (RS (l n) s F) ≤ dist (#t / l n ^ 3) (#s / l n ^ 3) * C := by
    simp only [RS, Real.dist_eq, ← sub_div, ← sum_sdiff_eq_sub x, ← cast_card_sdiff x, abs_div, div_mul_eq_mul_div]; gcongr
    --> ⊢ |∑ z ∈ t \ s, F ((l n)⁻¹ • zv z)| ≤ |↑(#(t \ s))| * C
    simpa using norm_sum_le_of_le (t \ s) fun z hz => hC _ (mem_closedBall_zero_iff.2 ((hB n l0 z).1 (y (mem_sdiff.1 hz).1)).le)
  rw [← h1]
  --> ⊢ dist (RS (l n) (A n) F) (RS (l n) (S n) F) ≤ dist (↑(#(A n)) / l n ^ 3) (↑(#(S n)) / l n ^ 3) * C
  rcases h3 with h | h
  --> h : S n ⊆ A n
  · exact k h h2
  --> h : A n ⊆ S n ∧ S n ⊆ B n
  · simpa only [dist_comm] using k h.1 h.2

lemma ball_cos {κ : ℝ} (k0 : 0 < κ) {r : Space} (r0 : 0 < ‖r‖) : ∫ p in Metric.ball (0 : Space) κ, cos (2 * π * ⟪p, r⟫) =
    4 * π * (sin (2 * π * ‖r‖ * κ) - 2 * π * ‖r‖ * κ * cos (2 * π * ‖r‖ * κ)) / (2 * π * ‖r‖) ^ 3 := by
  have := (ball_slice (norm_smul_inv_norm (𝕜 := ℝ) (norm_pos_iff.1 r0)) k0 (f := fun t => cos (2 * π * ‖r‖ * t)) (by fun_prop) fun _ => abs_cos_le_one _).2
  --> this : ∫ (x : Space), (Metric.ball 0 κ).indicator (fun x => cos (2 * π * ‖r‖ * ⟪(↑‖r‖)⁻¹ • r, x⟫)) x = ∫ (t : ℝ) in Set.Ioc (-κ) κ, π * (κ ^ 2 - t ^ 2) * cos (2 * π * ‖r‖ * t)
  rw [integral_indicator measurableSet_ball, ← intervalIntegral.integral_of_le (by linarith)] at this
  --> this : ∫ (x : Space) in Metric.ball 0 κ, … = ∫ (x : ℝ) in -κ..κ, π * (κ ^ 2 - x ^ 2) * cos (2 * π * ‖r‖ * x)
  refine (integral_congr_ae (.of_forall fun p => ?_)).trans (this.trans ?_)
  --> p : Space  ⊢ cos (2 * π * ⟪p, r⟫) = cos (2 * π * ‖r‖ * ⟪(↑‖r‖)⁻¹ • r, p⟫)
  · simp [real_inner_smul_left, real_inner_comm r, mul_assoc, r0.ne']
  --> ⊢ ∫ (x : ℝ) in -κ..κ, π * (κ ^ 2 - x ^ 2) * cos (2 * π * ‖r‖ * x) = …
  have b0 : 0 < 2 * π * ‖r‖ := by positivity
  generalize 2 * π * ‖r‖ = b at *
  --> b : ℝ
  --> this : ∫ (x : Space) in Metric.ball 0 κ, cos (b * ⟪(↑‖r‖)⁻¹ • r, x⟫) = ∫ (x : ℝ) in -κ..κ, π * (κ ^ 2 - x ^ 2) * cos (b * x)
  --> b0 : 0 < b
  --> ⊢ ∫ (x : ℝ) in -κ..κ, π * (κ ^ 2 - x ^ 2) * cos (b * x) = 4 * π * (sin (b * κ) - b * κ * cos (b * κ)) / b ^ 3
  have d (t : ℝ) := (hasDerivAt_id' t).const_mul b
  --> d : ∀ (t : ℝ), HasDerivAt (fun y => b * y) (b * 1) t
  rw [intervalIntegral.integral_eq_sub_of_hasDerivAt (fun t _ => ((((((d t).fun_pow 2).const_sub ((b * κ) ^ 2 + 2)).fun_mul (d t).sin).fun_sub
    (((d t).fun_mul (d t).cos).const_mul 2)).const_mul (π / b ^ 3)).congr_deriv (by push_cast; field_simp; ring)) (Continuous.intervalIntegrable (by fun_prop) _ _)]
  --> ⊢ π / b ^ 3 * (((b * κ) ^ 2 + 2 - (b * κ) ^ 2) * sin (b * κ) - 2 * (b * κ * cos (b * κ))) - π / b ^ 3 * (((b * κ) ^ 2 + 2 - (b * -κ) ^ 2) * sin (b * -κ) - 2 * (b * -κ * cos (b * -κ))) = …
  simp; /-> ⊢ π / b ^ 3 * (2 * sin (b * κ) - 2 * (b * κ * cos (b * κ))) - π / b ^ 3 * (-(2 * sin (b * κ)) + 2 * (b * κ * cos (b * κ))) = … -/ ring
lemma dirac {κ θ : ℝ} (k0 : 0 < κ) (hθ : θ < 4 * π * κ ^ 4) :
    ∃ R, 0 ≤ R ∧ θ < Xc R fun r => ∫ p in Metric.ball (0 : Space) κ, cos (2 * π * ⟪p, r⟫) := by
  let G (x : ℝ) := -((sin x / x) ^ 2 + ((sin x / x - cos x) / x) ^ 2)
  have t0 (f : ℝ → ℝ) (h : ∀ x, |f x| ≤ 2) : Tendsto (fun x => f x / x) atTop (𝓝 0) :=
    tendsto_bdd_div_atTop_nhds_zero (.of_forall fun x => (abs_le.1 (h x)).1) (.of_forall fun x => (abs_le.1 (h x)).2) tendsto_id
  have tG := (((t0 sin fun x => (abs_sin_le_one x).trans one_le_two).pow 2).add ((t0 (fun x => sin x / x - cos x) fun x =>
    (abs_sub_le' ((abs_div _ _).trans_le (div_le_one_of_le₀ abs_sin_le_abs (abs_nonneg _))) (abs_cos_le_one x)).trans (by norm_num)).pow 2)).neg
  --> tG : Tendsto (fun x => -((sin x / x) ^ 2 + ((sin x / x - cos x) / x) ^ 2)) atTop (𝓝 (-(0 ^ 2 + 0 ^ 2)))
  obtain ⟨a, a0, -, ha⟩ := small (f := fun a => -(4 * π * κ ^ 4 * sinc (2 * π * a * κ) ^ 2)) (by fun_prop) (θ := -θ) (by simpa) one_pos
  --> a : ℝ;  a0 : 0 < a;  ha : -(4 * π * κ ^ 4 * sinc (2 * π * a * κ) ^ 2) < -θ
  rw [sinc_of_ne_zero (by positivity)] at ha
  --> ha : -(4 * π * κ ^ 4 * (sin (2 * π * a * κ) / (2 * π * a * κ)) ^ 2) < -θ
  obtain ⟨R, aR, hR⟩ := ((eventually_ge_atTop a).and ((((tG.comp ((tendsto_id.const_mul_atTop two_pi_pos).atTop_mul_const k0)).sub_const
    (G (2 * π * a * κ))).const_mul (4 * π * κ ^ 4)).eventually_const_lt (u := θ) ((neg_lt_neg_iff.1 ha).trans_le (by gcongr; simp [G, sq_nonneg])))).exists
  --> R : ℝ;  aR : a ≤ R
  --> hR : θ < 4 * π * κ ^ 4 * (((fun x => -((sin x / x) ^ 2 + ((sin x / x - cos x) / x) ^ 2)) ∘ fun x => 2 * π * id x * κ) R - G (2 * π * a * κ))
  refine ⟨R, by linarith, hR.trans_le (le_of_eq_of_le (by simp only [G, Function.comp, id]; ring) ((shell_int (F := fun y => κ ^ 4 * G (2 * π * y * κ))
    (f := fun y => 1 / y * (4 * π * (sin (2 * π * y * κ) - 2 * π * y * κ * cos (2 * π * y * κ)) / (2 * π * y) ^ 3) ^ 2) a0.le aR (fun y hy => ?_)
    fun y y0 => ⟨?_, rfl⟩).le (Xc_has R ?_) fun r => ?_))⟩
  --> y : ℝ;  hy : y ∈ Set.Icc a R
  --> ⊢ HasDerivAt (fun y => κ ^ 4 * G (2 * π * y * κ)) (y ^ 2 * (1 / y * (4 * π * (sin (2 * π * y * κ) - 2 * π * y * κ * cos (2 * π * y * κ)) / (2 * π * y) ^ 3) ^ 2)) y
  · have y0 := a0.trans_le hy.1
    --> y0 : 0 < y
    have d := ((hasDerivAt_id' y).const_mul (2 * π)).mul_const κ
    --> d : HasDerivAt (fun y => 2 * π * y * κ) (2 * π * 1 * κ) y
    have s := d.sin.fun_div d (by positivity)
    --> s : HasDerivAt (fun y => sin (2 * π * y * κ) / (2 * π * y * κ)) ((cos (2 * π * y * κ) * (2 * π * 1 * κ) * (2 * π * y * κ) - sin (2 * π * y * κ) * (2 * π * 1 * κ)) / (2 * π * y * κ) ^ 2) y
    refine (((s.fun_pow 2).fun_add (((s.fun_sub d.cos).fun_div d (by positivity)).fun_pow 2)).fun_neg.const_mul _).congr_deriv ?_
    push_cast; field_simp; ring
  --> y : ℝ;  y0 : 0 < y
  --> ⊢ 0 ≤ y ^ 2 * (1 / y * (4 * π * (sin (2 * π * y * κ) - 2 * π * y * κ * cos (2 * π * y * κ)) / (2 * π * y) ^ 3) ^ 2)
  · positivity
  --> ⊢ Continuous fun r => ∫ (p : Space) in Metric.ball 0 κ, cos (2 * π * ⟪p, r⟫)
  · exact continuous_of_dominated (bound := fun _ => 1) (fun _ => by fun_prop) (fun _ => .of_forall fun _ => abs_cos_le_one _)
      (integrableOn_const measure_ball_lt_top.ne) (.of_forall fun _ => by fun_prop)
  --> r : Space
  --> ⊢ (Set.Ioc a R).indicator (fun y => 1 / y * (4 * π * (sin (2 * π * y * κ) - 2 * π * y * κ * cos (2 * π * y * κ)) / (2 * π * y) ^ 3) ^ 2) ‖r‖ ≤ (Metric.closedBall 0 R).indicator (fun r => 1 / ‖r‖ * (∫ (p : Space) in Metric.ball 0 κ, cos (2 * π * ⟪p, r⟫)) ^ 2) r
  · refine Set.indicator_apply_le' (fun h => ?_) fun _ => Set.indicator_apply_nonneg fun _ => by positivity
    --> h : ‖r‖ ∈ Set.Ioc a R
    --> ⊢ 1 / ‖r‖ * (4 * π * (sin (2 * π * ‖r‖ * κ) - 2 * π * ‖r‖ * κ * cos (2 * π * ‖r‖ * κ)) / (2 * π * ‖r‖) ^ 3) ^ 2 ≤ …
    rw [Set.indicator_of_mem (mem_closedBall_zero_iff.2 h.2), ball_cos k0 (a0.trans h.1)]

theorem hartree_fock {kF e : ℝ} (k0 : 0 < kF) (hk : kF ^ 3 = 3 * π ^ 2 * rho) (he : 3 / 10 * kF ^ 2 - 3 * kF / (4 * π) < e) :
    ∀ᶠ n : ℕ in atTop, ∀ E, (∀ f : Sm (Cfg (n ^ 3)), St (Ln n) (n ^ 3 / 2) f → E ≤ energy (coulomb n) f) → E ≤ e * n ^ 3 := by
  obtain ⟨κ, rfl⟩ : ∃ κ, kF = 2 * π * κ := ⟨kF / (2 * π), by field_simp⟩
  replace k0 := pos_of_mul_pos_right k0 two_pi_pos.le
  --> k0 : 0 < κ
  have s0 := side_pos
  --> s0 : 0 < side
  have hs : side ^ 3 = 3 / (8 * π * κ ^ 3) := by rw [rho] at hk; field_simp at hk ⊢; /-> hk : 2 ^ 3 * π * κ ^ 3 * side ^ 3 = 3  ⊢ π * κ ^ 3 * side ^ 3 * 8 = 3 -/ linarith
  obtain ⟨R, R0, hR⟩ := dirac k0 (θ := 4 * π ^ 2 * (4 * π * (κ ^ 5 / 5)) - e / side ^ 3) (by
    --> ⊢ 4 * π ^ 2 * (4 * π * (κ ^ 5 / 5)) - e / side ^ 3 < 4 * π * κ ^ 4
    refine (sub_lt_sub_left (div_lt_div_of_pos_right he (by positivity)) _).trans_eq ?_
    --> ⊢ 4 * π ^ 2 * (4 * π * (κ ^ 5 / 5)) - (3 / 10 * (2 * π * κ) ^ 2 - 3 * (2 * π * κ) / (4 * π)) / side ^ 3 = 4 * π * κ ^ 4
    rw [hs]; field_simp; /-> ⊢ 4 ^ 3 * π ^ 2 * κ * 10 - 5 * 2 * (4 * π ^ 2 * κ * 2 - 10) * 8 = 4 ^ 2 * 5 * 10 -/ ring)
  --> R : ℝ;  R0 : 0 ≤ R
  --> hR : 4 * π ^ 2 * (4 * π * (κ ^ 5 / 5)) - e / side ^ 3 < Xc R fun r => ∫ (p : Space) in Metric.ball 0 κ, cos (2 * π * ⟪p, r⟫)
  obtain ⟨C, hC⟩ := trial
  --> C : ℝ
  obtain ⟨y, ty, hy⟩ : ∃ y : ℕ → ℝ, Tendsto y atTop (𝓝 0) ∧ ∀ᶠ n : ℕ in atTop, 0 < y n ∧ (n : ℝ) = (y n ^ 2)⁻¹ :=
    ⟨fun n => (√n)⁻¹, (tendsto_sqrt_atTop.comp tendsto_natCast_atTop_atTop).inv_tendsto_atTop, (eventually_gt_atTop 0).mono fun n h => by simp [h]⟩
  have lim (f : ℝ → ℝ) (h : ContinuousAt f 0) := h.tendsto.comp ty
  --> lim : ∀ (f : ℝ → ℝ), ContinuousAt f 0 → Tendsto (f ∘ y) atTop (𝓝 (f 0))
  obtain ⟨l, hl⟩ : ∃ l : ℕ → ℝ, ∀ n, l n = side * (1 - y n ^ 3) * n := ⟨_, fun _ => rfl⟩
  have tt : Tendsto (fun n => side * (1 - y n ^ 3)) atTop (𝓝 side) := by simpa using ((ty.pow 3).const_sub 1).const_mul side
  have tl : Tendsto l atTop atTop := funext hl ▸ tt.pos_mul_atTop s0 tendsto_natCast_atTop_atTop
  have tM := (tt.pow 3).inv₀ (by positivity)
  --> tM : Tendsto (fun x => ((side * (1 - y x ^ 3)) ^ 3)⁻¹) atTop (𝓝 (side ^ 3)⁻¹)
  have sea (m : ℕ → ℕ) (h : ∀ n, 2 * m n ≤ n ^ 3 + 1 ∧ n ^ 3 ≤ 2 * m n + 1) := fermi_sea tl k0 (m := m) (by
    --> m : ℕ → ℕ;  h : ∀ (n : ℕ), 2 * m n ≤ n ^ 3 + 1 ∧ n ^ 3 ≤ 2 * m n + 1
    --> ⊢ Tendsto (fun n => ↑(m n) / l n ^ 3) atTop (𝓝 (4 * π / 3 * κ ^ 3))
    rw [show 4 * π / 3 * κ ^ 3 = (side ^ 3)⁻¹ * (1 / 2) by rw [hs]; field_simp; /-> ⊢ 4 * 2 = 8 -/ ring]
    --> ⊢ Tendsto (fun n => ↑(m n) / l n ^ 3) atTop (𝓝 ((side ^ 3)⁻¹ * (1 / 2)))
    refine (tM.mul (g := fun n : ℕ => (m n : ℝ) / n ^ 3) (tendsto_sub_nhds_zero_iff.1 (squeeze_zero_norm' ?_ (by simpa using ty.pow 6)))).congr' ?_ <;> filter_upwards [hy] with n ⟨y0, e⟩
    --> he : 3 / 10 * (2 * π * κ) ^ 2 - 3 * (2 * π * κ) / (4 * π) < e✝
    --> hR : 4 * π ^ 2 * (4 * π * (κ ^ 5 / 5)) - e✝ / side ^ 3 < …;  n : ℕ;  y0 : 0 < y n
    --> e : ↑n = (y n ^ 2)⁻¹  ⊢ ‖↑(m n) / ↑n ^ 3 - 1 / 2‖ ≤ y n ^ 6
    · have := h n; rify at this; rw [e] at this ⊢
      --> this : 2 * ↑(m n) ≤ (y n ^ 2)⁻¹ ^ 3 + 1 ∧ (y n ^ 2)⁻¹ ^ 3 ≤ 2 * ↑(m n) + 1
      --> ⊢ ‖↑(m n) / (y n ^ 2)⁻¹ ^ 3 - 1 / 2‖ ≤ y n ^ 6
      rw [Real.norm_eq_abs, abs_le]; field_simp at this ⊢; /-> this : 2 * ↑(m n) * y n ^ 6 ≤ 1 + y n ^ 6 ∧ 1 ≤ y n ^ 6 * (2 * ↑(m n) + 1)  ⊢ -(2 * y n ^ 6) ≤ 2 * ↑(m n) * y n ^ 6 - 1 ∧ 2 * ↑(m n) * y n ^ 6 - 1 ≤ 2 * y n ^ 6 -/ constructor <;> linarith [pow_pos y0 6]
    --> he : 3 / 10 * (2 * π * κ) ^ 2 - 3 * (2 * π * κ) / (4 * π) < e✝
    --> hR : 4 * π ^ 2 * (4 * π * (κ ^ 5 / 5)) - e✝ / side ^ 3 < …;  n : ℕ;  y0 : 0 < y n
    --> e : ↑n = (y n ^ 2)⁻¹  ⊢ ((side * (1 - y n ^ 3)) ^ 3)⁻¹ * (↑(m n) / ↑n ^ 3) = ↑(m n) / l n ^ 3
    · rw [hl, e]; /-> ⊢ ((side * (1 - y n ^ 3)) ^ 3)⁻¹ * (↑(m n) / (y n ^ 2)⁻¹ ^ 3) = ↑(m n) / (side * (1 - y n ^ 3) * (y n ^ 2)⁻¹) ^ 3 -/ field_simp)
  --> sea : ∀ (m : ℕ → ℕ), (∀ (n : ℕ), 2 * m n ≤ n ^ 3 + 1 ∧ n ^ 3 ≤ 2 * m n + 1) → ∃ S, (∀ᶠ (n : ℕ) in atTop, #(S n) = m n) ∧ ∀ (F : Space → ℝ), Continuous F → Tendsto (fun n => RS (l n) (S n) F) atTop (𝓝 (∫ (p : Space) in Metric.ball 0 κ, F p))
  have both {S : ℕ → Finset (Fin 3 → ℤ)} (h : ∀ F : Space → ℝ, Continuous F → Tendsto (fun n => RS (l n) (S n) F) atTop (𝓝 (∫ p in Metric.ball 0 κ, F p))) :
      Tendsto (fun n => RS (l n) (S n) (‖·‖ ^ 2)) atTop (𝓝 (4 * π * (κ ^ 5 / 5))) ∧ Tendsto (fun n => Xc R fun r => RS (l n) (S n) fun p => cos (2 * π * ⟪p, r⟫)) atTop
        (𝓝 (Xc R fun r => ∫ p in Metric.ball (0 : Space) κ, cos (2 * π * ⟪p, r⟫))) := by
    constructor
    --> ⊢ Tendsto (fun n => RS (l n) (S n) fun x => ‖x‖ ^ 2) atTop (𝓝 (4 * π * (κ ^ 5 / 5)))
    · convert h (‖·‖ ^ 2) (by fun_prop) using 2
      --> ⊢ 4 * π * (κ ^ 5 / 5) = ∫ (p : Space) in Metric.ball 0 κ, ‖p‖ ^ 2
      have := (shell_int (f := (· ^ 2)) le_rfl k0.le (fun y _ => (hasDerivAt_pow 5 y).div_const 5) fun y _ => ⟨by positivity, by push_cast; ring⟩).2
      --> this : ∫ (x : Space), (fun x => (Set.Ioc 0 κ).indicator (fun x => x ^ 2) ‖x‖) x = 4 * π * (κ ^ 5 / 5 - 0 ^ 5 / 5)
      rw [← integral_indicator measurableSet_ball]
      --> ⊢ 4 * π * (κ ^ 5 / 5) = ∫ (x : Space), (Metric.ball 0 κ).indicator (fun p => ‖p‖ ^ 2) x
      refine Eq.trans (by ring) (this.symm.trans (integral_congr_ae ((measure_eq_zero_iff_ae_notMem.1 (Measure.addHaar_sphere volume (0 : Space) κ)).mono fun x hx => ?_)))
      --> x : Space;  hx : x ∉ Metric.sphere 0 κ
      --> ⊢ (fun x => (Set.Ioc 0 κ).indicator (fun x => x ^ 2) ‖x‖) x = (Metric.ball 0 κ).indicator (fun p => ‖p‖ ^ 2) x
      by_cases z : x = 0
      --> z : x = 0
      · simp [z, k0]
      --> z : ¬x = 0
      · simp [Set.indicator, z, (show ‖x‖ ≠ κ by simpa using hx).le_iff_lt]
    --> ⊢ Tendsto (fun n => Xc R fun r => RS (l n) (S n) fun p => cos (2 * π * ⟪p, r⟫)) atTop (𝓝 (Xc R fun r => ∫ (p : Space) in Metric.ball 0 κ, cos (2 * π * ⟪p, r⟫)))
    obtain ⟨B, hB⟩ := (h _ (continuous_const (y := 1))).isBoundedUnder_le
    --> B : ℝ
    --> hB : ∀ᶠ (x : ℝ) in Filter.map (fun n => RS (l n) (S n) fun x => 1) atTop, (fun x1 x2 => x1 ≤ x2) x B
    refine tendsto_integral_filter_of_dominated_convergence _ (.of_forall fun n => Measurable.aestronglyMeasurable (by unfold RS; fun_prop)) ?_
      ((inv_loc.integrableOn_isCompact (isCompact_closedBall 0 R)).mul_const (B ^ 2)) (.of_forall fun r => ((h _ (by fun_prop)).pow 2).const_mul _)
    --> ⊢ ∀ᶠ (n : ℕ) in atTop, ∀ᵐ (a : Space) ∂volume.restrict (Metric.closedBall 0 R), ‖1 / ‖a‖ * (fun r => …) a ^ 2‖ ≤ 1 / ‖a‖ * B ^ 2
    filter_upwards [eventually_map.1 hB, tl.eventually_gt_atTop 0] with n hn l0
    --> n : ℕ;  hn : (RS (l n) (S n) fun x => 1) ≤ B;  l0 : 0 < l n
    --> ⊢ ∀ᵐ (a : Space) ∂…, ‖1 / ‖a‖ * (RS (l n) (S n) fun p => cos (2 * π * ⟪p, a⟫)) ^ 2‖ ≤ 1 / ‖a‖ * B ^ 2
    refine .of_forall fun r => ?_
    --> r : Space  ⊢ ‖1 / ‖r‖ * (RS (l n) (S n) fun p => cos (2 * π * ⟪p, r⟫)) ^ 2‖ ≤ 1 / ‖r‖ * B ^ 2
    rw [norm_mul, norm_pow, norm_of_nonneg (by positivity)]; gcongr
    --> ⊢ ‖RS (l n) (S n) fun p => cos (2 * π * ⟪p, r⟫)‖ ≤ B
    refine le_trans ?_ hn
    --> ⊢ ‖RS (l n) (S n) fun p => cos (2 * π * ⟪p, r⟫)‖ ≤ RS (l n) (S n) fun x => 1
    simp only [RS, norm_div, norm_of_nonneg (pow_pos l0 3).le]; gcongr; /-> ⊢ ‖∑ x ∈ S n, cos (2 * π * ⟪(l n)⁻¹ • zv x, r⟫)‖ ≤ ∑ x ∈ S n, 1 -/ exact norm_sum_le_of_le _ fun _ _ => abs_cos_le_one _
  obtain ⟨A, cA, tA⟩ := sea (fun n => n ^ 3 / 2) fun n => by omega
  --> A : ℕ → Finset (Fin 3 → ℤ);  cA : ∀ᶠ (n : ℕ) in atTop, #(A n) = n ^ 3 / 2
  --> tA : ∀ (F : Space → ℝ), Continuous F → Tendsto (fun n => RS (l n) (A n) F) atTop (𝓝 (∫ (p : Space) in Metric.ball 0 κ, F p))
  obtain ⟨B, cB, tB⟩ := sea (fun n => n ^ 3 - n ^ 3 / 2) fun n => by omega
  --> B : ℕ → Finset (Fin 3 → ℤ);  cB : ∀ᶠ (n : ℕ) in atTop, #(B n) = n ^ 3 - n ^ 3 / 2
  --> tB : ∀ (F : Space → ℝ), Continuous F → Tendsto (fun n => RS (l n) (B n) F) atTop (𝓝 (∫ (p : Space) in Metric.ball 0 κ, F p))
  have tv := tM.mul (lim (fun y => side ^ 3 * (6 - 12 * y ^ 3 + 8 * y ^ 6)) (by fun_prop))
  --> tv : Tendsto (fun x => ((side * (1 - y x ^ 3)) ^ 3)⁻¹ * ((fun y => side ^ 3 * (6 - 12 * y ^ 3 + 8 * y ^ 6)) ∘ y) x) atTop (𝓝 ((side ^ 3)⁻¹ * (side ^ 3 * (6 - 12 * 0 ^ 3 + 8 * 0 ^ 6))))
  have tx := lim (fun y => side * (1 - 2 * y ^ 3) - 2 * R * y ^ 2) (by fun_prop)
  --> tx : Tendsto ((fun y => side * (1 - 2 * y ^ 3) - 2 * R * y ^ 2) ∘ y) atTop (𝓝 (side * (1 - 2 * 0 ^ 3) - 2 * R * 0 ^ 2))
  have := (((ty.mul (tv.mul (((tM.const_mul (2 * π)).add (tv.const_mul (8 / √π))).const_add (3 * (C / side) ^ 2)))).add
    (((tt.pow 3).const_mul (4 * π ^ 2)).mul ((both tA).1.add (both tB).1))).sub ((tx.pow 3).mul ((both tA).2.add (both tB).2))).eventually_le_const (u := 2 * e) (by
      rw [sub_lt_comm, lt_div_iff₀ (by positivity)] at hR; /-> hR : (4 * π ^ 2 * (4 * π * (κ ^ 5 / 5)) - …) * side ^ 3 < e  ⊢ (long) -/ linarith)
  filter_upwards [this, hy, cA, cB, eventually_gt_atTop 0, tx.eventually_const_lt (u := 0) (by simpa), tt.eventually_const_lt s0] with n h ⟨y0, hn⟩ a b n0 x0 t0 E hE
  --> n : ℕ;  y0 : 0 < y n;  hn : ↑n = (y n ^ 2)⁻¹;  a : #(A n) = n ^ 3 / 2;  b : #(B n) = n ^ 3 - n ^ 3 / 2
  --> n0 : 0 < n;  x0 : 0 < ((fun y => side * (1 - 2 * y ^ 3) - 2 * R * y ^ 2) ∘ y) n
  --> t0 : 0 < side * (1 - y n ^ 3);  E : ℝ
  --> hE : ∀ (f : Sm (Cfg (n ^ 3))), St (Ln n) (n ^ 3 / 2) f → E ≤ energy (coulomb n) ⇑f
  simp only [Function.comp] at h x0
  --> x0 : 0 < side * (1 - 2 * y n ^ 3) - 2 * R * y n ^ 2
  have t1 := pos_of_mul_pos_right t0 s0.le
  --> t1 : 0 < 1 - y n ^ 3
  have key := hC n (side * y n) (l n) R (y n) (A n) (B n) (n ^ 3) (by omega) (by simp) (by positivity) (by positivity) R0
    (by rw [hl, hn]; field_simp; linarith) (by rw [hl, Ln, hn]; field_simp; ring) y0 E (a ▸ hE) _ _ rfl rfl
  refine le_of_mul_le_mul_left (key.trans (le_of_eq_of_le ?_ ((mul_le_mul_of_nonneg_right h (pow_nonneg n.cast_nonneg 3)).trans_eq (mul_assoc _ _ _)))) two_pos
  generalize RS (l n) (A n) _ + _ = p; generalize Xc R _ + _ = q
  --> p q : ℝ  ⊢ (long)
  push_cast; rw [hl, hn]; field_simp; ring
end HF
end Gas
end

noncomputable section
namespace Gas
open MeasureTheory Filter Topology Real Finset
open scoped ContDiff RealInnerProductSpace
/-! A certificate implies the claim. -/
section Main
def Phi (J : ℕ) (c κ : ℕ → ℝ) := GS J (fun j => c j * gn (κ j)) fun j => π ^ 2 / κ j
/-- The multipliers of all the inequalities, and the three families of conditions on them:
at each wave vector (`hG`, `hK`), at each distance (`pair`) and at each momentum (`bath`, `far`). -/
structure Cert (J R : ℕ) (κ W A B : ℕ → ℝ) (l c m : Space → ℝ) (Z o : ℕ → ℕ → Space → ℝ) (μ α μF Im Rm : ℝ) : Prop where
  hκ : ∀ j < J, 0 < κ j
  hμ : 0 ≤ μ
  hα : 0 < α
  hl : Rapid l
  hZ : ∀ a b, Rapid (Z a b)
  ev : ∀ a b k, Z a b (-k) = Z a b k
  ho : ∀ s a, Orb (o s a)
  hG : ∀ k, PSDk R (GS J W κ k) (l k) (Z · · k)
  hK : ∀ k x y, 0 ≤ GS J B κ k * (x * x) + GS J A κ k * (y * y) + 2 * (l k * (x * y))
  hc : ∀ p, HasInt volume (fun k => cG o R (Z · · k) (p - k) p) (c p)
  cc : Continuous c
  ce : ∀ p, c (-p) = c p
  pair : ∀ r : Space, 0 < ‖r‖ → Phi J W κ r + G2 J A κ r / ‖r‖ ≤ rho * Fo (radius * rs) ‖r‖ + μ / 2 * vs α ‖r‖
  hm : HasInt volume m Im
  bath : ∀ p, max (μF + 2 * c p + (KT J A κ - μ) * ke p) 0 ≤ m p
  far : ∀ p, Rm ≤ ‖p‖ → μF + 2 * c p + (KT J A κ - μ) * ke p ≤ 0
def total (J : ℕ) (κ W A B : ℕ → ℝ) (μ α μF Im : ℝ) : ℝ :=
  μ / 2 * (2 * α / √π + rho * (π / α ^ 2)) + |∑ j ∈ range J, W j * gn (κ j)| - rho * ∑ j ∈ range J, W j + K0 J A B κ - μF + 2 * Im / rho - radius ^ 3
variable {J R κ W A B l c m Z o μ α μF Im Rm} (C : Cert J R κ W A B l c m Z o μ α μF Im Rm)
lemma Fo_nonneg (r : Space) : 0 ≤ rho * Fo (radius * rs) ‖r‖ := by
  have := rho_pos; have := radius_pos; have := rs_pos; unfold Fo; /-> this✝¹ : 0 < rho;  this✝ : 0 < radius;  this : 0 < rs  ⊢ 0 ≤ rho * (π / 12 * max (2 * (radius * rs) - ‖r‖) 0 ^ 2 * (4 * (radius * rs) + ‖r‖)) -/ positivity
include C

/-- The bound for a state that minimises, or very nearly, a slightly perturbed energy. -/
lemma ground {θ : ℝ} (hθ : 0 < θ) : ∃ (χ : Sm Space) (η θ' : ℝ), 0 < η ∧ 0 < θ' ∧ Van (cube 0 1) χ ∧ (∀ x, 0 ≤ χ x ∧ χ x ≤ 1) ∧
    ∀ᶠ n : ℕ in atTop, (∀ X : Cfg (n ^ 3), Deep (Ln n) (η * Ln n) (wt χ (Ln n) X) X) ∧ ∀ up V, Near n up χ θ' V → ∃ δ > 0,
    ∀ f, St (Ln n) up f → QB (Ln n) V f f ≤ δ → ∀ P p, HasInt (pm f) P p →
    (∀ X, X.Injective → ∑ i, ∑ j, wt χ (Ln n) X i * wt χ (Ln n) X j * (rho * Fo (radius * rs) ‖X i - X j‖) ≤ P X) →
    0 ≤ p + μ * energy (coulomb n) f + total J κ W A B μ α μF Im * n ^ 3 + 5 * θ * Zf n f := by
  obtain ⟨G, G0, hG⟩ := G_total C.ho C.hZ C.ev C.hG C.hc
  --> G : ℝ;  G0 : 0 ≤ G
  obtain ⟨K, hK⟩ := K_total C.hκ C.hl C.hK
  --> K : ℝ
  obtain ⟨t, t0, -, ht⟩ := small (f := fun t => G * t) (by fun_prop) (θ := θ) (by simpa) one_pos
  --> t : ℝ;  t0 : 0 < t;  ht : G * t < θ
  obtain ⟨b, b0, -, hb⟩ := small (f := fun b => |G * t⁻¹ + 2 * radius ^ 3 + 2 * rho * ∑ j ∈ range J, W j| * b) (by fun_prop) (θ := θ) (by simpa) one_pos
  --> b : ℝ;  b0 : 0 < b;  hb : |G * t⁻¹ + 2 * radius ^ 3 + 2 * rho * ∑ j ∈ range J, W j| * b < θ
  obtain ⟨u, u0, -, hu⟩ := small (f := fun u => K * u) (by fun_prop) (θ := θ) (by simpa) one_pos
  --> u : ℝ;  u0 : 0 < u;  hu : K * u < θ
  obtain ⟨e, e0, -, he⟩ := small (f := fun e => (3 + μ / 2) * e) (by fun_prop) (θ := θ) (by simpa) one_pos
  --> e : ℝ;  e0 : 0 < e;  he : (3 + μ / 2) * e < θ
  obtain ⟨χ, η, η0, hχ, h1, cut⟩ := exists_cut b0
  --> χ : Sm Space;  η : ℝ;  η0 : 0 < η;  hχ : Van (cube 0 1) χ;  h1 : ∀ (x : Space), 0 ≤ χ x ∧ χ x ≤ 1
  --> cut : ∀ᶠ (n : ℕ) in atTop, ∀ (X : Cfg (n ^ 3)), Deep (Ln n) (η * Ln n) (wt χ (Ln n) X) X ∧ (X ∈ Box (n ^ 3) (Ln n) → Function.Injective X → ∑ i, (1 - wt χ (Ln n) X i) ≤ b * Ctl n X)
  obtain ⟨a, a0, hG⟩ := hG χ hχ h1
  --> a : ℝ;  a0 : 0 ≤ a
  --> hG : ∀ (N : ℕ) (L : ℝ) (up : ℕ) (f : Sm (Cfg N)) (ψ : SS N) (t : ℝ), 1 ≤ L → 0 < t → St L up f → Rp ψ f 0 → ∃ v G_1 w, HasNu ψ c v ∧ HasInt volume G_1 w ∧ w ≤ 2 * v + G * (t * ↑N + t⁻¹ * (∫ (X : Cfg N), ∑ i, (1 - wt χ L X i) ∂pm f + L⁻¹ ^ 2 * a * (↑N + 2 * kinetic ⇑f))) ∧ ∀ (k : Space), 0 ≤ GS J W κ k * ∫ (X : Cfg N), En L (fun r => cos (2 * π * ⟪k, r⟫)) (wt χ L X) X ∂pm f + l k * Gjj L χ L⁻¹ ((2 * π) • k) f + G_1 k
  refine ⟨χ, η, u, η0, u0, hχ, h1, ?_⟩
  --> ⊢ ∀ᶠ (n : ℕ) in atTop, … ∧ ∀ (up : ℕ) (V : Sm (Cfg (n ^ 3))), Near n up χ u V → …
  have IΦ : HasInt volume (Phi J W κ) (∑ j ∈ range J, W j) := by
    unfold Phi GS
    --> ⊢ HasInt volume (fun k => ∑ j ∈ range J, (fun j => W j * gn (κ j)) j * gs ((fun j => π ^ 2 / κ j) j) k) (∑ j ∈ range J, W j)
    refine HasInt.sum _ fun j hj => ?_
    --> j : ℕ;  hj : j ∈ range J
    --> ⊢ HasInt volume (fun k => (fun j => W j * gn (κ j)) j * gs ((fun j => π ^ 2 / κ j) j) k) (W j)
    have k0 := C.hκ j (mem_range.1 hj)
    --> k0 : 0 < κ j
    refine ((gs_int (a := π ^ 2 / κ j) (by positivity)).mul _).congr (fun _ => rfl) ?_
    --> ⊢ W j = (fun j => W j * gn (κ j)) j * gn (π ^ 2 / κ j)
    rw [mul_assoc, gn, gn, ← mul_pow, ← sqrt_mul (by positivity), show π / κ j * (π / (π ^ 2 / κ j)) = 1 by field_simp]; /-> ⊢ W j = W j * √1 ^ 3 -/ simp
  filter_upwards [cut, hK χ hχ h1 u u0, En_le IΦ η0 e0, coulomb_ge C.hα e0, zfacts one_pos, Ln_top.eventually_ge_atTop 1,
    Ln_small (f := fun x => 2 * (G * t⁻¹ * x ^ 2 * a)) (by fun_prop) (θ := θ) (by simpa)] with n cut hK hE hV hz L1 sm
  --> n : ℕ
  --> cut : ∀ (X : Cfg (n ^ 3)), Deep (Ln n) (η * Ln n) (wt χ (Ln n) X) X ∧ (X ∈ Box (n ^ 3) (Ln n) → Function.Injective X → ∑ i, (1 - wt χ (Ln n) X i) ≤ b * Ctl n X)
  --> hE : ∀ (q : Fin (n ^ 3) → ℝ) (X : Cfg (n ^ 3)), Deep (Ln n) (η * Ln n) q X → En (Ln n) (Phi J W κ) q X ≤ (PS fun i j => q i * q j * Phi J W κ (X i - X j)) + (|Phi J W κ 0| - rho * ∑ j ∈ range J, W j + 3 * e) * ↑n ^ 3 + (2 * rho * ∑ j ∈ range J, W j) * ∑ i, (1 - q i)
  --> hV : ∀ (X : Cfg (n ^ 3)), (PS fun i j => vs α ‖X i - X j‖) ≤ 2 * coulomb n X + (2 * α / √π + rho * (π / α ^ 2) + e) * ↑n ^ 3
  --> hz : ∀ {up : ℕ} {f : Sm (Cfg (n ^ 3))}, St (Ln n) up f → HasInt (pm f) (Ctl n) (Zf n f - kinetic ⇑f) ∧ ↑n ^ 3 + kinetic ⇑f ≤ Zf n f ∧ 1 ≤ 1 * Zf n f ∧ ∃ h, HasInt (pm f) Hy h ∧ (Ln n)⁻¹ ^ 7 * h ≤ 1 * Zf n f
  --> L1 : 1 ≤ Ln n;  sm : 2 * (G * t⁻¹ * (Ln n)⁻¹ ^ 2 * a) ≤ θ
  refine ⟨fun X => (cut X).1, fun up V near => (hK up V near).imp fun δ ⟨δ0, hK⟩ => ⟨δ0, fun f s q P p hP le => ?_⟩⟩
  --> up : ℕ;  V : Sm (Cfg (n ^ 3));  near : Near n up χ u V;  δ : ℝ;  δ0 : δ > 0;  f : Sm (Cfg (n ^ 3))
  --> s : St (Ln n) up f;  q : QB (Ln n) V f f ≤ δ;  P : Cfg (n ^ 3) → ℝ;  p : ℝ;  hP : HasInt (pm f) P p
  --> le : ∀ (X : Cfg (n ^ 3)), Function.Injective X → ∑ i, ∑ j, wt χ (Ln n) X i * wt χ (Ln n) X j * (rho * Fo (radius * rs) ‖X i - X j‖) ≤ P X
  have := s.prob
  --> this : IsProbabilityMeasure (pm f)
  obtain ⟨ψ, r⟩ := s.van.rp
  --> ψ : SS (n ^ 3);  r : Rp ψ f 0
  obtain ⟨v, g, w, hv, hg, wv, pt⟩ := hG _ _ up f ψ t L1 t0 s r
  --> v : ℝ;  g : Space → ℝ;  w : ℝ;  hv : HasNu ψ c v;  hg : HasInt volume g w
  --> wv : w ≤ 2 * v + G * (t * ↑(n ^ 3) + t⁻¹ * (∫ (X : Cfg (n ^ 3)), ∑ i, (1 - wt χ (Ln n) X i) ∂pm f + (Ln n)⁻¹ ^ 2 * a * (↑(n ^ 3) + 2 * kinetic ⇑f)))
  --> pt : ∀ (k : Space), 0 ≤ GS J W κ k * ∫ (X : Cfg (n ^ 3)), En (Ln n) (fun r => cos (2 * π * ⟪k, r⟫)) (wt χ (Ln n) X) X ∂pm f + l k * Gjj (Ln n) χ (Ln n)⁻¹ ((2 * π) • k) f + g k
  have hq (X : Cfg (n ^ 3)) (i) : |wt χ (Ln n) X i| ≤ 1 := (abs_of_nonneg (h1 _).1).trans_le (h1 _).2
  have Wi : Integrable (GS J W κ) := by simpa using (GS_rapid C.hκ W).2 0 0
  obtain ⟨F, Ei⟩ := HasInt.fubini (ν := pm f) (f := fun k X => GS J W κ k * En (Ln n) (fun r => cos (2 * π * ⟪k, r⟫)) (wt χ (Ln n) X) X)
    (v := fun X => En (Ln n) (Phi J W κ) (wt χ (Ln n) X) X) (by
      --> ⊢ Measurable fun p => GS J W κ p.1 * En (Ln n) (fun r => cos (2 * π * ⟪p.1, r⟫)) (wt χ (Ln n) p.2) p.2
      simp only [En_cos]
      --> ⊢ Measurable fun p => GS J W κ p.1 * ((∑ i, wt χ (Ln n) p.2 i * cos (2 * π * ⟪p.1, p.2 i⟫) - rho * ∫ (r : Space) in cube 0 (Ln n), cos (2 * π * ⟪p.1, r⟫)) ^ 2 + (∑ i, wt χ (Ln n) p.2 i * sin (2 * π * ⟪p.1, p.2 i⟫) - rho * ∫ (y : Space) in cube 0 (Ln n), sin (2 * π * ⟪p.1, y⟫)) ^ 2)
      refine Continuous.measurable (.mul (by fun_prop) (.add ?_ ?_)) <;> exact .pow (.sub (by unfold wt; fun_prop)
        (continuous_const.mul (continuous_parametric_integral_of_continuous (by fun_prop) (cube_compact _ _)))) 2) Wi.abs (integrable_const _)
    (fun k X => abs_mul_le le_rfl (abs_add_le' (abs_sub_le' (abs_sum_le fun i => abs_sum_le fun j => abs_mul_le (abs_mul_le (hq X i) (hq X j)) (abs_cos_le_one _))
      (abs_mul_le le_rfl (abs_sum_le fun i => abs_mul_le (hq X i) (abs_cube fun _ => abs_cos_le_one _)))) (abs_mul_le le_rfl (abs_cube fun _ => abs_cube fun _ => abs_cos_le_one _))))
    fun X => by
      --> X : Cfg (n ^ 3)
      --> ⊢ HasInt volume (fun x => GS J W κ x * En (Ln n) (fun r => cos (2 * π * ⟪x, r⟫)) (wt χ (Ln n) X) X) (En (Ln n) (Phi J W κ) (wt χ (Ln n) X) X)
      simp only [← En_mul]
      --> ⊢ HasInt volume (fun x => En (Ln n) (fun r => GS J W κ x * cos (2 * π * ⟪x, r⟫)) (wt χ (Ln n) X) X) …
      refine En_fubini (by fun_prop) Wi.abs (fun k r => (abs_mul_le le_rfl (abs_cos_le_one _)).trans_eq (mul_one _)) (fun r => ?_) _ _ _
      --> r : Space  ⊢ HasInt volume (fun x => GS J W κ x * cos (2 * π * ⟪x, r⟫)) (Phi J W κ r)
      exact (GS_int C.hκ W fun a h => gs_cos h r).congr (fun _ => rfl) (by simp only [Phi, GS, mul_assoc])
  --> F : HasInt volume (fun x => ∫ (y : Cfg (n ^ 3)), GS J W κ x * En (Ln n) (fun r => cos (2 * π * ⟪x, r⟫)) (wt χ (Ln n) y) y ∂pm f) (∫ (y : Cfg (n ^ 3)), En (Ln n) (Phi J W κ) (wt χ (Ln n) y) y ∂pm f)
  --> Ei : Integrable (fun X => En (Ln n) (Phi J W κ) (wt χ (Ln n) X) X) (pm f)
  have Nb := s.van.cont (g := fun X => ∑ i, (1 - wt χ (Ln n) X i)) (by fun_prop)
  --> Nb : HasInt (pm f) (fun X => ∑ i, (1 - wt χ (Ln n) X i)) (∫ (X : Cfg (n ^ 3)), ∑ i, (1 - wt χ (Ln n) X i) ∂pm f)
  have key := hK f s q _ _ (F.add hg) (fun k => by rw [integral_const_mul]; linarith [pt k]) _ _
    ((((hP.add (s.van.coulomb.mul μ)).sub (hasInt Ei)).add (Nb.mul (2 * radius ^ 3 + 2 * rho * ∑ j ∈ range J, W j))).add
      (.const _ ((μ / 2 * (2 * α / √π + rho * (π / α ^ 2) + e) + (|Phi J W κ 0| - rho * ∑ j ∈ range J, W j + 3 * e) - radius ^ 3) * n ^ 3))) fun X hX hi => by
      --> X : Cfg (n ^ 3);  hX : X ∈ Box (n ^ 3) (Ln n);  hi : Function.Injective X
      --> ⊢ (PS fun i j => wt χ (Ln n) X i * wt χ (Ln n) X j * (G2 J A κ (X i - X j) / ‖X i - X j‖)) ≤ P X + μ * coulomb n X - En (Ln n) (Phi J W κ) (wt χ (Ln n) X) X + (2 * radius ^ 3 + 2 * rho * ∑ j ∈ range J, W j) * ∑ i, (1 - wt χ (Ln n) X i) + (μ / 2 * (2 * α / √π + rho * (π / α ^ 2) + e) + (|Phi J W κ 0| - rho * ∑ j ∈ range J, W j + 3 * e) - radius ^ 3) * ↑n ^ 3
      have x := PS_le (f := fun i j => wt χ (Ln n) X i * wt χ (Ln n) X j * Phi J W κ (X i - X j) + wt χ (Ln n) X i * wt χ (Ln n) X j * (G2 J A κ (X i - X j) / ‖X i - X j‖))
        (g := fun i j => wt χ (Ln n) X i * wt χ (Ln n) X j * (rho * Fo (radius * rs) ‖X i - X j‖) + μ / 2 * vs α ‖X i - X j‖) fun i j h => by
        --> i j : Fin (n ^ 3);  h : i ≠ j
        --> ⊢ wt χ (Ln n) X i * wt χ (Ln n) X j * Phi J W κ (X i - X j) + … ≤ wt χ (Ln n) X i * wt χ (Ln n) X j * (rho * Fo (radius * rs) ‖X i - X j‖) + μ / 2 * vs α ‖X i - X j‖
        have d := (cut X).1
        --> d : Deep (Ln n) (η * Ln n) (wt χ (Ln n) X) X
        linarith [mul_le_mul_of_nonneg_left (C.pair _ (sep hi h)) (mul_nonneg (d i).1 (d j).1),
          mul_le_of_le_one_left (mul_nonneg (div_nonneg C.hμ two_pos.le) (vs_nonneg C.hα (sep hi h))) (mul_le_one₀ (d i).2.1 (d j).1 (d j).2.1)]
      --> x : (PS fun i j => wt χ (Ln n) X i * wt χ (Ln n) X j * Phi J W κ (X i - X j) + wt χ (Ln n) X i * wt χ (Ln n) X j * (G2 J A κ (X i - X j) / ‖X i - X j‖)) ≤ PS fun i j => wt χ (Ln n) X i * wt χ (Ln n) X j * (rho * Fo (radius * rs) ‖X i - X j‖) + μ / 2 * vs α ‖X i - X j‖
      have y := le X hi
      --> y : ∑ i, ∑ j, wt χ (Ln n) X i * wt χ (Ln n) X j * (rho * Fo (radius * rs) ‖X i - X j‖) ≤ P X
      have F0 : rho * Fo (radius * rs) 0 = radius ^ 3 := by
        have := radius_pos; have := rs_pos
        --> this✝ : 0 < radius;  this : 0 < rs
        rw [Fo, sub_zero, max_eq_left (by positivity), rho_eq]; field_simp; /-> ⊢ 3 * 2 ^ 2 * (4 * rs * radius + 0) = 4 * rs * 12 * radius -/ ring
      rw [PS_add, PS_add, PS_mul] at x; rw [sum_PS] at y
      --> x : ((PS fun i j => …) + PS fun i j => …) ≤ (PS fun i j => …) + μ / 2 * PS fun i j => vs α ‖X i - X j‖
      --> y : (PS fun i j => …) + ∑ i, wt χ (Ln n) X i * wt χ (Ln n) X i * (rho * Fo (radius * rs) ‖X i - X i‖) ≤ P X
      simp only [sub_self, norm_zero, F0] at y
      --> y : … + ∑ x, wt χ (Ln n) X x * wt χ (Ln n) X x * radius ^ 3 ≤ P X
      have z := sum_le_sum (s := univ) fun i _ => show radius ^ 3 ≤ wt χ (Ln n) X i * wt χ (Ln n) X i * radius ^ 3 + 2 * radius ^ 3 * (1 - wt χ (Ln n) X i) by
        linarith [mul_nonneg (pow_pos radius_pos 3).le (sq_nonneg (1 - wt χ (Ln n) X i))]
      --> z : ∑ i, radius ^ 3 ≤ ∑ i, (wt χ (Ln n) X i * wt χ (Ln n) X i * radius ^ 3 + 2 * radius ^ 3 * (1 - wt χ (Ln n) X i))
      rw [sum_add_distrib, ← mul_sum, sum_const, card_univ, Fintype.card_fin, nsmul_eq_mul, Nat.cast_pow] at z
      --> z : ↑n ^ 3 * radius ^ 3 ≤ ∑ x, wt χ (Ln n) X x * wt χ (Ln n) X x * radius ^ 3 + 2 * radius ^ 3 * ∑ i, (1 - wt χ (Ln n) X i)
      linarith [hE _ X (cut X).1, mul_le_mul_of_nonneg_left (hV X) C.hμ]
  have cc := C.cc
  --> cc : Continuous c
  have bath := bathtub r s (Ln_nonneg n) (e := fun p => μF * 1 + 2 * c p + (KT J A κ - μ) * ke p) (by unfold ke; fun_prop) (by simp [C.ce, ke])
    ((((nu_one r s).mul μF).add (hv.mul 2)).add ((nu_ke r s.van).mul _)) C.hm (by simpa only [mul_one] using C.bath) (by simpa only [mul_one] using C.far)
  --> bath : μF * ↑(n ^ 3) + 2 * v + (KT J A κ - μ) * kinetic ⇑f ≤ 2 * Ln n ^ 3 * Im
  rw [eq_div_of_mul_eq rho_pos.ne' ((mul_comm _ _).trans (rho_L n))] at bath
  --> bath : μF * ↑(n ^ 3) + 2 * v + (KT J A κ - μ) * kinetic ⇑f ≤ 2 * (↑n ^ 3 / rho) * Im
  obtain ⟨z1, z2, -⟩ := hz s
  --> z1 : HasInt (pm f) (Ctl n) (Zf n f - kinetic ⇑f);  z2 : ↑n ^ 3 + kinetic ⇑f ≤ Zf n f
  have T0 := kinetic_nonneg f; have N0 := pow_nonneg (n.cast_nonneg (α := ℝ)) 3
  --> T0 : 0 ≤ kinetic ⇑f;  N0 : 0 ≤ ↑n ^ 3
  have Z0 : 0 ≤ Zf n f := by linarith
  have nb := (s.van.le Nb (z1.mul b) fun X => (cut X).2).trans (mul_le_mul_of_nonneg_left (sub_le_self _ T0) b0.le)
  --> nb : ∫ (X : Cfg (n ^ 3)), ∑ i, (1 - wt χ (Ln n) X i) ∂pm f ≤ b * Zf n f
  have x1 := mul_le_mul (le_abs_self (G * t⁻¹ + 2 * radius ^ 3 + 2 * rho * ∑ j ∈ range J, W j)) nb (Nb.nonneg fun X => sum_nonneg fun i _ => sub_nonneg.2 (h1 _).2) (abs_nonneg _)
  --> x1 : (G * t⁻¹ + 2 * radius ^ 3 + 2 * rho * ∑ j ∈ range J, W j) * ∫ (X : Cfg (n ^ 3)), ∑ i, (1 - wt χ (Ln n) X i) ∂pm f ≤ |G * t⁻¹ + 2 * radius ^ 3 + 2 * rho * ∑ j ∈ range J, W j| * (b * Zf n f)
  have x2 := mul_le_mul_of_nonneg_right hb.le Z0
  --> x2 : |G * t⁻¹ + 2 * radius ^ 3 + 2 * rho * ∑ j ∈ range J, W j| * b * Zf n f ≤ θ * Zf n f
  have x3 := mul_le_mul (add_le_add ht.le he.le) (show _ ≤ Zf n f by linarith) N0 (by positivity)
  --> x3 : (G * t + (3 + μ / 2) * e) * ↑n ^ 3 ≤ (θ + θ) * Zf n f
  have x4 := mul_le_mul sm (show n ^ 3 / 2 + kinetic f ≤ Zf n f by linarith) (by positivity) hθ.le
  --> x4 : 2 * (G * t⁻¹ * (Ln n)⁻¹ ^ 2 * a) * (↑n ^ 3 / 2 + kinetic ⇑f) ≤ θ * Zf n f
  simp only [Phi, GS, gs_zero, mul_one] at key
  push_cast at wv bath; unfold total
  --> wv : w ≤ 2 * v + G * (t * ↑n ^ 3 + t⁻¹ * (… + (Ln n)⁻¹ ^ 2 * a * (↑n ^ 3 + 2 * kinetic ⇑f)))
  --> bath : μF * ↑n ^ 3 + 2 * v + (KT J A κ - μ) * kinetic ⇑f ≤ 2 * (↑n ^ 3 / rho) * Im
  --> ⊢ 0 ≤ p + μ * energy (coulomb n) ⇑f + (μ / 2 * (2 * α / √π + rho * (π / α ^ 2)) + |∑ j ∈ range J, W j * gn (κ j)| - rho * ∑ j ∈ range J, W j + K0 J A B κ - μF + 2 * Im / rho - radius ^ 3) * ↑n ^ 3 + 5 * θ * Zf n f
  linear_combination key + wv + bath + x1 + x2 + x3 + x4 + mul_le_mul_of_nonneg_right hu.le Z0

theorem claim {kF bound : ℝ} (k0 : 0 < kF) (hk : kF ^ 3 = 3 * π ^ 2 * rho)
    (h : bound + radius ^ 6 + μ * (3 / 10 * kF ^ 2 - 3 * kF / (4 * π)) + total J κ W A B μ α μF Im < 0) : Claim bound := by
  have hf := fun e => hartree_fock (e := e) k0 hk
  --> hf : ∀ (e : ℝ), 3 / 10 * kF ^ 2 - 3 * kF / (4 * π) < e → ∀ᶠ (n : ℕ) in atTop, ∀ (E : ℝ), (∀ (f : Sm (Cfg (n ^ 3))), St (Ln n) (n ^ 3 / 2) f → E ≤ energy (coulomb n) ⇑f) → E ≤ e * ↑n ^ 3
  generalize 3 / 10 * kF ^ 2 - 3 * kF / (4 * π) = e at h hf
  --> e : ℝ;  h : bound + radius ^ 6 + μ * e + total J κ W A B μ α μF Im < 0
  --> hf : ∀ (e_1 : ℝ), e < e_1 → ∀ᶠ (n : ℕ) in atTop, ∀ (E : ℝ), … → E ≤ e_1 * ↑n ^ 3
  obtain ⟨M, M1, hM⟩ : ∃ M, 2 ≤ M ∧ e + C0 + 2 ≤ M := ⟨max _ _, le_max_left _ _, le_max_right _ _⟩
  obtain ⟨θ, θ0, θ1, hθ⟩ := small (f := fun θ => bound + radius ^ 6 + μ * e + total J κ W A B μ α μF Im + θ * (2 + 4 * μ + 30 * M)) (by fun_prop) (θ := 0) (by simpa) one_pos
  --> θ : ℝ;  θ0 : 0 < θ;  θ1 : θ < 1
  --> hθ : bound + radius ^ 6 + μ * e + total J κ W A B μ α μF Im + θ * (2 + 4 * μ + 30 * M) < 0
  obtain ⟨χ, η, t, η0, t0, hχ, h1, gr⟩ := ground C θ0
  --> χ : Sm Space;  η t : ℝ;  η0 : 0 < η;  t0 : 0 < t;  hχ : Van (cube 0 1) χ
  --> h1 : ∀ (x : Space), 0 ≤ χ x ∧ χ x ≤ 1
  obtain ⟨K, K0, hK⟩ := ctl_nr (2 * (radius * rs))
  --> K : ℝ;  K0 : 0 < K
  --> hK : ∀ᶠ (n : ℕ) in atTop, ∀ (X : Cfg (n ^ 3)), Function.Injective X → ∑ i, ∑ j, nr (2 * (radius * rs)) ‖X i - X j‖ ≤ K * Ctl n X
  obtain ⟨F, hF⟩ : ∃ F : Sm Space, ∀ r, 0 ≤ F r ∧ F r ≤ rho * Fo (radius * rs) ‖r‖ ∧ rho * Fo (radius * rs) ‖r‖ ≤ F r + θ / K := by
    obtain ⟨g, a, b⟩ := smooth_below (m := fun r => rho * Fo (radius * rs) ‖r‖) (by unfold Fo; fun_prop) (div_pos θ0 K0)
    --> g : Space → ℝ;  a : ContDiff ℝ ∞ g
    --> b : ∀ (p : Space), 0 ≤ g p ∧ g p ≤ max (rho * Fo (radius * rs) ‖p‖) 0 ∧ rho * Fo (radius * rs) ‖p‖ ≤ g p + θ / K
    exact ⟨sm g a, by simpa only [coe_sm, max_eq_left (Fo_nonneg _)] using b⟩
  have Fz (r : Space) (c : ¬‖r‖ ≤ 2 * (radius * rs)) : Fo (radius * rs) ‖r‖ = 0 ∧ F r = 0 := by
    have : Fo (radius * rs) ‖r‖ = 0 := by simp [Fo, (not_le.1 c).le]
    exact ⟨this, le_antisymm (by simpa [this] using (hF r).2.1) (hF r).1⟩
  obtain ⟨H, H0, hH⟩ := pert_hess (R := 2 * (radius * rs)) hχ h1 (F := F) fun r c => (Fz r (by simpa using c)).2
  --> H : ℝ;  H0 : 0 ≤ H
  --> hH : ∀ᶠ (n : ℕ) in atTop, ∃ P, (∀ (X : Cfg (n ^ 3)), P X = ∑ i, ∑ j, wt χ (Ln n) X i * wt χ (Ln n) X j * F (X i - X j)) ∧ ∀ (X : Cfg (n ^ 3)), Function.Injective X → ∀ (k : Space), Hw χ (Ln n)⁻¹ k P X ≤ H * (1 + ‖k‖) ^ 2 * Ctl n X
  obtain ⟨g, g0, g1, hg⟩ := small (f := fun g => g * H) (by fun_prop) (θ := t / 2) (by simpa) one_pos
  --> g : ℝ;  g0 : 0 < g;  g1 : g < 1;  hg : g * H < t / 2
  obtain ⟨γ, γ0, γ1, hγ⟩ := small (f := fun g => g * (bound + radius ^ 6)) (by fun_prop) (θ := θ) (by simpa) g0
  --> γ : ℝ;  γ0 : 0 < γ;  γ1 : γ < g;  hγ : γ * (bound + radius ^ 6) < θ
  obtain ⟨u, u0, u1, hu⟩ := small (f := fun u => 13 * u * M) (by fun_prop) (θ := γ * θ) (by simp; positivity) (b := min (1 / 4) (t / 6)) (by positivity)
  --> u : ℝ;  u0 : 0 < u;  u1 : u < min (1 / 4) (t / 6);  hu : 13 * u * M < γ * θ
  rw [lt_min_iff] at u1
  --> u1 : u < 1 / 4 ∧ u < t / 6
  refine ⟨γ * θ, by positivity, ?_⟩
  --> ⊢ ∀ᶠ (n : ℕ) in atTop, ∀ (ψ : (Fin (n ^ 3) → Space) → ℝ), IsGas n (n ^ 3 / 2) ψ → (∀ (φ : (Fin (n ^ 3) → Space) → ℝ), IsGas n (n ^ 3 / 2) φ → energy (coulomb n) ψ ≤ energy (coulomb n) φ + γ * θ * ↑n ^ 3) → bound ≤ ∫ (x : Fin (n ^ 3) → Space), fluctuation n x * ψ x ^ 2
  filter_upwards [gr, hK, hH, coul_hess hχ h1 u0, zfacts u0, hf (e + θ) (by linarith), eventually_gt_atTop 0,
    (Ln_top.const_mul_atTop η0).eventually_ge_atTop (radius * rs)] with n ⟨deep, gr⟩ hK ⟨P, P1, P2⟩ ⟨V, hV⟩ hz hf n0 far ψ gas low
  --> n : ℕ;  deep : ∀ (X : Cfg (n ^ 3)), Deep (Ln n) (η * Ln n) (wt χ (Ln n) X) X
  --> gr : ∀ (up : ℕ) (V : Sm (Cfg (n ^ 3))), Near n up χ t V → ∃ δ > 0, ∀ (f : Sm (Cfg (n ^ 3))), St (Ln n) up f → QB (Ln n) V f f ≤ δ → ∀ (P : Cfg (n ^ 3) → ℝ) (p : ℝ), HasInt (pm f) P p → (∀ (X : Cfg (n ^ 3)), Function.Injective X → ∑ i, ∑ j, wt χ (Ln n) X i * wt χ (Ln n) X j * (rho * Fo (radius * rs) ‖X i - X j‖) ≤ P X) → 0 ≤ p + μ * energy (coulomb n) ⇑f + total J κ W A B μ α μF Im * ↑n ^ 3 + 5 * θ * Zf n f
  --> hK : ∀ (X : Cfg (n ^ 3)), Function.Injective X → ∑ i, ∑ j, nr (2 * (radius * rs)) ‖X i - X j‖ ≤ K * Ctl n X
  --> P : Sm (Cfg (n ^ 3))
  --> P1 : ∀ (X : Cfg (n ^ 3)), P X = ∑ i, ∑ j, wt χ (Ln n) X i * wt χ (Ln n) X j * F (X i - X j)
  --> P2 : ∀ (X : Cfg (n ^ 3)), Function.Injective X → ∀ (k : Space), Hw χ (Ln n)⁻¹ k P X ≤ H * (1 + ‖k‖) ^ 2 * Ctl n X
  --> V : Sm (Cfg (n ^ 3))
  --> hV : ∀ X ∈ Box (n ^ 3) (Ln n), Function.Injective X → |coulomb n X - V X| ≤ (Ln n)⁻¹ ^ 7 * Hy X + u * ↑n ^ 3 ∧ ∀ (k : Space), Hw χ (Ln n)⁻¹ k V X ≤ Hm (Ln n) ((Ln n)⁻¹ ^ 7) (wt χ (Ln n) X) k X + 3 * u * (1 + ‖k‖) ^ 2 * Ctl n X
  --> hz : ∀ {up : ℕ} {f : Sm (Cfg (n ^ 3))}, St (Ln n) up f → HasInt (pm f) (Ctl n) (Zf n f - kinetic ⇑f) ∧ ↑n ^ 3 + kinetic ⇑f ≤ Zf n f ∧ 1 ≤ u * Zf n f ∧ ∃ h, HasInt (pm f) Hy h ∧ (Ln n)⁻¹ ^ 7 * h ≤ u * Zf n f
  --> hf : ∀ (E : ℝ), … → E ≤ (e + θ) * ↑n ^ 3;  n0 : 0 < n;  far : radius * rs ≤ η * Ln n
  --> ψ : (Fin (n ^ 3) → Space) → ℝ;  gas : IsGas n (n ^ 3 / 2) ψ
  --> low : ∀ (φ : (Fin (n ^ 3) → Space) → ℝ), IsGas n (n ^ 3 / 2) φ → energy (coulomb n) ψ ≤ energy (coulomb n) φ + γ * θ * ↑n ^ 3
  obtain ⟨ψ, rfl⟩ : ∃ f : Sm (Cfg (n ^ 3)), ⇑f = ψ := ⟨sm ψ gas.1.1, rfl⟩
  have nrm {f : Sm (Cfg (n ^ 3))} (v : Van (Box _ (Ln n)) f) : IB (Ln n) (f * f) = ∫ x, f x ^ 2 := by
    simpa only [sq, Sm.mul_apply] using ((v.mul f).has (Box_compact _ _)).2.symm
  have v : Van (Box _ (Ln n)) ψ := fun X c => not_not.1 fun k => c (gas.2 X k)
  --> v : Van (Box (n ^ 3) (Ln n)) ψ
  have sψ : St (Ln n) (n ^ 3 / 2) ψ := ⟨v, gas.1.2.2.1, (nrm v).trans gas.1.2.2.2⟩
  replace low (f : Sm (Cfg (n ^ 3))) (s : St (Ln n) (n ^ 3 / 2) f) := low f ⟨⟨f.cd, s.van.cs (Box_compact _ _), s.anti, (nrm s.van).symm.trans s.one⟩,
    fun X k => not_not.1 fun c => k (s.van X c)⟩
  --> low : ∀ (f : Sm (Cfg (n ^ 3))), St (Ln n) (n ^ 3 / 2) f → energy (coulomb n) ⇑ψ ≤ energy (coulomb n) ⇑f + γ * θ * ↑n ^ 3
  have up := hf (energy (coulomb n) ψ - γ * θ * n ^ 3) fun f s => by linarith [low f s]
  --> up : energy (coulomb n) ⇑ψ - γ * θ * ↑n ^ 3 ≤ (e + θ) * ↑n ^ 3
  have N0 : (0 : ℝ) < n ^ 3 := by positivity
  by_contra! bad
  --> bad : ∫ (x : Fin (n ^ 3) → Space), fluctuation n x * ψ x ^ 2 < bound  ⊢ False
  have ww (X : Cfg (n ^ 3)) (i j) := mul_nonneg (deep X i).1 (deep X j).1
  --> ww : ∀ (X : Cfg (n ^ 3)) (i j : Fin (n ^ 3)), 0 ≤ wt χ (Ln n) X i * wt χ (Ln n) X j
  have Pψ := ((v.pm P).le (((v.fluct n).add (@HasInt.const _ _ _ sψ.prob _)).mul _) fun X => (P1 X).trans_le ((sum_le_sum fun i _ => sum_le_sum fun j _ =>
    mul_le_mul_of_nonneg_left (hF _).2.1 (ww X i j)).trans (fluct_ge n0 far (deep X)))).trans (mul_le_mul_of_nonneg_left (add_le_add_left bad.le _) N0.le)
  --> Pψ : (IB (Ln n)) (P * (ψ * ψ)) ≤ ↑n ^ 3 * (bound + radius ^ 6)
  obtain ⟨U, hU⟩ : ∃ U, U = V + γ • P := ⟨_, rfl⟩
  have en {f : Sm (Cfg (n ^ 3))} (v : Van (Box _ (Ln n)) f) : energy U f = kinetic f + IB (Ln n) (U * (f * f)) := by rw [energy, ← pm_int, (v.pm U).2]
  obtain ⟨E, hE⟩ : ∃ E, IsGLB ((fun f : Sm (Cfg (n ^ 3)) => energy U f) '' {f | St (Ln n) (n ^ 3 / 2) f}) E := by
    obtain ⟨b, hb⟩ := (Box_compact _ (Ln n)).exists_bound_of_continuousOn U.cont.continuousOn
    --> b : ℝ;  hb : ∀ x ∈ Box (n ^ 3) (Ln n), ‖U x‖ ≤ b
    refine Real.exists_isGLB ⟨_, ψ, sψ, rfl⟩ ⟨-b, Set.forall_mem_image.2 fun f (s : St _ _ f) => ?_⟩
    --> f : Sm (Cfg (n ^ 3));  s : St (Ln n) (n ^ 3 / 2) f  ⊢ -b ≤ energy ⇑U ⇑f
    have := s.prob
    --> this : IsProbabilityMeasure (pm f)
    linarith [en s.van, kinetic_nonneg f, s.van.le (.const _ (-b)) (s.van.pm U) fun X h _ => (abs_le.1 (hb X h)).1]
  have Q {f : Sm (Cfg (n ^ 3))} (v : Van (Box _ (Ln n)) f) : QB (Ln n) (U - E • 1) f f = energy U f - E * IB (Ln n) (f * f) := by
    rw [v.QB, en v, sub_mul]; simp; /-> ⊢ kinetic ⇑f + ((IB (Ln n)) (U * (f * f)) - E * (IB (Ln n)) (f * f)) = kinetic ⇑f + (IB (Ln n)) (U * (f * f)) - E * (IB (Ln n)) (f * f) -/ ring
  obtain ⟨δ, δ0, gr⟩ := gr (n ^ 3 / 2) (U - E • 1) ⟨fun f v a => by rw [Q v, sub_nonneg]; exact rayleigh (fun f s => hE.1 ⟨f, s, rfl⟩) v a, fun X hX hi k => by
    --> X : Cfg (n ^ 3);  hX : X ∈ Box (n ^ 3) (Ln n);  hi : Function.Injective X;  k : Space
    --> ⊢ Hw χ (Ln n)⁻¹ k (U - E • 1) X ≤ Hm (Ln n) ((Ln n)⁻¹ ^ 7) (wt χ (Ln n) X) k X + t * (1 + ‖k‖) ^ 2 * Ctl n X
    have z (v : Cfg (n ^ 3)) : D v 1 = 0 := by simpa using D_mul v 1 1
    rw [show Hw χ (Ln n)⁻¹ k (U - E • 1) X = Hw χ (Ln n)⁻¹ k V X + γ * Hw χ (Ln n)⁻¹ k P X by simp [Hw, hU, z]; ring]
    --> ⊢ Hw χ (Ln n)⁻¹ k V X + γ * Hw χ (Ln n)⁻¹ k P X ≤ …
    have c0 : 0 ≤ Ctl n X := nonneg_of_mul_nonneg_right ((sum_nonneg fun _ _ => sum_nonneg fun _ _ => nr_nonneg _ _).trans (hK X hi)) K0
    have : 3 * u + γ * H ≤ t := by linarith [mul_le_mul_of_nonneg_right γ1.le H0]
    linear_combination (hV X hX hi).2 k + mul_le_mul_of_nonneg_left (P2 X hi k) γ0.le + mul_le_mul_of_nonneg_right this (mul_nonneg (sq_nonneg (1 + ‖k‖)) c0)⟩
  --> δ : ℝ;  δ0 : δ > 0
  --> gr : ∀ (f : Sm (Cfg (n ^ 3))), St (Ln n) (n ^ 3 / 2) f → QB (Ln n) (U - E • 1) f f ≤ δ → …
  obtain ⟨_, ⟨f, s : St _ _ f, rfl⟩, -, q⟩ := hE.exists_between (lt_add_of_pos_right E (lt_min δ0 one_pos))
  --> f : Sm (Cfg (n ^ 3));  s : St (Ln n) (n ^ 3 / 2) f;  q : (fun f => energy ⇑U ⇑f) f < E + min δ 1
  have cmp : energy U f ≤ energy U ψ + 1 := q.le.trans (add_le_add (hE.1 ⟨ψ, sψ, rfl⟩) (min_le_right _ _))
  have close {f : Sm (Cfg (n ^ 3))} (s : St (Ln n) (n ^ 3 / 2) f) : |energy (coulomb n) f + γ * IB (Ln n) (P * (f * f)) - energy U f| ≤ 2 * u * Zf n f := by
    have := s.prob
    --> this : IsProbabilityMeasure (pm f)
    obtain ⟨-, z, -, y, y1, y2⟩ := hz s
    --> z : ↑n ^ 3 + kinetic ⇑f ≤ Zf n f;  y : ℝ;  y1 : HasInt (pm f) Hy y
    --> y2 : (Ln n)⁻¹ ^ 7 * y ≤ u * Zf n f
    have I := s.van.coulomb.sub (s.van.pm V)
    --> I : HasInt (pm f) (fun x => coulomb n x - V x) (energy (coulomb n) ⇑f - kinetic ⇑f - (IB (Ln n)) (V * (f * f)))
    have := abs_integral_le_integral_abs.trans (s.van.le (hasInt I.1.abs) ((y1.mul _).add (.const _ _)) fun X a b => (hV X a b).1)
    --> this : |∫ (a : Cfg (n ^ 3)), coulomb n a - V a ∂pm f| ≤ (Ln n)⁻¹ ^ 7 * y + u * ↑n ^ 3
    refine abs_conv this ?_ (by linarith [mul_le_mul_of_nonneg_left z u0.le, mul_nonneg u0.le (kinetic_nonneg f)])
    --> ⊢ … = ∫ (a : Cfg (n ^ 3)), coulomb n a - V a ∂pm f
    rw [I.2, en s.van, hU, add_mul]; simp; /-> ⊢ … - (kinetic ⇑f + ((IB (Ln n)) (V * (f * f)) + γ * (IB (Ln n)) (P * (f * f)))) = energy (coulomb n) ⇑f - kinetic ⇑f - (IB (Ln n)) (V * (f * f)) -/ ring
  have key := gr f s (by rw [Q s.van, s.one]; linarith [min_le_left δ 1]) _ _ ((s.van.pm P).add ((hz s).1.mul θ)) fun X hi => by
    --> X : Cfg (n ^ 3);  hi : Function.Injective X
    --> ⊢ ∑ i, ∑ j, wt χ (Ln n) X i * wt χ (Ln n) X j * (rho * Fo (radius * rs) ‖X i - X j‖) ≤ P X + θ * Ctl n X
    refine le_trans ?_ (add_le_add_right ((mul_le_mul_of_nonneg_left (hK X hi) (div_pos θ0 K0).le).trans_eq (by field_simp)) _)
    --> ⊢ … ≤ P X + θ / K * ∑ i, ∑ j, nr (2 * (radius * rs)) ‖X i - X j‖
    simp only [P1, mul_sum, ← sum_add_distrib]
    --> ⊢ … ≤ ∑ x, ∑ x_1, (wt χ (Ln n) X x * wt χ (Ln n) X x_1 * F (X x - X x_1) + θ / K * nr (2 * (radius * rs)) ‖X x - X x_1‖)
    refine sum_le_sum fun i _ => sum_le_sum fun j _ => ?_
    --> i : Fin (n ^ 3);  x✝¹ : i ∈ univ;  j : Fin (n ^ 3);  x✝ : j ∈ univ
    --> ⊢ … ≤ wt χ (Ln n) X i * wt χ (Ln n) X j * F (X i - X j) + θ / K * nr (2 * (radius * rs)) ‖X i - X j‖
    by_cases c : ‖X i - X j‖ ≤ 2 * (radius * rs)
    --> C : Cert J R κ W A B l c✝ m Z o μ α μF Im Rm;  c : ‖X i - X j‖ ≤ 2 * (radius * rs)
    · linear_combination mul_le_mul_of_nonneg_left (hF (X i - X j)).2.2 (ww X i j) +
        mul_le_mul_of_nonneg_left ((mul_le_one₀ (deep X i).2.1 (deep X j).1 (deep X j).2.1).trans (nr_ge c)) (div_pos θ0 K0).le
    --> C : Cert J R κ W A B l c✝ m Z o μ α μF Im Rm;  c : ¬‖X i - X j‖ ≤ 2 * (radius * rs)
    · simp [Fz _ c, nr, c]
  --> key : 0 ≤ (IB (Ln n)) (P * (f * f)) + θ * (Zf n f - kinetic ⇑f) + μ * energy (coulomb n) ⇑f + total J κ W A B μ α μF Im * ↑n ^ 3 + 5 * θ * Zf n f
  have Pf := (s.van.pm P).nonneg fun X => (P1 X).symm ▸ sum_nonneg fun i _ => sum_nonneg fun j _ => mul_nonneg (ww X i j) (hF _).1
  --> Pf : 0 ≤ (IB (Ln n)) (P * (f * f))
  have c1 := (abs_le.1 (close s)).2; have c2 := (abs_le.1 (close sψ)).1
  --> c1 : energy (coulomb n) ⇑f + γ * (IB (Ln n)) (P * (f * f)) - energy ⇑U ⇑f ≤ 2 * u * Zf n f
  --> c2 : -(2 * u * Zf n ψ) ≤ energy (coulomb n) ⇑ψ + γ * (IB (Ln n)) (P * (ψ * ψ)) - energy ⇑U ⇑ψ
  have one := (hz sψ).2.2.1
  --> one : 1 ≤ u * Zf n ψ
  have Z0 : 0 ≤ Zf n f := by linarith [(hz s).2.1, kinetic_nonneg f]
  have T0 := mul_nonneg θ0.le (kinetic_nonneg f)
  --> T0 : 0 ≤ θ * kinetic ⇑f
  have d1 : Zf n f = energy (coulomb n) f + C0 * n ^ 3 := rfl
  have d2 : Zf n ψ = energy (coulomb n) ψ + C0 * n ^ 3 := rfl
  have mN {a b : ℝ} (h : a ≤ b) := mul_le_mul_of_nonneg_right h N0.le
  --> mN : ∀ {a b : ℝ}, a ≤ b → a * ↑n ^ 3 ≤ b * ↑n ^ 3
  have γθ := mN (mul_le_of_le_one_left θ0.le (γ1.trans g1).le)
  --> γθ : γ * θ * ↑n ^ 3 ≤ θ * ↑n ^ 3
  have b1 : Zf n ψ ≤ M * n ^ 3 := by linarith only [d2, up, γθ, mN θ1.le, mN hM]
  have b2 := mul_le_mul_of_nonneg_left b1 u0.le
  --> b2 : u * Zf n ψ ≤ u * (M * ↑n ^ 3)
  have b3 := mul_le_mul_of_nonneg_left Pψ γ0.le
  --> b3 : γ * (IB (Ln n)) (P * (ψ * ψ)) ≤ γ * (↑n ^ 3 * (bound + radius ^ 6))
  have b4 := mul_nonneg γ0.le Pf
  --> b4 : 0 ≤ γ * (IB (Ln n)) (P * (f * f))
  have b5 : Zf n f ≤ 5 * M * n ^ 3 := by
    linarith only [d1, d2, c1, c2, cmp, one, b1, b2, b3, b4, mN hγ.le, mN θ1.le, mN M1, mN hu.le, γθ, N0, mul_le_mul_of_nonneg_right u1.1.le Z0]
  have b6 : energy (coulomb n) f + γ * IB (Ln n) (P * (f * f)) ≤ energy (coulomb n) ψ + γ * (bound + radius ^ 6 + θ) * n ^ 3 := by
    linarith only [c1, c2, cmp, one, b2, b3, mN hu.le, mul_le_mul_of_nonneg_left b5 u0.le]
  have b7 : IB (Ln n) (P * (f * f)) ≤ (bound + radius ^ 6 + 2 * θ) * n ^ 3 := le_of_mul_le_mul_left (by linarith only [b6, low f s]) γ0
  have b8 : energy (coulomb n) f ≤ (e + 4 * θ) * n ^ 3 := by linarith only [b6, b4, up, γθ, mN hγ.le]
  linarith only [key, b7, mul_le_mul_of_nonneg_left b8 C.hμ, mul_le_mul_of_nonneg_left b5 θ0.le, T0, mul_neg_of_neg_of_pos hθ N0]
end Main
end Gas
end

noncomputable section
namespace Gas
open MeasureTheory Filter Topology Real Finset
open scoped ContDiff RealInnerProductSpace
/-! Enclosures of sums of exponentials. -/
section Taylor
variable {f g : ℝ → ℝ} {T U e e' : ℝ} {n : ℕ} {d d' : ℕ → ℝ}
def tm (a T U : ℝ) (n : ℕ) : ℝ := exp (-a * T) * (-a * (U - T)) ^ n / n.factorial
/-- Between `T` and `U`, `f` is within `e` of the polynomial with coefficients `d`. -/
def Tay (f : ℝ → ℝ) (T U : ℝ) (n : ℕ) (d : ℕ → ℝ) (e : ℝ) : Prop :=
  ∀ u, 0 ≤ u → u ≤ 1 → |f (T + (U - T) * u) - ∑ m ∈ range n, d m * u ^ m| ≤ e
lemma exp_rem (n : ℕ) {x : ℝ} (h : 0 ≤ x) : |exp (-x) - ∑ m ∈ range n, (-x) ^ m / m.factorial| ≤ x ^ n / n.factorial := …  -- left out, as it's proved elsewhere
lemma abs_pow_le {u : ℝ} (a : 0 ≤ u) (b : u ≤ 1) (n : ℕ) : |u ^ n| ≤ 1 := (abs_of_nonneg (pow_nonneg a n)).trans_le (pow_le_one₀ a b)
lemma Tay.exp {a : ℝ} (h : 0 ≤ a) (k : T < U) (n) : Tay (fun t => exp (-a * t)) T U n (tm a T U) |tm a T U n| := fun u u0 u1 => by
  --> ⊢ |(fun t => rexp (-a * t)) (T + (U - T) * u) - ∑ m ∈ range n, tm a T U m * u ^ m| ≤ |tm a T U n|
  have := sub_pos.2 k
  --> this : 0 < U - T
  refine abs_conv (abs_mul_le (le_refl |Real.exp (-a * T)|) (exp_rem n (x := a * (U - T) * u) (by positivity))) ?_ ?_
  --> ⊢ … = rexp (-a * T) * (rexp (-(a * (U - T) * u)) - ∑ m ∈ range n, (-(a * (U - T) * u)) ^ m / ↑m.factorial)
  · rw [mul_sub, ← exp_add, mul_sum]; /-> ⊢ … = rexp (-a * T + -(a * (U - T) * u)) - ∑ i ∈ range n, rexp (-a * T) * ((-(a * (U - T) * u)) ^ i / ↑i.factorial) -/ exact congrArg₂ _ (by ring_nf) (sum_congr rfl fun m _ => by simp only [tm, ← neg_mul, mul_pow]; /-> m : ℕ;  x✝ : m ∈ range n  ⊢ rexp (-a * T) * ((-a) ^ m * (U - T) ^ m) / ↑m.factorial * u ^ m = rexp (-a * T) * ((-a) ^ m * (U - T) ^ m * u ^ m / ↑m.factorial) -/ ring)
  --> ⊢ |rexp (-a * T)| * ((a * (U - T) * u) ^ n / ↑n.factorial) ≤ |tm a T U n|
  · simp only [tm, abs_div, abs_mul, abs_pow, abs_neg, abs_of_nonneg h, abs_of_pos this, Nat.abs_cast, mul_div_assoc]
    --> ⊢ … ≤ |rexp (-a * T)| * ((a * (U - T)) ^ n / ↑n.factorial)
    gcongr _ * (?_ ^ _ / _); /-> ⊢ a * (U - T) * u ≤ a * (U - T) -/ exact mul_le_of_le_one_right (by positivity) u1
lemma Tay.add (h : Tay f T U n d e) (k : Tay g T U n d' e') : Tay (fun t => f t + g t) T U n (fun m => d m + d' m) (e + e') :=
  fun u a b => abs_conv (abs_add_le' (h u a b) (k u a b)) (by simp only [add_mul, sum_add_distrib]; ring) le_rfl
lemma Tay.mul (h : Tay f T U n d e) (c : ℝ) : Tay (fun t => c * f t) T U n (fun m => c * d m) (|c| * e) :=
  fun u a b => abs_conv (abs_mul_le (le_refl |c|) (h u a b)) (by simp only [mul_sub, mul_sum, mul_assoc]) le_rfl
lemma Tay.sum {J : ℕ} {f : ℕ → ℝ → ℝ} {d : ℕ → ℕ → ℝ} {e : ℕ → ℝ} (h : ∀ j < J, Tay (f j) T U n (d j) (e j)) :
    Tay (fun t => ∑ j ∈ range J, f j t) T U n (fun m => ∑ j ∈ range J, d j m) (∑ j ∈ range J, e j) := fun u a b => by
  --> ⊢ |(fun t => ∑ j ∈ range J, f j t) (T + (U - T) * u) - ∑ m ∈ range n, (fun m => ∑ j ∈ range J, d j m) m * u ^ m| ≤ ∑ j ∈ range J, e j
  simp only [sum_mul]; rw [sum_comm, ← sum_sub_distrib]
  --> ⊢ |∑ x ∈ range J, (f x (T + (U - T) * u) - ∑ x_1 ∈ range n, d x x_1 * u ^ x_1)| ≤ ∑ j ∈ range J, e j
  exact (abs_sum_le_sum_abs _ _).trans (sum_le_sum fun j hj => h j (mem_range.1 hj) u a b)
lemma Tay.cut {k : ℕ} (h : Tay f T U (n + k) d e) : Tay f T U n d (e + ∑ m ∈ range k, |d (n + m)|) := fun u a b =>
  abs_conv (abs_add_le' (h u a b) ((abs_sum_le_sum_abs _ (range k)).trans (sum_le_sum fun m _ => abs_mul_le (le_refl |d (n + m)|) (abs_pow_le a b (n + m)))))
    (by rw [sum_range_add]; ring) (by simp)
lemma Tay.lin (h : Tay f T U n d e) : Tay (fun t => t * f t) T U n (fun m => T * d m + (U - T) * if m = 0 then 0 else d (m - 1))
    ((|T| + |U - T|) * e + |U - T| * |d (n - 1)|) := fun u a b => by
  --> ⊢ |(fun t => t * f t) (T + (U - T) * u) - ∑ m ∈ range n, (fun m => T * d m + (U - T) * if m = 0 then 0 else d (m - 1)) m * u ^ m| ≤ (|T| + |U - T|) * e + |U - T| * |d (n - 1)|
  have p := abs_mul_le (abs_add_le' (le_refl |T|) (abs_mul_le (le_refl |U - T|) (abs_pow_le a b 1))) (h u a b)
  --> p : |(T + (U - T) * u ^ 1) * (f (T + (U - T) * u) - ∑ m ∈ range n, d m * u ^ m)| ≤ (|T| + |U - T| * 1) * e
  rcases n with _ | n
  --> h : Tay f T U 0 d e
  --> p : |(T + (U - T) * u ^ 1) * (f (T + (U - T) * u) - ∑ m ∈ range 0, d m * u ^ m)| ≤ (|T| + |U - T| * 1) * e
  --> ⊢ |… - ∑ m ∈ range 0, …| ≤ (|T| + |U - T|) * e + |U - T| * |d (0 - 1)|
  · exact abs_conv p (by simp) (by simp; /-> ⊢ 0 ≤ |U - T| * |d 0| -/ positivity)
  --> h : Tay f T U (n + 1) d e
  --> p : |(T + (U - T) * u ^ 1) * (f (T + (U - T) * u) - ∑ m ∈ range (n + 1), d m * u ^ m)| ≤ (|T| + |U - T| * 1) * e
  --> ⊢ |… - ∑ m ∈ range (n + 1), …| ≤ (|T| + |U - T|) * e + |U - T| * |d (n + 1 - 1)|
  refine abs_conv (abs_add_le' p (abs_mul_le (le_refl |U - T|) (abs_mul_le (le_refl |d n|) (abs_pow_le a b (n + 1))))) ?_ (by simp)
  --> ⊢ … = (T + (U - T) * u ^ 1) * (f (T + (U - T) * u) - ∑ m ∈ range (n + 1), d m * u ^ m) + (U - T) * (d n * u ^ (n + 1))
  simp only [add_mul (T * _), sum_add_distrib, mul_assoc, ← mul_sum]
  --> ⊢ (T + (U - T) * u) * f (T + (U - T) * u) - (T * ∑ i ∈ range (n + 1), d i * u ^ i + (U - T) * ∑ i ∈ range (n + 1), (if i = 0 then 0 else d (i - 1)) * u ^ i) = …
  rw [sum_range_succ' fun m => ite _ _ _ * _, sum_range_succ]
  --> ⊢ … - (T * (∑ x ∈ range n, d x * u ^ x + d n * u ^ n) + (U - T) * (∑ k ∈ range n, (if k + 1 = 0 then 0 else d (k + 1 - 1)) * u ^ (k + 1) + (if 0 = 0 then 0 else d (0 - 1)) * u ^ 0)) = (T + (U - T) * u ^ 1) * (f (T + (U - T) * u) - (∑ x ∈ range n, d x * u ^ x + d n * u ^ n)) + (U - T) * (d n * u ^ (n + 1))
  simp [pow_succ, ← mul_assoc, ← sum_mul]; /-> ⊢ … - (… + ((U - T) * ∑ x ∈ range n, d x * u ^ x) * u) = (T + (U - T) * u) * … + (U - T) * d n * u ^ n * u -/ ring
lemma chord {a b s : ℝ} (a0 : 0 ≤ a) (ab : a ≤ b) (b1 : b ≤ 1) (s0 : 0 ≤ s) (s1 : s ≤ 1) (n : ℕ) :
    |((1 - s) * a + s * b) ^ n - ((1 - s) * a ^ n + s * b ^ n)| ≤ (n * (b - a)) ^ 2 / 4 ∧ |b ^ n - a ^ n| ≤ n * (b - a) := by
  have d := (abs_of_nonneg (sub_nonneg.2 ab)).le
  --> d : |b - a| ≤ b - a
  induction n with
  --> ⊢ |((1 - s) * a + s * b) ^ 0 - ((1 - s) * a ^ 0 + s * b ^ 0)| ≤ (↑0 * (b - a)) ^ 2 / 4 ∧ |b ^ 0 - a ^ 0| ≤ ↑0 * (b - a)
  | zero => simp
  | succ n ih =>
    --> ih : |((1 - s) * a + s * b) ^ n - ((1 - s) * a ^ n + s * b ^ n)| ≤ (↑n * (b - a)) ^ 2 / 4 ∧ |b ^ n - a ^ n| ≤ ↑n * (b - a)
    --> ⊢ |((1 - s) * a + s * b) ^ (n + 1) - ((1 - s) * a ^ (n + 1) + s * b ^ (n + 1))| ≤ (↑(n + 1) * (b - a)) ^ 2 / 4 ∧ |b ^ (n + 1) - a ^ (n + 1)| ≤ ↑(n + 1) * (b - a)
    push_cast
    --> ⊢ … ≤ ((↑n + 1) * (b - a)) ^ 2 / 4 ∧ |b ^ (n + 1) - a ^ (n + 1)| ≤ (↑n + 1) * (b - a)
    exact ⟨abs_conv (abs_sub_le' (abs_mul_le (abs_pow_le (u := (1 - s) * a + s * b) (by nlinarith) (by nlinarith) 1) ih.1)
      (abs_mul_le (show |s * (1 - s)| ≤ 1 / 4 from abs_le.2 ⟨by nlinarith, by nlinarith [sq_nonneg (2 * s - 1)]⟩) (abs_mul_le d ih.2))) (by ring)
      (by linarith [sq_nonneg (b - a), mul_nonneg n.cast_nonneg (sq_nonneg (b - a))]),
      abs_conv (abs_add_le' (abs_mul_le (abs_pow_le (a0.trans ab) b1 1) ih.2) (abs_mul_le (abs_pow_le a0 (ab.trans b1) n) d)) (by ring) (by linarith)⟩
/-- `t` is the fraction `s` of the way through cell `m` of `M` between `T` and `U`. -/
structure Cell (T U : ℝ) (M m : ℕ) (s t : ℝ) : Prop where
  lt : T < U
  hm : m < M
  s0 : 0 ≤ s
  s1 : s < 1
  eq : t = T + (U - T) * ((1 - s) * (m / M) + s * ((m + 1 : ℕ) / M))
lemma Cell.mem {M m s t} (c : Cell T U M m s t) : T + (U - T) * (m / M) ≤ t ∧ t < T + (U - T) * ((m + 1 : ℕ) / M) := by
  have : (0 : ℝ) < (U - T) / M := div_pos (sub_pos.2 c.lt) (mod_cast c.hm.pos)
  rw [c.eq]; push_cast
  --> ⊢ T + (U - T) * (↑m / ↑M) ≤ T + (U - T) * ((1 - s) * (↑m / ↑M) + s * ((↑m + 1) / ↑M)) ∧ T + (U - T) * ((1 - s) * (↑m / ↑M) + s * ((↑m + 1) / ↑M)) < T + (U - T) * ((↑m + 1) / ↑M)
  exact ⟨by linear_combination mul_nonneg this.le c.s0, by linear_combination mul_lt_mul_of_pos_left c.s1 this⟩
lemma exists_cell {x : ℕ → ℝ} {N : ℕ} {t : ℝ} (h0 : x 0 ≤ t) (h1 : t < x N) (M : ℕ) : ∃ i < N, ∃ m s, Cell (x i) (x (i + 1)) (M + 1) m s t := by
  induction N with
  --> h1 : t < x 0  ⊢ ∃ i < 0, ∃ m s, Cell (x i) (x (i + 1)) (M + 1) m s t
  | zero => linarith
  | succ N ih =>
    --> ih : t < x N → ∃ i < N, ∃ m s, Cell (x i) (x (i + 1)) (M + 1) m s t;  h1 : t < x (N + 1)
    --> ⊢ ∃ i < N + 1, ∃ m s, Cell (x i) (x (i + 1)) (M + 1) m s t
    rcases lt_or_ge t (x N) with c | c
    --> c : t < x N
    · exact (ih c).imp fun i h => ⟨by omega, h.2⟩
    --> c : x N ≤ t
    have d := sub_pos.2 (c.trans_lt h1); have := sub_nonneg.2 c
    --> d : 0 < x (N + 1) - x N;  this : 0 ≤ t - x N
    obtain ⟨v, hv⟩ : ∃ v, v = (t - x N) / (x (N + 1) - x N) * (M + 1) := ⟨_, rfl⟩
    have v0 : 0 ≤ v := by rw [hv]; /-> ⊢ 0 ≤ (t - x N) / (x (N + 1) - x N) * (↑M + 1) -/ positivity
    refine ⟨N, by simp, ⌊v⌋₊, v - ⌊v⌋₊, c.trans_lt h1, (Nat.floor_lt v0).2 (by rw [hv]; push_cast; field_simp; /-> ⊢ t - x N < x (N + 1) - x N -/ linarith),
      sub_nonneg.2 (Nat.floor_le v0), by linarith [Nat.lt_floor_add_one v], ?_⟩
    --> ⊢ t = x N + (x (N + 1) - x N) * ((1 - (v - ↑⌊v⌋₊)) * (↑⌊v⌋₊ / ↑(M + 1)) + (v - ↑⌊v⌋₊) * (↑(⌊v⌋₊ + 1) / ↑(M + 1)))
    generalize ⌊v⌋₊ = m; rw [hv]; push_cast; field_simp; /-> m : ℕ  ⊢ t * (↑M + 1) = x N * (↑M + 1) + (↑m * (x (N + 1) - x N - ((t - x N) * (↑M + 1) - (x (N + 1) - x N) * ↑m)) + ((t - x N) * (↑M + 1) - (x (N + 1) - x N) * ↑m) * (↑m + 1)) -/ ring
lemma Tay.cell {M m s t} (h : Tay f T U n d e) (c : Cell T U M m s t) :
    |f t - ((1 - s) * ∑ k ∈ range n, d k * ((m : ℝ) / M) ^ k + s * ∑ k ∈ range n, d k * (((m + 1 : ℕ) : ℝ) / M) ^ k)| ≤
      e + ∑ k ∈ range n, |d k| * ((k : ℝ) / M) ^ 2 / 4 := by
  have a0 : (0 : ℝ) ≤ m / M := by positivity
  have ab : (m : ℝ) / M ≤ (m + 1 : ℕ) / M := by gcongr; /-> ⊢ m ≤ m + 1 -/ simp
  have b1 : ((m + 1 : ℕ) : ℝ) / M ≤ 1 := div_le_one_of_le₀ (mod_cast c.hm) M.cast_nonneg
  have s0 := c.s0; have s1 := c.s1.le
  --> s0 : 0 ≤ s;  s1 : s ≤ 1
  refine abs_conv (abs_add_le' (h ((1 - s) * (m / M) + s * ((m + 1 : ℕ) / M)) (by nlinarith) (by nlinarith))
    ((abs_sum_le_sum_abs _ (range n)).trans (sum_le_sum fun k _ => abs_mul_le (le_refl |d k|) (chord a0 ab b1 s0 s1 k).1))) ?_
    (add_le_add le_rfl (sum_le_sum fun k _ => le_of_eq (by push_cast; /-> k : ℕ;  x✝ : k ∈ range n  ⊢ |d k| * ((↑k * ((↑m + 1) / ↑M - ↑m / ↑M)) ^ 2 / 4) = |d k| * (↑k / ↑M) ^ 2 / 4 -/ ring)))
  --> ⊢ … = f (T + (U - T) * ((1 - s) * (↑m / ↑M) + s * (↑(m + 1) / ↑M))) - ∑ m_1 ∈ range n, d m_1 * ((1 - s) * (↑m / ↑M) + s * (↑(m + 1) / ↑M)) ^ m_1 + ∑ i ∈ range n, d i * (((1 - s) * (↑m / ↑M) + s * (↑(m + 1) / ↑M)) ^ i - ((1 - s) * (↑m / ↑M) ^ i + s * (↑(m + 1) / ↑M) ^ i))
  simp only [← c.eq, mul_sub (d _), mul_add (d _), sum_sub_distrib, sum_add_distrib, mul_left_comm (d _), ← mul_sum]; /-> ⊢ … = f t - … + (∑ x ∈ range n, d x * … ^ x - ((1 - s) * ∑ i ∈ range n, d i * (↑m / ↑M) ^ i + s * ∑ i ∈ range n, d i * (↑(m + 1) / ↑M) ^ i)) -/ ring
lemma top_le {x a b s : ℝ} (h : |x - ((1 - s) * a + s * b)| ≤ e) (s0 : 0 ≤ s) (s1 : s < 1) : x ≤ max a b + e := by
  nlinarith [(abs_le.1 h).2, le_max_left a b, le_max_right a b]
lemma tail_le {J k : ℕ} (c : ℕ → ℝ) {a : ℕ → ℝ} (hk : k < J) (h : ∀ j < J, a k ≤ a j) {t : ℝ} (ht : T ≤ t) :
    |exp (a k * t) * ∑ j ∈ range J, c j * exp (-a j * t) - c k| ≤ ∑ j ∈ range J, if j = k then 0 else |c j| * exp ((a k - a j) * T) := by
  rw [← sum_ite_eq_of_mem' _ k c (mem_range.2 hk), mul_sum, ← sum_sub_distrib]
  --> ⊢ |∑ x ∈ range J, (rexp (a k * t) * (c x * rexp (-a x * t)) - if x = k then c x else 0)| ≤ …
  refine (abs_sum_le_sum_abs _ _).trans (sum_le_sum fun j hj => ?_)
  --> j : ℕ;  hj : j ∈ range J  ⊢ |rexp (a k * t) * (c j * rexp (-a j * t)) - if j = k then c j else 0| ≤ …
  rw [mul_left_comm, ← exp_add]; split_ifs with e
  --> e : j = k  ⊢ |c j * rexp (a k * t + -a j * t) - c j| ≤ 0
  · simp [e]
  --> e : ¬j = k  ⊢ |c j * rexp (a k * t + -a j * t) - 0| ≤ |c j| * rexp ((a k - a j) * T)
  · rw [sub_zero, abs_mul, abs_exp]; gcongr; /-> ⊢ a k * t + -a j * t ≤ (a k - a j) * T -/ nlinarith [h j (mem_range.1 hj)]

def Psd (n : ℕ) (m : ℕ → ℕ → ℝ) : Prop := … (left out)
lemma Psd.comb {A B C : ℕ → ℕ → ℝ} (h : Psd n A) (k : Psd n B) {a b : ℝ} (a0 : 0 ≤ a) (b0 : 0 ≤ b) (e : ∀ i j, C i j = a * A i j + b * B i j) : Psd n C := fun x =>
  (add_nonneg (mul_nonneg a0 (h x)) (mul_nonneg b0 (k x))).trans_eq (by
    --> ⊢ a * ∑ i ∈ range n, ∑ j ∈ range n, x i * A i j * x j + b * ∑ i ∈ range n, ∑ j ∈ range n, x i * B i j * x j = ∑ i ∈ range n, ∑ j ∈ range n, x i * C i j * x j
    simp only [mul_sum, ← sum_add_distrib, e]; /-> ⊢ ∑ x_1 ∈ range n, ∑ x_2 ∈ range n, (a * (x x_1 * A x_1 x_2 * x x_2) + b * (x x_1 * B x_1 x_2 * x x_2)) = ∑ x_1 ∈ range n, ∑ x_2 ∈ range n, x x_1 * (a * A x_1 x_2 + b * B x_1 x_2) * x x_2 -/ exact sum_congr rfl fun _ _ => sum_congr rfl fun _ _ => by ring)
lemma Psd.near {A B E : ℕ → ℕ → ℝ} {s u v : ℕ → ℝ} (s0 : ∀ a, 0 < s a) (hE : ∀ a b, |B a b - A a b| ≤ E a b) (uv : ∀ a, u a ≤ v a)
    (h : Psd n fun a b => A a b + if a = b then u a - ∑ c ∈ range n, (E a c + E c a) / 2 * (s a / s c) else 0) :
    Psd n fun a b => B a b + if a = b then v a else 0 := fun x => by
  have p := sum_le_sum (s := range n) fun a _ => sum_le_sum (s := range n) fun b _ =>
    show x a * A a b * x b ≤ x a * B a b * x b + (x a * (E a b / 2 * (s a / s b)) * x a + x b * (E a b / 2 * (s b / s a)) * x b) by
      have := s0 a; have := s0 b
      --> this✝ : 0 < s a;  this : 0 < s b
      have : |x a * x b| ≤ (x a ^ 2 * (s a / s b) + x b ^ 2 * (s b / s a)) / 2 := by
        rw [abs_le]; field_simp; /-> ⊢ -(x a ^ 2 * s a ^ 2 + s b ^ 2 * x b ^ 2) ≤ x a * s a * s b * x b * 2 ∧ x a * s a * s b * x b * 2 ≤ x a ^ 2 * s a ^ 2 + s b ^ 2 * x b ^ 2 -/ constructor <;> linarith [sq_nonneg (x a * s a + x b * s b), sq_nonneg (x a * s a - x b * s b)]
      linarith [(abs_le.1 (abs_mul_le (hE a b) this)).1]
  --> p : ∑ i ∈ range n, ∑ i_1 ∈ range n, x i * A i i_1 * x i_1 ≤ ∑ i ∈ range n, ∑ i_1 ∈ range n, (x i * B i i_1 * x i_1 + (x i * (E i i_1 / 2 * (s i / s i_1)) * x i + x i_1 * (E i i_1 / 2 * (s i_1 / s i)) * x i_1))
  have q := sum_le_sum (s := range n) fun a _ => show x a * u a * x a ≤ x a * v a * x a by nlinarith [uv a, mul_self_nonneg (x a)]
  --> q : ∑ i ∈ range n, x i * u i * x i ≤ ∑ i ∈ range n, x i * v i * x i
  have r := sum_comm (s := range n) (t := range n) (f := fun a b => x b * (E a b / 2 * (s b / s a)) * x b)
  --> r : ∑ x_1 ∈ range n, ∑ y ∈ range n, x y * (E x_1 y / 2 * (s y / s x_1)) * x y = ∑ y ∈ range n, ∑ x_1 ∈ range n, x y * (E x_1 y / 2 * (s y / s x_1)) * x y
  have := h x
  simp +contextual only [mul_add, add_mul, sum_add_distrib, mul_ite, ite_mul, mul_zero, zero_mul, sum_ite_eq, if_true] at this p ⊢
  --> p : … ≤ ∑ x_1 ∈ range n, ∑ x_2 ∈ range n, x x_1 * B x_1 x_2 * x x_2 + (∑ x_1 ∈ range n, ∑ x_2 ∈ range n, x x_1 * (E x_1 x_2 / 2 * (s x_1 / s x_2)) * x x_1 + ∑ x_1 ∈ range n, ∑ x_2 ∈ range n, x x_2 * (E x_1 x_2 / 2 * (s x_2 / s x_1)) * x x_2)
  simp only [mul_sub, sub_mul, sum_sub_distrib, mul_sum, sum_mul, add_div, add_mul, mul_add, sum_add_distrib] at this
  --> this : 0 ≤ … + (∑ x_1 ∈ range n, x x_1 * u x_1 * x x_1 - (∑ x_1 ∈ range n, ∑ i ∈ range n, x x_1 * (E x_1 i / 2 * (s x_1 / s i)) * x x_1 + ∑ x_1 ∈ range n, ∑ i ∈ range n, x x_1 * (E i x_1 / 2 * (s x_1 / s i)) * x x_1))
  linarith
end Taylor
end Gas
end

noncomputable section
namespace Gas
open MeasureTheory Filter Topology Real Finset
open scoped ContDiff RealInnerProductSpace
/-! The numerical facts give a certificate. -/
section Num
open Numerics
def kf (f : ℕ) (t : ℝ) : ℝ := ∑ j ∈ range (klen f), kc f j * exp (-kap j * t)
lemma dens_eq : dens = rho := by
  have : r_s = rs := by unfold r_s rs; /-> ⊢ 1 / 1 = 1 -/ norm_num
  rw [Numerics.dens, rho_eq, one_div, this]
lemma k_psd (F : Facts) {q : ℕ} (hq : q < 2) {t : ℝ} (t0 : 0 ≤ t) :
    Psd (half q + half q) fun a b => mult a b * kf (fid q a b) t + if a = b then unit q a else 0 := by
  obtain ⟨⟨-, -, -, z0, zJ, -⟩, hk, ⟨m0, -⟩, -, -, cells, tail, -⟩ := F
  --> z0 : 0 < JZ;  zJ : JZ ≤ J;  hk : ∀ j < J, 0 < kap j ∧ kap 0 ≤ kap j ∧ kap j ≤ kap (J - 1)
  --> m0 : kmesh 0 = 0
  --> cells : ∀ i < NK, ∀ m < MK + 1, ∀ q < 2, psd (half q + half q) fun a b => mult a b * ∑ n ∈ range NS, kd (fid q a b) i n * kpow m n + if a = b then unit q a - kmargin q i a else 0
  --> tail : ∀ q < 2, psd (half q + half q) fun a b => mult a b * kc (fid q a b) 0 + if a = b then unit q a * rexp (kap 0 * kmesh NK) - ∑ c ∈ range (half q + half q), (mult a c * ktail (fid q a c) + mult c a * ktail (fid q c a)) / 2 * (scale q NK a / scale q NK c) else 0
  have len (f) : 0 < klen f ∧ klen f ≤ J := by unfold klen; /-> ⊢ (0 < if f < 6 then J else JZ) ∧ (if f < 6 then J else JZ) ≤ J -/ split <;> omega
  have ma (a b) : |mult a b| ≤ mult a b := by unfold mult; /-> ⊢ |if a = b then 1 else 2| ≤ if a = b then 1 else 2 -/ split <;> simp
  rcases lt_or_ge t (kmesh NK) with h | h
  --> h : t < kmesh NK
  · obtain ⟨i, hi, m, s, c : Cell _ _ MK _ _ _⟩ := exists_cell (m0.trans_le t0) h (dim 8)
    --> i : ℕ;  hi : i < NK;  m : ℕ;  s : ℝ;  c : Cell (kmesh i) (kmesh (i + 1)) MK m s t
    have e (f) : |kf f t - ((1 - s) * ∑ n ∈ range NS, kd f i n * kpow m n + s * ∑ n ∈ range NS, kd f i n * kpow (m + 1) n)| ≤ kerr f i := by
      have := Tay.sum fun j hj => (Tay.exp (hk j (hj.trans_le (len f).2)).1.le c.lt (NS + NT)).mul (kc f j)
      --> this : Tay (fun t => ∑ j ∈ range (klen f), kc f j * rexp (-kap j * t)) (kmesh i) (kmesh (i + 1)) (NS + NT) (fun m => ∑ j ∈ range (klen f), kc f j * tm (kap j) (kmesh i) (kmesh (i + 1)) m) (∑ j ∈ range (klen f), |kc f j| * |tm (kap j) (kmesh i) (kmesh (i + 1)) (NS + NT)|)
      have d (n) : ∑ j ∈ range (klen f), kc f j * tm (kap j) (kmesh i) (kmesh (i + 1)) n = kd f i n := by
        rw [kd, sum_mul]; /-> ⊢ … = ∑ i_1 ∈ range (klen f), kc f i_1 * kexp i i_1 * krise i_1 n * (kmesh (i + 1) - kmesh i) ^ n -/ exact sum_congr rfl fun j _ => by rw [tm, kexp, krise, mul_pow]; /-> j : ℕ;  x✝ : j ∈ range (klen f)  ⊢ kc f j * (rexp (-kap j * kmesh i) * ((-kap j) ^ n * (kmesh (i + 1) - kmesh i) ^ n) / ↑n.factorial) = kc f j * rexp (-kap j * kmesh i) * ((-kap j) ^ n / ↑n.factorial) * (kmesh (i + 1) - kmesh i) ^ n -/ ring
      simp only [d] at this
      --> this : Tay … (kmesh i) (kmesh (i + 1)) (NS + NT) (fun m => kd f i m) …
      exact this.cut.cell c
    refine Psd.near (s := scale q i) (u := unit q) (fun _ => exp_pos _) (fun a b => by rw [← mul_sub]; exact abs_mul_le (ma a b) (e _)) (fun _ => le_rfl)
      (A := fun a b => mult a b * ((1 - s) * ∑ n ∈ range NS, kd (fid q a b) i n * kpow m n + s * ∑ n ∈ range NS, kd (fid q a b) i n * kpow (m + 1) n))
      (E := fun a b => mult a b * kerr (fid q a b) i) (Psd.comb (cells i hi m (Nat.lt_succ_of_lt c.hm) q hq) (cells i hi (m + 1) (Nat.succ_lt_succ c.hm) q hq) (sub_nonneg.2 c.s1.le) c.s0 fun a b => ?_)
    --> a b : ℕ  ⊢ (long)
    simp only [kmargin]; ring
  --> h : kmesh NK ≤ t
  · have e (f) : |exp (kap 0 * t) * kf f t - kc f 0| ≤ ktail f := tail_le (kc f) (len f).1 (fun j hj => (hk j (hj.trans_le (len f).2)).2.1) h
    have k0 := (hk 0 (by omega)).1
    --> k0 : 0 < kap 0
    have := Psd.near (s := scale q NK) (B := fun a b => mult a b * (exp (kap 0 * t) * kf (fid q a b) t)) (A := fun a b => mult a b * kc (fid q a b) 0)
      (E := fun a b => mult a b * ktail (fid q a b)) (u := fun a => unit q a * exp (kap 0 * kmesh NK)) (v := fun a => unit q a * exp (kap 0 * t))
      (fun _ => exp_pos _) (fun a b => by rw [← mul_sub]; exact abs_mul_le (ma a b) (e _)) (fun a => by gcongr; unfold unit; split <;> simp) (tail q hq)
    --> this : Psd (half q + half q) fun a b => mult a b * (rexp (kap 0 * t) * kf (fid q a b) t) + if a = b then unit q a * rexp (kap 0 * t) else 0
    exact this.comb this (inv_pos.2 (exp_pos (kap 0 * t))).le le_rfl fun a b => by split <;> field_simp <;> ring
lemma k_form (F : Facts) {q : ℕ} (hq : q < 2) (k : Space) (x y : ℕ → ℝ) :
    0 ≤ ∑ a ∈ range (half q), ((if a = 0 then kf (1 + 2 * q) (‖k‖ ^ 2) else 1) * (x a * x a) + (if a = 0 then kf (2 + 2 * q) (‖k‖ ^ 2) else 1) * (y a * y a)) +
      2 * ∑ a ∈ range (half q), ∑ b ∈ range (half q), kf (if q = 0 then 5 + (a * (R + 1) + b) else 2) (‖k‖ ^ 2) * (x a * y b) := by
  have z (t) : kf 0 t = 0 := by simp [kf, kc]
  refine (k_psd F hq (sq_nonneg ‖k‖) fun a => if a < half q then x a else y (a - half q)).trans_eq ?_
  --> ⊢ (∑ i ∈ range (half q + half q), ∑ j ∈ range (half q + half q), (if i < half q then x i else y (i - half q)) * (fun a b => mult a b * kf (fid q a b) (‖k‖ ^ 2) + if a = b then unit q a else 0) i j * if j < half q then x j else y (j - half q)) = …
  simp only [sum_range_add, mul_sum, ← sum_add_distrib]
  refine sum_congr rfl fun a ha => ?_
  --> a : ℕ;  ha : a ∈ range (half q)  ⊢ (long)
  rw [← sum_ite_eq_of_mem _ a (fun _ => (if a = 0 then kf (1 + 2 * q) (‖k‖ ^ 2) else 1) * (x a * x a) + (if a = 0 then kf (2 + 2 * q) (‖k‖ ^ 2) else 1) * (y a * y a)) ha, ← sum_add_distrib]
  refine sum_congr rfl fun b hb => ?_
  --> b : ℕ;  hb : b ∈ range (half q)  ⊢ (long)
  rw [mem_range] at ha hb
  --> ha : a < half q;  hb : b < half q  ⊢ (long)
  have h1 : a ≠ half q + b := by omega
  have h2 : half q + a ≠ b := by omega
  simp [fid, mult, unit, ha, hb, ha.ne, hb.not_ge, h1, h2, ha.pos.ne', z]
  by_cases e : a = b
  --> e : a = b  ⊢ (long)
  · subst e; /-> hb : a < half q;  h1 : a ≠ half q + a;  h2 : half q + a ≠ a  ⊢ (long) -/ by_cases c : a = 0 <;> simp [c, z] <;> ring
  --> e : ¬a = b  ⊢ (long)
  · simp [e, z]; /-> ⊢ x a * (2 * …) * y b = 2 * (kf (if q = 0 then 5 + (a * (R + 1) + b) else 2) (‖k‖ ^ 2) * (x a * y b)) -/ ring

lemma vs_erf {α r : ℝ} (h : 0 < α) (r0 : 0 < r) : vs α r * r = 1 - erf (α * r) := by
  have := intervalIntegral.integral_comp_mul_right (a := 0) (b := α) (fun t => exp (-t ^ 2)) r0.ne'
  --> this : ∫ (x : ℝ) in 0..α, rexp (-(x * r) ^ 2) = r⁻¹ • ∫ (x : ℝ) in 0 * r..α * r, rexp (-x ^ 2)
  simp only [mul_pow, zero_mul, smul_eq_mul, ← neg_mul] at this
  --> this : ∫ (x : ℝ) in 0..α, rexp (-x ^ 2 * r ^ 2) = r⁻¹ * ∫ (x : ℝ) in 0..α * r, rexp (-x ^ 2)
  rw [vs, vl, integral_const_mul, ← intervalIntegral.integral_of_le h.le, this, erf]; field_simp
lemma erf_tangent {a b : ℝ} (a0 : 0 ≤ a) (h : a ≤ b) : 2 / √π * ((b - a) * exp (-b ^ 2)) ≤ erf b - erf a := by
  have i (a b) : IntervalIntegrable (fun t => exp (-t ^ 2)) volume a b := Continuous.intervalIntegrable (by fun_prop) _ _
  rw [erf, erf, ← mul_sub, intervalIntegral.integral_interval_sub_left (i _ _) (i _ _), ← smul_eq_mul (b - a), ← intervalIntegral.integral_const]
  --> ⊢ 2 / √π * ∫ (x : ℝ) in a..b, rexp (-b ^ 2) ≤ 2 / √π * ∫ (x : ℝ) in a..b, rexp (-x ^ 2)
  exact mul_le_mul_of_nonneg_left (intervalIntegral.integral_mono_on h intervalIntegrable_const (i _ _) fun t ht => by
    --> t : ℝ;  ht : t ∈ Set.Icc a b  ⊢ rexp (-b ^ 2) ≤ rexp (-t ^ 2)
    have := a0.trans ht.1; gcongr; exact ht.2) (by positivity)
lemma Fo_tangent {R r b : ℝ} (R0 : 0 < R) (r0 : 0 < r) (h : r ≤ b) : Fo R b + π / 8 * max (2 * R - b) 0 * (2 * R + b) / b * (b ^ 2 - r ^ 2) ≤ Fo R r := by
  have b0 := r0.trans_le h
  --> b0 : 0 < b
  rcases le_total (2 * R) b with k | k
  --> k : 2 * R ≤ b
  · simp [Fo, k]; /-> ⊢ 0 ≤ π / 12 * max (2 * R - r) 0 ^ 2 * (4 * R + r) -/ positivity
  --> k : b ≤ 2 * R
  rw [Fo, Fo, max_eq_left (by linarith), max_eq_left (by linarith)]
  --> ⊢ π / 12 * (2 * R - b) ^ 2 * (4 * R + b) + π / 8 * (2 * R - b) * (2 * R + b) / b * (b ^ 2 - r ^ 2) ≤ π / 12 * (2 * R - r) ^ 2 * (4 * R + r)
  have p : 0 ≤ 12 * R ^ 2 + b ^ 2 + 2 * b * r := by positivity
  field_simp; /-> ⊢ (2 * R - b) * (b * (2 * R - b) * (R * 4 + b) * 8 + 12 * (2 * R + b) * (b ^ 2 - r ^ 2)) ≤ b * 8 * (2 * R - r) ^ 2 * (R * 4 + r) -/ linarith [mul_nonneg (sq_nonneg (b - r)) p]
lemma root_cell {a b r s : ℝ} (a0 : 0 ≤ a) (ar : a ≤ r) (rb : r ≤ b) (r0 : 0 < r) (s0 : 0 ≤ s) (s1 : s < 1) (e : r ^ 2 = (1 - s) * a ^ 2 + s * b ^ 2) (u v g h : ℝ) :
    r * ((1 - s) * u + s * v) + ((1 - s) * g + s * h) ≤ max (a * u + g) (b * v + h) + (|v| * ((b - a) ^ 2 / b) + |u - v| * (b - a)) := by
  have b0 := r0.trans_le rb; have t := sub_pos.2 s1
  --> b0 : 0 < b;  t : 0 < 1 - s
  have p : (1 - s) * a + s * b ≤ r := le_of_sq_le_sq (by linarith [show 0 ≤ s * (1 - s) * (b - a) ^ 2 by positivity]) r0.le
  have q : |r - ((1 - s) * a + s * b)| ≤ (b - a) ^ 2 / b := by
    rw [abs_of_nonneg (sub_nonneg.2 p), le_div_iff₀ b0]
    --> ⊢ (r - ((1 - s) * a + s * b)) * b ≤ (b - a) ^ 2
    refine le_of_mul_le_mul_left ?_ (show 0 < r + ((1 - s) * a + s * b) by positivity)
    --> ⊢ (r + ((1 - s) * a + s * b)) * ((r - ((1 - s) * a + s * b)) * b) ≤ (r + ((1 - s) * a + s * b)) * (b - a) ^ 2
    have : 0 ≤ (b - a) ^ 2 * (r + (1 - s) * a + s ^ 2 * b) := by positivity
    linear_combination b * e + this
  exact top_le (abs_conv (abs_add_le' (abs_mul_le (le_refl |v|) q) (abs_mul_le (le_refl |u - v|)
    (show |(1 - s) * (r - a)| ≤ b - a from abs_le.2 ⟨by nlinarith only [t, ar, rb], by nlinarith only [s0, ar, rb]⟩))) (by ring) le_rfl) s0 s1
lemma r_pair (F : Facts) (r : Space) (r0 : 0 < ‖r‖) :
    Phi J (kc 1) kap r + G2 J (kc 4) kap r / ‖r‖ ≤ rho * Fo (radius * rs) ‖r‖ + mu / 2 * vs alpha ‖r‖ := by
  obtain ⟨⟨μ0, α0, -, z0, zJ, -⟩, hk, -, ⟨m0, pos⟩, -, -, -, cells, ⟨T0, tail⟩, -⟩ := F
  --> μ0 : 0 ≤ mu;  α0 : 0 < alpha;  z0 : 0 < JZ;  zJ : JZ ≤ J
  --> hk : ∀ j < J, 0 < kap j ∧ kap 0 ≤ kap j ∧ kap j ≤ kap (J - 1);  m0 : rmesh 0 = 0
  --> pos : ∀ i < NR, 0 ≤ rmesh i
  --> cells : ∀ i < NR, ∀ m < MR, 0 ≤ slack (√(rmesh i + (rmesh (i + 1) - rmesh i) * (↑m / ↑MR))) (√(rmesh i + (rmesh (i + 1) - rmesh i) * (↑(m + 1) / ↑MR))) (rtop 0 i m) (rtop 0 i (m + 1)) (rtop 1 i m) (rtop 1 i (m + 1))
  --> T0 : 0 < rmesh NR;  tail : rc 0 (J - 1) + rtail 0 + |rc 1 (J - 1) + rtail 1| / √(rmesh NR) ≤ 0
  let g (f : ℕ) := ∑ j ∈ range J, rc f j * exp (-(π ^ 2 / kap j) * ‖r‖ ^ 2)
  rw [show Phi J (kc 1) kap r = g 0 by simp only [g, rc, Phi, GS, gs, if_true]; rfl, show G2 J (kc 4) kap r = g 1 by simp only [g, rc, G2, GS, gs, one_ne_zero, if_false]; /-> ⊢ ∑ j ∈ range J, kc 4 j * (2 * π ^ 4 * gn (kap j) / kap j ^ 2) * rexp (-(π ^ 2 / kap j) * ‖r‖ ^ 2) = ∑ x ∈ range J, kc 4 x * (2 * π ^ 4 * gnorm (kap x) / kap x ^ 2) * rexp (-(π ^ 2 / kap x) * ‖r‖ ^ 2) -/ rfl]
  --> ⊢ g 0 + g 1 / ‖r‖ ≤ rho * Fo (radius * rs) ‖r‖ + mu / 2 * vs alpha ‖r‖
  rcases lt_or_ge (‖r‖ ^ 2) (rmesh NR) with h | h
  --> h : ‖r‖ ^ 2 < rmesh NR
  · obtain ⟨i, hi, m, s, c : Cell _ _ MR _ _ _⟩ := exists_cell (m0.trans_le (sq_nonneg _)) h (dim 10)
    --> i : ℕ;  hi : i < NR;  m : ℕ;  s : ℝ;  c : Cell (rmesh i) (rmesh (i + 1)) MR m s (‖r‖ ^ 2)
    have e (f) : g f ≤ (1 - s) * rtop f i m + s * rtop f i (m + 1) := by
      have := Tay.sum fun j hj => (Tay.exp (div_nonneg (sq_nonneg π) (hk j hj).1.le) c.lt (NS + NT)).mul (rc f j)
      --> this : Tay (fun t => ∑ j ∈ range J, rc f j * rexp (-(π ^ 2 / kap j) * t)) (rmesh i) (rmesh (i + 1)) (NS + NT) (fun m => ∑ j ∈ range J, rc f j * tm (π ^ 2 / kap j) (rmesh i) (rmesh (i + 1)) m) (∑ j ∈ range J, |rc f j| * |tm (π ^ 2 / kap j) (rmesh i) (rmesh (i + 1)) (NS + NT)|)
      have d (n) : ∑ j ∈ range J, rc f j * tm (π ^ 2 / kap j) (rmesh i) (rmesh (i + 1)) n = rd f i n := by
        rw [rd, sum_mul]; /-> ⊢ … = ∑ i_1 ∈ range J, rc f i_1 * «rexp» i i_1 * Numerics.rpow i_1 n * (rmesh (i + 1) - rmesh i) ^ n -/ exact sum_congr rfl fun j _ => by rw [tm, Numerics.«rexp», Numerics.rpow, mul_pow]; /-> j : ℕ;  x✝ : j ∈ range J  ⊢ rc f j * (rexp (-(π ^ 2 / kap j) * rmesh i) * ((-(π ^ 2 / kap j)) ^ n * (rmesh (i + 1) - rmesh i) ^ n) / ↑n.factorial) = rc f j * rexp (-(π ^ 2 / kap j) * rmesh i) * ((-(π ^ 2 / kap j)) ^ n / ↑n.factorial) * (rmesh (i + 1) - rmesh i) ^ n -/ ring
      simp only [d] at this
      --> this : Tay … (rmesh i) (rmesh (i + 1)) (NS + NT) (fun m => rd f i m) …
      have k : g f - ((1 - s) * ∑ n ∈ range NS, rd f i n * upow m n + s * ∑ n ∈ range NS, rd f i n * upow (m + 1) n) ≤ rerr f i := (abs_le.1 (this.cut.cell c)).2
      unfold rtop; /-> ⊢ g f ≤ (1 - s) * (∑ n ∈ range NS, rd f i n * upow m n + rerr f i) + s * (∑ n ∈ range NS, rd f i n * upow (m + 1) n + rerr f i) -/ linarith only [k]
    have key := cells i hi m c.hm
    --> key : 0 ≤ slack (√(rmesh i + (rmesh (i + 1) - rmesh i) * (↑m / ↑MR))) (√(rmesh i + (rmesh (i + 1) - rmesh i) * (↑(m + 1) / ↑MR))) (rtop 0 i m) (rtop 0 i (m + 1)) (rtop 1 i m) (rtop 1 i (m + 1))
    have a := sqrt_le_iff.2 ⟨r0.le, c.mem.1⟩
    --> a : √(rmesh i + (rmesh (i + 1) - rmesh i) * (↑m / ↑MR)) ≤ ‖r‖
    have b := le_sqrt_of_sq_le c.mem.2.le
    --> b : ‖r‖ ≤ √(rmesh i + (rmesh (i + 1) - rmesh i) * (↑(m + 1) / ↑MR))
    have rr : ball * r_s = radius * rs := by unfold ball r_s radius rs; /-> ⊢ 2 / 1 * (1 / 1) = 2 * 1 -/ norm_num
    have := pos i hi; have := sub_pos.2 c.lt
    --> this✝ : 0 ≤ rmesh i;  this : 0 < rmesh (i + 1) - rmesh i
    have sq : ‖r‖ ^ 2 = (1 - s) * √(rmesh i + (rmesh (i + 1) - rmesh i) * (m / MR)) ^ 2 + s * √(rmesh i + (rmesh (i + 1) - rmesh i) * ((m + 1 : ℕ) / MR)) ^ 2 := by
      rw [sq_sqrt (by positivity), sq_sqrt (by positivity), c.eq]; /-> ⊢ rmesh i + (rmesh (i + 1) - rmesh i) * ((1 - s) * (↑m / ↑MR) + s * (↑(m + 1) / ↑MR)) = (1 - s) * … + s * … -/ ring
    replace key := (root_cell (sqrt_nonneg _) a b r0 c.s0 c.s1 sq _ _ _ _).trans (sub_nonneg.1 key)
    simp only [dens_eq, rr] at key
    generalize √(rmesh i + (rmesh (i + 1) - rmesh i) * (m / MR)) = A at *
    --> A : ℝ;  a : A ≤ ‖r‖
    --> sq : ‖r‖ ^ 2 = (1 - s) * A ^ 2 + s * √(rmesh i + (rmesh (i + 1) - rmesh i) * (↑(m + 1) / ↑MR)) ^ 2
    generalize √(rmesh i + (rmesh (i + 1) - rmesh i) * ((m + 1 : ℕ) / MR)) = B at *
    --> B : ℝ;  b : ‖r‖ ≤ B;  sq : ‖r‖ ^ 2 = (1 - s) * A ^ 2 + s * B ^ 2
    have f := mul_le_mul_of_nonneg_left (Fo_tangent (mul_pos radius_pos rs_pos) r0 b) rho_pos.le
    --> f : rho * (Fo (radius * rs) B + π / 8 * max (2 * (radius * rs) - B) 0 * (2 * (radius * rs) + B) / B * (B ^ 2 - ‖r‖ ^ 2)) ≤ rho * Fo (radius * rs) ‖r‖
    rw [sq, Fo] at f
    --> f : rho * (π / 12 * max (2 * (radius * rs) - B) 0 ^ 2 * (4 * (radius * rs) + B) + … * (B ^ 2 - ((1 - s) * A ^ 2 + s * B ^ 2))) ≤ rho * Fo (radius * rs) ‖r‖
    refine le_of_mul_le_mul_right ?_ r0
    --> ⊢ (g 0 + g 1 / ‖r‖) * ‖r‖ ≤ (rho * Fo (radius * rs) ‖r‖ + mu / 2 * vs alpha ‖r‖) * ‖r‖
    rw [add_mul, div_mul_cancel₀ _ r0.ne']
    --> ⊢ g 0 * ‖r‖ + g 1 ≤ (rho * Fo (radius * rs) ‖r‖ + mu / 2 * vs alpha ‖r‖) * ‖r‖
    linear_combination key + e 1 + mul_le_mul_of_nonneg_left (add_le_add (e 0) f) r0.le - mu / 2 * vs_erf α0 r0 +
      mul_le_mul_of_nonneg_left (erf_tangent (mul_pos α0 r0).le (mul_le_mul_of_nonneg_left b α0.le)) μ0 / 2
  --> h : rmesh NR ≤ ‖r‖ ^ 2
  · have e (f) : |exp (π ^ 2 / kap (J - 1) * ‖r‖ ^ 2) * g f - rc f (J - 1)| ≤ rtail f :=
      tail_le (a := fun j => π ^ 2 / kap j) (rc f) (show J - 1 < J by omega) (fun j hj => div_le_div_of_nonneg_left (sq_nonneg π) (hk j hj).1 (hk j hj).2.2) h
    refine le_trans (nonpos_of_mul_nonpos_right ?_ (exp_pos (π ^ 2 / kap (J - 1) * ‖r‖ ^ 2))) (add_nonneg (Fo_nonneg r) (mul_nonneg (by positivity) (vs_nonneg α0 r0)))
    --> ⊢ rexp (π ^ 2 / kap (J - 1) * ‖r‖ ^ 2) * (g 0 + g 1 / ‖r‖) ≤ 0
    have := div_le_div₀ (abs_nonneg _) ((sub_le_iff_le_add'.1 (abs_le.1 (e 1)).2).trans (le_abs_self _)) (sqrt_pos.2 T0) (sqrt_le_iff.2 ⟨r0.le, h⟩)
    --> this : rexp (π ^ 2 / kap (J - 1) * ‖r‖ ^ 2) * g 1 / ‖r‖ ≤ |rc 1 (J - 1) + rtail 1| / √(rmesh NR)
    linear_combination tail + this + (abs_le.1 (e 0)).2

def orb (s a : ℕ) := GS ND (oc s a) fun i => delta * i
def P2 (n : ℕ) (q p : Space) : (ℕ → ℕ → ℝ) →ₗ[ℝ] ℝ where
  toFun x := ∑ j ∈ range n, ∑ i ∈ range n, x i j * (gs (delta * i) q * gs (delta * j) p)
  map_add' x y := by simp only [Pi.add_apply, add_mul, sum_add_distrib]
  map_smul' c x := by simp [mul_sum, mul_assoc]
lemma P2_eq (n q p x) : P2 n q p x = ∑ j ∈ range n, ∑ i ∈ range n, x i j * (gs (delta * i) q * gs (delta * j) p) := rfl
lemma P2_mul (n q p) (u v : ℕ → ℝ) : P2 n q p (fun i j => u i * v j) = GS n u (fun i => delta * i) q * GS n v (fun i => delta * i) p := by
  rw [P2_eq, GS, GS, sum_mul_sum, sum_comm]; /-> ⊢ ∑ y ∈ range n, ∑ x ∈ range n, u y * v x * (gs (delta * ↑y) q * gs (delta * ↑x) p) = ∑ i ∈ range n, ∑ j ∈ range n, u i * gs (delta * ↑i) q * (v j * gs (delta * ↑j) p) -/ exact sum_congr rfl fun _ _ => sum_congr rfl fun _ _ => by ring
lemma orb_mul (s a t b p) : GS (ND + ND) (oo s a t b) (fun i => delta * i) p = orb s a p * orb t b p := by
  rw [orb, orb, GS, GS, GS, sum_mul_sum]; simp only [oo, sum_mul]
  --> ⊢ ∑ j ∈ range (ND + ND), ∑ x ∈ range ND, ∑ i ∈ range ND, (if x + i = j then oc s a x * oc t b i else 0) * gs (delta * ↑j) p = ∑ i ∈ range ND, ∑ j ∈ range ND, oc s a i * gs (delta * ↑i) p * (oc t b j * gs (delta * ↑j) p)
  rw [sum_comm]; refine sum_congr rfl fun i hi => ?_
  --> i : ℕ;  hi : i ∈ range ND
  --> ⊢ ∑ x ∈ range (ND + ND), ∑ i_1 ∈ range ND, (if i + i_1 = x then oc s a i * oc t b i_1 else 0) * gs (delta * ↑x) p = …
  rw [sum_comm]; refine sum_congr rfl fun j hj => ?_
  --> j : ℕ;  hj : j ∈ range ND
  --> ⊢ ∑ x ∈ range (ND + ND), (if i + j = x then oc s a i * oc t b j else 0) * gs (delta * ↑x) p = …
  simp [add_lt_add (mem_range.1 hi) (mem_range.1 hj), gs, mul_add, add_mul, exp_add]; /-> ⊢ oc s a i * oc t b j * (rexp (-(delta * ↑j * ‖p‖ ^ 2)) * rexp (-(delta * ↑i * ‖p‖ ^ 2))) = oc s a i * rexp (-(delta * ↑i * ‖p‖ ^ 2)) * (oc t b j * rexp (-(delta * ↑j * ‖p‖ ^ 2))) -/ ring
lemma P2_kk (s a x t b y q p) : P2 (ND + ND) q p (kk s a x t b y) = ker (orb s a) (orb (s + 1) a) x q p * ker (orb t b) (orb (t + 1) b) y q p := by
  rw [show kk s a x t b y = (fun i j => oo s a t b i * oo (s + 1) a (t + 1) b j) + y • (fun i j => oo s a (t + 1) b i * oo (s + 1) a t b j) +
    x • ((fun i j => oo (s + 1) a t b i * oo s a (t + 1) b j) + y • fun i j => oo (s + 1) a (t + 1) b i * oo s a t b j) from rfl]
  --> ⊢ (P2 (ND + ND) q p) (((fun i j => oo s a t b i * oo (s + 1) a (t + 1) b j) + y • fun i j => oo s a (t + 1) b i * oo (s + 1) a t b j) + x • ((fun i j => oo (s + 1) a t b i * oo s a (t + 1) b j) + y • fun i j => oo (s + 1) a (t + 1) b i * oo s a t b j)) = …
  simp only [map_add, map_smul, P2_mul, orb_mul, ker, smul_eq_mul]; /-> ⊢ orb s a q * orb t b q * (orb (s + 1) a p * orb (t + 1) b p) + y * (orb s a q * orb (t + 1) b q * (orb (s + 1) a p * orb t b p)) + x * (orb (s + 1) a q * orb t b q * (orb s a p * orb (t + 1) b p) + y * (orb (s + 1) a q * orb (t + 1) b q * (orb s a p * orb t b p))) = (orb s a q * orb (s + 1) a p + x * (orb (s + 1) a q * orb s a p)) * (orb t b q * orb (t + 1) b p + y * (orb (t + 1) b q * orb t b p)) -/ ring
lemma orb_ok (d0 : 0 < delta) (s a) : Orb (orb s (a + 1)) := by
  have one (j : ℕ) : Orb fun p => oc s (a + 1) j * gs (delta * j) p := by
    rcases j.eq_zero_or_pos with rfl | j0
    --> ⊢ Orb fun p => oc s (a + 1) 0 * gs (delta * ↑0) p
    · simp only [oc, Nat.succ_ne_zero, if_false, if_true, zero_mul]; /-> ⊢ Orb fun p => 0 -/ exact ⟨.const _, integrable_zero _ _ _, 0, by simp⟩
    --> j0 : j > 0
    have h : 0 < delta * j := by positivity
    generalize delta * j = b at h; generalize oc s (a + 1) j = c
    --> b : ℝ;  h : 0 < b;  c : ℝ  ⊢ Orb fun p => c * gs b p
    refine ⟨(Function.HasTemperateGrowth.const c).mul ?_, ((gs_int h).mul _).1, |c| * (2 + b⁻¹), fun p => ?_⟩
    --> ⊢ Function.HasTemperateGrowth (gs b)
    · have := Complex.reCLM.hasTemperateGrowth.comp (tg_exp (Function.hasTemperateGrowth_norm_sq Space) (-b : ℝ) fun x => by simp; /-> x : Space  ⊢ 0 ≤ b * ‖x‖ ^ 2 -/ positivity)
      --> this : Function.HasTemperateGrowth (⇑Complex.reCLM ∘ fun x => Complex.exp (↑(-b) * ↑(‖x‖ ^ 2)))
      simp only [← Complex.ofReal_mul, ← Complex.ofReal_exp] at this; /-> this : Function.HasTemperateGrowth (⇑Complex.reCLM ∘ fun x => ↑(rexp (-b * ‖x‖ ^ 2))) -/ exact this
    --> p : Space  ⊢ |c * gs b p| * (1 + ‖p‖) ≤ |c| * (2 + b⁻¹)
    · rw [abs_mul, mul_assoc, abs_of_pos (gs_pos _ _), gs, neg_mul, exp_neg]; gcongr
      --> ⊢ (rexp (b * ‖p‖ ^ 2))⁻¹ * (1 + ‖p‖) ≤ 2 + b⁻¹
      rw [inv_mul_le_iff₀ (exp_pos _)]
      --> ⊢ 1 + ‖p‖ ≤ rexp (b * ‖p‖ ^ 2) * (2 + b⁻¹)
      refine le_trans ?_ (mul_le_mul_of_nonneg_right (add_one_le_exp _) (by positivity))
      --> ⊢ 1 + ‖p‖ ≤ (b * ‖p‖ ^ 2 + 1) * (2 + b⁻¹)
      field_simp; /-> ⊢ (1 + ‖p‖) * b ≤ (‖p‖ ^ 2 * b + 1) * (b * 2 + 1) -/ nlinarith [mul_nonneg h.le (sq_nonneg (‖p‖ - 1 / 2)), sq_nonneg (b * ‖p‖)]
  choose C hC using fun j => (one j).bdd
  --> C : ℕ → ℝ;  hC : ∀ (j : ℕ) (p : Space), |oc s (a + 1) j * gs (delta * ↑j) p| * (1 + ‖p‖) ≤ C j
  unfold orb GS
  --> ⊢ Orb fun k => ∑ j ∈ range ND, oc s (a + 1) j * gs ((fun i => delta * ↑i) j) k
  exact ⟨.sum fun j _ => (one j).tg, integrable_finset_sum _ fun j _ => (one j).int, ∑ j ∈ range ND, C j, fun p =>
    (mul_le_mul_of_nonneg_right (abs_sum_le_sum_abs _ _) (by positivity)).trans (by rw [sum_mul]; /-> p : Space  ⊢ ∑ i ∈ range ND, |oc s (a + 1) i * gs ((fun i => delta * ↑i) i) p| * (1 + ‖p‖) ≤ ∑ j ∈ range ND, C j -/ exact sum_le_sum fun j _ => hC j p)⟩
def pf (g : ℕ) (t : ℝ) : ℝ := ∑ j ∈ range (plen g), ∑ i ∈ range (plen g), ∑ c ∈ range (JZ + 1), pc g i j c * exp (-(delta * j + reduced i c) * t)
def ZZ (a b : ℕ) := GS JZ (zc a b) kap
def ZF (a b : ℕ) := GS (klen (5 + (a * (R + 1) + b))) (kc (5 + (a * (R + 1) + b))) kap
lemma cG_eq (n0 : 0 < ND) (k q p) : cG (fun s a => orb s (a + 1)) R (ZZ · · k) q p =
    ∑ c ∈ range (JZ + 1), gs (kz c) k * P2 (ND + ND) q p (ca · · c) + ∑ c ∈ range (JZ + 1), gs (kz c) k * (‖q‖ ^ 2 - ‖p‖ ^ 2) * P2 ND q p (cb · · c) := by
  have x (a) : ker (orb 0 a) (orb 1 a) 1 q p = KX (fun s a => orb s (a + 1)) a q p := by
    cases a; swap; /-> ⊢ ker (orb 0 (n✝ + 1)) (orb 1 (n✝ + 1)) 1 q p = KX (fun s a => orb s (a + 1)) (n✝ + 1) q p -/ rfl
    --> ⊢ ker (orb 0 0) (orb 1 0) 1 q p = KX (fun s a => orb s (a + 1)) 0 q p
    rw [KX0]; simp [ker, orb, GS, oc, n0, gs]; /-> ⊢ 2⁻¹ + 2⁻¹ = 1 -/ norm_num
  have y (a) : ker (orb 2 (a + 1)) (orb 3 (a + 1)) (-1) q p = KY (fun s a => orb s (a + 1)) (a + 1) q p := rfl
  generalize (fun s a => orb s (a + 1)) = o at *
  --> o : ℕ → ℕ → Space → ℝ;  x : ∀ (a : ℕ), ker (orb 0 a) (orb 1 a) 1 q p = KX o a q p
  --> y : ∀ (a : ℕ), ker (orb 2 (a + 1)) (orb 3 (a + 1)) (-1) q p = KY o (a + 1) q p
  --> ⊢ cG o R (fun x1 x2 => ZZ x1 x2 k) q p = …
  have a0 : (ca · · 0) = ∑ a ∈ range R, (kk 0 (a + 1) 1 0 (a + 1) 1 + kk 2 (a + 1) (-1) 2 (a + 1) (-1) + kk 0 (a + 1) 1 2 (a + 1) (-1)) := by
    ext; /-> x✝¹ x✝ : ℕ  ⊢ ca x✝¹ x✝ 0 = (∑ a ∈ range R, …) x✝¹ x✝ -/ simp [ca, xy]
  have a1 (c) : (ca · · (c + 1)) = ∑ a ∈ range (R + 1), ∑ b ∈ range R, zc a (b + 1) c • kk 0 a 1 2 (b + 1) (-1) := by
    ext; /-> ⊢ ca x✝¹ x✝ (c + 1) = (∑ a ∈ range (R + 1), ∑ b ∈ range R, zc a (b + 1) c • kk 0 a 1 2 (b + 1) (-1)) x✝¹ x✝ -/ simp [ca, xy]
  have b0 : (cb · · 0) = 0 := by ext; /-> x✝¹ x✝ : ℕ  ⊢ cb x✝¹ x✝ 0 = 0 x✝¹ x✝ -/ simp [cb]
  have b1 (c) : (cb · · (c + 1)) = (2 * π ^ 2) • ∑ a ∈ range (R + 1), zc a 0 c • ((fun i j => oc 0 a i * oc 1 a j) + fun i j => oc 1 a i * oc 0 a j) := by
    ext; /-> ⊢ cb x✝¹ x✝ (c + 1) = ((2 * π ^ 2) • …) x✝¹ x✝ -/ simp [cb, mul_add]
  have x' (a) : GS ND (oc 0 a) (fun i => delta * i) q * GS ND (oc 1 a) (fun i => delta * i) p + GS ND (oc 1 a) (fun i => delta * i) q * GS ND (oc 0 a) (fun i => delta * i) p = KX o a q p := by
    rw [← x, ker, one_mul]; /-> ⊢ … = orb 0 a q * orb 1 a p + orb 1 a q * orb 0 a p -/ rfl
  rw [← sum_add_distrib, sum_range_succ', cG, add_comm]
  simp only [a0, a1, b0, b1, map_zero, map_sum, map_add, map_smul, P2_kk, P2_mul, Nat.reduceAdd, x, x', y, smul_eq_mul]
  congr 1; swap
  --> ⊢ ∑ a ∈ range R, (KX o (a + 1) q p * KX o (a + 1) q p + KY o (a + 1) q p * KY o (a + 1) q p + KX o (a + 1) q p * KY o (a + 1) q p) = gs (kz 0) k * ∑ a ∈ range R, (KX o (a + 1) q p * KX o (a + 1) q p + KY o (a + 1) q p * KY o (a + 1) q p + KX o (a + 1) q p * KY o (a + 1) q p) + gs (kz 0) k * (‖q‖ ^ 2 - ‖p‖ ^ 2) * 0
  · simp [kz, gs]
  --> ⊢ ∑ a ∈ range (R + 1), ∑ b ∈ range (R + 1), ZZ a b k * (KX o a q p * KY o b q p) = ∑ x ∈ range JZ, (gs (kz (x + 1)) k * ∑ x_1 ∈ range (R + 1), ∑ x_2 ∈ range R, zc x_1 (x_2 + 1) x * (KX o x_1 q p * KY o (x_2 + 1) q p) + gs (kz (x + 1)) k * (‖q‖ ^ 2 - ‖p‖ ^ 2) * (2 * π ^ 2 * ∑ x_1 ∈ range (R + 1), zc x_1 0 x * KX o x_1 q p))
  simp only [mul_sum, ← sum_add_distrib]
  --> ⊢ … = ∑ x ∈ range JZ, ∑ x_1 ∈ range (R + 1), (∑ i ∈ range R, gs (kz (x + 1)) k * (zc x_1 (i + 1) x * (KX o x_1 q p * KY o (i + 1) q p)) + … * (2 * π ^ 2 * (zc x_1 0 x * KX o x_1 q p)))
  conv_rhs => rw [sum_comm]
  --> ⊢ … = ∑ y ∈ range (R + 1), ∑ x ∈ range JZ, (∑ i ∈ range R, gs (kz (x + 1)) k * (zc y (i + 1) x * (KX o y q p * KY o (i + 1) q p)) + … * (2 * π ^ 2 * (zc y 0 x * KX o y q p)))
  refine sum_congr rfl fun a _ => ?_
  --> a : ℕ;  x✝ : a ∈ range (R + 1)
  --> ⊢ … = ∑ x ∈ range JZ, (∑ i ∈ range R, gs (kz (x + 1)) k * (zc a (i + 1) x * (KX o a q p * KY o (i + 1) q p)) + … * (2 * π ^ 2 * (zc a 0 x * KX o a q p)))
  simp only [ZZ, GS, sum_mul]
  --> ⊢ ∑ b ∈ range (R + 1), ∑ i ∈ range JZ, zc a b i * gs (kap i) k * (KX o a q p * KY o b q p) = …
  rw [sum_comm]; refine sum_congr rfl fun c _ => ?_
  --> c : ℕ;  x✝ : c ∈ range JZ
  --> ⊢ ∑ x ∈ range (R + 1), zc a x c * gs (kap c) k * (KX o a q p * KY o x q p) = ∑ i ∈ range R, gs (kz (c + 1)) k * (zc a (i + 1) c * (KX o a q p * KY o (i + 1) q p)) + gs (kz (c + 1)) k * (‖q‖ ^ 2 - ‖p‖ ^ 2) * (2 * π ^ 2 * (zc a 0 c * KX o a q p))
  rw [sum_range_succ', KY0, ke, ke, show kz (c + 1) = kap c by simp [kz]]
  --> ⊢ ∑ k_1 ∈ range R, zc a (k_1 + 1) c * gs (kap c) k * (KX o a q p * KY o (k_1 + 1) q p) + zc a 0 c * gs (kap c) k * (KX o a q p * (2 * π ^ 2 * ‖q‖ ^ 2 - 2 * π ^ 2 * ‖p‖ ^ 2)) = ∑ i ∈ range R, gs (kap c) k * … + gs (kap c) k * (‖q‖ ^ 2 - ‖p‖ ^ 2) * …
  exact congrArg₂ _ (sum_congr rfl fun _ _ => by ring) (by ring)
lemma kz_ok (F : Facts) (i : ℕ) {c} (h : c < JZ + 1) : 0 ≤ reduced i c ∧ (0 < i + c → 0 < delta * i + kz c) := by
  obtain ⟨⟨-, -, d0, -, zJ, -⟩, hk, -⟩ := F
  --> d0 : 0 < delta;  zJ : JZ ≤ J;  hk : ∀ j < J, 0 < kap j ∧ kap 0 ≤ kap j ∧ kap j ≤ kap (J - 1)
  unfold reduced kz; split_ifs with z
  --> z : c = 0  ⊢ 0 ≤ 0 ∧ (0 < i + c → 0 < delta * ↑i + 0)
  · simp +contextual [z, d0]
  --> z : ¬c = 0
  --> ⊢ 0 ≤ delta * ↑i * kap (c - 1) / (delta * ↑i + kap (c - 1)) ∧ (0 < i + c → 0 < delta * ↑i + kap (c - 1))
  · have := (hk (c - 1) (by omega)).1; /-> this : 0 < kap (c - 1) -/ exact ⟨by positivity, fun _ => by positivity⟩
lemma p_int (F : Facts) (p : Space) : HasInt volume (fun k => cG (fun s a => orb s (a + 1)) R (ZZ · · k) (p - k) p)
    (pf 0 (‖p‖ ^ 2) + (pf 1 (‖p‖ ^ 2) + ‖p‖ ^ 2 * pf 2 (‖p‖ ^ 2))) := by
  have ok := @kz_ok F
  --> ok : ∀ (i : ℕ) {c : ℕ}, c < JZ + 1 → 0 ≤ reduced i c ∧ (0 < i + c → 0 < delta * ↑i + kz c)
  obtain ⟨⟨-, -, -, -, -, n0⟩, -, -, -, -, -, -, -, -, z, -⟩ := F
  --> n0 : 0 < ND;  z : ∀ j < ND + ND, ca 0 j 0 = 0
  have e (i j c : ℕ) : exp (-(delta * j + reduced i c) * ‖p‖ ^ 2) = gs (delta * j) p * gs (delta * i * kz c / (delta * i + kz c)) p := by
    rw [show reduced i c = delta * i * kz c / (delta * i + kz c) by by_cases h : c = 0 <;> simp [reduced, kz, h]]
    --> ⊢ rexp (-(delta * ↑j + delta * ↑i * kz c / (delta * ↑i + kz c)) * ‖p‖ ^ 2) = …
    simp only [gs, ← exp_add]; congr 1; /-> ⊢ … * ‖p‖ ^ 2 = -(delta * ↑j) * ‖p‖ ^ 2 + -… * ‖p‖ ^ 2 -/ ring
  have sw (n) (f : ℕ → ℕ → ℕ → ℝ) : ∑ c ∈ range (JZ + 1), ∑ j ∈ range n, ∑ i ∈ range n, f c j i = ∑ j ∈ range n, ∑ i ∈ range n, ∑ c ∈ range (JZ + 1), f c j i :=
    sum_comm.trans (sum_congr rfl fun _ _ => sum_comm)
  simp only [cG_eq n0, P2_eq, pf, mul_sum, sw, e, show plen 0 = ND + ND from rfl, show plen 1 = ND from rfl, show plen 2 = ND from rfl, ← sum_add_distrib]
  refine HasInt.add ?_ ?_ <;> refine HasInt.sum _ fun j hj => HasInt.sum _ fun i hi => HasInt.sum _ fun c hc => ?_ <;>
    rw [mem_range] at hi hj hc <;> by_cases h : 0 < i + c
  --> j : ℕ;  hj : j < ND + ND;  i : ℕ;  hi : i < ND + ND;  c : ℕ;  hc : c < JZ + 1;  h : 0 < i + c
  --> ⊢ HasInt volume (fun k => gs (kz c) k * (ca i j c * (gs (delta * ↑i) (p - k) * gs (delta * ↑j) p))) (pc 0 i j c * (gs (delta * ↑j) p * gs (delta * ↑i * kz c / (delta * ↑i + kz c)) p))
  · exact ((gs_conv ((ok i hc).2 h) p 1 0).mul (ca i j c * gs (delta * j) p)).congr (fun k => by ring) (by simp only [pc, plen, if_true, hi, hj, h, and_self, gnorm, gn]; /-> ⊢ √(π / (delta * ↑i + kz c)) ^ 3 * ca i j c * … = ca i j c * gs (delta * ↑j) p * (√(π / (delta * ↑i + kz c)) ^ 3 * gs (delta * ↑i * kz c / (delta * ↑i + kz c)) p * (1 + 0 * (3 / (2 * (delta * ↑i + kz c)) + (kz c / (delta * ↑i + kz c)) ^ 2 * ‖p‖ ^ 2))) -/ ring)
  --> j : ℕ;  hj : j < ND + ND;  i : ℕ;  hi : i < ND + ND;  c : ℕ;  hc : c < JZ + 1;  h : ¬0 < i + c
  --> ⊢ HasInt volume (fun k => gs (kz c) k * (ca i j c * (gs (delta * ↑i) (p - k) * gs (delta * ↑j) p))) (pc 0 i j c * (gs (delta * ↑j) p * gs (delta * ↑i * kz c / (delta * ↑i + kz c)) p))
  · obtain ⟨rfl, rfl⟩ : i = 0 ∧ c = 0 := by omega
    --> ⊢ HasInt volume (fun k => gs (kz 0) k * (ca 0 j 0 * (gs (delta * ↑0) (p - k) * gs (delta * ↑j) p))) (pc 0 0 j 0 * (gs (delta * ↑j) p * gs (delta * ↑0 * kz 0 / (delta * ↑0 + kz 0)) p))
    simpa [pc, z j hj] using HasInt.zero
  --> j : ℕ;  hj : j < ND;  i : ℕ;  hi : i < ND;  c : ℕ;  hc : c < JZ + 1;  h : 0 < i + c
  --> ⊢ HasInt volume (fun k => gs (kz c) k * (‖p - k‖ ^ 2 - ‖p‖ ^ 2) * (cb i j c * (gs (delta * ↑i) (p - k) * gs (delta * ↑j) p))) (pc 1 i j c * (gs (delta * ↑j) p * gs (delta * ↑i * kz c / (delta * ↑i + kz c)) p) + ‖p‖ ^ 2 * (pc 2 i j c * (gs (delta * ↑j) p * gs (delta * ↑i * kz c / (delta * ↑i + kz c)) p)))
  · exact ((gs_conv ((ok i hc).2 h) p (-‖p‖ ^ 2) 1).mul (cb i j c * gs (delta * j) p)).congr (fun k => by ring) (by
      --> ⊢ … + … = cb i j c * gs (delta * ↑j) p * (gn (delta * ↑i + kz c) * gs (delta * ↑i * kz c / (delta * ↑i + kz c)) p * (-‖p‖ ^ 2 + 1 * (3 / (2 * (delta * ↑i + kz c)) + (kz c / (delta * ↑i + kz c)) ^ 2 * ‖p‖ ^ 2)))
      simp only [pc, plen, if_true, if_false, one_ne_zero, two_ne_zero, OfNat.ofNat_ne_one, hi, hj, h, and_self, gnorm, gn]; /-> ⊢ √(π / (delta * ↑i + kz c)) ^ 3 * (cb i j c * (3 / (2 * (delta * ↑i + kz c)))) * … + ‖p‖ ^ 2 * (√(π / (delta * ↑i + kz c)) ^ 3 * (cb i j c * ((kz c / (delta * ↑i + kz c)) ^ 2 - 1)) * …) = cb i j c * gs (delta * ↑j) p * (√(π / (delta * ↑i + kz c)) ^ 3 * … * …) -/ ring)
  --> j : ℕ;  hj : j < ND;  i : ℕ;  hi : i < ND;  c : ℕ;  hc : c < JZ + 1;  h : ¬0 < i + c
  --> ⊢ HasInt volume (fun k => gs (kz c) k * (‖p - k‖ ^ 2 - ‖p‖ ^ 2) * (cb i j c * (gs (delta * ↑i) (p - k) * gs (delta * ↑j) p))) (pc 1 i j c * (gs (delta * ↑j) p * gs (delta * ↑i * kz c / (delta * ↑i + kz c)) p) + ‖p‖ ^ 2 * (pc 2 i j c * (gs (delta * ↑j) p * gs (delta * ↑i * kz c / (delta * ↑i + kz c)) p)))
  · obtain ⟨rfl, rfl⟩ : i = 0 ∧ c = 0 := by omega
    --> ⊢ HasInt volume (fun k => gs (kz 0) k * (‖p - k‖ ^ 2 - ‖p‖ ^ 2) * (cb 0 j 0 * (gs (delta * ↑0) (p - k) * gs (delta * ↑j) p))) (pc 1 0 j 0 * (gs (delta * ↑j) p * gs (delta * ↑0 * kz 0 / (delta * ↑0 + kz 0)) p) + ‖p‖ ^ 2 * (pc 2 0 j 0 * (gs (delta * ↑j) p * gs (delta * ↑0 * kz 0 / (delta * ↑0 + kz 0)) p)))
    simpa [pc, cb] using HasInt.zero
lemma p_all (F : Facts) (p : Space) : HasInt volume (fun k => cG (fun s a => orb s (a + 1)) R (ZF · · k) (p - k) p)
    (pf 0 (‖p‖ ^ 2) + (pf 1 (‖p‖ ^ 2) + ‖p‖ ^ 2 * pf 2 (‖p‖ ^ 2)) + recoil) := by
  have e (a b k) : ZF a b k = ZZ a b k + if a = 0 then if b = 0 then GS J (kc 5) kap k else 0 else 0 := by
    by_cases h : a = 0 ∧ b = 0
    --> h : a = 0 ∧ b = 0
    · simp [ZF, ZZ, h, GS, zc, klen]
    --> h : ¬(a = 0 ∧ b = 0)
    · have : ¬5 + (a * (R + 1) + b) < 6 := by rw [mul_add]; /-> ⊢ ¬5 + (a * R + a * 1 + b) < 6 -/ omega
      simp only [ZF, ZZ, ← ite_and, h, GS, zc, klen, this, if_false, add_zero]
  refine ((p_int F p).add (GS_int (fun j h => (F.2.1 j h).1) (kc 5) (F := fun k => ke (p - k) - ke p) (v := fun a => 3 * π ^ 2 * gn a / a) fun a h =>
    (gs_conv (b := 0) (c := a) (by simpa) p (-ke p) (2 * π ^ 2)).congr (fun k => by simp [gs, ke]; ring) (by simp [gs, ke, h.ne']; ring))).congr (fun k => ?_) rfl
  --> k : Space
  --> ⊢ … = cG (fun s a => orb s (a + 1)) R (fun x1 x2 => ZZ x1 x2 k) (p - k) p + GS J (kc 5) kap k * (ke (p - k) - ke p)
  simp [cG, e, add_mul, sum_add_distrib, KX0, KY0, add_assoc]
def ef (t : ℝ) : ℝ := muF + 2 * (pf 0 t + pf 1 t) + t * (2 * pf 2 t + Numerics.slope)
lemma p_far (F : Facts) {t : ℝ} (h : pmesh NP ≤ t) (t0 : 0 ≤ t) : ef t ≤ 0 := by
  have ok := @kz_ok F
  --> ok : ∀ (i : ℕ) {c : ℕ}, c < JZ + 1 → 0 ≤ reduced i c ∧ (0 < i + c → 0 < delta * ↑i + kz c)
  obtain ⟨⟨-, -, d0, -⟩, -, -, -, -, -, -, -, -, -, ⟨a, b⟩, -⟩ := F
  --> d0 : 0 < delta;  a : far ≤ 0
  --> b : muF + 2 * (pabs 0 (pmesh NP) 0 0 + pabs 1 (pmesh NP) 0 0) + pmesh NP * far ≤ 0
  have u (g) : pf g t ≤ pabs g (pmesh NP) 0 0 := sum_le_sum fun j _ => sum_le_sum fun i _ => sum_le_sum fun c hc => by
    --> g j : ℕ;  x✝¹ : j ∈ range (plen g);  i : ℕ;  x✝ : i ∈ range (plen g);  c : ℕ;  hc : c ∈ range (JZ + 1)
    --> ⊢ pc g i j c * rexp (-(delta * ↑j + reduced i c) * t) ≤ |pc g i j c| * |term (delta * ↑j + reduced i c) (pmesh NP) 0 0|
    have := (ok i (mem_range.1 hc)).1
    --> this : 0 ≤ reduced i c
    simp only [Numerics.term, pow_zero, Nat.factorial_zero, Nat.cast_one, mul_one, div_one, abs_exp, neg_mul]; gcongr; /-> ⊢ pc g i j c ≤ |pc g i j c| -/ exact le_abs_self _
  have : far = 2 * pabs 2 (pmesh NP) 0 0 + Numerics.slope := rfl
  unfold ef; /-> ⊢ muF + 2 * (pf 0 t + pf 1 t) + t * (2 * pf 2 t + Numerics.slope) ≤ 0 -/ nlinarith only [u 0, u 1, u 2, a, b, h, t0, this]
lemma p_cell (F : Facts) {i m s t} (c : Cell (pmesh i) (pmesh (i + 1)) MP m s t) : ef t ≤ max (ev i m) (ev i (m + 1)) + eerr i := by
  have d0 := F.1.2.2.1
  --> d0 : 0 < delta
  have u (g) : Tay (pf g) (pmesh i) (pmesh (i + 1)) NU (pd g i) (pabs g (pmesh i) (pmesh (i + 1)) NU) := by
    have := Tay.sum (J := plen g) fun j _ => Tay.sum (J := plen g) fun a _ => Tay.sum (J := JZ + 1) fun b hb =>
      (Tay.exp (add_nonneg (mul_nonneg d0.le j.cast_nonneg) (kz_ok F a hb).1) c.lt NU).mul (pc g a j b)
    refine (congrArg (Tay _ _ _ _ · _) (funext fun n => ?_)).mpr this
    --> n : ℕ
    --> ⊢ pd g i n = ∑ j ∈ range (plen g), ∑ j_1 ∈ range (plen g), ∑ j_2 ∈ range (JZ + 1), pc g j_1 j j_2 * tm (delta * ↑j + reduced j_1 j_2) (pmesh i) (pmesh (i + 1)) n
    simp only [pd, mul_sum]
    --> ⊢ ∑ x ∈ range (plen g), ∑ x_1 ∈ range (plen g), ∑ i_1 ∈ range (JZ + 1), rexp (-(delta * ↑x) * pmesh i) * (pmesh i - pmesh (i + 1)) ^ n / ↑n.factorial * (phigh g (n / 8) x x_1 i_1 * plow (n % 8) x x_1 i_1 * pexp i x_1 i_1) = …
    refine sum_congr rfl fun j _ => sum_congr rfl fun a _ => sum_congr rfl fun b _ => ?_
    --> j : ℕ;  x✝² : j ∈ range (plen g);  a : ℕ;  x✝¹ : a ∈ range (plen g);  b : ℕ;  x✝ : b ∈ range (JZ + 1)
    --> ⊢ rexp (-(delta * ↑j) * pmesh i) * (pmesh i - pmesh (i + 1)) ^ n / ↑n.factorial * (phigh g (n / 8) j a b * plow (n % 8) j a b * pexp i a b) = pc g a j b * tm (delta * ↑j + reduced a b) (pmesh i) (pmesh (i + 1)) n
    rw [tm, phigh, plow, pexp, mul_assoc (pc _ _ _ _), ← pow_add, Nat.div_add_mod, neg_mul_comm _ (_ - _), neg_sub, mul_pow, neg_add, add_mul, exp_add]; /-> ⊢ … * (pc g a j b * (delta * ↑j + reduced a b) ^ n * rexp (-reduced a b * pmesh i)) = pc g a j b * (rexp (-(delta * ↑j) * pmesh i) * rexp (-reduced a b * pmesh i) * ((delta * ↑j + reduced a b) ^ n * (pmesh i - pmesh (i + 1)) ^ n) / ↑n.factorial) -/ ring
  have one := Tay.exp le_rfl c.lt NU
  --> one : Tay (fun t => rexp (-0 * t)) (pmesh i) (pmesh (i + 1)) NU (tm 0 (pmesh i) (pmesh (i + 1))) |tm 0 (pmesh i) (pmesh (i + 1)) NU|
  refine le_of_eq_of_le (by simp [ef]) (top_le ((((one.mul muF).add (((u 0).add (u 1)).mul 2)).add (((u 2).mul 2).add (one.mul Numerics.slope)).lin).cell c) c.s0 c.s1)

theorem facts_claim (F : Facts) : Claim bound := by
  have F' := F
  --> F' : Facts
  obtain ⟨⟨μ0, α0, d0, -, zJ, -⟩, hk, -, -, ⟨m0, mono⟩, -, -, -, -, -, -, fin, -⟩ := F'
  --> μ0 : 0 ≤ mu;  α0 : 0 < alpha;  d0 : 0 < delta;  zJ : JZ ≤ J
  --> hk : ∀ j < J, 0 < kap j ∧ kap 0 ≤ kap j ∧ kap j ≤ kap (J - 1);  m0 : pmesh 0 = 0
  --> mono : ∀ i < NP, pmesh i < pmesh (i + 1)
  have k0 (j hj) := (hk j hj).1
  --> k0 : ∀ j < J, 0 < kap j
  let rad (i m : ℕ) := √(pmesh i + (pmesh (i + 1) - pmesh i) * (m / MP))
  let sh (i m : ℕ) (p : Space) : ℝ := (Metric.ball 0 (rad i (m + 1))).indicator (fun _ => 1) p - (Metric.ball 0 (rad i m)).indicator (fun _ => 1) p
  have pos (p) (i) (hi : i ∈ range NP) (m) (_ : m ∈ range MP) : 0 ≤ max (max (ev i m) (ev i (m + 1)) + eerr i) 0 * sh i m p := by
    have := sub_pos.2 (mono i (mem_range.1 hi))
    --> this : 0 < pmesh (i + 1) - pmesh i
    exact mul_nonneg (le_max_right _ _) (sub_nonneg.2 (Set.indicator_le_indicator_of_subset (Metric.ball_subset_ball (by simp only [rad]; gcongr; simp)) (fun _ => zero_le_one) p))
  have e (p : Space) : muF - 2 * recoil + 2 * (pf 0 (‖p‖ ^ 2) + (pf 1 (‖p‖ ^ 2) + ‖p‖ ^ 2 * pf 2 (‖p‖ ^ 2)) + recoil) + (KT J (kc 4) kap - mu) * ke p = ef (‖p‖ ^ 2) := by
    rw [ef, ke, show Numerics.slope = (KT J (kc 4) kap - mu) * (2 * π ^ 2) from rfl]; /-> ⊢ … + (KT J (kc 4) kap - mu) * (2 * π ^ 2 * ‖p‖ ^ 2) = muF + 2 * (pf 0 (‖p‖ ^ 2) + pf 1 (‖p‖ ^ 2)) + ‖p‖ ^ 2 * (2 * pf 2 (‖p‖ ^ 2) + (KT J (kc 4) kap - mu) * (2 * π ^ 2)) -/ ring
  have r0 := rho_pos
  --> r0 : 0 < rho
  refine claim (J := J) (R := R) (κ := kap) (W := kc 1) (A := kc 4) (B := kc 3) (l := GS J (kc 2) kap) (Z := ZF) (μF := muF - 2 * recoil) (Im := bath) (Rm := √(pmesh NP)) (kF := kF)
    (m := fun p => ∑ i ∈ range NP, ∑ m ∈ range MP, max (max (ev i m) (ev i (m + 1)) + eerr i) 0 * sh i m p)
    ⟨k0, μ0, α0, GS_rapid k0 _, fun a b => GS_rapid (fun j hj => k0 j (hj.trans_le (by unfold klen; split <;> omega))) _, by simp [ZF, GS, gs], orb_ok d0, fun k x y => ?_, fun k x y => ?_, p_all F,
    by unfold pf; fun_prop, by simp, r_pair F, HasInt.sum _ fun i _ => HasInt.sum _ fun m _ => ((ball_ind 0 (sqrt_nonneg _)).sub (ball_ind 0 (sqrt_nonneg _))).mul _,
    fun p => ?_, fun p h => (e p).trans_le (p_far F (sqrt_le_iff.1 h).2 (sq_nonneg _))⟩ (exp_pos _) ?_ ?_
  --> k : Space;  x y : ℕ → ℝ
  --> ⊢ 0 ≤ GS J (kc 1) kap k * (x 0 * x 0) + GS J (kc 2) kap k * (y 0 * y 0) + ∑ a ∈ range R, (x (a + 1) * x (a + 1) + y (a + 1) * y (a + 1)) + 2 * ∑ a ∈ range (R + 1), ∑ b ∈ range (R + 1), (fun x1 x2 => ZF x1 x2 k) a b * (x a * y b)
  · refine (k_form F two_pos k x y).trans_eq ?_
    --> ⊢ ∑ a ∈ range (half 0), ((if a = 0 then kf (1 + 2 * 0) (‖k‖ ^ 2) else 1) * (x a * x a) + (if a = 0 then kf (2 + 2 * 0) (‖k‖ ^ 2) else 1) * (y a * y a)) + 2 * ∑ a ∈ range (half 0), ∑ b ∈ range (half 0), kf (if 0 = 0 then 5 + (a * (R + 1) + b) else 2) (‖k‖ ^ 2) * (x a * y b) = …
    rw [show half 0 = R + 1 from rfl, sum_range_succ']
    --> ⊢ ∑ k_1 ∈ range R, ((if k_1 + 1 = 0 then kf (1 + 2 * 0) (‖k‖ ^ 2) else 1) * (x (k_1 + 1) * x (k_1 + 1)) + (if k_1 + 1 = 0 then kf (2 + 2 * 0) (‖k‖ ^ 2) else 1) * (y (k_1 + 1) * y (k_1 + 1))) + ((if 0 = 0 then kf (1 + 2 * 0) (‖k‖ ^ 2) else 1) * (x 0 * x 0) + (if 0 = 0 then kf (2 + 2 * 0) (‖k‖ ^ 2) else 1) * (y 0 * y 0)) + 2 * ∑ a ∈ range (R + 1), ∑ b ∈ range (R + 1), … = …
    simp [kf, klen, ZF, GS, gs]; ring
  --> k : Space;  x y : ℝ
  --> ⊢ 0 ≤ GS J (kc 3) kap k * (x * x) + GS J (kc 4) kap k * (y * y) + 2 * (GS J (kc 2) kap k * (x * y))
  · simpa [half, kf, klen, GS, gs] using k_form F one_lt_two k (fun _ => x) fun _ => y
  --> p : Space
  --> ⊢ max (muF - 2 * recoil + 2 * (pf 0 (‖p‖ ^ 2) + (pf 1 (‖p‖ ^ 2) + ‖p‖ ^ 2 * pf 2 (‖p‖ ^ 2)) + recoil) + (KT J (kc 4) kap - mu) * ke p) 0 ≤ ∑ i ∈ range NP, ∑ m ∈ range MP, max (max (ev i m) (ev i (m + 1)) + eerr i) 0 * sh i m p
  · have z := sum_nonneg fun i hi => sum_nonneg (pos p i hi)
    --> z : 0 ≤ ∑ i ∈ range NP, ∑ i_1 ∈ range MP, max (max (ev i i_1) (ev i (i_1 + 1)) + eerr i) 0 * sh i i_1 p
    rw [e]; refine max_le ?_ z
    --> ⊢ ef (‖p‖ ^ 2) ≤ ∑ i ∈ range NP, ∑ m ∈ range MP, max (max (ev i m) (ev i (m + 1)) + eerr i) 0 * sh i m p
    rcases le_or_gt (pmesh NP) (‖p‖ ^ 2) with h | h
    --> h : pmesh NP ≤ ‖p‖ ^ 2
    · exact (p_far F h (sq_nonneg _)).trans z
    --> h : ‖p‖ ^ 2 < pmesh NP
    obtain ⟨i, hi, m, s, c : Cell _ _ MP _ _ _⟩ := exists_cell (m0.trans_le (sq_nonneg _)) h (dim 12)
    --> i : ℕ;  hi : i < NP;  m : ℕ;  s : ℝ;  c : Cell (pmesh i) (pmesh (i + 1)) MP m s (‖p‖ ^ 2)
    rw [← mem_range] at hi
    --> hi : i ∈ range NP
    refine le_trans ?_ ((single_le_sum (pos p i hi) (mem_range.2 c.hm)).trans (single_le_sum (fun i hi => sum_nonneg (pos p i hi)) hi))
    --> ⊢ ef (‖p‖ ^ 2) ≤ max (max (ev i m) (ev i (m + 1)) + eerr i) 0 * sh i m p
    have a : ¬‖p‖ < rad i m := (sqrt_le_iff.2 ⟨norm_nonneg p, c.mem.1⟩).not_gt
    have b : ‖p‖ < rad i (m + 1) := lt_sqrt_of_sq_lt c.mem.2
    rw [show sh i m p = 1 by simp [sh, a, b], mul_one]; /-> ⊢ ef (‖p‖ ^ 2) ≤ max (max (ev i m) (ev i (m + 1)) + eerr i) 0 -/ exact le_max_of_le_left (p_cell F c)
  --> ⊢ kF ^ 3 = 3 * π ^ 2 * rho
  · rw [kF, ← exp_nat_mul, dens_eq, Nat.cast_ofNat, mul_div_cancel₀ _ three_ne_zero, exp_log (by positivity)]
  --> ⊢ bound + radius ^ 6 + mu * (3 / 10 * kF ^ 2 - 3 * kF / (4 * π)) + total J kap (kc 1) (kc 4) (kc 3) mu alpha (muF - 2 * recoil) bath < 0
  · have b : ball = radius := by unfold ball radius; /-> ⊢ 2 / 1 = 2 -/ norm_num
    simp only [dens_eq, b, show gnorm = gn from rfl] at fin
    unfold total K0; /-> ⊢ … + (mu / 2 * (2 * alpha / √π + rho * (π / alpha ^ 2)) + |∑ j ∈ range J, kc 1 j * gn (kap j)| - rho * ∑ j ∈ range J, kc 1 j + (∑ j ∈ range J, kc 3 j * (3 * π ^ 2 * gn (kap j) / (2 * kap j)) + ∑ j ∈ range J, kc 4 j * (105 * π ^ 6 * gn (kap j) / (2 * kap j ^ 3)) + π * rho * ∑ j ∈ range J, kc 4 j * (2 * π ^ 2 * gn (kap j) / kap j)) - (muF - 2 * recoil) + 2 * bath / rho - radius ^ 3) < 0 -/ linarith only [fin]
end Num
end Gas
end

theorem main : Facts → Claim (2.87846) := fun h => by
  --> ⊢ Claim 2.87846
  convert Gas.facts_claim h using 1
  --> ⊢ 2.87846 = Numerics.bound
  all_goals (unfold Numerics.bound; norm_num)
```
